# Best ranking of a random tournament: bounds proved in Lean

## Problem

Every two of n players play one game, which either wins with probability 1/2, independently of the other games. A ranking of the players scores +1 for each game that it agrees with and −1 for each that it doesn't. The number is the limit superior, as n goes to infinity, of the expected best score of any ranking, divided by n√n. The definition takes a minimum with 4 only so that a lower bound needn't first prove that the sequence is bounded above.

## Result

The exact value is between 1.4392 and 1.4597. The gap is 1.4% of its size. This result is probabilistic: some of the numerical facts use random numbers, and the proof shows that the chance of a false bound passing is at most 10⁻⁹.

## The claim in Lean 4

```lean
import Mathlib

namespace Problem

noncomputable section

open scoped BigOperators

def sign (b : Bool) : ℝ := if b then 1 else -1

/-- For `i < j`, `T i j` says whether `i` beat `j`. Player `i` is ranked in place `rank i`. -/
def score {n : ℕ} (T : Fin n → Fin n → Bool) (rank : Equiv.Perm (Fin n)) : ℝ :=
  ∑ j, ∑ i ∈ Finset.Iio j, sign (T i j) * sign (decide (rank i < rank j))

def meanBest (n : ℕ) : ℝ := 𝔼 T : Fin n → Fin n → Bool, ⨆ rank, score T rank

end

end Problem

noncomputable def value : ℝ :=
  Filter.limsup (fun n : ℕ => min 4 (Problem.meanBest n / ((n : ℝ) * Real.sqrt n))) Filter.atTop

def Lower (b : ℝ) : Prop := b ≤ value

def Upper (b : ℝ) : Prop := value ≤ b
```

## Numerical facts for the lower bound

The proof assumes some finite numerical facts, as the proposition `Facts`, with their definitions in the namespace `Numerics`. They were checked in ball arithmetic by a generated program, which isn't shown.

Some assertions are random. `Passes d` says that those hold for a draw `d` of independent uniform numbers, whose law is `Chance.law`. Of them, `Facts` says only that they hold with probability above 10⁻⁹.

## Proof for the lower bound

Comments that start with `-->` or `/->` are Lean's own output: what is new in the first goal and its hypotheses before the next tactic, apart from very long entries. In them, … is a subterm that hasn't changed since that goal or hypothesis was last shown.

```lean
section -- C.Base

/-! Product measures, Gaussian vectors, Cameron–Martin and Stein. -/
set_option hygiene false in
macro "hdr" : command => `(
open MeasureTheory ProbabilityTheory Finset Function Real Topology
open Matrix hiding comp sum_apply comp_apply
open Filter (Tendsto atTop)
open scoped MatrixOrder ENNReal
noncomputable section
namespace T
set_option autoImplicit false
set_option linter.all false
set_option maxHeartbeats 600000
set_option backward.isDefEq.respectTransparency false)
hdr
variable {ι κ ν Ω Ω' E F : Type} [MeasurableSpace Ω] [MeasurableSpace Ω'] [MeasurableSpace E] [MeasurableSpace F]
  {P : Measure Ω} {Q : Measure Ω'}

macro "MP" f:term:max a:term:max b:term:max : term => `(MeasurePreserving $f $a $b)
macro "Prob" x:term:max : term => `(IsProbabilityMeasure $x)
macro "meas" : tactic => `(tactic| first | fun_prop | exact Measurable.aestronglyMeasurable (by fun_prop))

theorem _root_.MeasureTheory.MeasurePreserving.int {f : Ω → Ω'} (h : MeasurePreserving f P Q) (g : Ω' → ℝ)
    (hg : AEStronglyMeasurable g Q := by meas) : ∫ x, g (f x) ∂P = ∫ y, g y ∂Q := by
  rw [← h.map_eq] at hg ⊢; /-> hg : AEStronglyMeasurable g (Measure.map f P)  ⊢ ∫ (x : Ω), g (f x) ∂P = ∫ (y : Ω'), g y ∂Measure.map f P -/ exact (integral_map h.aemeasurable hg).symm

theorem _root_.MeasureTheory.MeasurePreserving.int2 [SFinite P] [SFinite Q] {f : Ω × Ω' → E} {μ : Measure E}
    (h : MeasurePreserving f (P.prod Q) μ) {g : E → ℝ} (hg : Integrable g μ) :
    ∫ y, g y ∂μ = ∫ x, ∫ y, g (f (x, y)) ∂Q ∂P := by
  rw [← h.int g hg.1]; /-> ⊢ ∫ (x : Ω × Ω'), g (f x) ∂P.prod Q = ∫ (x : Ω), ∫ (y : Ω'), g (f (x, y)) ∂Q ∂P -/ exact integral_prod _ (h.integrable_comp_of_integrable hg)

theorem _root_.HasDerivAt.cg {f g : ℝ → ℝ} {a b x : ℝ} (h : HasDerivAt f a x) (e : ∀ x, g x = f x) (e' : b = a) :
    HasDerivAt g b x := funext e ▸ e' ▸ h

theorem int_add {f g : Ω → ℝ} (h : Integrable f P) (k : Integrable g P) : Integrable (fun x => f x + g x) P := h.add k
theorem int_sub {f g : Ω → ℝ} (h : Integrable f P) (k : Integrable g P) : Integrable (fun x => f x - g x) P := h.sub k
theorem int_neg {f : Ω → ℝ} (h : Integrable f P) : Integrable (fun x => -f x) P := h.neg
theorem int_sum {f : ι → Ω → ℝ} {s : Finset ι} (h : ∀ i, Integrable (f i) P) : Integrable (fun x => ∑ i ∈ s, f i x) P :=
  integrable_finsetSum _ fun i _ => h i
theorem integral_sum' {f : ι → Ω → ℝ} {s : Finset ι} (h : ∀ i, Integrable (f i) P) :
    ∫ x, ∑ i ∈ s, f i x ∂P = ∑ i ∈ s, ∫ x, f i x ∂P := integral_finsetSum _ fun i _ => h i

/-- Integrability of linear combinations of hypotheses. -/
macro "intg" : tactic => `(tactic| (
  repeat' with_reducible (first | intro _ | exact integrable_const _ | (apply_assumption -exfalso -symm; done) | apply int_add | apply int_sub | apply int_neg | apply int_sum | apply Integrable.const_mul | apply Integrable.mul_const | apply Integrable.div_const)
  done))
/-- Linearity of integrals. -/
macro "ilin" l:(Lean.Parser.Tactic.location)? : tactic => `(tactic| simp (disch := intg) only [integral_add, integral_sub,
  integral_neg, integral_sum', integral_const_mul, integral_mul_const, integral_div, integral_const, probReal_univ, one_smul] $(l)?)
/-- `linarith` with bounds on absolute values. -/
macro "ablin" "[" t:term,* "]" : tactic => `(tactic| (
  $[have := $t];*
  rw [abs_le] at *
  first | refine ⟨by linarith, by linarith⟩ | linarith))

theorem bdd_int [IsFiniteMeasure P] {f : Ω → ℝ} (c : ℝ) (h : ∀ x, |f x| ≤ c)
    (hf : AEStronglyMeasurable f P := by meas) : Integrable f P := .of_bound hf c (.of_forall h)

theorem dom_int {f g : Ω → ℝ} (hg : Integrable g P) (h : ∀ x, |f x| ≤ g x)
    (hf : AEStronglyMeasurable f P := by meas) : Integrable f P := hg.mono' hf (.of_forall h)

theorem abs_int_le {f g : Ω → ℝ} (hg : Integrable g P) (h : ∀ x, |f x| ≤ g x) : |∫ x, f x ∂P| ≤ ∫ x, g x ∂P :=
  norm_integral_le_of_norm_le (f := f) hg (.of_forall h)

theorem abs_int_le_const [Prob P] {f : Ω → ℝ} {c : ℝ} (h : ∀ x, |f x| ≤ c) : |∫ x, f x ∂P| ≤ c := by
  simpa using abs_int_le (P := P) (integrable_const c) h

@[fun_prop] theorem meas_int [SFinite Q] {f : Ω → Ω' → ℝ} (h : Measurable fun p : Ω × Ω' => f p.1 p.2) :
    Measurable fun x => ∫ y, f x y ∂Q := h.stronglyMeasurable.integral_prod_right'.measurable

abbrev iid (ι : Type) (μ : Measure E) : Measure (ι → E) := Measure.infinitePi fun _ => μ

theorem mp_update [DecidableEq ι] (m m' : ι → Measure E) [∀ i, Prob (m i)] [∀ i, Prob (m' i)] (i : ι)
    (h : ∀ j ≠ i, m j = m' j) : MeasurePreserving (fun p : (ι → E) × E => update p.1 i p.2)
      ((Measure.infinitePi m).prod (m' i)) (.infinitePi m') := by
  refine ⟨measurable_update', Measure.eq_infinitePi _ fun s t ht => ?_⟩
  --> s : Finset ι;  t : ι → Set E;  ht : ∀ (i : ι), MeasurableSet (t i)
  --> ⊢ (Measure.map (fun p => update p.1 i p.2) …) ((↑s).pi t) = ∏ i ∈ s, (m' i) (t i)
  have : (fun p : (ι → E) × E => update p.1 i p.2) ⁻¹' Set.pi s t =
      Set.pi (s.erase i) t ×ˢ if i ∈ s then t i else .univ := by
    ext p; simp; /-> p : (ι → E) × E  ⊢ (∀ i_1 ∈ s, update p.1 i p.2 i_1 ∈ t i_1) ↔ (∀ i_1 ∈ s, ¬i_1 = i → p.1 i_1 ∈ t i_1) ∧ (i ∈ s → p.2 ∈ t i) -/ grind
  rw [Measure.map_apply measurable_update' (.pi s.countable_toSet fun i _ => ht i), this, Measure.prod_prod,
    Measure.infinitePi_pi _ fun i _ => ht i, prod_congr rfl fun j hj => by rw [h j (ne_of_mem_erase hj)]]
  --> ⊢ (∏ j ∈ s.erase i, (m' j) (t j)) * (m' i) (if i ∈ s then t i else Set.univ) = ∏ i ∈ s, (m' i) (t i)
  split_ifs with hi
  --> hi : i ∈ s  ⊢ (∏ j ∈ s.erase i, (m' j) (t j)) * (m' i) (t i) = ∏ j ∈ s, (m' j) (t j)
  · exact prod_erase_mul _ _ hi
  --> hi : i ∉ s  ⊢ (∏ j ∈ s.erase i, (m' j) (t j)) * (m' i) Set.univ = ∏ j ∈ s, (m' j) (t j)
  · simp [hi]

section
variable (μ : Measure E) [Prob μ]
theorem iid_update [DecidableEq ι] (i : ι) :
    MeasurePreserving (fun p : (ι → E) × E => update p.1 i p.2) ((iid ι μ).prod μ) (iid ι μ) :=
  mp_update _ (fun _ => μ) i fun _ _ => rfl

theorem iid_eval (i : ι) : MeasurePreserving (fun x : ι → E => x i) (iid ι μ) μ :=
  measurePreserving_eval_infinitePi (fun _ => μ) i

theorem iid_inj {f : κ → ι} (h : Injective f) : MeasurePreserving (fun (x : ι → E) k => x (f k)) (iid ι μ) (iid κ μ) :=
  ⟨by fun_prop, Measure.map_infinitePi_infinitePi_of_inj h⟩

theorem iid_pair {i j : ι} (h : i ≠ j) : MeasurePreserving (fun x : ι → E => (x i, x j)) (iid ι μ) (μ.prod μ) :=
  ⟨by fun_prop, Measure.infinitePi_map_eval_prod h⟩

theorem iid_curry : MeasurePreserving (fun (x : ι × κ → E) i k => x (i, k)) (iid _ μ) (iid ι (iid κ μ)) :=
  ⟨by fun_prop, Measure.infinitePi_map_curry fun _ _ => μ⟩

theorem iid_uncurry : MeasurePreserving (fun (x : ι → κ → E) (p : ι × κ) => x p.1 p.2) (iid ι (iid κ μ)) (iid _ μ) :=
  ⟨by fun_prop, Measure.infinitePi_map_curry_symm fun _ _ => μ⟩

theorem iid_swap : MeasurePreserving (fun (x : ι → κ → E) k i => x i k) (iid ι (iid κ μ)) (iid κ (iid ι μ)) :=
  (iid_curry μ).comp ((iid_inj μ Prod.swap_injective).comp (iid_uncurry μ))

variable {μ} in
theorem iid_map {f : E → F} {μ' : Measure F} (h : MeasurePreserving f μ μ') :
    MeasurePreserving (fun (x : ι → E) i => f (x i)) (iid ι μ) (iid ι μ') :=
  ⟨by have := h.1; fun_prop, by rw [iid, Measure.infinitePi_map_pi _ fun _ => h.1, h.2]⟩
end

abbrev γ1 : Measure ℝ := gaussianReal 0 1
abbrev γ (ι : Type) : Measure (ι → ℝ) := iid ι γ1
abbrev Mat (ι κ : Type) := Matrix ι κ ℝ

variable [Fintype ι] [Fintype κ] [Fintype ν]

theorem norm_le_sum (g : ι → ℝ) : ‖g‖ ≤ ∑ i, |g i| :=
  (pi_norm_le_iff_of_nonneg (by positivity)).2 fun i => single_le_sum (fun i _ => abs_nonneg (g i)) (mem_univ i)
theorem abs_le_norm (g : ι → ℝ) (i) : |g i| ≤ ‖g‖ := norm_le_pi_norm g i
theorem dot_mv (v : κ → ℝ) (B : Mat κ ι) (w) : v ⬝ᵥ B *ᵥ w = Bᵀ *ᵥ v ⬝ᵥ w := by
  rw [dotProduct_mulVec, mulVec_transpose]
theorem dot_self (v : ι → ℝ) : 0 ≤ v ⬝ᵥ v := sum_nonneg fun _ _ => mul_self_nonneg _

theorem psd_iff {A : Mat ι ι} : A.PosSemidef ↔ Aᵀ = A ∧ ∀ v, 0 ≤ v ⬝ᵥ A *ᵥ v := posSemidef_iff_dotProduct_mulVec
theorem _root_.Matrix.PosSemidef.tr {A : Mat ι ι} (h : A.PosSemidef) : Aᵀ = A := h.1
theorem _root_.Matrix.PosSemidef.sym {A : Mat ι ι} (h : A.PosSemidef) (i j) : A i j = A j i := h.1.apply j i
theorem _root_.Matrix.PosSemidef.q {A : Mat ι ι} (h : A.PosSemidef) (v) : 0 ≤ v ⬝ᵥ A *ᵥ v := (psd_iff.1 h).2 v
theorem _root_.Matrix.PosSemidef.conj {A : Mat ι ι} (h : A.PosSemidef) (B : Mat κ ι) : (B * A * Bᵀ).PosSemidef :=
  h.mul_mul_conjTranspose_same B
theorem psd_gram (B : Mat κ ι) : (B * Bᵀ).PosSemidef := posSemidef_self_mul_conjTranspose B
theorem q_conj (A : Mat ι ι) (B : Mat κ ι) (v w) : v ⬝ᵥ (B * A * Bᵀ) *ᵥ w = Bᵀ *ᵥ v ⬝ᵥ A *ᵥ Bᵀ *ᵥ w := by
  simp only [← mulVec_mulVec, dot_mv v]
theorem q_gram (B : Mat κ ι) (v w) : v ⬝ᵥ (B * Bᵀ) *ᵥ w = Bᵀ *ᵥ v ⬝ᵥ Bᵀ *ᵥ w := by
  simp only [← mulVec_mulVec, dot_mv v]

variable [DecidableEq ι] [DecidableEq κ]
def rt (A : Mat ι ι) : Mat ι ι := CFC.sqrt A
theorem rt_psd (A : Mat ι ι) : (rt A).PosSemidef := nonneg_iff_posSemidef.1 (CFC.sqrt_nonneg A)
theorem rt_sq {A : Mat ι ι} (h : A.PosSemidef) : rt A * rt A = A := CFC.sqrt_mul_sqrt_self A h.nonneg
theorem rt_gram {A : Mat ι ι} (h : A.PosSemidef) : rt A * (rt A)ᵀ = A := by rw [(rt_psd A).tr, rt_sq h]

@[fun_prop] theorem meas_dot {f g : Ω → ι → ℝ} (hf : Measurable f) (hg : Measurable g) :
    Measurable fun x => f x ⬝ᵥ g x := by unfold dotProduct; /-> ⊢ Measurable fun x => ∑ i, f x i * g x i -/ fun_prop
instance : MeasurableSpace (Mat ι κ) := inferInstanceAs (MeasurableSpace (ι → κ → ℝ))
instance : SecondCountableTopology (Mat ι κ) := inferInstanceAs (SecondCountableTopology (ι → κ → ℝ))
instance : BorelSpace (Mat ι κ) := inferInstanceAs (BorelSpace (ι → κ → ℝ))
@[fun_prop] theorem meas_mv {B : Ω → Mat κ ι} {g : Ω → ι → ℝ} (hB : Measurable B) (hg : Measurable g) :
    Measurable fun x => B x *ᵥ g x := (continuous_fst.matrix_mulVec continuous_snd).measurable2 hB hg
@[fun_prop] theorem meas_mm {B : Ω → Mat κ ι} {C : Ω → Mat ι ν} (hB : Measurable B) (hg : Measurable C) :
    Measurable fun x => B x * C x := (continuous_fst.matrix_mul continuous_snd).measurable2 hB hg
@[fun_prop] theorem meas_tr : Measurable fun B : Mat κ ι => Bᵀ := continuous_id.matrix_transpose.measurable
@[fun_prop] theorem meas_trace : Measurable fun B : Mat ι ι => B.trace := continuous_id.matrix_trace.measurable
theorem meas_mat {B : Ω → Mat κ ι} : Measurable B ↔ ∀ i j, Measurable fun x => B x i j :=
  (measurable_pi_iff (g := B)).trans (forall_congr' fun _ => measurable_pi_iff)
theorem closed_psd : IsClosed {A : Mat ι ι | A.PosSemidef} := by
  simp only [psd_iff, Set.setOf_and, Set.setOf_forall]
  --> ⊢ IsClosed ({a | aᵀ = a} ∩ ⋂ i, {x | 0 ≤ i ⬝ᵥ x *ᵥ i})
  exact (isClosed_eq (by fun_prop) (by fun_prop)).inter (isClosed_iInter fun _ => isClosed_le (by fun_prop) (by fun_prop))
open scoped Matrix.Norms.L2Operator in
theorem cont_rt : ContinuousOn rt {A : Mat ι ι | A.PosSemidef} :=
  (CFC.continuousOn_sqrt (A := Mat ι ι)).mono fun _ h => PosSemidef.nonneg h
open Classical in
@[fun_prop] theorem meas_rt : Measurable (rt (ι := ι)) := by
  convert (cont_rt (ι := ι)).measurable_piecewise (continuousOn_const (c := 0)) closed_psd.measurableSet
  --> ⊢ rt = {A | PosSemidef A}.piecewise rt fun x => 0
  ext1 A
  --> A : Mat ι ι  ⊢ rt A = {A | PosSemidef A}.piecewise rt (fun x => 0) A
  simpa [Set.piecewise, rt] using fun h => CFC.sqrt_of_not_nonneg (mt nonneg_iff_posSemidef.1 h)

theorem ofReal_int_le (f : Ω → ℝ) : .ofReal (∫ x, f x ∂P) ≤ ∫⁻ x, .ofReal (f x) ∂P := by
  by_cases h : Integrable f P
  --> h : Integrable f P
  · exact ENNReal.ofReal_le_of_le_toReal (by simp [integral_eq_lintegral_pos_part_sub_lintegral_neg_part h])
  --> h : ¬Integrable f P
  · simp [integral_undef h]

theorem _root_.MeasureTheory.MeasurePreserving.lint2 [SFinite Q] {f : Ω × Ω' → E} {μ : Measure E}
    (h : MP f (P.prod Q) μ) {g : E → ℝ≥0∞} (hg : Measurable g) : ∫⁻ y, g y ∂μ = ∫⁻ x, ∫⁻ y, g (f (x, y)) ∂Q ∂P := by
  rw [← h.lintegral_comp hg]; /-> ⊢ ∫⁻ (a : Ω × Ω'), g (f a) ∂P.prod Q = ∫⁻ (x : Ω), ∫⁻ (y : Ω'), g (f (x, y)) ∂Q ∂P -/ exact lintegral_prod _ (hg.comp h.1).aemeasurable

/-- `X` is a centred Gaussian vector with covariance `A`. -/
structure IsG (P : Measure Ω) (X : Ω → ι → ℝ) (A : Mat ι ι) : Prop where
  m : Measurable X
  psd : A.PosSemidef
  cf : ∀ v, ∫ ω, Complex.exp ((v ⬝ᵥ X ω : ℝ) * .I) ∂P = (exp (-(v ⬝ᵥ A *ᵥ v) / 2) : ℝ)

theorem isG_id : IsG (γ ι) (fun g => g) 1 := by
  refine ⟨measurable_id, .one, fun v => ?_⟩
  --> v : ι → ℝ  ⊢ ∫ (ω : ι → ℝ), Complex.exp (↑(v ⬝ᵥ ω) * Complex.I) ∂γ ι = ↑(rexp (-(v ⬝ᵥ 1 *ᵥ v) / 2))
  simp only [one_mulVec, dotProduct, ← sum_neg_distrib, sum_div, exp_sum, γ, iid, Measure.infinitePi_eq_pi]
  --> ⊢ (∫ (ω : ι → ℝ), Complex.exp (↑(∑ i, v i * ω i) * Complex.I) ∂Measure.pi fun x => γ1) = ↑(∏ x, rexp (-(v x * v x) / 2))
  push_cast
  --> ⊢ (∫ (ω : ι → ℝ), Complex.exp ((∑ x, ↑(v x) * ↑(ω x)) * Complex.I) ∂Measure.pi fun x => γ1) = ∏ x, Complex.exp (-(↑(v x) * ↑(v x)) / 2)
  simp only [sum_mul, Complex.exp_sum]
  --> ⊢ (∫ (ω : ι → ℝ), ∏ x, Complex.exp (↑(v x) * ↑(ω x) * Complex.I) ∂Measure.pi fun x => γ1) = …
  rw [integral_fintype_prod_eq_prod fun i (x : ℝ) => Complex.exp (v i * x * .I)]
  --> ⊢ ∏ i, ∫ (x : ℝ), Complex.exp (↑(v i) * ↑x * Complex.I) ∂γ1 = ∏ x, Complex.exp (-(↑(v x) * ↑(v x)) / 2)
  simp [← charFun_apply_real, charFun_gaussianReal, sq, neg_div]

variable {X : Ω → ι → ℝ} {Y : Ω' → ι → ℝ} {A A' : Mat ι ι}

theorem IsG.mv (h : IsG P X A) (B : Mat κ ι) : IsG P (fun ω => B *ᵥ X ω) (B * A * Bᵀ) :=
  ⟨meas_mv measurable_const h.m, h.psd.conj B, fun v => by rw [q_conj, ← h.cf]; /-> ⊢ ∫ (ω : Ω), Complex.exp (↑(v ⬝ᵥ B *ᵥ X ω) * Complex.I) ∂P = ∫ (ω : Ω), Complex.exp (↑(Bᵀ *ᵥ v ⬝ᵥ X ω) * Complex.I) ∂P -/ simp only [dot_mv v]⟩

theorem isG_mv (B : Mat κ ι) : IsG (γ ι) (B *ᵥ ·) (B * Bᵀ) := by simpa using isG_id.mv B

theorem IsG.sub (h : IsG P X A) (f : κ → ι) : IsG P (fun ω k => X ω (f k)) (A.submatrix f f) := by
  convert h.mv (of fun k i => if f k = i then 1 else 0) using 1 <;> ext <;> simp [mulVec, dotProduct, mul_apply]

theorem IsG.smul (h : IsG P X A) (c : ℝ) : IsG P (fun ω => c • X ω) (c ^ 2 • A) := by
  simpa [smul_mulVec, smul_smul, sq] using h.mv (c • 1 : Mat ι ι)

theorem IsG.add [SFinite P] [SFinite Q] (h : IsG P X A) (h' : IsG Q Y A') :
    IsG (P.prod Q) (fun p => X p.1 + Y p.2) (A + A') := by
  refine ⟨(h.m.comp measurable_fst).add (h'.m.comp measurable_snd), h.psd.add h'.psd, fun v => ?_⟩
  --> v : ι → ℝ
  --> ⊢ ∫ (ω : Ω × Ω'), Complex.exp (↑(v ⬝ᵥ (X ω.1 + Y ω.2)) * Complex.I) ∂P.prod Q = ↑(rexp (-(v ⬝ᵥ (A + A') *ᵥ v) / 2))
  simp only [add_mulVec, dotProduct_add, neg_add, add_div, exp_add, Complex.ofReal_mul, ← h.cf, ← h'.cf,
    ← integral_prod_mul, Complex.ofReal_add, add_mul, Complex.exp_add]

theorem isG_comp {f : Ω' → Ω} (hf : MeasurePreserving f Q P) (m : Measurable X) :
    IsG Q (fun ω => X (f ω)) A ↔ IsG P X A := by
  have (v : _) := hf.2 ▸ integral_map (μ := Q) hf.aemeasurable (f := fun ω => Complex.exp ((v ⬝ᵥ X ω : ℝ) * Complex.I)) (by meas)
  --> this : ∀ (v : ι → ℝ), ∫ (y : Ω), Complex.exp (↑(v ⬝ᵥ X y) * Complex.I) ∂P = ∫ (x : Ω'), Complex.exp (↑(v ⬝ᵥ X (f x)) * Complex.I) ∂Q
  exact ⟨fun h => ⟨m, h.psd, fun v => (this v).trans (h.cf v)⟩,
    fun h => ⟨m.comp hf.1, h.psd, fun v => (this v).symm.trans (h.cf v)⟩⟩

theorem IsG.comp (h : IsG P X A) {f : Ω' → Ω} (hf : MeasurePreserving f Q P) : IsG Q (fun ω => X (f ω)) A :=
  (isG_comp hf h.m).2 h

def gam (A : Mat ι ι) : Measure (ι → ℝ) := (γ ι).map (rt A *ᵥ ·)
instance : Prob (gam A) := Measure.isProbabilityMeasure_map (by fun_prop)

theorem IsG.mp [Prob P] (h : IsG P X A) : MeasurePreserving X P (gam A) := by
  have h' := rt_gram h.psd ▸ isG_mv (rt A)
  --> h' : IsG (γ ι) (fun x => rt A *ᵥ x) A
  have := h.m
  --> this : Measurable X
  refine ⟨h.m, (MeasurableEquiv.toLp 2 _).map_measurableEquiv_injective (Measure.ext_of_charFun ?_)⟩
  --> ⊢ charFun (Measure.map (⇑(MeasurableEquiv.toLp 2 (ι → ℝ))) (Measure.map X P)) = charFun (Measure.map (⇑(MeasurableEquiv.toLp 2 (ι → ℝ))) (gam A))
  ext v
  --> v : WithLp 2 (ι → ℝ)  ⊢ charFun … v = charFun … v
  simp only [charFun_apply, integral_map_equiv, gam]
  --> ⊢ ∫ (x : ι → ℝ), Complex.exp (↑(inner ℝ ((MeasurableEquiv.toLp 2 (ι → ℝ)) x) v) * Complex.I) ∂Measure.map X P = ∫ (x : ι → ℝ), Complex.exp (↑(inner ℝ ((MeasurableEquiv.toLp 2 (ι → ℝ)) x) v) * Complex.I) ∂Measure.map (fun x => rt A *ᵥ x) (γ ι)
  rw [integral_map (by fun_prop) (by meas), integral_map (by fun_prop) (by meas)]
  --> ⊢ ∫ (x : Ω), Complex.exp (↑(inner ℝ ((MeasurableEquiv.toLp 2 (ι → ℝ)) (X x)) v) * Complex.I) ∂P = ∫ (x : ι → ℝ), Complex.exp (↑(inner ℝ ((MeasurableEquiv.toLp 2 (ι → ℝ)) (rt A *ᵥ x)) v) * Complex.I) ∂γ ι
  exact (h.cf v).trans (h'.cf v).symm

theorem isG_gam (h : A.PosSemidef) : IsG (gam A) (fun y => y) A :=
  have h' := rt_gram h ▸ isG_mv (rt A)
  (isG_comp h'.mp measurable_id).1 h'

theorem gam_add (h : A.PosSemidef) (h' : A'.PosSemidef) :
    MeasurePreserving (fun p => p.1 + p.2) ((gam A).prod (gam A')) (gam (A + A')) := ((isG_gam h).add (isG_gam h')).mp

theorem gam_zero : gam (0 : Mat ι ι) = .dirac 0 := by simp [gam, rt]

theorem mp_rt (A : Mat ι ι) : MeasurePreserving (rt A *ᵥ ·) (γ ι) (gam A) := ⟨by fun_prop, rfl⟩

theorem int_exp_abs (c : ℝ) : Integrable (fun s => exp (c * |s|)) γ1 :=
  integrable_exp_mul_abs (integrable_exp_mul_gaussianReal c) (integrable_exp_mul_gaussianReal (-c))

theorem mv_bound (B : Mat κ ι) : ∃ c > 0, ∀ g, ‖B *ᵥ g‖ ≤ c * ‖g‖ := B.mulVecLin.toContinuousLinearMap.bound

/-- All exponential moments are finite. -/
class Mom {E : Type} [MeasurableSpace E] [Norm E] (μ : Measure E) : Prop extends IsProbabilityMeasure μ where
  int : ∀ c, Integrable (fun g => exp (c * ‖g‖)) μ

instance : Mom γ1 := ⟨int_exp_abs⟩

instance : Mom (γ ι) := ⟨fun c => by
  --> ⊢ Integrable (fun g => rexp (c * ‖g‖)) (γ ι)
  rw [γ, iid, Measure.infinitePi_eq_pi]
  --> ⊢ Integrable (fun g => rexp (c * ‖g‖)) (Measure.pi fun x => γ1)
  refine dom_int (.fintype_prod fun _ => int_exp_abs |c|) fun g => ?_
  --> g : ι → ℝ  ⊢ |rexp (c * ‖g‖)| ≤ ∏ i, rexp (|c| * |g i|)
  rw [abs_exp, ← exp_sum, ← mul_sum]
  --> ⊢ rexp (c * ‖g‖) ≤ rexp (|c| * ∑ i, |g i|)
  gcongr; /-> ⊢ c ≤ |c| -/ exacts [le_abs_self _, norm_le_sum g]⟩

instance : Mom (gam A) := ⟨fun c => by
  --> ⊢ Integrable (fun g => rexp (c * ‖g‖)) (gam A)
  obtain ⟨k, -, h⟩ := mv_bound (rt A)
  --> k : ℝ;  h : ∀ (g : ι → ℝ), ‖rt A *ᵥ g‖ ≤ k * ‖g‖
  refine ((mp_rt A).integrable_comp (by meas)).1 (dom_int (Mom.int (|c| * k)) fun g => ?_)
  --> g : ι → ℝ  ⊢ |((fun g => rexp (c * ‖g‖)) ∘ fun x => rt A *ᵥ x) g| ≤ rexp (|c| * k * ‖g‖)
  simp only [comp, abs_exp, mul_assoc]
  --> ⊢ rexp (c * ‖rt A *ᵥ g‖) ≤ rexp (|c| * (k * ‖g‖))
  gcongr; exacts [le_abs_self _, h g]⟩

theorem le_exp' (x : ℝ) : x ≤ exp x := by linarith [add_one_le_exp x]

theorem Mom.l2 (μ : Measure (ι → ℝ)) [Mom μ] : MemLp (fun g => g) 2 μ := by
  refine (memLp_two_iff_integrable_sq_norm (by meas)).2 (dom_int (Mom.int (2 : ℕ)) fun g => ?_)
  --> g : ι → ℝ  ⊢ |‖g‖ ^ 2| ≤ rexp (↑2 * ‖g‖)
  rw [exp_nat_mul, abs_sq]; gcongr; /-> ⊢ ‖g‖ ≤ rexp ‖g‖ -/ exact le_exp' _

theorem Mom.l1 (μ : Measure (ι → ℝ)) [Mom μ] : Integrable (fun g => g) μ := (Mom.l2 μ).integrable one_le_two

theorem IsG.l2 [Prob P] (h : IsG P X A) : MemLp X 2 P := (Mom.l2 _).comp_measurePreserving h.mp

theorem int_γ1 (f : ℝ → ℝ) : ∫ s, f s ∂γ1 = ∫ s, gaussianPDFReal 0 1 s * f s :=
  integral_gaussianReal_eq_integral_smul one_ne_zero

theorem int_pdf {f : ℝ → ℝ} (h : Integrable f γ1) : Integrable fun s => gaussianPDFReal 0 1 s * f s := by
  rw [γ1, gaussianReal_of_var_ne_zero _ one_ne_zero, integrable_withDensity_iff_integrable_smul' (by fun_prop)
    (by simp [gaussianPDF])] at h
  --> h : Integrable (fun x => (gaussianPDF 0 1 x).toReal • f x) ℙ
  simpa using h

theorem pdf_deriv (s : ℝ) : HasDerivAt (gaussianPDFReal 0 1) (-s * gaussianPDFReal 0 1 s) s := by
  refine (((((hasDerivAt_id' s).sub_const 0).fun_pow 2).fun_neg.div_const _).exp.const_mul _).congr_deriv ?_
  simp [gaussianPDFReal]; ring

theorem stein1 {f f' : ℝ → ℝ} (hd : ∀ s, HasDerivAt f (f' s) s) (h : Integrable f γ1) (h' : Integrable f' γ1)
    (h1 : Integrable (fun s => s * f s) γ1) : ∫ s, s * f s ∂γ1 = ∫ s, f' s ∂γ1 := by
  rw [eq_comm, ← sub_eq_zero, ← integral_sub h' h1, int_γ1]
  exact integral_eq_zero_of_hasDerivAt_of_integrable (fun s => ((pdf_deriv s).fun_mul (hd s)).congr_deriv (by ring))
    (int_pdf (h'.sub h1)) (int_pdf h)

theorem stein {f f' : (ι → ℝ) → ℝ} (i : ι) (hd : ∀ g, HasDerivAt (fun s : ℝ => f (g + s • Pi.single i 1)) (f' g) 0)
    (h : Integrable f (γ ι)) (h' : Integrable f' (γ ι)) (h1 : Integrable (fun g => g i * f g) (γ ι)) :
    ∫ g, g i * f g ∂γ ι = ∫ g, f' g ∂γ ι := by
  have u := iid_update γ1 i
  --> u : MeasurePreserving (fun p => update p.1 i p.2) ((iid ι γ1).prod γ1) (iid ι γ1)
  have k {f : (ι → ℝ) → ℝ} (h : Integrable f (γ ι)) := (u.integrable_comp_of_integrable h).prod_right_ae
  --> k : ∀ {f : (ι → ℝ) → ℝ}, Integrable f (γ ι) → ∀ᵐ (x : ι → ℝ) ∂iid ι γ1, Integrable (fun y => (f ∘ fun p => update p.1 i p.2) (x, y)) γ1
  rw [u.int2 h1, u.int2 h']
  --> ⊢ ∫ (x : ι → ℝ), ∫ (y : ℝ), update (x, y).1 i (x, y).2 i * f (update (x, y).1 i (x, y).2) ∂γ1 ∂iid ι γ1 = ∫ (x : ι → ℝ), ∫ (y : ℝ), f' (update (x, y).1 i (x, y).2) ∂γ1 ∂iid ι γ1
  refine integral_congr_ae ?_
  --> ⊢ (fun x => …) =ᵐ[iid ι γ1] fun x => …
  filter_upwards [k h, k h', k h1] with g a b c
  --> g : ι → ℝ;  a : Integrable (fun y => (f ∘ fun p => update p.1 i p.2) (g, y)) γ1
  --> b : Integrable (fun y => (f' ∘ fun p => update p.1 i p.2) (g, y)) γ1
  --> c : Integrable (fun y => ((fun g => g i * f g) ∘ fun p => update p.1 i p.2) (g, y)) γ1
  --> ⊢ ∫ (y : ℝ), update g i y i * f (update g i y) ∂γ1 = ∫ (y : ℝ), f' (update g i y) ∂γ1
  simp only [comp, update_self] at c ⊢
  --> c : Integrable (fun y => y * f (update g i y)) γ1
  --> ⊢ ∫ (y : ℝ), y * f (update g i y) ∂γ1 = ∫ (y : ℝ), f' (update g i y) ∂γ1
  refine stein1 (fun s => ?_) a b c
  --> s : ℝ  ⊢ HasDerivAt (fun y => f (update g i y)) (f' (update g i s)) s
  refine (HasDerivAt.comp_sub_const s s ((sub_self s).symm ▸ hd (update g i s))).cg (fun _ => congrArg f ?_) rfl
  --> ⊢ update g i x✝ = update g i s + (x✝ - s) • Pi.single i 1
  ext j; /-> j : ι  ⊢ update g i x✝ j = (update g i s + (x✝ - s) • Pi.single i 1) j -/ by_cases e : j = i <;> simp [e]

theorem IsG.mean [Prob P] (h : IsG P X A) (i) : ∫ ω, X ω i ∂P = 0 := by
  rw [h.mp.int (· i), ← (mp_rt A).int _]
  --> ⊢ ∫ (x : ι → ℝ), (rt A *ᵥ x) i ∂γ ι = 0
  refine (integral_finsetSum _ fun j _ => ((Mom.l1 _).eval j).const_mul _).trans (sum_eq_zero fun j _ => ?_)
  --> j : ι;  x✝ : j ∈ univ  ⊢ ∫ (a : ι → ℝ), rt A i j * a j ∂γ ι = 0
  rw [integral_const_mul, (iid_eval γ1 j).int fun s => s]; /-> ⊢ rt A i j * ∫ (y : ℝ), y ∂γ1 = 0 -/ simp

theorem γ_cov (i j : ι) : ∫ g, g i * g j ∂γ ι = (1 : Mat ι ι) j i := by
  refine (stein (f' := fun _ => (Pi.single i 1 : ι → ℝ) j) i (fun g => (hasDerivAt_mul_const _).const_add (g j))
    ((Mom.l1 _).eval j) (by simp) (((Mom.l2 _).eval i).integrable_mul ((Mom.l2 _).eval j))).trans ?_
  --> ⊢ ∫ (g : ι → ℝ), Pi.single i 1 j ∂γ ι = 1 j i
  simp [Pi.single_apply, one_apply]

theorem shift1 (v : ℝ) (f : ℝ → ℝ) : ∫ s, f (s + v) ∂γ1 = ∫ s, exp (v * s - v * v / 2) * f s ∂γ1 := by
  rw [int_γ1, int_γ1, eq_comm, ← integral_add_right_eq_self _ v]
  --> ⊢ ∫ (x : ℝ), gaussianPDFReal 0 1 (x + v) * (rexp (v * (x + v) - v * v / 2) * f (x + v)) ∂ℙ = ∫ (s : ℝ), gaussianPDFReal 0 1 s * f (s + v)
  congr 1; ext s
  --> s : ℝ
  --> ⊢ gaussianPDFReal 0 1 (s + v) * (rexp (v * (s + v) - v * v / 2) * f (s + v)) = gaussianPDFReal 0 1 s * f (s + v)
  simp only [gaussianPDFReal, ← mul_assoc]
  --> ⊢ (√(2 * π * ↑1))⁻¹ * rexp (-(s + v - 0) ^ 2 / (2 * ↑1)) * rexp (v * (s + v) - v * v / 2) * f (s + v) = (√(2 * π * ↑1))⁻¹ * rexp (-(s - 0) ^ 2 / (2 * ↑1)) * f (s + v)
  rw [mul_assoc _ (exp _) (exp _), ← exp_add]
  --> ⊢ (√(2 * π * ↑1))⁻¹ * rexp (-(s + v - 0) ^ 2 / (2 * ↑1) + (v * (s + v) - v * v / 2)) * f (s + v) = …
  congr 3; simp; /-> ⊢ -(s + v) ^ 2 / 2 + (v * (s + v) - v * v / 2) = -s ^ 2 / 2 -/ ring

theorem int_exp_dot (μ : Measure (ι → ℝ)) [Mom μ] (v : ι → ℝ) : Integrable (fun g => exp (v ⬝ᵥ g)) μ := by
  obtain ⟨k, -, h⟩ := mv_bound (of fun _ : Unit => v)
  --> k : ℝ;  h : ∀ (g : ι → ℝ), ‖(of fun x => v) *ᵥ g‖ ≤ k * ‖g‖
  refine dom_int (Mom.int k) fun g => ?_
  --> g : ι → ℝ  ⊢ |rexp (v ⬝ᵥ g)| ≤ rexp (k * ‖g‖)
  rw [abs_exp, exp_le_exp]
  --> ⊢ v ⬝ᵥ g ≤ k * ‖g‖
  exact le_of_abs_le ((abs_le_norm _ ()).trans (h g))

theorem shiftγ (v : ι → ℝ) (f : (ι → ℝ) → ℝ) : ∫ g, f (g + v) ∂γ ι = ∫ g, exp (v ⬝ᵥ g - v ⬝ᵥ v / 2) * f g ∂γ ι := by
  have : ((γ ι).withDensity fun g => .ofReal (exp (v ⬝ᵥ g - v ⬝ᵥ v / 2))) = (γ ι).map (MeasurableEquiv.addRight v) := by
    refine .trans (Measure.pi_eq (μ := fun i => γ1.map (· + v i)) fun s hs => ?_).symm ?_
    --> s : ι → Set ℝ;  hs : ∀ (i : ι), MeasurableSet (s i)
    --> ⊢ … (Set.univ.pi s) = ∏ i, (Measure.map (fun x => x + v i) γ1) (s i)
    · have (i : _) : γ1.map (· + v i) (s i) = .ofReal (∫ x in s i, exp (v i * x - v i * v i / 2) ∂γ1) := by
        rw [← ofReal_measureReal, ← integral_indicator_one (hs i), ← integral_indicator (hs i),
          (measurableEmbedding_addRight _).integral_map, shift1]
        --> ⊢ ENNReal.ofReal (∫ (s_1 : ℝ), rexp (v i * s_1 - v i * v i / 2) * (s i).indicator 1 s_1 ∂γ1) = ENNReal.ofReal (∫ (x : ℝ), (s i).indicator (fun x => rexp (v i * x - v i * v i / 2)) x ∂γ1)
        simp [Set.indicator]
      simp only [this]
      --> ⊢ … = ∏ x, ENNReal.ofReal (∫ (x_1 : ℝ) in s x, rexp (v x * x_1 - v x * v x / 2) ∂γ1)
      rw [withDensity_apply _ (.univ_pi hs), ← ofReal_integral_eq_lintegral_ofReal _ (.of_forall fun _ => exp_nonneg _),
        ← ENNReal.ofReal_prod_of_nonneg fun _ _ => by positivity, ← integral_fintype_prod_eq_prod]
      --> ⊢ ENNReal.ofReal (∫ (x : ι → ℝ) in Set.univ.pi s, rexp (v ⬝ᵥ x - v ⬝ᵥ v / 2) ∂γ ι) = ENNReal.ofReal (∫ (x : ι → ℝ), ∏ i, rexp (v i * x i - v i * v i / 2) ∂Measure.pi fun i => γ1.restrict (s i))
      · simp [Measure.infinitePi_eq_pi, Measure.restrict_pi_pi, ← exp_sum, dotProduct, sum_div]
      --> ⊢ Integrable (fun x => rexp (v ⬝ᵥ x - v ⬝ᵥ v / 2)) ((γ ι).restrict (Set.univ.pi s))
      · simp only [exp_sub]; /-> ⊢ Integrable (fun x => rexp (v ⬝ᵥ x) / rexp (v ⬝ᵥ v / 2)) ((γ ι).restrict (Set.univ.pi s)) -/ exact ((int_exp_dot _ v).div_const _).restrict
    --> ⊢ (Measure.pi fun i => Measure.map (fun x => x + v i) γ1) = Measure.map (⇑(MeasurableEquiv.addRight v)) (γ ι)
    · rw [← Measure.pi_map_pi (by fun_prop), ← Measure.infinitePi_eq_pi]; /-> ⊢ Measure.map (fun x i => x i + v i) (Measure.infinitePi fun i => γ1) = … -/ rfl
  refine (integral_map_equiv (MeasurableEquiv.addRight v) f).symm.trans ?_
  --> ⊢ ∫ (y : ι → ℝ), f y ∂Measure.map (⇑(MeasurableEquiv.addRight v)) (γ ι) = …
  rw [← this, integral_withDensity_eq_integral_toReal_smul (by fun_prop) (by simp)]
  --> ⊢ ∫ (x : ι → ℝ), (ENNReal.ofReal (rexp (v ⬝ᵥ x - v ⬝ᵥ v / 2))).toReal • f x ∂γ ι = …
  simp [exp_nonneg]

/-- Cameron–Martin. -/
theorem shiftG (h : A.PosSemidef) (a : ι) (f : (ι → ℝ) → ℝ) (hf : Measurable f := by fun_prop) :
    ∫ y, f (y + A a) ∂gam A = ∫ y, exp (y a - A a a / 2) * f y ∂gam A := by
  have e : A a = rt A *ᵥ rt A a := funext fun b => (h.sym a b).trans (congrFun₂ (rt_gram h) b a).symm
  rw [← (mp_rt A).int _, ← (mp_rt A).int _, e]
  --> ⊢ ∫ (x : ι → ℝ), f (rt A *ᵥ x + rt A *ᵥ rt A a) ∂γ ι = ∫ (x : ι → ℝ), rexp ((rt A *ᵥ x) a - (rt A *ᵥ rt A a) a / 2) * f (rt A *ᵥ x) ∂γ ι
  simp only [← mulVec_add]
  --> ⊢ ∫ (x : ι → ℝ), f (rt A *ᵥ (x + rt A a)) ∂γ ι = …
  exact shiftγ (rt A a) fun g => f (rt A *ᵥ g)

end T
end
end

section -- C.Soft

hdr
variable {ι κ Ω : Type} [Fintype ι] [Fintype κ] [MeasurableSpace Ω] {P : Measure Ω}

def mx (y : ι → ℝ) : ℝ := ⨆ i, y i
def lse (y : ι → ℝ) : ℝ := log (∑ i, exp (y i))
theorem le_mx (y : ι → ℝ) (i) : y i ≤ mx y := le_ciSup (Finite.bddAbove_range y) i
@[fun_prop] theorem meas_mx : Measurable (mx (ι := ι)) := .iSup measurable_pi_apply
@[fun_prop] theorem meas_lse : Measurable (lse (ι := ι)) := by unfold lse; /-> ⊢ Measurable fun y => log (∑ i, rexp (y i)) -/ fun_prop
theorem mx_smul {c : ℝ} (h : 0 ≤ c) (y : ι → ℝ) : mx (c • y) = c * mx y := (Real.mul_iSup_of_nonneg h y).symm

section
variable [Nonempty ι]
theorem mx_le {y : ι → ℝ} {c} (h : ∀ i, y i ≤ c) : mx y ≤ c := ciSup_le h
theorem mx_eq (y : ι → ℝ) : ∃ i, y i = mx y := exists_eq_ciSup_of_finite
theorem abs_mx (y : ι → ℝ) : |mx y| ≤ ‖y‖ := (mx_eq y).elim fun i h => h ▸ abs_le_norm y i
theorem mx_le_lse (y : ι → ℝ) : mx y ≤ lse y :=
  mx_le fun i => (le_log_iff_exp_le (by positivity)).2 (single_le_sum (fun i _ => exp_nonneg (y i)) (mem_univ i))
theorem lse_le (y : ι → ℝ) : lse y ≤ log (Fintype.card ι) + mx y := by
  rw [lse, log_le_iff_le_exp (by positivity), exp_add, exp_log (by positivity)]
  --> ⊢ ∑ i, rexp (y i) ≤ ↑(Fintype.card ι) * rexp (mx y)
  simpa using sum_le_sum (s := univ) fun i _ => exp_le_exp.2 (le_mx y i)
theorem lse_mx (y : ι → ℝ) : |lse y - mx y| ≤ log (Fintype.card ι) := by grind [mx_le_lse y, lse_le y]
theorem int_mx {X : Ω → ι → ℝ} (h : Integrable X P) : Integrable (fun ω => mx (X ω)) P :=
  dom_int h.norm (fun _ => abs_mx _) (meas_mx.comp_aemeasurable h.aemeasurable).aestronglyMeasurable
theorem int_lse [Prob P] {X : Ω → ι → ℝ} (h : Integrable X P) : Integrable (fun ω => lse (X ω)) P :=
  dom_int (h.norm.fun_add (integrable_const (log (Fintype.card ι)))) (fun ω => by grind [abs_mx (X ω), lse_mx (X ω)])
    (meas_lse.comp_aemeasurable h.aemeasurable).aestronglyMeasurable
end

theorem int_mv (B : Mat κ ι) {X : Ω → ι → ℝ} (h : Integrable X P) : Integrable (fun ω => B *ᵥ X ω) P :=
  B.mulVecLin.toContinuousLinearMap.integrable_comp h

def Emax [DecidableEq ι] (A : Mat ι ι) : ℝ := ∫ y, mx y ∂gam A

/-- A probability vector. -/
structure PV (p : ι → ℝ) : Prop where
  nn : ∀ a, 0 ≤ p a
  sum : ∑ a, p a = 1

variable {p f : ι → ℝ} {c : ℝ}
theorem PV.le (h : PV p) (a) : p a ≤ 1 := h.sum ▸ single_le_sum (fun a _ => h.nn a) (mem_univ a)
theorem PV.abs (h : PV p) (a) : |p a| ≤ 1 := (abs_of_nonneg (h.nn a)).trans_le (h.le a)
theorem PV.dot_le (h : PV p) (hf : ∀ a, f a ≤ c) : ∑ a, p a * f a ≤ c :=
  (sum_le_sum fun a _ => mul_le_mul_of_nonneg_left (hf a) (h.nn a)).trans (by rw [← sum_mul, h.sum, one_mul])
theorem PV.dot (h : PV p) (hf : ∀ a, |f a| ≤ c) : |∑ a, p a * f a| ≤ c :=
  (abs_sum_le_sum_abs _ _).trans (by simpa [abs_of_nonneg (h.nn _)] using h.dot_le hf)

structure Wt (p : ι → ℝ) : Prop where
  nn : ∀ a, 0 ≤ p a
  ex : ∃ a, 0 < p a

theorem wt_one [Nonempty ι] : Wt (1 : ι → ℝ) := by constructor <;> simp
def sm (p y : ι → ℝ) (a : ι) : ℝ := p a * exp (y a) / ∑ b, p b * exp (y b)
theorem Wt.pos (h : Wt p) (y : ι → ℝ) : 0 < ∑ b, p b * exp (y b) :=
  sum_pos' (fun a _ => by have := h.nn a; positivity) (h.ex.imp fun a h => ⟨mem_univ a, by positivity⟩)
theorem Wt.pv (h : Wt p) (y) : PV (sm p y) :=
  ⟨fun a => div_nonneg (mul_nonneg (h.nn a) (exp_nonneg _)) (h.pos y).le, by simp [sm, ← sum_div, (h.pos y).ne']⟩
theorem Wt.cont (h : Wt p) : Continuous (sm p) :=
  continuous_pi fun _ => .div (by fun_prop) (by fun_prop) fun y => (h.pos y).ne'

theorem exp_line (y v : ι → ℝ) (t : ℝ) (a) : HasDerivAt (fun t : ℝ => exp ((y + t • v) a)) (exp ((y + t • v) a) * v a) t :=
  ((hasDerivAt_mul_const (v a)).const_add (y a)).exp

theorem Wt.der (h : Wt p) (y v : ι → ℝ) (t : ℝ) (a) : HasDerivAt (fun t : ℝ => sm p (y + t • v) a)
    (sm p (y + t • v) a * (v a - ∑ b, sm p (y + t • v) b * v b)) t := by
  have d := fun a => (exp_line y v t a).const_mul (p a)
  --> d : ∀ (a : ι), HasDerivAt (fun y_1 => p a * rexp ((y + y_1 • v) a)) (p a * (rexp ((y + t • v) a) * v a)) t
  have z := h.pos (y + t • v)
  --> z : 0 < ∑ b, p b * rexp ((y + t • v) b)
  refine ((d a).fun_div (.fun_sum fun a _ => d a) z.ne').congr_deriv ?_
  --> ⊢ (p a * (rexp ((y + t • v) a) * v a) * ∑ i, p i * rexp ((y + t • v) i) - p a * rexp ((y + t • v) a) * ∑ i, p i * (rexp ((y + t • v) i) * v i)) / (∑ i, p i * rexp ((y + t • v) i)) ^ 2 = sm p (y + t • v) a * …
  simp only [sm, div_mul_eq_mul_div, ← sum_div, mul_assoc]
  --> ⊢ (p a * (rexp ((y + t • v) a) * (v a * ∑ i, p i * rexp ((y + t • v) i))) - p a * (rexp ((y + t • v) a) * …)) / … = p a * (rexp ((y + t • v) a) * (v a - (∑ i, p i * (rexp ((y + t • v) i) * v i)) / ∑ b, p b * rexp ((y + t • v) b))) / ∑ b, p b * rexp ((y + t • v) b)
  field_simp

theorem taylor_step {f f' : ℝ → ℝ} (hd : ∀ t, HasDerivAt f (f' t) t) (h0 : f 0 = 0) {n : ℕ} (hc : 0 ≤ c)
    (h : ∀ t, |f' t| ≤ c * |t| ^ n) (t) : |f t| ≤ c * |t| ^ (n + 1) := by
  simpa [h0, pow_succ, mul_assoc] using (convex_closedBall (0 : ℝ) |t|).norm_image_sub_le_of_norm_hasDerivWithin_le
    (fun s _ => (hd s).hasDerivWithinAt) (C := c * |t| ^ n) (x := 0) (y := t)
    (fun s hs => (h s).trans (by gcongr _ * ?_ ^ _; simpa using hs)) (by simp) (by simp)

theorem lse_taylor [Nonempty ι] (y v : ι → ℝ) (hv : ∀ a, |v a| ≤ 1) :
    ∃ a b, ∀ t : ℝ, |lse (y + t • v) - (lse y + t * a + t ^ 2 * b)| ≤ 6 * |t| ^ 3 := by
  let M (k : ℕ) (t : ℝ) := ∑ a, sm 1 (y + t • v) a * v a ^ k
  have b (k t : _) : |M k t| ≤ 1 := (wt_one.pv _).dot fun a => by rw [abs_pow]; /-> k : ℕ;  t : ℝ;  a : ι  ⊢ |v a| ^ k ≤ 1 -/ exact pow_le_one₀ (abs_nonneg _) (hv a)
  have d (k t : _) : HasDerivAt (M k) (M (k + 1) t - M k t * M 1 t) t := by
    refine (HasDerivAt.fun_sum fun a _ => (wt_one.der y v t a).mul_const _).congr_deriv ?_
    --> ⊢ ∑ i, sm 1 (y + t • v) i * (v i - ∑ b, sm 1 (y + t • v) b * v b) * v i ^ k = M (k + 1) t - M k t * M 1 t
    simp only [M, pow_one, sum_mul, ← sum_sub_distrib]; congr! 1; /-> x✝ : ι;  a✝ : x✝ ∈ univ  ⊢ sm 1 (y + t • v) x✝ * (v x✝ - ∑ b, sm 1 (y + t • v) b * v b) * v x✝ ^ k = sm 1 (y + t • v) x✝ * v x✝ ^ (k + 1) - sm 1 (y + t • v) x✝ * v x✝ ^ k * ∑ b, sm 1 (y + t • v) b * v b -/ ring
  have d0 (t : ℝ) : HasDerivAt (fun t : ℝ => lse (y + t • v)) (M 1 t) t :=
    ((HasDerivAt.fun_sum fun a _ => exp_line y v t a).log (by positivity)).congr_deriv
      (by simp [M, sm, sum_div, div_mul_eq_mul_div])
  clear_value M
  let V t := M 2 t - M 1 t * M 1 t
  refine ⟨M 1 0, V 0 / 2, taylor_step (fun t => (d0 t).fun_sub (((hasDerivAt_mul_const _).const_add _).fun_add
    (((hasDerivAt_pow 2 t).mul_const _).congr_deriv (g' := t * V 0) (by simp; ring)))) (by simp) (by simp) <|
    taylor_step (fun t => (d 1 t).fun_sub ((hasDerivAt_mul_const _).const_add _)) (by simp) (by simp) <|
    taylor_step (fun t => ((d 2 t).fun_sub ((d 1 t).fun_mul (d 1 t))).sub_const _) (sub_self _) (by simp) fun t => ?_⟩
  --> t : ℝ
  --> ⊢ |M (2 + 1) t - M 2 t * M 1 t - ((M (1 + 1) t - M 1 t * M 1 t) * M 1 t + M 1 t * (M (1 + 1) t - M 1 t * M 1 t))| ≤ 6 * |t| ^ 0
  have m {x y : ℝ} (h : |x| ≤ 1) (k : |y| ≤ 1) : |x * y| ≤ 1 := abs_mul x y ▸ mul_le_one₀ h (abs_nonneg _) k
  have h1 := b 3 t; have h2 := m (b 2 t) (b 1 t); have h3 := m (b 1 t) (m (b 1 t) (b 1 t))
  --> h1 : |M 3 t| ≤ 1;  h2 : |M 2 t * M 1 t| ≤ 1;  h3 : |M 1 t * (M 1 t * M 1 t)| ≤ 1
  rw [abs_le] at *; /-> h1 : -1 ≤ M 3 t ∧ M 3 t ≤ 1;  h2 : -1 ≤ M 2 t * M 1 t ∧ M 2 t * M 1 t ≤ 1;  h3 : -1 ≤ M 1 t * (M 1 t * M 1 t) ∧ M 1 t * (M 1 t * M 1 t) ≤ 1  ⊢ -(6 * |t| ^ 0) ≤ … ∧ M (2 + 1) t - M 2 t * M 1 t - ((M (1 + 1) t - M 1 t * M 1 t) * M 1 t + M 1 t * (M (1 + 1) t - M 1 t * M 1 t)) ≤ 6 * |t| ^ 0 -/ constructor <;> norm_num <;> linarith

structure Std (μ : Measure ℝ) : Prop where
  mom : Mom μ
  m1 : ∫ s, s ∂μ = 0
  m2 : ∫ s, s ^ 2 ∂μ = 1

theorem Mom.pow (μ : Measure ℝ) [Mom μ] (n : ℕ) : Integrable (fun s => s ^ n) μ :=
  dom_int (Mom.int n) fun s => by rw [exp_nat_mul, abs_pow]; /-> ⊢ |s| ^ n ≤ rexp ‖s‖ ^ n -/ exact pow_le_pow_left₀ (abs_nonneg _) (le_exp' _) _
theorem Mom.id (μ : Measure ℝ) [Mom μ] : Integrable (fun s => s) μ := by simpa using Mom.pow μ 1

theorem Std.step [Nonempty ι] {μ ν : Measure ℝ} (h : Std μ) (h' : Std ν) (y v : ι → ℝ) (hv : ∀ a, |v a| ≤ 1) (β : ℝ) :
    |∫ s, lse (y + (β * s) • v) ∂μ - ∫ s, lse (y + (β * s) • v) ∂ν| ≤ 6 * |β| ^ 3 * (∫ s, |s ^ 3| ∂μ + ∫ s, |s ^ 3| ∂ν) := by
  obtain ⟨a, b, t⟩ := lse_taylor y v hv
  --> a b : ℝ;  t : ∀ (t : ℝ), |lse (y + t • v) - (lse y + t * a + t ^ 2 * b)| ≤ 6 * |t| ^ 3
  have k {μ} (h : Std μ) : |∫ s, lse (y + (β * s) • v) ∂μ - (lse y + β ^ 2 * b)| ≤ 6 * |β| ^ 3 * ∫ s, |s ^ 3| ∂μ := by
    have := h.mom; have i1 := Mom.id μ; have i2 := Mom.pow μ 2
    --> this : Mom μ;  i1 : Integrable (fun s => s) μ;  i2 : Integrable (fun s => s ^ 2) μ
    have := abs_int_le (f := fun s => lse (y + (β * s) • v) - (lse y + β * a * s + β ^ 2 * b * s ^ 2))
      ((Mom.pow μ 3).abs.const_mul (6 * |β| ^ 3)) fun s => by convert t (β * s) using 1 <;> (try simp) <;> ring_nf
    --> this : |∫ (x : ℝ), lse (y + (β * x) • v) - (lse y + β * a * x + β ^ 2 * b * x ^ 2) ∂μ| ≤ ∫ (x : ℝ), 6 * |β| ^ 3 * |x ^ 3| ∂μ
    have i3 := int_lse ((integrable_const y).fun_add ((i1.const_mul β).smul_const v))
    --> i3 : Integrable (fun ω => lse (y + (β * ω) • v)) μ
    ilin at this
    --> this : |∫ (a : ℝ), lse (y + (β * a) • v) ∂μ - (lse y + ∫ (a_1 : ℝ), β * a * a_1 ∂μ + β ^ 2 * b * ∫ (a : ℝ), a ^ 2 ∂μ)| ≤ 6 * |β| ^ 3 * ∫ (a : ℝ), |a ^ 3| ∂μ
    rwa [integral_const_mul, h.m1, h.m2, mul_zero, add_zero, mul_one] at this
  ablin [k h, k h']

variable [DecidableEq κ]
theorem int_pi (m : κ → Measure ℝ) [∀ i, Mom (m i)] : Integrable (fun g => g) (Measure.infinitePi m) :=
  .of_eval fun i => (measurePreserving_eval_infinitePi m i).integrable_comp_of_integrable (Mom.id _)

theorem lindeberg [Nonempty ι] {μ ν : Measure ℝ} (h : Std μ) (h' : Std ν) (B : Mat ι κ) (hB : ∀ a i, |B a i| ≤ 1)
    {β : ℝ} (hβ : 0 < β) : β * |∫ g, mx (B *ᵥ g) ∂iid κ μ - ∫ g, mx (B *ᵥ g) ∂iid κ ν| ≤
      2 * log (Fintype.card ι) + Fintype.card κ * (6 * |β| ^ 3 * (∫ s, |s ^ 3| ∂μ + ∫ s, |s ^ 3| ∂ν)) := by
  have := h.mom; have := h'.mom
  --> this✝ : Mom μ;  this : Mom ν
  set ε := 6 * |β| ^ 3 * _
  --> ⊢ … ≤ 2 * log ↑(Fintype.card ι) + ↑(Fintype.card κ) * ε
  let m (s : Finset κ) i := if i ∈ s then μ else ν
  have (s i : _) : Mom (m s i) := by unfold m; /-> ⊢ Mom (if i ∈ s then μ else ν) -/ split <;> assumption
  let F g := lse (β • B *ᵥ g)
  have I (s : _) : Integrable F (.infinitePi (m s)) := int_lse ((int_mv B (int_pi _)).smul β)
  have k (s : Finset κ) : |∫ g, F g ∂.infinitePi (m s) - ∫ g, F g ∂iid κ ν| ≤ #s * ε := by
    induction s using Finset.induction with | empty => simp [m] | insert i s hi ih =>
    --> i : κ;  hi : i ∉ s
    --> ih : |∫ (g : κ → ℝ), F g ∂Measure.infinitePi (m s) - ∫ (g : κ → ℝ), F g ∂iid κ ν| ≤ ↑(#s) * ε
    --> ⊢ |∫ (g : κ → ℝ), F g ∂Measure.infinitePi (m (insert i s)) - ∫ (g : κ → ℝ), F g ∂iid κ ν| ≤ ↑(#(insert i s)) * ε
    suffices |∫ g, F g ∂.infinitePi (m (insert i s)) - ∫ g, F g ∂.infinitePi (m s)| ≤ ε by
      --> this : |∫ (g : κ → ℝ), F g ∂Measure.infinitePi (m (insert i s)) - ∫ (g : κ → ℝ), F g ∂Measure.infinitePi (m s)| ≤ ε
      rw [card_insert_of_notMem hi]; push_cast; /-> ⊢ |∫ (g : κ → ℝ), F g ∂Measure.infinitePi (m (insert i s)) - ∫ (g : κ → ℝ), F g ∂iid κ ν| ≤ (↑(#s) + 1) * ε -/ grind
    have u := mp_update (m s) (m (insert i s)) i (by grind)
    --> u : MeasurePreserving (fun p => update p.1 i p.2) ((Measure.infinitePi (m s)).prod (m (insert i s) i)) (Measure.infinitePi (m (insert i s)))
    have v := mp_update (m s) (m s) i (by simp)
    --> v : MeasurePreserving (fun p => update p.1 i p.2) ((Measure.infinitePi (m s)).prod (m s i)) (Measure.infinitePi (m s))
    rw [u.int2 (I _), v.int2 (I _), ← integral_sub]
    --> ⊢ |∫ (a : κ → ℝ), ∫ (y : ℝ), F (update (a, y).1 i (a, y).2) ∂m (insert i s) i - ∫ (y : ℝ), F (update (a, y).1 i (a, y).2) ∂m s i ∂Measure.infinitePi (m s)| ≤ ε
    · refine abs_int_le_const fun g => ?_
      --> g : κ → ℝ
      --> ⊢ |∫ (y : ℝ), F (update (g, y).1 i (g, y).2) ∂m (insert i s) i - ∫ (y : ℝ), F (update (g, y).1 i (g, y).2) ∂m s i| ≤ ε
      have (t : ℝ) : β • B *ᵥ update g i t = β • B *ᵥ update g i 0 + (β * t) • fun a => B a i := by
        rw [show update g i t = update g i 0 + Pi.single i t by ext j; /-> j : κ  ⊢ update g i t j = (update g i 0 + Pi.single i t) j -/ by_cases e : j = i <;> simp [e]]
        --> ⊢ β • B *ᵥ (update g i 0 + Pi.single i t) = β • B *ᵥ update g i 0 + (β * t) • fun a => B a i
        ext; simp [mulVec_add]; /-> x✝ : ι  ⊢ β * ((B *ᵥ update g i 0) x✝ + t * B x✝ i) = β * (B *ᵥ update g i 0) x✝ + β * t * B x✝ i -/ ring
      conv in (occs := *) F _ => all_goals simp only [F]; rw [this]
      --> ⊢ |∫ (y : ℝ), lse (β • B *ᵥ update g i 0 + (β * y) • fun a => B a i) ∂m (insert i s) i - ∫ (y : ℝ), lse (β • B *ᵥ update g i 0 + (β * y) • fun a => B a i) ∂m s i| ≤ ε
      simpa [m, hi, ε] using h.step h' _ _ (hB · i) β
    --> ⊢ Integrable (fun x => ∫ (y : ℝ), F (update (x, y).1 i (x, y).2) ∂m (insert i s) i) (Measure.infinitePi (m s))
    exacts [(u.integrable_comp_of_integrable (I _)).integral_prod_left, (v.integrable_comp_of_integrable (I _)).integral_prod_left]
  have l (μ : Measure ℝ) [Mom μ] : |∫ g, F g ∂iid κ μ - β * ∫ g, mx (B *ᵥ g) ∂iid κ μ| ≤ log (Fintype.card ι) := by
    have : Integrable (fun g => β • B *ᵥ g) (iid κ μ) := (int_mv B (int_pi _)).smul β
    simp only [← integral_const_mul, ← mx_smul hβ.le, F, ← integral_sub (int_lse this) (int_mx this)]
    --> ⊢ |∫ (a : κ → ℝ), lse (β • B *ᵥ a) - mx (β • B *ᵥ a) ∂iid κ μ| ≤ log ↑(Fintype.card ι)
    exact abs_int_le_const fun _ => lse_mx _
  replace k := k univ
  --> k : |∫ (g : κ → ℝ), F g ∂Measure.infinitePi (m univ) - ∫ (g : κ → ℝ), F g ∂iid κ ν| ≤ ↑(#univ) * ε
  simp only [m, mem_univ, if_true, card_univ] at k
  --> k : |(∫ (g : κ → ℝ), F g ∂Measure.infinitePi fun i => μ) - ∫ (g : κ → ℝ), F g ∂iid κ ν| ≤ ↑(Fintype.card κ) * ε
  rw [← abs_of_pos hβ, ← abs_mul]
  --> ⊢ |β * (∫ (g : κ → ℝ), mx (B *ᵥ g) ∂iid κ μ - ∫ (g : κ → ℝ), mx (B *ᵥ g) ∂iid κ ν)| ≤ …
  ablin [l μ, l ν]

abbrev unif (E : Type) [MeasurableSpace E] : Measure E := uniformOn .univ

theorem int_unif [MeasurableSpace ι] [MeasurableSingletonClass ι] (f : ι → ℝ) : ∫ x, f x ∂unif ι = (∑ x, f x) / Fintype.card ι := by
  simp [integral_fintype, Measure.real, uniformOn_univ, ← mul_sum, inv_mul_eq_div, sum_div]

theorem iid_unif [MeasurableSpace ι] [MeasurableSingletonClass ι] [Nonempty ι] : iid κ (unif ι) = unif _ :=
  Measure.ext_of_singleton fun f => by simp [uniformOn_univ, ENNReal.inv_pow]

def ind (p : Prop) [Decidable p] : ℝ := if p then 1 else 0
theorem abs_ind (p : Prop) [Decidable p] : |ind p| ≤ 1 := by unfold ind; /-> ⊢ |if p then 1 else 0| ≤ 1 -/ grind
theorem ind_nn (p : Prop) [Decidable p] : 0 ≤ ind p := by unfold ind; /-> ⊢ 0 ≤ if p then 1 else 0 -/ grind

abbrev UI : Type := unitInterval
def qn (n : ℕ) (u : UI) : ℕ := ⌊n * (u : ℝ)⌋₊ % n
@[fun_prop] theorem meas_qn (n) : Measurable (qn n) :=
  (measurable_from_nat (f := … (left out)
theorem ae_lt_one : ∀ᵐ u : UI, (u : ℝ) < 1 := (Measure.ae_ne volume 1).mono fun u h => u.2.2.lt_of_ne (by simpa using h)
theorem qn_eq {n} (h : 0 < n) {u : UI} (hu : (u : ℝ) < 1) (k : ℕ) : qn n u = k ↔ k / n ≤ (u : ℝ) ∧ (u : ℝ) < (k + 1) / n := by
  have := u.2.1; have : (0 : ℝ) < n := by simpa
  … (left out)
    div_le_iff₀' this, lt_div_iff₀' this]

theorem int_fin [Prob P] {x : Ω → ℕ} (m : Measurable x) {n} (h : ∀ ω, x ω < n) (f : ℕ → ℝ) : Integrable (fun ω => f (x ω)) P :=
  bdd_int _ fun ω => single_le_sum (fun i _ => abs_nonneg (f i)) (mem_range.2 (h ω))

theorem int_qn {n} (h : 0 < n) (f : ℕ → ℝ) : ∫ u, f (qn n u) = (∑ k ∈ range n, f k) / n := by
  have l (u : _) : qn n u < n := Nat.mod_lt _ h
  have e (u : _) : f (qn n u) = ∑ k ∈ range n, f k * ind (qn n u = k) := by simp [ind, l]
  have i := fun k => int_fin (P := volume) (meas_qn n) l fun x => ind (x = k)
  --> i : ∀ (k : ℕ), Integrable (fun ω => ind (qn n ω = k)) ℙ
  simp only [e, sum_div]; ilin
  --> ⊢ ∑ x ∈ range n, f x * ∫ (a : UI), ind (qn n a = x) = ∑ i ∈ range n, f i / ↑n
  congr! 1 with k hk
  --> k : ℕ;  hk : k ∈ range n  ⊢ f k * ∫ (a : UI), ind (qn n a = k) = f k / ↑n
  have : (0 : ℝ) < n := by simpa
  have m {k : ℕ} (h : k ≤ n) : (k / n : ℝ) ∈ unitInterval := unitInterval.div_mem (by simp) (by simp) (by simpa)
  rw [integral_congr_ae (g := (Set.Ico ⟨_, m (mem_range.1 hk).le⟩ ⟨_, m (mem_range.1 hk)⟩).indicator 1)
    (ae_lt_one.mono fun u hu => by simp [ind, qn_eq h hu, Set.indicator, ← Subtype.coe_le_coe, ← Subtype.coe_lt_coe])]
  --> ⊢ f k * ∫ (a : UI), (Set.Ico ⟨↑k / ↑n, ⋯⟩ ⟨↑k.succ / ↑n, ⋯⟩).indicator 1 a = f k / ↑n
  simp [Measure.real, add_mul, div_eq_mul_inv]

theorem mp_of {E : Type} [MeasurableSpace E] {Q : Measure E} [Prob P] [Prob Q] {X : Ω → E} (m : Measurable X)
    (h : ∀ f : E → ℝ, Measurable f → (∀ x, |f x| ≤ 1) → ∫ ω, f (X ω) ∂P = ∫ x, f x ∂Q) : MP X P Q := by
  refine ⟨m, Measure.ext fun s hs => measureReal_eq_measureReal_iff (by simp) (by simp) |>.1 ?_⟩
  --> s : Set E;  hs : MeasurableSet s  ⊢ (Measure.map X P).real s = Q.real s
  have := measurable_one (α := ℝ).indicator hs
  --> this : Measurable (s.indicator 1)
  rw [← integral_indicator_one hs, ← integral_indicator_one hs, integral_map m.aemeasurable this.aestronglyMeasurable]
  --> ⊢ ∫ (x : Ω), s.indicator 1 (X x) ∂P = ∫ (x : E), s.indicator 1 x ∂Q
  exact h _ this fun x => by by_cases e : x ∈ s <;> simp [e]

macro "scongr" t:ident h:ident : tactic => `(tactic| refine Finset.sum_congr rfl fun $t $h => ?_)
macro "icongr" t:ident : tactic => `(tactic| (refine integral_congr_ae (.of_forall fun $t => ?_); try dsimp only))

theorem sum_range_mul {M : Type} [AddCommMonoid M] (f : ℕ → M) (K N) :
    ∑ t ∈ range (K * N), f t = ∑ k ∈ range K, ∑ j ∈ range N, f (k * N + j) := by
  induction K <;> simp [add_mul, sum_range_add, *]
theorem div_lo {k N j : ℕ} (h : j < N) : (k * N + j) / N = k := Nat.div_eq_of_lt_le (by omega) (by linarith)
theorem mod_lo {k N j : ℕ} (h : j < N) : (k * N + j) % N = j := Nat.mul_add_mod_of_lt h
theorem lt_mul_lo {k K N j : ℕ} (g : k < K) (h : j < N) : k * N + j < K * N := by nlinarith

end T
end
end

section -- C.Univ

hdr
open Problem (meanBest)

def sg {α : Type} [LinearOrder α] (a b : α) : ℝ := if a < b then 1 else if b < a then -1 else 0
theorem sg_swap {α : Type} [LinearOrder α] (a b : α) : sg b a = -sg a b := by unfold sg; /-> ⊢ (if b < a then 1 else if a < b then -1 else 0) = -if a < b then 1 else if b < a then -1 else 0 -/ grind
theorem abs_sg {α : Type} [LinearOrder α] (a b : α) : |sg a b| ≤ 1 := by unfold sg; /-> ⊢ |if a < b then 1 else if b < a then -1 else 0| ≤ 1 -/ grind
@[simp] theorem sg_self {α : Type} [LinearOrder α] (a : α) : sg a a = 0 := by simp [sg]

variable {n : ℕ}
/-- The coefficients of the games in the score of the placing `x`, in which ties score 0. -/
def coef (x : Fin n → ℕ) (p : Fin n × Fin n) : ℝ := if p.1 < p.2 then sg (x p.1) (x p.2) else 0
def ranks (n : ℕ) : Mat (Equiv.Perm (Fin n)) (Fin n × Fin n) := fun r => coef fun i => r i
def gBest (n : ℕ) : ℝ := ∫ g, mx (ranks n *ᵥ g) ∂γ _

theorem coef_dot (x y : Fin n → ℕ) : coef x ⬝ᵥ coef y = (∑ i, ∑ j, sg (x i) (x j) * sg (y i) (y j)) / 2 := by
  rw [eq_div_iff two_ne_zero, mul_two, dotProduct]
  --> ⊢ ∑ i, coef x i * coef y i + ∑ i, coef x i * coef y i = ∑ i, ∑ j, sg (x i) (x j) * sg (y i) (y j)
  nth_rw 1 [Fintype.sum_prod_type_right]
  --> ⊢ ∑ y_1, ∑ x_1, coef x (x_1, y_1) * coef y (x_1, y_1) + ∑ i, coef x i * coef y i = …
  simp only [Fintype.sum_prod_type, ← sum_add_distrib, coef]
  --> ⊢ ∑ x_1, ∑ x_2, (((if x_2 < x_1 then sg (x x_2) (x x_1) else 0) * if x_2 < x_1 then sg (y x_2) (y x_1) else 0) + (if x_1 < x_2 then sg (x x_1) (x x_2) else 0) * if x_1 < x_2 then sg (y x_1) (y x_2) else 0) = …
  congr! 2 with i _ j
  --> i : Fin n;  a✝¹ : i ∈ univ;  j : Fin n;  a✝ : j ∈ univ
  --> ⊢ (((if j < i then sg (x j) (x i) else 0) * if j < i then sg (y j) (y i) else 0) + (if i < j then sg (x i) (x j) else 0) * if i < j then sg (y i) (y j) else 0) = sg (x i) (x j) * sg (y i) (y j)
  rw [sg_swap (x i), sg_swap (y i)]
  --> ⊢ (((if j < i then -sg (x i) (x j) else 0) * if j < i then -sg (y i) (y j) else 0) + …) = sg (x i) (x j) * sg (y i) (y j)
  rcases lt_trichotomy i j with h | h | h <;> simp [h, lt_asymm]

def rad : Measure ℝ := (unif Bool).map Problem.sign
theorem mp_rad : MP Problem.sign (unif Bool) rad := ⟨.of_discrete, rfl⟩
instance : Prob rad := Measure.isProbabilityMeasure_map mp_rad.aemeasurable
theorem std_rad : Std rad := ⟨⟨fun _ => (mp_rad.integrable_comp (by meas)).1 .of_finite⟩,
  by rw [← mp_rad.int _]; simp [int_unif, Problem.sign], by rw [← mp_rad.int _, int_unif]; /-> ⊢ (∑ x, Problem.sign x ^ 2) / ↑(Fintype.card Bool) = 1 -/ simp [Problem.sign]⟩
theorem std_γ : Std γ1 := ⟨inferInstance, by simp, by
  --> ⊢ ∫ (s : ℝ), s ^ 2 ∂γ1 = 1
  rw [← variance_of_integral_eq_zero (X := fun s => s) (by fun_prop) (by simp)]; /-> ⊢ Var[fun s => s; γ1] = 1 -/ simp⟩

theorem meanBest_eq : meanBest n = ∫ g, mx (ranks n *ᵥ g) ∂iid _ rad := by
  rw [← ((iid_map mp_rad).comp (iid_uncurry _)).int _, iid_unif, iid_unif, int_unif, meanBest, Fintype.expect_eq_sum_div_card]
  --> ⊢ (∑ i, ⨆ rank, Problem.score i rank) / ↑(Fintype.card (Fin n → Fin n → Bool)) = (∑ x, mx (ranks n *ᵥ ((fun x i => Problem.sign (x i)) ∘ fun x p => x p.1 p.2) x)) / ↑(Fintype.card (Fin n → Fin n → Bool))
  congr! 2 with T
  --> T : Fin n → Fin n → Bool;  a✝ : T ∈ univ
  --> ⊢ ⨆ rank, Problem.score T rank = mx (ranks n *ᵥ ((fun x i => Problem.sign (x i)) ∘ fun x p => x p.1 p.2) T)
  refine iSup_congr fun r => ?_
  --> r : Equiv.Perm (Fin n)
  --> ⊢ Problem.score T r = (ranks n *ᵥ ((fun x i => Problem.sign (x i)) ∘ fun x p => x p.1 p.2) T) r
  simp only [Problem.score, mulVec, dotProduct, Fintype.sum_prod_type_right, ← filter_gt_eq_Iio, sum_filter, ranks, coef, comp]
  --> ⊢ (∑ x, ∑ a, if a < x then Problem.sign (T a x) * Problem.sign (decide (r a < r x)) else 0) = ∑ x, ∑ x_1, (if x_1 < x then sg ↑(r x_1) ↑(r x) else 0) * Problem.sign (T x_1 x)
  congr! 2 with j _ i
  --> j : Fin n;  a✝¹ : j ∈ univ;  i : Fin n;  a✝ : i ∈ univ
  --> ⊢ (if i < j then Problem.sign (T i j) * Problem.sign (decide (r i < r j)) else 0) = (if i < j then sg ↑(r i) ↑(r j) else 0) * Problem.sign (T i j)
  split_ifs with h
  --> h : i < j
  --> ⊢ Problem.sign (T i j) * Problem.sign (decide (r i < r j)) = sg ↑(r i) ↑(r j) * Problem.sign (T i j)
  · have := r.injective.ne h.ne
    --> this : r i ≠ r j
    rw [mul_comm]; congr; unfold sg Problem.sign; /-> ⊢ (if decide (r i < r j) = true then 1 else -1) = if ↑(r i) < ↑(r j) then 1 else if ↑(r j) < ↑(r i) then -1 else 0 -/ grind
  --> h : ¬i < j  ⊢ 0 = 0 * Problem.sign (T i j)
  · simp

theorem universal : Tendsto (fun n : ℕ => (meanBest n - gBest n) / (n * √n)) atTop (𝓝 0) := by
  set K := ∫ s, |s ^ 3| ∂rad + ∫ s, |s ^ 3| ∂γ1
  refine squeeze_zero_norm' ?_ (tendsto_const_nhds (x := 20 + 6 * K) |>.div_atTop
    ((tendsto_rpow_atTop (y := (10 : ℕ)⁻¹) (by simp)).comp tendsto_natCast_atTop_atTop))
  --> ⊢ ∀ᶠ (n : ℕ) in atTop, ‖(meanBest n - gBest n) / (↑n * √↑n)‖ ≤ (20 + 6 * K) / ((fun x => x ^ (↑10)⁻¹) ∘ Nat.cast) n
  filter_upwards [Filter.eventually_gt_atTop 0] with n hn
  --> n : ℕ;  hn : 0 < n
  simp only [comp]
  --> ⊢ ‖(meanBest n - gBest n) / (↑n * √↑n)‖ ≤ (20 + 6 * K) / ↑n ^ (↑10)⁻¹
  have e := rpow_inv_natCast_pow (x := n) (n := 10) (by simp) (by simp)
  --> e : (↑n ^ (↑10)⁻¹) ^ 10 = ↑n
  set t := (n : ℝ) ^ ((10 : ℕ) : ℝ)⁻¹
  --> ⊢ ‖(meanBest n - gBest n) / (↑n * √↑n)‖ ≤ (20 + 6 * K) / t
  have ht : 0 < t := by positivity
  have k := lindeberg std_rad std_γ (ranks n) (fun _ _ => by unfold ranks coef; /-> x✝¹ : Equiv.Perm (Fin n);  x✝ : Fin n × Fin n  ⊢ |if x✝.1 < x✝.2 then sg ((fun i => ↑(x✝¹ i)) x✝.1) ((fun i => ↑(x✝¹ i)) x✝.2) else 0| ≤ 1 -/ split <;> simp [abs_sg])
    (β := 1 / t ^ 3) (by positivity)
  --> k : 1 / t ^ 3 * |∫ (g : Fin n × Fin n → ℝ), mx (ranks n *ᵥ g) ∂iid (Fin n × Fin n) rad - ∫ (g : Fin n × Fin n → ℝ), mx (ranks n *ᵥ g) ∂iid (Fin n × Fin n) γ1| ≤ 2 * log ↑(Fintype.card (Equiv.Perm (Fin n))) + ↑(Fintype.card (Fin n × Fin n)) * (6 * |1 / t ^ 3| ^ 3 * (∫ (s : ℝ), |s ^ 3| ∂rad + ∫ (s : ℝ), |s ^ 3| ∂γ1))
  have l : log (Fintype.card (Equiv.Perm (Fin n))) ≤ n * (10 * t) := calc
    _ ≤ log (n ^ n) := by gcongr; rw [Fintype.card_perm, Fintype.card_fin]; /-> ⊢ ↑n.factorial ≤ ↑n ^ n -/ exact_mod_cast n.factorial_le_pow
    _ ≤ _ := by rw [log_pow]; gcongr; rw [← e, log_pow]; /-> ⊢ ↑10 * log t ≤ 10 * t -/ simpa using log_le_self ht.le
  rw [← meanBest_eq, ← gBest, abs_of_pos (a := 1 / t ^ 3) (by positivity), ← le_div_iff₀' (by positivity)] at k
  --> k : |meanBest n - gBest n| ≤ (… + ↑(Fintype.card (Fin n × Fin n)) * (6 * (1 / t ^ 3) ^ 3 * …)) / (1 / t ^ 3)
  rw [norm_div, norm_of_nonneg (r := n * √n) (by positivity), norm_eq_abs]
  --> ⊢ |meanBest n - gBest n| / (↑n * √↑n) ≤ (20 + 6 * K) / t
  grw [k, l]
  --> ⊢ (2 * (↑n * (10 * t)) + ↑(Fintype.card (Fin n × Fin n)) * (6 * (1 / t ^ 3) ^ 3 * (∫ (s : ℝ), |s ^ 3| ∂rad + ∫ (s : ℝ), |s ^ 3| ∂γ1))) / (1 / t ^ 3) / (↑n * √↑n) ≤ (20 + 6 * K) / t
  simp only [Fintype.card_prod, Fintype.card_fin, Nat.cast_mul, ← e]
  --> ⊢ (2 * (t ^ 10 * (10 * t)) + t ^ 10 * t ^ 10 * …) / (1 / t ^ 3) / (t ^ 10 * √(t ^ 10)) ≤ (20 + 6 * K) / t
  rw [show √(t ^ 10) = t ^ 5 from (sqrt_eq_iff_eq_sq (by positivity) (by positivity)).2 (by ring)]
  --> ⊢ … / (t ^ 10 * t ^ 5) ≤ (20 + 6 * K) / t
  apply le_of_eq; unfold K; field_simp; /-> ⊢ 2 * 10 + 6 * … = 20 + 6 * (∫ (s : ℝ), |s ^ 3| ∂rad + ∫ (s : ℝ), |s ^ 3| ∂γ1) -/ ring

theorem gBest_nonneg : 0 ≤ gBest n :=
  ((isG_mv (ranks n)).mean 1).ge.trans (integral_mono ((int_mv _ (Mom.l1 _)).eval _) (int_mx (int_mv _ (Mom.l1 _))) fun _ => le_mx _ _)

theorem near {ε : ℝ} (h : 0 < ε) : ∀ᶠ n : ℕ in atTop, |meanBest n / (n * √n) - gBest n / (n * √n)| < ε := by
  simpa [sub_div] using Metric.tendsto_nhds.1 universal ε h

theorem lower_of {L : ℝ} (h4 : L ≤ 4) (h : ∀ b < L, ∀ᶠ n : ℕ in atTop, b < gBest n / (n * √n)) : Lower L := by
  refine le_of_forall_lt_imp_le_of_dense fun b hb => Filter.le_limsup_of_frequently_le
    (Filter.Eventually.frequently ?_) (Filter.isBoundedUnder_of ⟨4, by simp⟩)
  --> b : ℝ;  hb : b < L  ⊢ ∀ᶠ (x : ℕ) in atTop, b ≤ min 4 (meanBest x / (↑x * √↑x))
  filter_upwards [h ((b + L) / 2) (by linarith), near (ε := (L - b) / 2) (by linarith)]
  --> ⊢ ∀ (a : ℕ), (b + L) / 2 < gBest a / (↑a * √↑a) → |meanBest a / (↑a * √↑a) - gBest a / (↑a * √↑a)| < (L - b) / 2 → b ≤ min 4 (meanBest a / (↑a * √↑a))
  grind

theorem upper_of {U : ℝ} (h : ∀ b > U, ∀ᶠ n : ℕ in atTop, gBest n / (n * √n) < b) : Upper U := by
  refine le_of_forall_gt_imp_ge_of_dense fun b hb => Filter.limsup_le_of_le
    (Filter.isCoboundedUnder_le_of_eventually_le _ (x := -1) ?_) ?_
  --> b : ℝ;  hb : U < b  ⊢ ∀ᶠ (i : ℕ) in atTop, -1 ≤ min 4 (meanBest i / (↑i * √↑i))
  · filter_upwards [near one_pos] with n
    --> n : ℕ  ⊢ |meanBest n / (↑n * √↑n) - gBest n / (↑n * √↑n)| < 1 → -1 ≤ min 4 (meanBest n / (↑n * √↑n))
    have : 0 ≤ gBest n / (n * √n) := div_nonneg gBest_nonneg (by positivity)
    grind
  --> b : ℝ;  hb : U < b  ⊢ ∀ᶠ (n : ℕ) in atTop, min 4 (meanBest n / (↑n * √↑n)) ≤ b
  filter_upwards [h ((b + U) / 2) (by linarith), near (ε := (b - U) / 2) (by linarith)]
  --> ⊢ ∀ (a : ℕ), gBest a / (↑a * √↑a) < (b + U) / 2 → |meanBest a / (↑a * √↑a) - gBest a / (↑a * √↑a)| < (b - U) / 2 → min 4 (meanBest a / (↑a * √↑a)) ≤ b
  grind

theorem exists_rank {α : Type} [LinearOrder α] (f : Fin n → α) (h : Injective f) :
    ∃ r : Equiv.Perm (Fin n), ∀ i j, sg (r i : ℕ) (r j) = sg (f i) (f j) := by
  have s := (Tuple.monotone_sort f).strictMono_of_injective (h.comp (Equiv.injective _))
  --> s : StrictMono (f ∘ ⇑(Tuple.sort f))
  exact ⟨(Tuple.sort f).symm, fun i j => by simp [sg, ← s.lt_iff_lt]⟩

theorem coef_le (x : Fin n → ℕ) (g) : coef x ⬝ᵥ g ≤ mx (ranks n *ᵥ g) := by
  obtain ⟨r, hr⟩ := exists_rank (fun i => toLex (x i, i)) fun i j => by simp
  --> r : Equiv.Perm (Fin n);  hr : ∀ (i j : Fin n), sg ↑(r i) ↑(r j) = sg (toLex (x i, i)) (toLex (x j, j))
  obtain ⟨s, hs⟩ := exists_rank (fun i => toLex (x i, i.rev)) fun i j => by simp
  --> s : Equiv.Perm (Fin n)
  --> hs : ∀ (i j : Fin n), sg ↑(s i) ↑(s j) = sg (toLex (x i, i.rev)) (toLex (x j, j.rev))
  have e : coef x + coef x = ranks n r + ranks n s := by
    ext p
    --> p : Fin n × Fin n  ⊢ (coef x + coef x) p = (ranks n r + ranks n s) p
    simp only [Pi.add_apply, ranks, coef, hr, hs]
    --> ⊢ ((if p.1 < p.2 then sg (x p.1) (x p.2) else 0) + if p.1 < p.2 then sg (x p.1) (x p.2) else 0) = (if p.1 < p.2 then sg (toLex (x p.1, p.1)) (toLex (x p.2, p.2)) else 0) + if p.1 < p.2 then sg (toLex (x p.1, p.1.rev)) (toLex (x p.2, p.2.rev)) else 0
    simp only [sg, Prod.Lex.toLex_lt_toLex, Fin.rev_lt_rev]
    grind
  have : ranks n r ⬝ᵥ g + ranks n s ⬝ᵥ g ≤ _ := add_le_add (le_mx (ranks n *ᵥ g) r) (le_mx (ranks n *ᵥ g) s)
  --> this : ranks n r ⬝ᵥ g + ranks n s ⬝ᵥ g ≤ mx (ranks n *ᵥ g) + mx (ranks n *ᵥ g)
  rw [← add_dotProduct, ← e, add_dotProduct] at this
  --> this : coef x ⬝ᵥ g + coef x ⬝ᵥ g ≤ mx (ranks n *ᵥ g) + mx (ranks n *ᵥ g)
  linarith

end T
end
end

section -- L.AMP

/-! Message passing: predictable features with Gram matrix below 1 give a lower bound. -/
hdr
open scoped Kronecker
variable {ι κ E X : Type} [Fintype ι] [DecidableEq ι] [Fintype κ] [DecidableEq κ] [Fintype X] [DecidableEq X] [Nonempty X]
  [MeasurableSpace E] {ρ : Measure E} [Prob ρ] {n : ℕ}

/-- `f` depends on the steps before `t` only. -/
def Bef {α : Type} (t : ℕ) (f : (ℕ → E) → α) := ∀ ω s z, t ≤ s → f (update ω s z) = f ω

theorem mart_eq (Ψ : (ι → ℝ) → ℝ≥0∞) (hΨ : Measurable Ψ) (y : ℕ → (ℕ → E) → ι → ℝ) (S : ℕ → (ℕ → E) → Mat ι ι)
    (my : ∀ t, Measurable (y t)) (mS : ∀ t, Measurable (S t)) (hS : ∀ t ω, (S t ω).PosSemidef)
    (dy : ∀ t, Bef t (y t)) (dS : ∀ t, Bef (t - 1) (S t))
    (h : ∀ t ω, IsG ρ (fun z => y (t + 1) (update ω t z) - y t (update ω t z)) (S t ω - S (t + 1) ω)) (t) :
    ∫⁻ ω, ∫⁻ g, Ψ (y t ω + g) ∂gam (S t ω) ∂iid ℕ ρ = ∫⁻ ω, ∫⁻ g, Ψ (y 0 ω + g) ∂gam (S 0 ω) ∂iid ℕ ρ := by
  have m (t : _) : Measurable fun ω => ∫⁻ g, Ψ (y t ω + g) ∂gam (S t ω) := by
    simp (disch := fun_prop) only [gam, lintegral_map]
    --> ⊢ Measurable fun ω => ∫⁻ (a : ι → ℝ), Ψ (y t ω + rt (S t ω) *ᵥ a) ∂γ ι
    exact .lintegral_prod_right (by fun_prop)
  induction t with | zero => rfl | succ t ih =>
  --> ih : ∫⁻ (ω : ℕ → E), ∫⁻ (g : ι → ℝ), Ψ (y t ω + g) ∂gam (S t ω) ∂iid ℕ ρ = ∫⁻ (ω : ℕ → E), ∫⁻ (g : ι → ℝ), Ψ (y 0 ω + g) ∂gam (S 0 ω) ∂iid ℕ ρ
  --> ⊢ ∫⁻ (ω : ℕ → E), ∫⁻ (g : ι → ℝ), Ψ (y (t + 1) ω + g) ∂gam (S (t + 1) ω) ∂iid ℕ ρ = …
  rw [← ih, (iid_update ρ t).lint2 (m _), (iid_update ρ t).lint2 (m _)]
  --> ⊢ ∫⁻ (x : ℕ → E), ∫⁻ (y_1 : E), ∫⁻ (g : ι → ℝ), Ψ (y (t + 1) (update (x, y_1).1 t (x, y_1).2) + g) ∂gam (S (t + 1) (update (x, y_1).1 t (x, y_1).2)) ∂ρ ∂iid ℕ ρ = ∫⁻ (x : ℕ → E), ∫⁻ (y_1 : E), ∫⁻ (g : ι → ℝ), Ψ (y t (update (x, y_1).1 t (x, y_1).2) + g) ∂gam (S t (update (x, y_1).1 t (x, y_1).2)) ∂ρ ∂iid ℕ ρ
  congr 1; ext ω
  --> ω : ℕ → E
  --> ⊢ ∫⁻ (y_1 : E), ∫⁻ (g : ι → ℝ), Ψ (y (t + 1) (update (ω, y_1).1 t (ω, y_1).2) + g) ∂gam (S (t + 1) (update (ω, y_1).1 t (ω, y_1).2)) ∂ρ = ∫⁻ (y_1 : E), ∫⁻ (g : ι → ℝ), Ψ (y t (update (ω, y_1).1 t (ω, y_1).2) + g) ∂gam (S t (update (ω, y_1).1 t (ω, y_1).2)) ∂ρ
  have := ((h t ω).add (isG_gam (hS (t + 1) ω))).mp.lint2 (g := fun g => Ψ (y t ω + g)) (by fun_prop)
  --> this : ∫⁻ (y_1 : ι → ℝ), Ψ (y t ω + y_1) ∂gam (S t ω - S (t + 1) ω + S (t + 1) ω) = ∫⁻ (x : E), ∫⁻ (y_1 : ι → ℝ), Ψ (y t ω + (y (t + 1) (update ω t (x, y_1).1) - y t (update ω t (x, y_1).1) + (x, y_1).2)) ∂gam (S (t + 1) ω) ∂ρ
  simpa [dS (t + 1) ω t, dS t ω t, dy t ω t, ← add_assoc] using this.symm

theorem le_Emax [Nonempty ι] {A : Mat ι ι} (h : A.PosSemidef) (y : ι → ℝ) (i) :
    .ofReal (y i) ≤ ∫⁻ g, .ofReal (mx (y + g)) ∂gam A := by
  refine le_trans ?_ ((ofReal_int_le _).trans (lintegral_mono fun g => ENNReal.ofReal_le_ofReal (le_mx _ i)))
  --> ⊢ ENNReal.ofReal (y i) ≤ ENNReal.ofReal (∫ (x : ι → ℝ), (y + x) i ∂gam A)
  simp [integral_add (integrable_const _) ((Mom.l1 (gam A)).eval i), (isG_gam h).mean]

def Sm (x : ι → ℕ) : Mat ι ι := of fun i j => sg (x i) (x j)
variable (pos : X → ℕ)
def Vm (n) : Mat (Fin n → X) (Fin n × Fin n) := of fun x p => sg (pos (x p.1)) (pos (x p.2))
def bil (A B : Mat (Fin n) (Fin n)) := Vm pos n * (A ⊗ₖ B) * (Vm pos n)ᵀ

theorem bil_comm (A B : Mat (Fin n) (Fin n)) : bil pos A B = bil pos B A := by
  ext x y
  --> x y : Fin n → X  ⊢ bil pos A B x y = bil pos B A x y
  simp only [bil, mul_apply, sum_mul]
  --> ⊢ ∑ x_1, ∑ i, Vm pos n x i * kroneckerMap (fun x1 x2 => x1 * x2) A B i x_1 * (Vm pos n)ᵀ x_1 y = ∑ x_1, ∑ i, Vm pos n x i * kroneckerMap (fun x1 x2 => x1 * x2) B A i x_1 * (Vm pos n)ᵀ x_1 y
  refine Fintype.sum_equiv (.prodComm ..) _ _ fun p => Fintype.sum_equiv (.prodComm ..) _ _ fun q => ?_
  --> p q : Fin n × Fin n
  --> ⊢ Vm pos n x q * kroneckerMap (fun x1 x2 => x1 * x2) A B q p * (Vm pos n)ᵀ p y = Vm pos n x ((Equiv.prodComm (Fin n) (Fin n)) q) * kroneckerMap (fun x1 x2 => x1 * x2) B A ((Equiv.prodComm (Fin n) (Fin n)) q) ((Equiv.prodComm (Fin n) (Fin n)) p) * (Vm pos n)ᵀ ((Equiv.prodComm (Fin n) (Fin n)) p) y
  simp only [Vm, of_apply, kroneckerMap_apply, transpose_apply]
  --> ⊢ sg (pos (x q.1)) (pos (x q.2)) * (A q.1 p.1 * B q.2 p.2) * sg (pos (y p.1)) (pos (y p.2)) = sg (pos (x ….1)) (pos (x ….2)) * (B ((Equiv.prodComm (Fin n) (Fin n)) q).1 ….1 * A ((Equiv.prodComm (Fin n) (Fin n)) q).2 ….2) * sg (pos (y ((Equiv.prodComm (Fin n) (Fin n)) p).1)) (pos (y ((Equiv.prodComm (Fin n) (Fin n)) p).2))
  rw [sg_swap, sg_swap _ (pos (y _))]; dsimp; /-> ⊢ -sg (pos (x q.2)) (pos (x q.1)) * (A q.1 p.1 * B q.2 p.2) * -sg (pos (y p.2)) (pos (y p.1)) = sg (pos (x q.2)) (pos (x q.1)) * (B q.2 p.2 * A q.1 p.1) * sg (pos (y p.2)) (pos (y p.1)) -/ ring

def Bm (R : Mat (Fin n) (Fin n)) (F : Mat (Fin n) κ) := Vm pos n * (R ⊗ₖ F)

theorem bil_step {R : Mat (Fin n) (Fin n)} (F : Mat (Fin n) κ) (h : R.PosSemidef) (h1 : (1 - R).PosSemidef) :
    (2⁻¹ : ℝ) • bil pos R R + Bm pos R F * (Bm pos R F)ᵀ ≤ (2⁻¹ : ℝ) • bil pos (R + F * Fᵀ) (R + F * Fᵀ) := by
  have e : Bm pos R F * (Bm pos R F)ᵀ = bil pos (R * Rᵀ) (F * Fᵀ) := by
    simp [Bm, bil, mul_kronecker_mul, Matrix.mul_assoc, kroneckerMap_transpose]
  have p := psd_gram F
  --> p : (F * Fᵀ).PosSemidef
  generalize F * Fᵀ = P at *
  --> P : Matrix (Fin n) (Fin n) ℝ;  e : Bm pos R F * (Bm pos R F)ᵀ = bil pos (R * Rᵀ) P;  p : P.PosSemidef
  --> ⊢ 2⁻¹ • bil pos R R + Bm pos R F * (Bm pos R F)ᵀ ≤ 2⁻¹ • bil pos (R + P) (R + P)
  have q := (h1.conj R).add (h.conj (1 - R))
  --> q : (R * (1 - R) * Rᵀ + (1 - R) * R * (1 - R)ᵀ).PosSemidef
  have e1 : bil pos R P = bil pos (R * Rᵀ + (R * (1 - R) * Rᵀ + (1 - R) * R * (1 - R)ᵀ)) P := by
    rw [h.tr, h1.tr]; congr; /-> ⊢ R = R * R + (R * (1 - R) * R + (1 - R) * R * (1 - R)) -/ noncomm_ring
  rw [le_iff, e]
  --> ⊢ (2⁻¹ • bil pos (R + P) (R + P) - (2⁻¹ • bil pos R R + bil pos (R * Rᵀ) P)).PosSemidef
  convert! ((q.kronecker p).conj (Vm pos n)).add (((p.kronecker p).conj (Vm pos n)).smul (a := (2⁻¹ : ℝ)) (by simp)) using 1
  --> ⊢ 2⁻¹ • bil pos (R + P) (R + P) - … = Vm pos n * kroneckerMap (fun x1 x2 => x1 * x2) (R * (1 - R) * Rᵀ + (1 - R) * R * (1 - R)ᵀ) P * (Vm pos n)ᵀ + 2⁻¹ • (Vm pos n * kroneckerMap (fun x1 x2 => x1 * x2) P P * (Vm pos n)ᵀ)
  have e2 := bil_comm pos P R
  --> e2 : bil pos P R = bil pos R P
  simp only [bil, add_kronecker, kronecker_add, Matrix.mul_add, Matrix.add_mul] at e1 e2 ⊢
  --> e2 : Vm pos n * kroneckerMap (fun x1 x2 => x1 * x2) P R * (Vm pos n)ᵀ = Vm pos n * kroneckerMap (fun x1 x2 => x1 * x2) R P * (Vm pos n)ᵀ
  --> e1 : Vm pos n * kroneckerMap (fun x1 x2 => x1 * x2) R P * (Vm pos n)ᵀ = Vm pos n * kroneckerMap (fun x1 x2 => x1 * x2) (R * Rᵀ) P * (Vm pos n)ᵀ + (Vm pos n * kroneckerMap (fun x1 x2 => x1 * x2) (R * (1 - R) * Rᵀ) P * (Vm pos n)ᵀ + Vm pos n * kroneckerMap (fun x1 x2 => x1 * x2) ((1 - R) * R * (1 - R)ᵀ) P * (Vm pos n)ᵀ)
  --> ⊢ (long)
  rw [e2, e1]; module

theorem bil_one : ∫⁻ g, .ofReal (mx g) ∂gam ((2⁻¹ : ℝ) • bil (n := n) pos 1 1) ≤ .ofReal (gBest n) := by
  let B : Mat (Fin n → X) _ := of fun x => coef (pos ∘ x)
  have : B * Bᵀ = (2⁻¹ : ℝ) • bil pos 1 1 := by
    ext x y
    --> x y : Fin n → X  ⊢ (B * Bᵀ) x y = (2⁻¹ • bil pos 1 1) x y
    refine (coef_dot _ _).trans ?_
    --> ⊢ (∑ i, ∑ j, sg ((pos ∘ x) i) ((pos ∘ x) j) * sg ((pos ∘ y) i) ((pos ∘ y) j)) / 2 = (2⁻¹ • bil pos 1 1) x y
    simp [bil, mul_apply, Vm, Fintype.sum_prod_type, inv_mul_eq_div]
  rw [← this, ← (isG_mv B).mp.lintegral_comp (by fun_prop), gBest,
    ofReal_integral_eq_lintegral_ofReal (int_mx (int_mv _ (Mom.l1 _))) (.of_forall fun g => ?_)]
  --> ⊢ ∫⁻ (a : Fin n × Fin n → ℝ), ENNReal.ofReal (mx (B *ᵥ a)) ∂γ (Fin n × Fin n) ≤ ∫⁻ (x : Fin n × Fin n → ℝ), ENNReal.ofReal (mx (ranks n *ᵥ x)) ∂γ (Fin n × Fin n)
  · gcongr; /-> a : Fin n × Fin n → ℝ  ⊢ mx (B *ᵥ a) ≤ mx (ranks n *ᵥ a) -/ exact mx_le fun _ => coef_le _ _
  --> g : Fin n × Fin n → ℝ  ⊢ 0 g ≤ (fun ω => mx (ranks n *ᵥ ω)) g
  · simpa [dotProduct, coef] using coef_le 0 g

@[fun_prop] theorem meas_Bm {R : E → Mat (Fin n) (Fin n)} {F : E → Mat (Fin n) κ} (h : Measurable R) (k : Measurable F) :
    Measurable fun ω => Bm pos (R ω) (F ω) :=
  meas_mm measurable_const (meas_mat.2 fun _ _ => (meas_mat.1 h _ _).mul (meas_mat.1 k _ _))

def Rm (F : ℕ → Mat (Fin n) κ) (t : ℕ) := 1 - ∑ s ∈ range t, F s * (F s)ᵀ

open Classical in
theorem amp_fin {G : E → Fin n × κ → ℝ} (hG : IsG ρ G 1) (F : ℕ → (ℕ → E) → Mat (Fin n) κ) (m : ∀ t, Measurable (F t))
    (d : ∀ t, Bef t (F t)) (T : ℕ) : ∃ Y, Measurable Y ∧ ∫⁻ ω, Y ω ∂iid ℕ ρ ≤ .ofReal (gBest n) ∧
    ∀ ω x, (Rm (F · ω) T).PosSemidef → .ofReal (∑ t ∈ range T, (Bm pos (Rm (F · ω) (t + 1)) (F t ω) *ᵥ G (ω t)) x) ≤ Y ω := by
  let R t ω := Rm (F · ω) t
  have mR (t : _) : Measurable (R t) := by unfold R Rm; /-> ⊢ Measurable fun ω => 1 - ∑ s ∈ range t, (fun x => F x ω) s * ((fun x => F x ω) s)ᵀ -/ fun_prop
  have sR (t ω : _) : R t ω = R (t + 1) ω + F t ω * (F t ω)ᵀ := by simp [R, Rm, sum_range_succ, ← sub_sub]
  have an (ω : _) : Antitone fun t => (R t ω).PosSemidef := antitone_nat_of_succ_le fun t h => sR t ω ▸ h.add (psd_gram _)
  let B t ω := if (R (t + 1) ω).PosSemidef then Bm pos (R (t + 1) ω) (F t ω) else 0
  have mB (t : _) : Measurable (B t) := .ite (mR _ closed_psd.measurableSet) (by fun_prop) (by fun_prop)
  have dB (t : _) : Bef t (B t) := fun ω s z h => by
    --> t : ℕ;  ω : ℕ → E;  s : ℕ;  z : E;  h : t ≤ s  ⊢ B t (update ω s z) = B t ω
    have : R (t + 1) (update ω s z) = R (t + 1) ω := by simp only [R, Rm]; congr! 2; rw [d]; /-> a✝ : x✝ ∈ range (t + 1)  ⊢ x✝ ≤ s -/ grind
    simp only [B, this, d t ω s z h]
  let S t ω := (2⁻¹ : ℝ) • bil pos 1 1 - ∑ s ∈ range t, B s ω * (B s ω)ᵀ
  have hS (t ω : _) : (S t ω).PosSemidef := by
    have p {R : Mat (Fin n) _} (h : R.PosSemidef) : 0 ≤ (2⁻¹ : ℝ) • bil pos R R := (((h.kronecker h).conj _).smul (by simp)).nonneg
    suffices 0 ≤ S t ω ∧ ((R t ω).PosSemidef → (2⁻¹ : ℝ) • bil pos (R t ω) (R t ω) ≤ S t ω) from this.1.posSemidef
    induction t with | zero => simpa [S, R, Rm] using p .one | succ t ih =>
    --> ih : 0 ≤ S t ω ∧ ((R t ω).PosSemidef → 2⁻¹ • bil pos (R t ω) (R t ω) ≤ S t ω)
    --> ⊢ 0 ≤ S (t + 1) ω ∧ ((R (t + 1) ω).PosSemidef → 2⁻¹ • bil pos (R (t + 1) ω) (R (t + 1) ω) ≤ S (t + 1) ω)
    rw [show S (t + 1) ω = S t ω - B t ω * (B t ω)ᵀ by simp only [S, sum_range_succ, sub_sub]]
    --> ⊢ 0 ≤ S t ω - B t ω * (B t ω)ᵀ ∧ ((R (t + 1) ω).PosSemidef → … ≤ S t ω - B t ω * (B t ω)ᵀ)
    by_cases h : (R (t + 1) ω).PosSemidef
    --> h : (R (t + 1) ω).PosSemidef
    · have := le_sub_iff_add_le.2 <| (bil_step pos (F t ω) h (by simpa [R, Rm] using posSemidef_sum _ fun _ _ => psd_gram _)).trans
        (sR t ω ▸ ih.2 (an ω t.le_succ h))
      --> this : 2⁻¹ • bil pos (R (t + 1) ω) (R (t + 1) ω) ≤ S t ω - Bm pos (R (t + 1) ω) (F t ω) * (Bm pos (R (t + 1) ω) (F t ω))ᵀ
      simpa only [B, h, if_true] using ⟨(p h).trans this, fun _ => this⟩
    --> h : ¬(R (t + 1) ω).PosSemidef
    · simp [B, h, ih.1]
  have eB (t ω : _) h : B t ω = _ := if_pos h
  --> eB : ∀ (t : ℕ) (ω : ℕ → E), (R (t + 1) ω).PosSemidef → B t ω = Bm pos (R (t + 1) ω) (F t ω)
  clear_value B
  have := hG.m
  --> this : Measurable G
  have := mart_eq (ρ := ρ) (fun y => .ofReal (mx y)) (by fun_prop) (fun t ω => ∑ s ∈ range t, B s ω *ᵥ G (ω s)) S
    (by fun_prop) (by fun_prop) hS (fun t ω s z h => sum_congr rfl fun r _ => by rw [dB, update_of_ne] <;> grind)
    (fun t ω s z h => by simp only [S]; congr! 2; rw [dB]; /-> t : ℕ;  ω : ℕ → E;  s : ℕ;  z : E;  h : t - 1 ≤ s;  a✝ : x✝ ∈ range t  ⊢ x✝ ≤ s -/ grind)
    (fun t ω => by simpa [S, sum_range_succ, dB t ω t] using hG.mv (B t ω)) T
  --> this : ∫⁻ (ω : ℕ → E), ∫⁻ (g : (Fin n → X) → ℝ), ENNReal.ofReal (mx (∑ s ∈ range T, B s ω *ᵥ G (ω s) + g)) ∂gam (S T ω) ∂iid ℕ ρ = ∫⁻ (ω : ℕ → E), ∫⁻ (g : (Fin n → X) → ℝ), ENNReal.ofReal (mx (∑ s ∈ range 0, B s ω *ᵥ G (ω s) + g)) ∂gam (S 0 ω) ∂iid ℕ ρ
  refine ⟨_, ?_, this.trans_le (by simpa [S] using bil_one pos), fun ω x h => le_trans ?_ (le_Emax (hS _ _) _ x)⟩
  --> ⊢ Measurable fun ω => ∫⁻ (g : (Fin n → X) → ℝ), ENNReal.ofReal (mx (∑ s ∈ range T, B s ω *ᵥ G (ω s) + g)) ∂gam (S T ω)
  · simp (disch := fun_prop) only [gam, lintegral_map]
    --> ⊢ Measurable fun ω => ∫⁻ (a : (Fin n → X) → ℝ), ENNReal.ofReal (mx (∑ s ∈ range T, B s ω *ᵥ G (ω s) + rt (S T ω) *ᵥ a)) ∂γ (Fin n → X)
    exact .lintegral_prod_right (by fun_prop)
  --> ω : ℕ → E;  x : Fin n → X;  h : (Rm (fun x => F x ω) T).PosSemidef
  --> ⊢ … ≤ ENNReal.ofReal ((∑ s ∈ range T, B s ω *ᵥ G (ω s)) x)
  · rw [Finset.sum_apply]; gcongr with t ht; /-> t : ℕ;  ht : t ∈ range T  ⊢ (Bm pos (Rm (fun x => F x ω) (t + 1)) (F t ω) *ᵥ G (ω t)) x ≤ (B t ω *ᵥ G (ω t)) x -/ rw [eB t ω (an ω (mem_range.1 ht) h)]

def avg (n : ℕ) (ω : ℕ → E) (u : E → ℝ) : ℝ := (∑ i : Fin n, u (ω i)) / n

theorem lln {u : E → ℝ} (m : Measurable u) (h : Integrable u ρ) : ∀ᵐ ω ∂iid ℕ ρ, Tendsto (avg · ω u) atTop (𝓝 (∫ e, u e ∂ρ)) := by
  have e := iid_eval (ι := ℕ) ρ
  --> e : ∀ (i : ℕ), MeasurePreserving (fun x => x i) (iid ℕ ρ) ρ
  have := strong_law_ae_real (fun i (ω : ℕ → E) => u (ω i)) ((e 0).integrable_comp_of_integrable h)
    (fun _ _ => (iIndepFun_infinitePi (P := fun _ : ℕ => ρ) (X := fun _ => u) fun _ => m).indepFun)
    fun i => IdentDistrib.comp (f := fun x : ℕ → E => x i) (g := fun x : ℕ → E => x 0)
      ⟨(e i).aemeasurable, (e 0).aemeasurable, (e i).2.trans (e 0).2.symm⟩ m
  --> this : ∀ᵐ (ω : ℕ → E) ∂iid ℕ ρ, Tendsto (fun n => (∑ i ∈ range n, u (ω i)) / ↑n) atTop (𝓝 (∫ (x : ℕ → E), u (x 0) ∂iid ℕ ρ))
  simpa only [sum_range, (e 0).int u, avg] using this

theorem gram_lim {J : Type} (s : Finset J) (F : ∀ n, J → Fin n → ℝ) (M : J → J → ℝ) {c : ℝ} (hc : c < 1)
    (h : ∀ p q, Tendsto (fun n => F n p ⬝ᵥ F n q) atTop (𝓝 (M p q)))
    (hM : ∀ v : J → ℝ, ∑ p ∈ s, ∑ q ∈ s, v p * v q * M p q ≤ c * ∑ p ∈ s, v p * v p) :
    ∀ᶠ n in atTop, ∀ u, ∑ p ∈ s, (F n p ⬝ᵥ u) * (F n p ⬝ᵥ u) ≤ u ⬝ᵥ u := by
  filter_upwards [(tendsto_finsetSum s fun p _ => tendsto_finsetSum s fun q _ => ((h p q).sub_const (M p q)).abs).eventually_le_const
    (u := 1 - c) (by simpa)] with n hn u
  --> n : ℕ;  hn : ∑ c ∈ s, ∑ c_1 ∈ s, |F n c ⬝ᵥ F n c_1 - M c c_1| ≤ 1 - c;  u : Fin n → ℝ
  let v p := F n p ⬝ᵥ u
  set V := ∑ p ∈ s, v p * v p
  --> ⊢ V ≤ u ⬝ᵥ u
  have : ∑ p ∈ s, ∑ q ∈ s, v p * v q * (F n p ⬝ᵥ F n q - M p q) ≤ V * (1 - c) := by
    refine le_trans ?_ (mul_le_mul_of_nonneg_left hn (sum_nonneg fun _ _ => mul_self_nonneg _))
    --> ⊢ ∑ p ∈ s, ∑ q ∈ s, v p * v q * (F n p ⬝ᵥ F n q - M p q) ≤ V * ∑ c ∈ s, ∑ c_1 ∈ s, |F n c ⬝ᵥ F n c_1 - M c c_1|
    simp only [mul_sum]
    --> ⊢ ∑ p ∈ s, ∑ q ∈ s, v p * v q * (F n p ⬝ᵥ F n q - M p q) ≤ ∑ x ∈ s, ∑ i ∈ s, V * |F n x ⬝ᵥ F n i - M x i|
    refine sum_le_sum fun p hp => sum_le_sum fun q hq => le_of_abs_le ?_
    --> p : J;  hp : p ∈ s;  q : J;  hq : q ∈ s
    --> ⊢ |v p * v q * (F n p ⬝ᵥ F n q - M p q)| ≤ V * |F n p ⬝ᵥ F n q - M p q|
    have k {p} (hp : p ∈ s) : _ ≤ V := single_le_sum (fun p _ => mul_self_nonneg (v p)) hp
    --> k : ∀ {p : J}, p ∈ s → v p * v p ≤ V
    rw [abs_mul]; gcongr
    --> ⊢ |v p * v q| ≤ V
    rw [abs_le]; /-> ⊢ -V ≤ v p * v q ∧ v p * v q ≤ V -/ constructor <;> linarith [k hp, k hq, sq_nonneg (v p + v q), sq_nonneg (v p - v q)]
  let w := ∑ p ∈ s, v p • F n p
  have e1 : w ⬝ᵥ u = V := by simp [w, sum_dotProduct, V, v]
  have e2 : w ⬝ᵥ w = ∑ p ∈ s, ∑ q ∈ s, v p * v q * F n p ⬝ᵥ F n q := by
    rw [sum_dotProduct]; /-> ⊢ ∑ i ∈ s, v i • F n i ⬝ᵥ w = ∑ p ∈ s, ∑ q ∈ s, v p * v q * F n p ⬝ᵥ F n q -/ simp [w, dotProduct_sum, mul_assoc, mul_left_comm]
  have e := dot_self (w - u)
  --> e : 0 ≤ (w - u) ⬝ᵥ (w - u)
  simp only [mul_sub, sum_sub_distrib, sub_dotProduct, dotProduct_sub, dotProduct_comm u w] at this e
  --> this : ∑ x ∈ s, ∑ x_1 ∈ s, v x * v x_1 * F n x ⬝ᵥ F n x_1 - ∑ x ∈ s, ∑ x_1 ∈ s, v x * v x_1 * M x x_1 ≤ V * 1 - V * c
  --> e : 0 ≤ w ⬝ᵥ w - w ⬝ᵥ u - (w ⬝ᵥ u - u ⬝ᵥ u)
  linarith [hM v]

def pay (u v : X → ℝ) := u ⬝ᵥ Sm pos *ᵥ v

theorem pay_avg (ω : ℕ → E) (x : E → X) (u v : E → ℝ) :
    pay pos (fun a => avg n ω fun e => u e * ind (x e = a)) (fun a => avg n ω fun e => v e * ind (x e = a)) =
      ∑ p : Fin n × Fin n, Vm pos n (x <| ω ·) p * u (ω p.1) * v (ω p.2) / n / n := by
  have (u : E → ℝ) : (fun a => avg n ω fun e => u e * ind (x e = a)) = ∑ i : Fin n, Pi.single (x (ω i)) (u (ω i) / n) := by
    ext; /-> x✝ : X  ⊢ (avg n ω fun e => u e * ind (x e = x✝)) = (∑ i, Pi.single (x (ω ↑i)) (u (ω ↑i) / ↑n)) x✝ -/ simp [avg, ind, Pi.single_apply, sum_div, ite_div, eq_comm]
  rw [this, this, pay, sum_dotProduct, mulVec_sum, Fintype.sum_prod_type]
  --> ⊢ ∑ i, Pi.single (x (ω ↑i)) (u (ω ↑i) / ↑n) ⬝ᵥ ∑ i, Sm pos *ᵥ Pi.single (x (ω ↑i)) (v (ω ↑i) / ↑n) = ∑ x_1, ∑ y, Vm pos n (fun x_2 => x (ω ↑x_2)) (x_1, y) * u (ω ↑(x_1, y).1) * v (ω ↑(x_1, y).2) / ↑n / ↑n
  simp only [dotProduct_sum]
  --> ⊢ ∑ x_1, ∑ i, Pi.single (x (ω ↑x_1)) (u (ω ↑x_1) / ↑n) ⬝ᵥ … = ∑ x_1, ∑ x_2, Vm pos n (fun x_3 => x (ω ↑x_3)) (x_1, x_2) * u (ω ↑x_1) * v (ω ↑x_2) / ↑n / ↑n
  congr! 2; simp [Sm, Vm]; /-> x✝¹ : Fin n;  a✝¹ : x✝¹ ∈ univ;  x✝ : Fin n;  a✝ : x✝ ∈ univ  ⊢ u (ω ↑x✝¹) / ↑n * sg (pos (x (ω ↑x✝¹))) (pos (x (ω ↑x✝))) * (v (ω ↑x✝) * (↑n)⁻¹) = sg (pos (x (ω ↑x✝¹))) (pos (x (ω ↑x✝))) * u (ω ↑x✝¹) * v (ω ↑x✝) / ↑n / ↑n -/ ring

theorem amp [MeasurableSpace X] [MeasurableSingletonClass X] {g : E → κ → ℝ} (hg : IsG ρ g 1) (f : ℕ → (ℕ → E) → κ → ℝ)
    (m : ∀ t, Measurable (f t)) (l : ∀ t, MemLp (f t) 2 (iid ℕ ρ)) (d : ∀ t, Bef t (f t)) (T : ℕ) {c : ℝ} (hc : c < 1)
    (hM : ∀ v : ℕ → κ → ℝ, ∫ ω, (∑ t ∈ range T, v t ⬝ᵥ f t ω) ^ 2 ∂iid ℕ ρ ≤ c * ∑ t ∈ range T, v t ⬝ᵥ v t)
    (x : (ℕ → E) → X) (hx : Measurable x) {b : ℝ} (b0 : 0 ≤ b)
    (hb : b < ∑ t ∈ range T, ∑ k, pay pos (fun a => ∫ ω, g (ω t) k * ind (x ω = a) ∂iid ℕ ρ)
      fun a => ∫ ω, f t ω k * ind (x ω = a) ∂iid ℕ ρ) : ∀ᶠ n : ℕ in atTop, b < gBest n / (n * √n) := by
  have mg := hg.m
  --> mg : Measurable g
  have pg : MP g ρ (γ κ) := by simpa [← isG_id.mp.2] using hg.mp
  choose Y mY iY hY using fun n => amp_fin pos (isG_id.comp ((iid_uncurry _).comp (iid_map (ι := Fin n) pg)))
    (fun t ω => of fun i k => f t (ω · i) k / √n) (fun t => meas_mat.2 fun _ _ => by dsimp; /-> n t : ℕ;  x✝¹ : Fin n;  x✝ : κ  ⊢ Measurable fun x => f t (fun x_1 => x x_1 x✝¹) x✝ / √↑n -/ fun_prop)
    (fun t ω s z h => by ext i k; simp only [of_apply, apply_update (fun _ (z : Fin n → E) => z i), d t _ s _ h]) T
  --> Y : (n : ℕ) → (ℕ → Fin n → E) → ℝ≥0∞;  mY : ∀ (n : ℕ), Measurable (Y n)
  --> iY : ∀ (n : ℕ), ∫⁻ (ω : ℕ → Fin n → E), Y n ω ∂iid ℕ (iid (Fin n) ρ) ≤ ENNReal.ofReal (gBest n)
  --> hY : ∀ (n : ℕ) (ω : ℕ → Fin n → E) (x : Fin n → X), (Rm (fun x => of fun i k => f x (fun x => ω x i) k / √↑n) T).PosSemidef → ENNReal.ofReal (∑ t ∈ range T, (Bm pos (Rm (fun x => of fun i k => f x (fun x => ω x i) k / √↑n) (t + 1)) (of fun i k => f t (fun x => ω x i) k / √↑n) *ᵥ ((fun x p => x p.1 p.2) ∘ fun x i => g (x i)) (ω t)) x) ≤ Y n ω
  have tr (n : _) := (iid_swap ρ).comp (iid_inj (iid ℕ ρ) (Fin.val_injective (n := n)))
  --> tr : ∀ (n : ℕ), MeasurePreserving ((fun x k i => x i k) ∘ fun x k => x ↑k) (iid ℕ (iid ℕ ρ)) (iid ℕ (iid (Fin n) ρ))
  let h (w : Bool) t k (ω : ℕ → E) := bif w then g (ω t) k else f t ω k
  have mh (w t k : _) : Measurable (h w t k) := by cases w <;> dsimp [h] <;> fun_prop
  have lh (w t k : _) : MemLp (h w t k) 2 (iid ℕ ρ) := by cases w; /-> ⊢ MemLp (h false t k) 2 (iid ℕ ρ) -/ exacts [(l t).eval k, (hg.comp (iid_eval ρ t)).l2.eval k]
  have mi (a : _) : Measurable fun ω => ind (x ω = a) := (Measurable.of_discrete (f := fun x => ind (x = a))).comp hx
  have h1 := fun w t k s j => lln ((mh w t k).fun_mul (mh false s j)) ((lh w t k).integrable_mul (lh false s j))
  --> h1 : ∀ (w : Bool) (t : ℕ) (k : κ) (s : ℕ) (j : κ), ∀ᵐ (ω : ℕ → ℕ → E) ∂iid ℕ (iid ℕ ρ), Tendsto (fun x => avg x ω fun i => h w t k i * h false s j i) atTop (𝓝 (∫ (e : ℕ → E), h w t k e * h false s j e ∂iid ℕ ρ))
  have h2 := fun w t k a => lln ((mh w t k).fun_mul (mi a))
    (((lh w t k).integrable one_le_two).mul_bdd (mi a).aestronglyMeasurable (.of_forall fun _ => abs_ind _))
  --> h2 : ∀ (w : Bool) (t : ℕ) (k : κ) (a : X), ∀ᵐ (ω : ℕ → ℕ → E) ∂iid ℕ (iid ℕ ρ), Tendsto (fun x_1 => avg x_1 ω fun i => h w t k i * ind (x i = a)) atTop (𝓝 (∫ (e : ℕ → E), h w t k e * ind (x e = a) ∂iid ℕ ρ))
  simp only [← ae_all_iff] at h1 h2
  --> h1 : ∀ᵐ (a : ℕ → ℕ → E) ∂iid ℕ (iid ℕ ρ), ∀ (i : Bool) (i_1 : ℕ) (i_2 : κ) (i_3 : ℕ) (i_4 : κ), Tendsto (fun x => avg x a fun i_5 => h i i_1 i_2 i_5 * h false i_3 i_4 i_5) atTop (𝓝 (∫ (i_5 : ℕ → E), h i i_1 i_2 i_5 * h false i_3 i_4 i_5 ∂iid ℕ ρ))
  --> h2 : ∀ᵐ (a : ℕ → ℕ → E) ∂iid ℕ (iid ℕ ρ), ∀ (i : Bool) (i_1 : ℕ) (i_2 : κ) (i_3 : X), Tendsto (fun x_1 => avg x_1 a fun i_4 => h i i_1 i_2 i_4 * ind (x i_4 = i_3)) atTop (𝓝 (∫ (i_4 : ℕ → E), h i i_1 i_2 i_4 * ind (x i_4 = i_3) ∂iid ℕ ρ))
  have := ((ENNReal.ofReal_lt_ofReal_iff_of_nonneg b0).2 hb).trans_le <| le_trans ?_ <|
    lintegral_liminf_le (μ := iid ℕ (iid ℕ ρ)) (u := atTop) fun n => ((mY n).comp (tr n).1).mul_const (.ofReal (n * √n)⁻¹)
  --> this : ENNReal.ofReal b < Filter.liminf (fun i => ∫⁻ (a : ℕ → ℕ → E), (Y i ∘ (fun x k i => x i k) ∘ fun x k => x ↑k) a * ENNReal.ofReal (↑i * √↑i)⁻¹ ∂iid ℕ (iid ℕ ρ)) atTop
  · filter_upwards [Filter.eventually_lt_of_lt_liminf this] with n hn
    --> n : ℕ
    --> hn : ENNReal.ofReal b < ∫⁻ (a : ℕ → ℕ → E), (Y n ∘ (fun x k i => x i k) ∘ fun x k => x ↑k) a * ENNReal.ofReal (↑n * √↑n)⁻¹ ∂iid ℕ (iid ℕ ρ)
    grw [lintegral_mul_const' _ _ ENNReal.ofReal_ne_top, comp_def, (tr n).lintegral_comp (mY n), iY, ← ENNReal.ofReal_mul gBest_nonneg] at hn
    --> hn : ENNReal.ofReal b < ENNReal.ofReal (gBest n * (↑n * √↑n)⁻¹)
    exact (ENNReal.ofReal_lt_ofReal_iff'.1 hn).1
  --> ⊢ ENNReal.ofReal (∑ t ∈ range T, ∑ k, pay pos (fun a => ∫ (ω : ℕ → E), g (ω t) k * ind (x ω = a) ∂iid ℕ ρ) fun a => ∫ (ω : ℕ → E), f t ω k * ind (x ω = a) ∂iid ℕ ρ) ≤ ∫⁻ (a : ℕ → ℕ → E), Filter.liminf (fun i => (Y i ∘ (fun x k i => x i k) ∘ fun x k => x ↑k) a * ENNReal.ofReal (↑i * √↑i)⁻¹) atTop ∂iid ℕ (iid ℕ ρ)
  refine (show ∀ c, c ≤ ∫⁻ _, c ∂iid ℕ (iid ℕ ρ) by simp) _ |>.trans (lintegral_mono_ae ?_)
  --> ⊢ ∀ᵐ (a : ℕ → ℕ → E) ∂iid ℕ (iid ℕ ρ), … ≤ …
  filter_upwards [h1, h2] with ω h1 h2
  --> ω : ℕ → ℕ → E
  --> h1 : ∀ (i : Bool) (i_1 : ℕ) (i_2 : κ) (i_3 : ℕ) (i_4 : κ), Tendsto (fun x => avg x ω …) atTop …
  --> h2 : ∀ (i : Bool) (i_1 : ℕ) (i_2 : κ) (i_3 : X), Tendsto (fun x_1 => avg x_1 ω …) atTop …
  --> ⊢ … ≤ Filter.liminf (fun i => … ω * ENNReal.ofReal (↑i * √↑i)⁻¹) atTop
  have h3 := fun w t k s j => ((show Continuous (uncurry (pay pos)) by unfold pay; fun_prop).tendsto _).comp
    ((tendsto_pi_nhds.2 (h2 w t k)).prodMk_nhds (tendsto_pi_nhds.2 (h2 false s j)))
  --> h3 : ∀ (w : Bool) (t : ℕ) (k : κ) (s : ℕ) (j : κ), Tendsto (uncurry (pay pos) ∘ fun c => (fun x_1 => avg c ω fun i => h w t k i * ind (x i = x_1), fun x_1 => avg c ω fun i => h false s j i * ind (x i = x_1))) atTop (𝓝 (uncurry (pay pos) (fun x_1 => ∫ (i : ℕ → E), h w t k i * ind (x i = x_1) ∂iid ℕ ρ, fun x_1 => ∫ (i : ℕ → E), h false s j i * ind (x i = x_1) ∂iid ℕ ρ)))
  have lim := ENNReal.tendsto_ofReal <| tendsto_finsetSum (range T) fun t _ => tendsto_finsetSum univ fun k _ =>
    (h3 true t k t k).sub <| tendsto_finsetSum (range (t + 1)) fun s _ => tendsto_finsetSum univ fun j _ =>
      (h1 true t k s j).mul (h3 false s j t k)
  refine le_trans ?_ (lim.liminf_eq.ge.trans (Filter.liminf_le_liminf ?_))
  · gcongr with t _ k
    --> t : ℕ;  a✝¹ : t ∈ range T;  k : κ;  a✝ : k ∈ univ
    --> ⊢ (pay pos … …) ≤ uncurry (pay pos) (fun x_1 => ∫ (i : ℕ → E), h true t k i * ind (x i = x_1) ∂iid ℕ ρ, fun x_1 => ∫ (i : ℕ → E), h false t k i * ind (x i = x_1) ∂iid ℕ ρ) - ∑ c ∈ range (t + 1), ∑ c_1, (∫ (i : ℕ → E), h true t k i * h false c c_1 i ∂iid ℕ ρ) * uncurry (pay pos) (fun x_1 => ∫ (i : ℕ → E), h false c c_1 i * ind (x i = x_1) ∂iid ℕ ρ, fun x_1 => ∫ (i : ℕ → E), h false t k i * ind (x i = x_1) ∂iid ℕ ρ)
    refine (le_sub_self_iff _).2 (sum_eq_zero fun s hs => sum_eq_zero fun j _ => mul_eq_zero_of_left ?_ _).le
    --> s : ℕ;  hs : s ∈ range (t + 1);  j : κ;  x✝ : j ∈ univ
    --> ⊢ ∫ (i : ℕ → E), h true t k i * h false s j i ∂iid ℕ ρ = 0
    refine ((iid_update ρ t).int2 ((lh true t k).integrable_mul (lh false s j))).trans ?_
    --> ⊢ ∫ (x : ℕ → E), ∫ (y : E), (h true t k * h false s j) (update (x, y).1 t (x, y).2) ∂ρ ∂iid ℕ ρ = 0
    simp [h, d s _ t _ (by grind), integral_mul_const, hg.mean]
  have := gram_lim (range T ×ˢ univ) (fun n p i => f p.1 (ω i) p.2 / √n) _ hc
    (fun p q => (h1 false p.1 p.2 q.1 q.2).congr fun n => by simp [avg, h, dotProduct, div_mul_div_comm, sum_div]) fun v => ?_
  --> this : ∀ᶠ (n : ℕ) in atTop, ∀ (u : Fin n → ℝ), ∑ p ∈ range T ×ˢ univ, (fun i => f p.1 (ω ↑i) p.2 / √↑n) ⬝ᵥ u * (fun i => f p.1 (ω ↑i) p.2 / √↑n) ⬝ᵥ u ≤ u ⬝ᵥ u
  --> ⊢ (long)
  · filter_upwards [this, Filter.eventually_gt_atTop 0] with n hn n0
    --> n : ℕ
    --> hn : ∀ (u : Fin n → ℝ), ∑ p ∈ range T ×ˢ univ, (fun i => f p.1 (ω ↑i) p.2 / √↑n) ⬝ᵥ u * (fun i => f p.1 (ω ↑i) p.2 / √↑n) ⬝ᵥ u ≤ u ⬝ᵥ u
    --> n0 : 0 < n  ⊢ (long)
    refine le_trans ?_ (mul_le_mul_left (hY n _ (x <| ω ·) (psd_iff.2 ⟨by simp [Rm, transpose_sum], fun u => ?_⟩)) _)
    · rw [← ENNReal.ofReal_mul' (by positivity), sum_mul]
      gcongr with t
      --> t : ℕ;  a✝ : t ∈ range T  ⊢ (long)
      rw [mulVec, dotProduct, Fintype.sum_prod_type_right, sum_mul]
      gcongr with k
      --> k : κ;  a✝ : k ∈ univ  ⊢ (long)
      simp only [comp, uncurry, pay_avg]
      simp only [Bm, Rm, mul_apply, kroneckerMap_apply, Matrix.sub_apply, Matrix.sum_apply, sub_mul, mul_sub, sum_sub_distrib,
        avg, sum_mul, mul_sum, sum_div, sum_comm (t := (univ : Finset (_ × _))), sum_comm (s := (univ : Finset (Fin n)))]
      obtain ⟨r, r0, e⟩ : ∃ r : ℝ, 0 < r ∧ n = r * r := ⟨√n, by positivity, by simp⟩
      apply le_of_eq; congr! 2
      --> x✝ : Fin n × Fin n;  a✝ : x✝ ∈ univ
      --> ⊢ Vm pos n (fun x_1 => x (ω ↑x_1)) x✝ * h true t k (ω ↑x✝.1) * h false t k (ω ↑x✝.2) / ↑n / ↑n = ∑ i, Vm pos n (fun x_1 => x (ω ↑x_1)) x✝ * (1 x✝.1 i * of (fun i k => f t (fun x => ω (↑i) x) k / √↑n) x✝.2 k) * g (ω (↑i) t) k * (↑n * √↑n)⁻¹
      · simp [one_apply, h, e, r0.le]; /-> ⊢ Vm pos n (fun x_1 => x (ω ↑x_1)) x✝ * g (ω (↑x✝.1) t) k * f t (ω ↑x✝.2) k / (r * r) / (r * r) = Vm pos n (fun x_1 => x (ω ↑x_1)) x✝ * (f t (fun x => ω (↑x✝.2) x) k / r) * g (ω (↑x✝.1) t) k * (r⁻¹ * (r⁻¹ * r⁻¹)) -/ field_simp
      --> x✝ : Fin n × Fin n;  a✝ : x✝ ∈ univ  ⊢ (long)
      · congr! 3; simp [h, e, r0.le]; field_simp
    --> u : Fin n → ℝ
    --> ⊢ 0 ≤ u ⬝ᵥ Rm (fun x => of fun i k => f x (fun x => ((fun x k i => x i k) ∘ fun x k => x ↑k) ω x i) k / √↑n) T *ᵥ u
    · simp only [Rm, sub_mulVec, one_mulVec, sum_mulVec, dotProduct_sub, dotProduct_sum, q_gram, sub_nonneg]
      --> ⊢ ∑ x ∈ range T, (of …)ᵀ *ᵥ u ⬝ᵥ (of fun i k => f x (fun x => ((fun x k i => x i k) ∘ fun x k => x ↑k) ω x i) k / √↑n)ᵀ *ᵥ u ≤ u ⬝ᵥ u
      exact (sum_product ..).ge.trans (hn u)
  --> v : ℕ × κ → ℝ
  --> ⊢ ∑ p ∈ range T ×ˢ univ, ∑ q ∈ range T ×ˢ univ, v p * v q * ∫ (i : ℕ → E), h false p.1 p.2 i * h false q.1 q.2 i ∂iid ℕ ρ ≤ c * ∑ p ∈ range T ×ˢ univ, v p * v p
  · convert hM (curry v) using 1
    --> ⊢ … = ∫ (ω : ℕ → E), (∑ t ∈ range T, curry v t ⬝ᵥ f t ω) ^ 2 ∂iid ℕ ρ
    · have i (p q : _ × _) : Integrable (fun ω => v p * v q * (h false p.1 p.2 ω * h false q.1 q.2 ω)) _ :=
        ((lh ..).integrable_mul (lh ..)).const_mul _
      --> i : ∀ (p q : ℕ × κ), Integrable (fun ω => v p * v q * (h false p.1 p.2 ω * h false q.1 q.2 ω)) (iid ℕ ρ)
      simp only [← integral_const_mul, ← sum_product', dotProduct, sq, sum_mul_sum]
      --> ⊢ ∑ x ∈ (range T ×ˢ univ) ×ˢ range T ×ˢ univ, ∫ (a : ℕ → E), v x.1 * v x.2 * (h false x.1.1 x.1.2 a * h false x.2.1 x.2.2 a) ∂iid ℕ ρ = ∫ (ω : ℕ → E), ∑ x ∈ (range T ×ˢ univ) ×ˢ range T ×ˢ univ, curry v x.1.1 x.1.2 * f x.1.1 ω x.1.2 * (curry v x.2.1 x.2.2 * f x.2.1 ω x.2.2) ∂iid ℕ ρ
      rw [← integral_finsetSum _ fun _ _ => i ..]
      --> ⊢ ∫ (a : ℕ → E), ∑ i ∈ …, v i.1 * v i.2 * (h false i.1.1 i.1.2 a * h false i.2.1 i.2.2 a) ∂iid ℕ ρ = …
      congr! 3; dsimp [h]; /-> x✝¹ : ℕ → E;  x✝ : (ℕ × κ) × ℕ × κ;  a✝ : x✝ ∈ (range T ×ˢ univ) ×ˢ range T ×ˢ univ  ⊢ v x✝.1 * v x✝.2 * (f x✝.1.1 x✝¹ x✝.1.2 * f x✝.2.1 x✝¹ x✝.2.2) = v (x✝.1.1, x✝.1.2) * f x✝.1.1 x✝¹ x✝.1.2 * (v (x✝.2.1, x✝.2.2) * f x✝.2.1 x✝¹ x✝.2.2) -/ ring
    --> ⊢ c * ∑ p ∈ range T ×ˢ univ, v p * v p = c * ∑ t ∈ range T, curry v t ⬝ᵥ curry v t
    · rw [sum_product]; /-> ⊢ c * ∑ x ∈ range T, ∑ y, v (x, y) * v (x, y) = c * ∑ t ∈ range T, curry v t ⬝ᵥ curry v t -/ rfl

end T
end
end

section -- L.Fid

/-! The trace of the square root. -/
hdr
variable {ι κ ν Ω : Type} [Fintype ι] [DecidableEq ι] [Fintype κ] [DecidableEq κ] [Fintype ν] [DecidableEq ν]
  [MeasurableSpace Ω] {P : Measure Ω} [Prob P] {Y : Mat ι ι} {ε : ℝ}

theorem _root_.Matrix.PosSemidef.sa (h : Y.PosSemidef) : IsSelfAdjoint Y := h.1
theorem cf_mul (f g : ℝ → ℝ) : cfc f Y * cfc g Y = cfc (fun x => f x * g x) Y :=
  (cfc_mul _ _ _ (Y.finite_real_spectrum.continuousOn _) (Y.finite_real_spectrum.continuousOn _)).symm
theorem cf_add (f g : ℝ → ℝ) : cfc f Y + cfc g Y = cfc (fun x => f x + g x) Y :=
  (cfc_add Y _ _ (Y.finite_real_spectrum.continuousOn _) (Y.finite_real_spectrum.continuousOn _)).symm
theorem cf_le (h : Y.PosSemidef) {f g : ℝ → ℝ} (k : ∀ x, 0 ≤ x → f x ≤ g x) : cfc f Y ≤ cfc g Y :=
  cfc_mono (fun x hx => k x (spectrum_nonneg_of_nonneg h.nonneg hx)) (Y.finite_real_spectrum.continuousOn _) (Y.finite_real_spectrum.continuousOn _)
theorem cf_eq (h : Y.PosSemidef) {f g : ℝ → ℝ} (k : ∀ x, 0 ≤ x → f x = g x) : cfc f Y = cfc g Y :=
  cfc_congr fun x hx => k x (spectrum_nonneg_of_nonneg h.nonneg hx)
theorem cf_tr (f : ℝ → ℝ) : (cfc f Y)ᵀ = cfc f Y := cfc_predicate (p := IsSelfAdjoint) f Y
theorem cf_Y (h : Y.PosSemidef) (f : ℝ → ℝ) : cfc f Y * Y = cfc (fun x => f x * x) Y := by
  rw [← cf_mul, cfc_id' ℝ Y h.sa]
theorem Y_cf (h : Y.PosSemidef) (f : ℝ → ℝ) : Y * cfc f Y = cfc (fun x => x * f x) Y := by
  rw [← cf_mul, cfc_id' ℝ Y h.sa]
theorem cf_c (h : Y.PosSemidef) (c : ℝ) : c • 1 = cfc (fun _ => c) Y := by
  rw [cfc_const c Y h.sa, Algebra.algebraMap_eq_smul_one]
theorem cf_1 (h : Y.PosSemidef) : 1 = cfc (fun _ : ℝ => 1) Y := by rw [← cf_c h, one_smul]
theorem cf_rt (h : Y.PosSemidef) (e : 0 ≤ ε) : rt (Y + ε • 1) = cfc (fun x => √(x + ε)) Y := by
  refine CFC.sqrt_unique ?_ (cfc_nonneg fun _ _ => sqrt_nonneg _)
  --> ⊢ cfc (fun x => √(x + ε)) Y * cfc (fun x => √(x + ε)) Y = Y + ε • 1
  rw [cf_mul, cf_eq h fun x hx => mul_self_sqrt (add_nonneg hx e), ← cf_add, cf_c h, cfc_id' ℝ Y h.sa]
theorem cf_rt0 (h : Y.PosSemidef) : rt Y = cfc (fun x => √x) Y := by simpa using cf_rt h le_rfl
theorem tr_mono {A B : Mat ι ι} (h : A ≤ B) : A.trace ≤ B.trace := by simpa using PosSemidef.trace_nonneg h

theorem whiten (h : Y.PosSemidef) : ∃ W : Mat ι ι, Y * Wᵀ = rt Y ∧ W * Y * Wᵀ ≤ 1 := by
  use cfc (fun x => (√x)⁻¹) Y
  --> ⊢ Y * (cfc (fun x => (√x)⁻¹) Y)ᵀ = rt Y ∧ cfc (fun x => (√x)⁻¹) Y * Y * (cfc (fun x => (√x)⁻¹) Y)ᵀ ≤ 1
  rw [cf_tr, cf_Y h, Y_cf h, cf_rt0 h, cf_mul, cf_1 h]
  --> ⊢ cfc (fun x => x * (√x)⁻¹) Y = cfc (fun x => √x) Y ∧ cfc (fun x => (√x)⁻¹ * x * (√x)⁻¹) Y ≤ cfc (fun x => 1) Y
  exact ⟨cf_eq h fun x _ => div_sqrt, cf_le h fun x _ => by rw [inv_mul_eq_div, div_sqrt]; /-> x : ℝ;  x✝ : 0 ≤ x  ⊢ √x * (√x)⁻¹ ≤ 1 -/ exact mul_inv_le_one⟩

def irt (ε : ℝ) (Y : Mat ι ι) := (rt (Y + ε • 1))⁻¹
@[fun_prop] theorem meas_irt : Measurable (irt (ι := ι) ε) := by
  have : Measurable fun A : Mat ι ι => A⁻¹ := by
    simpa [Matrix.inv_def] using (continuous_id (X := Mat ι ι)).matrix_det.measurable.fun_inv.fun_smul continuous_id.matrix_adjugate.measurable
  exact this.comp (by fun_prop)
theorem cf_irt (h : Y.PosSemidef) (e : 0 < ε) : irt ε Y = cfc (fun x => (√(x + ε))⁻¹) Y := inv_eq_right_inv <| by
  --> ⊢ rt (Y + ε • 1) * cfc (fun x => (√(x + ε))⁻¹) Y = 1
  rw [cf_rt h e.le, cf_mul, cf_1 h]; /-> ⊢ cfc (fun x => √(x + ε) * (√(x + ε))⁻¹) Y = cfc (fun x => 1) Y -/ exact cf_eq h fun x _ => by field_simp

def rot (ε : ℝ) (b : Mat ι κ) : Mat ι (κ ⊕ ι) := irt (ε ^ 2) (b * bᵀ) * (b * (fromCols 1 0 : Mat κ (κ ⊕ ι)) + fromCols 0 (ε • 1))
@[fun_prop] theorem meas_rot : Measurable (rot (ι := ι) (κ := κ) ε) := by unfold rot; /-> ⊢ Measurable fun b => irt (ε ^ 2) (b * bᵀ) * (b * fromCols 1 0 + fromCols 0 (ε • 1)) -/ fun_prop

theorem rot_iso (e : 0 < ε) (b : Mat ι κ) : rot ε b * (rot ε b)ᵀ = 1 := by
  have h := psd_gram b
  --> h : (b * bᵀ).PosSemidef
  trans irt (ε ^ 2) (b * bᵀ) * (b * bᵀ + ε ^ 2 • 1) * (irt (ε ^ 2) (b * bᵀ))ᵀ
  --> ⊢ rot ε b * (rot ε b)ᵀ = irt (ε ^ 2) (b * bᵀ) * (b * bᵀ + ε ^ 2 • 1) * (irt (ε ^ 2) (b * bᵀ))ᵀ
  · rw [rot, transpose_mul, ← Matrix.mul_assoc, Matrix.mul_assoc (irt _ _)]
    --> ⊢ irt (ε ^ 2) (b * bᵀ) * ((b * fromCols 1 0 + fromCols 0 (ε • 1)) * (b * fromCols 1 0 + fromCols 0 (ε • 1))ᵀ) * (irt (ε ^ 2) (b * bᵀ))ᵀ = …
    simp [Matrix.add_mul, Matrix.mul_add, transpose_fromCols, fromCols_mul_fromRows, smul_smul, sq]
  --> ⊢ irt (ε ^ 2) (b * bᵀ) * (b * bᵀ + ε ^ 2 • 1) * (irt (ε ^ 2) (b * bᵀ))ᵀ = 1
  rw [cf_irt h (by positivity), cf_c h, cf_1 h, cf_tr, mul_add, cf_Y h, cf_mul, cf_add, cf_mul]
  --> ⊢ cfc (fun x => ((√(x + ε ^ 2))⁻¹ * x + (√(x + ε ^ 2))⁻¹ * ε ^ 2) * (√(x + ε ^ 2))⁻¹) (b * bᵀ) = cfc (fun x => 1) (b * bᵀ)
  exact cf_eq h fun x _ => by field_simp; /-> x : ℝ;  x✝ : 0 ≤ x  ⊢ x + ε ^ 2 = √(x + ε ^ 2) ^ 2 -/ rw [sq_sqrt (by positivity)]

theorem sqrt_reg {x : ℝ} (h : 0 ≤ x) (e : 0 < ε) : √(x + ε ^ 2) ≤ √x + ε :=
  sqrt_le_iff.2 ⟨by positivity, by nlinarith [sq_sqrt h, sqrt_nonneg x]⟩

theorem rot_val (e : 0 < ε) (b : Mat ι κ) :
    (rt (b * bᵀ)).trace ≤ ((rot ε b)ᵀ * (b * (fromCols 1 0 : Mat κ (κ ⊕ ι)))).trace + ε * Fintype.card ι := by
  have h := psd_gram b
  --> h : (b * bᵀ).PosSemidef
  trans (b * bᵀ * (irt (ε ^ 2) (b * bᵀ))ᵀ + ε • 1).trace
  --> ⊢ trace (rt (b * bᵀ)) ≤ (b * bᵀ * (irt (ε ^ 2) (b * bᵀ))ᵀ + ε • 1).trace
  · rw [cf_irt h (by positivity), cf_c h, cf_tr, Y_cf h, cf_add, cf_rt0 h]
    --> ⊢ trace (cfc (fun x => √x) (b * bᵀ)) ≤ trace (cfc (fun x => x * (√(x + ε ^ 2))⁻¹ + ε) (b * bᵀ))
    refine tr_mono (cf_le h fun x hx => ?_)
    --> x : ℝ;  hx : 0 ≤ x  ⊢ √x ≤ x * (√(x + ε ^ 2))⁻¹ + ε
    grw [sqrt_reg hx e]; field_simp; /-> ⊢ √x * (√x + ε) ≤ x + ε * (√x + ε) -/ nlinarith [sq_sqrt hx]
  --> ⊢ (b * bᵀ * (irt (ε ^ 2) (b * bᵀ))ᵀ + ε • 1).trace ≤ …
  rw [trace_mul_comm, rot, transpose_mul, ← Matrix.mul_assoc]
  --> ⊢ … ≤ (b * fromCols 1 0 * (b * fromCols 1 0 + fromCols 0 (ε • 1))ᵀ * (irt (ε ^ 2) (b * bᵀ))ᵀ).trace + ε * ↑(Fintype.card ι)
  simp [Matrix.mul_add, transpose_fromCols, fromCols_mul_fromRows]

theorem dual (h : Y.PosSemidef) (e : 0 < ε) : ∃ (c : ℝ) (W : Mat ι ι), c + (W * Y).trace ≤ 2 * (rt Y).trace + ε ∧
    ∀ b Y' : Mat ι ι, b * bᵀ ≤ Y' → 2 * b.trace ≤ c + (W * Y').trace := by
  obtain ⟨δ, d, hd⟩ := exists_pos_mul_lt e (Fintype.card ι)
  --> δ : ℝ;  d : 0 < δ;  hd : ↑(Fintype.card ι) * δ < ε
  let U := cfc (fun x => √√(x + δ ^ 2)) Y
  let V := cfc (fun x => (√√(x + δ ^ 2))⁻¹) Y
  refine ⟨(Uᵀ * U).trace, Vᵀ * V, ?_, fun b Y' k => ?_⟩
  --> ⊢ (Uᵀ * U).trace + (Vᵀ * V * Y).trace ≤ 2 * trace (rt Y) + ε
  · have : Uᵀ * U + Vᵀ * V * Y ≤ rt Y + rt Y + δ • 1 := by
      simp only [U, V, cf_tr, cf_mul, cf_Y h, cf_add, cf_rt0 h, cf_c h, ← mul_inv, mul_self_sqrt (sqrt_nonneg _)]
      --> ⊢ cfc (fun x => √(x + δ ^ 2) + (√(x + δ ^ 2))⁻¹ * x) Y ≤ cfc (fun x => √x + √x + δ) Y
      refine cf_le h fun x hx => ?_
      --> x : ℝ;  hx : 0 ≤ x  ⊢ √(x + δ ^ 2) + (√(x + δ ^ 2))⁻¹ * x ≤ √x + √x + δ
      have : (√(x + δ ^ 2))⁻¹ * x ≤ √x := by
        rw [inv_mul_le_iff₀ (by positivity)]; grw [← sq_nonneg δ]; /-> ⊢ x ≤ √(x + 0) * √x -/ simp [hx]
      linarith [sqrt_reg hx d]
    have := tr_mono this
    --> this : (Uᵀ * U + Vᵀ * V * Y).trace ≤ trace (rt Y + rt Y + δ • 1)
    simp at this; /-> this : (Uᵀ * U).trace + (Vᵀ * V * Y).trace ≤ trace (rt Y) + trace (rt Y) + δ * ↑(Fintype.card ι) -/ linarith
  --> b Y' : Mat ι ι;  k : b * bᵀ ≤ Y'  ⊢ 2 * trace b ≤ (Uᵀ * U).trace + (Vᵀ * V * Y').trace
  have u : Uᵀ * V = 1 := by rw [cf_tr, cf_mul, cf_1 h]; /-> ⊢ cfc (fun x => √√(x + δ ^ 2) * (√√(x + δ ^ 2))⁻¹) Y = cfc (fun x => 1) Y -/ exact cf_eq h fun x _ => by field_simp
  have h1 := (PosSemidef.conj k V).trace_nonneg
  --> h1 : 0 ≤ (V * (Y' - b * bᵀ) * Vᵀ).trace
  have h2 := (psd_gram (V * b - U)).trace_nonneg
  --> h2 : 0 ≤ ((V * b - U) * (V * b - U)ᵀ).trace
  have h3 : (V * b * Uᵀ).trace = b.trace := by rw [trace_mul_cycle, u, one_mul]
  have h4 := trace_transpose (V * b * Uᵀ)
  --> h4 : (V * b * Uᵀ)ᵀ.trace = (V * b * Uᵀ).trace
  rw [trace_mul_comm, ← trace_mul_cycle]
  --> ⊢ 2 * trace b ≤ (U * Uᵀ).trace + (V * Y' * Vᵀ).trace
  simp only [transpose_sub, mul_sub, sub_mul, trace_sub, transpose_mul, transpose_transpose, mul_assoc] at h1 h2 h3 h4 ⊢
  --> h1 : 0 ≤ (V * (Y' * Vᵀ)).trace - (V * (b * (bᵀ * Vᵀ))).trace
  --> h2 : 0 ≤ trace (V * (b * (bᵀ * Vᵀ))) - trace (U * (bᵀ * Vᵀ)) - (trace (V * (b * Uᵀ)) - trace (U * Uᵀ))
  --> h3 : (V * (b * Uᵀ)).trace = trace b;  h4 : (U * (bᵀ * Vᵀ)).trace = (V * (b * Uᵀ)).trace
  --> ⊢ 2 * trace b ≤ (U * Uᵀ).trace + (V * (Y' * Vᵀ)).trace
  linarith

theorem weak_dual {b : Mat ι ι} (h : b * bᵀ ≤ Y) : b.trace ≤ (rt Y).trace := le_of_forall_pos_le_add fun ε e => by
  --> ⊢ trace b ≤ trace (rt Y) + ε
  obtain ⟨c, W, p, q⟩ := dual ((psd_gram b).nonneg.trans h).posSemidef e
  --> c : ℝ;  W : Mat ι ι;  p : c + (W * Y).trace ≤ 2 * trace (rt Y) + ε
  --> q : ∀ (b Y' : Mat ι ι), b * bᵀ ≤ Y' → 2 * trace b ≤ c + (W * Y').trace
  linarith [q b Y h]

def fid (σ : Mat κ ι) (X : Mat κ κ) : ℝ := (rt (σᵀ * X * σ)).trace
variable {X X' : Mat κ κ}
theorem fid_nn (σ : Mat κ ι) (X) : 0 ≤ fid σ X := (rt_psd _).trace_nonneg
theorem conj_mono (h : X ≤ X') (B : Mat ι κ) : B * X * Bᵀ ≤ B * X' * Bᵀ := by
  simpa [le_iff, Matrix.mul_sub, Matrix.sub_mul] using PosSemidef.conj h B
theorem le_fid (σ : Mat κ ι) {F : Mat κ ι} (h : F * Fᵀ ≤ X) : (σᵀ * F).trace ≤ fid σ X :=
  weak_dual (by simpa [Matrix.mul_assoc] using conj_mono h σᵀ)
theorem nuc_mono {Y'} (h : Y.PosSemidef) (k : Y ≤ Y') : (rt Y).trace ≤ (rt Y').trace := weak_dual (by rwa [rt_gram h])
theorem rt_smul (h : Y.PosSemidef) (e : 0 ≤ ε) : rt (ε • Y) = √ε • rt Y :=
  CFC.sqrt_unique (by simp [rt_sq h, smul_smul, e]) ((rt_psd Y).smul (sqrt_nonneg _)).nonneg
theorem fid_smul (h : X.PosSemidef) (σ : Mat κ ι) : fid (ε • σ) (ε ^ 2 • X) = ε ^ 2 * fid σ X := by
  have := congrArg trace (rt_smul (h.conj σᵀ) (sq_nonneg (ε ^ 2)))
  --> this : trace (rt ((ε ^ 2) ^ 2 • (σᵀ * X * σᵀᵀ))) = trace (√((ε ^ 2) ^ 2) • rt (σᵀ * X * σᵀᵀ))
  rw [sqrt_sq (sq_nonneg _)] at this
  --> this : trace (rt ((ε ^ 2) ^ 2 • (σᵀ * X * σᵀᵀ))) = trace (ε ^ 2 • rt (σᵀ * X * σᵀᵀ))
  simpa [fid, smul_smul, sq, mul_assoc] using this
@[fun_prop] theorem meas_fid {σ : Ω → Mat κ ι} {X : Ω → Mat κ κ} (h : Measurable σ) (k : Measurable X) :
    Measurable fun ω => fid (σ ω) (X ω) := by unfold fid; /-> ⊢ Measurable fun ω => trace (rt ((σ ω)ᵀ * X ω * σ ω)) -/ fun_prop
theorem cont_fid {T : Type} [TopologicalSpace T] {σ : T → Mat κ ι} {X : T → Mat κ κ} (h : Continuous σ) (k : Continuous X)
    (p : ∀ t, (X t).PosSemidef) : Continuous fun t => fid (σ t) (X t) :=
  (cont_rt.comp_continuous (by fun_prop) fun t => (p t).conj (σ t)ᵀ).matrix_trace

/-- The values lie in a compact set. -/
def Cpt {α β : Type} [TopologicalSpace β] (f : α → β) := ∃ K, IsCompact K ∧ ∀ x, f x ∈ K
section
variable {α α' β β' : Type} [TopologicalSpace β] [TopologicalSpace β'] {f : α → β}
theorem Cpt.bd (h : Cpt f) {F : β → ℝ} (c : Continuous F) : ∃ c, ∀ x, |F (f x)| ≤ c :=
  h.elim fun _ h => (h.1.exists_bound_of_continuousOn c.continuousOn).imp fun _ k x => k _ (h.2 x)
theorem Cpt.comp (h : Cpt f) (g : α' → α) : Cpt fun x => f (g x) := h.imp fun _ h => ⟨h.1, fun _ => h.2 _⟩
theorem Cpt.map (h : Cpt f) (F : β → β') (c : Continuous F := by fun_prop) : Cpt fun x => F (f x) :=
  h.elim fun _ h => ⟨_, h.1.image c, fun x => ⟨_, h.2 x, rfl⟩⟩
theorem Cpt.pair (h : Cpt f) {g : α → β'} (k : Cpt g) : Cpt fun x => (f x, g x) :=
  h.elim fun _ h => k.elim fun _ k => ⟨_, h.1.prod k.1, fun x => ⟨h.2 x, k.2 x⟩⟩
theorem cpt_all [CompactSpace β] (f : α → β) : Cpt f := ⟨_, isCompact_univ, fun _ => trivial⟩
theorem cpt_mat {f : α → Mat ι κ} (h : ∀ i j, ∃ c, ∀ x, |f x i j| ≤ c) : Cpt f := by
  choose c h using h
  --> c : ι → κ → ℝ;  h : ∀ (i : ι) (j : κ) (x : α), |f x i j| ≤ c i j
  exact ⟨_, isCompact_univ_pi fun i => isCompact_univ_pi fun j => isCompact_Icc, fun x i _ j _ => abs_le.1 (h i j x)⟩
theorem Cpt.int [MeasurableSpace β] [BorelSpace β] {f : Ω → β} (h : Cpt f) (m : Measurable f) (F : β → ℝ) (c : Continuous F := by fun_prop) :
    Integrable (fun x => F (f x)) P := (h.bd c).elim fun _ h => bdd_int _ h
end

def EM (P : Measure Ω) (A : Ω → Mat ι κ) : Mat ι κ := of fun i j => ∫ ω, A ω i j ∂P
def IM (P : Measure Ω) (A : Ω → Mat ι κ) := ∀ i j, Integrable (fun ω => A ω i j) P

theorem IM.lin {A : Ω → Mat ι κ} (h : IM P A) (F : Mat ι κ → ℝ) (l : IsLinearMap ℝ F) :
    Integrable (fun ω => F (A ω)) P ∧ F (EM P A) = ∫ ω, F (A ω) ∂P := by
  have (B : _) : F B = ∑ i, ∑ j, B i j * F (single i j 1) := by
    simp only [← smul_eq_mul, ← l.2]; /-> ⊢ F B = ∑ x, ∑ x_1, F (B x x_1 • single x x_1 1) -/ simpa using congrArg l.mk' (matrix_eq_sum_single B)
  unfold IM at h
  --> h : ∀ (i : ι) (j : κ), Integrable (fun ω => A ω i j) P
  simp only [this (A _), this (EM _ _)]
  --> ⊢ Integrable (fun ω => ∑ i, ∑ j, A ω i j * F (single i j 1)) P ∧ ∑ i, ∑ j, EM P A i j * F (single i j 1) = ∫ (ω : Ω), ∑ i, ∑ j, A ω i j * F (single i j 1) ∂P
  exact ⟨by intg, by ilin; /-> ⊢ ∑ i, ∑ j, EM P A i j * F (single i j 1) = ∑ x, ∑ x_1, (∫ (a : Ω), A a x x_1 ∂P) * F (single x x_1 1) -/ rfl⟩

theorem lin_q (u v : ι → ℝ) : IsLinearMap ℝ fun A : Mat ι ι => u ⬝ᵥ A *ᵥ v := by constructor <;> simp [add_mulVec, smul_mulVec]

theorem IM.psd {A : Ω → Mat ι ι} (h : IM P A) (p : ∀ ω, (A ω).PosSemidef) : (EM P A).PosSemidef :=
  psd_iff.2 ⟨by ext i j; simp [EM, (p _).sym i j], fun v => (h.lin _ (lin_q v v)).2 ▸ integral_nonneg fun _ => (p _).q v⟩

theorem Cpt.im {σ : Ω → Mat ι κ} (h : Cpt σ) (m : Measurable σ) : IM P fun ω => σ ω * (σ ω)ᵀ :=
  fun i j => h.int m fun σ => (σ * σᵀ) i j

theorem fid_jensen {A : Ω → Mat κ κ} (h : IM P A) (p : ∀ ω, (A ω).PosSemidef) (σ : Mat κ ι) :
    ∫⁻ ω, .ofReal (fid σ (A ω)) ∂P ≤ .ofReal (fid σ (EM P A)) := by
  refine ENNReal.le_of_forall_pos_le_add fun ε e _ => ?_
  --> ε : NNReal;  e : 0 < ε;  x✝ : ENNReal.ofReal (fid σ (EM P A)) < ∞
  --> ⊢ ∫⁻ (ω : Ω), ENNReal.ofReal (fid σ (A ω)) ∂P ≤ ENNReal.ofReal (fid σ (EM P A)) + ↑ε
  obtain ⟨c, W, u, v⟩ := dual ((h.psd p).conj σᵀ) (ε := ε) e
  --> c : ℝ;  W : Mat ι ι
  --> u : c + (W * (σᵀ * EM P A * σᵀᵀ)).trace ≤ 2 * trace (rt (σᵀ * EM P A * σᵀᵀ)) + ↑ε
  --> v : ∀ (b Y' : Mat ι ι), b * bᵀ ≤ Y' → 2 * trace b ≤ c + (W * Y').trace
  obtain ⟨i, l⟩ := h.lin (fun A => (W * (σᵀ * A * σ)).trace) (by constructor <;> simp [Matrix.mul_add, Matrix.add_mul])
  --> i : Integrable (fun ω => (W * (σᵀ * A ω * σ)).trace) P
  --> l : (W * (σᵀ * EM P A * σ)).trace = ∫ (ω : Ω), (W * (σᵀ * A ω * σ)).trace ∂P
  have k (ω : _) : fid σ (A ω) ≤ (c + (W * (σᵀ * A ω * σ)).trace) / 2 := (le_div_iff₀' two_pos).2 (v _ _ (rt_gram ((p ω).conj σᵀ)).le)
  grw [lintegral_mono fun ω => ENNReal.ofReal_le_ofReal (k ω), ← ofReal_integral_eq_lintegral_ofReal (by intg)
    (.of_forall fun ω => (fid_nn _ _).trans (k ω)), ← ENNReal.ofReal_coe_nnreal, ← ENNReal.ofReal_add_le]
  --> ⊢ ENNReal.ofReal (∫ (x : Ω), (c + (W * (σᵀ * A x * σ)).trace) / 2 ∂P) ≤ ENNReal.ofReal (fid σ (EM P A) + ↑ε)
  gcongr; ilin
  --> ⊢ (c + ∫ (a : Ω), (W * (σᵀ * A a * σ)).trace ∂P) / 2 ≤ fid σ (EM P A) + ↑ε
  rw [transpose_transpose, ← fid] at u
  --> u : c + (W * (σᵀ * EM P A * σ)).trace ≤ 2 * fid σ (EM P A) + ↑ε
  linarith [ε.coe_nonneg]

end T
end
end

section -- L.Markov


/-! The lower bound of a martingale driven by a Markov chain. -/
hdr
variable {κ X S : Type} [Fintype κ] [DecidableEq κ] [Fintype X] [DecidableEq X] [Nonempty X]
  [MeasurableSpace S] [MeasurableSpace X] [MeasurableSingletonClass X]

def Low (L : ℝ) := ∀ b < L, ∀ᶠ n : ℕ in atTop, b < gBest n / (n * √n)
theorem Low.mono {L L'} (h : Low L) (k : L' ≤ L) : Low L' := fun b hb => h b (hb.trans_le k)
theorem Low.lim {α : Type} {l : Filter α} [l.NeBot] {f L} (t : Tendsto f l (𝓝 L)) (h : ∀ᶠ a in l, Low (f a)) : Low L :=
  fun b hb => (h.and (t.eventually_const_lt hb)).exists.elim fun _ h => h.1 b h.2

abbrev ρ (κ : Type) : Measure (UI × (κ → ℝ)) := volume.prod (γ κ)
theorem isG_ρ : IsG (ρ κ) (fun z => z.2) 1 := isG_id.comp measurePreserving_snd

theorem ρ_sq (r : ℝ) (w : κ → ℝ) : ∫ z, (r + w ⬝ᵥ z.2) ^ 2 ∂ρ κ = r ^ 2 + w ⬝ᵥ w := by
  have i1 := (Mom.l1 (γ κ)).eval
  --> i1 : ∀ (i : κ), Integrable (fun x => x i) (γ κ)
  have i2 (i j : _) : Integrable (fun g => g i * g j) (γ κ) := ((Mom.l2 _).eval i).integrable_mul ((Mom.l2 _).eval j)
  rw [measurePreserving_snd.int fun g => (r + w ⬝ᵥ g) ^ 2]
  --> ⊢ ∫ (y : κ → ℝ), (r + w ⬝ᵥ y) ^ 2 ∂γ κ = r ^ 2 + w ⬝ᵥ w
  simp only [add_sq, sq (∑ _, _), dotProduct, sum_mul_sum, mul_mul_mul_comm (w _) _ (w _)]
  --> ⊢ ∫ (y : κ → ℝ), r ^ 2 + 2 * r * ∑ i, w i * y i + ∑ x, ∑ x_1, w x * w x_1 * (y x * y x_1) ∂γ κ = r ^ 2 + ∑ i, w i * w i
  ilin; /-> ⊢ r ^ 2 + 2 * r * ∑ x, w x * ∫ (a : κ → ℝ), a x ∂γ κ + ∑ x, ∑ x_1, w x * w x_1 * ∫ (a : κ → ℝ), a x * a x_1 ∂γ κ = r ^ 2 + ∑ i, w i * w i -/ simp [γ_cov, isG_id.mean, one_apply]

variable (S X κ) in
structure Chain where
  s0 : S
  φ : ℕ → S × UI × (κ → ℝ) → S
  m : ℕ → S → X → ℝ
  mφ : ∀ t, Measurable (φ t)
  mm : ∀ t, Measurable (m t)
  bd : ∀ t s a, |m t s a| ≤ 1
  mart : ∀ t s a, ∫ z, m (t + 1) (φ t (s, z)) a ∂ρ κ = m t s a

namespace Chain
attribute [fun_prop] mφ mm
variable (c : Chain κ X S) (t : ℕ)
@[fun_prop] theorem mma (a) : Measurable fun s => c.m t s a := (c.mm t).eval
def st : ℕ → (ℕ → UI × (κ → ℝ)) → S | 0 => fun _ => c.s0 | t + 1 => fun ω => c.φ t (st t ω, ω t)
def law : ℕ → Measure S | 0 => .dirac c.s0 | t + 1 => ((law t).prod (ρ κ)).map (c.φ t)
def sig (s : S) : Mat X κ := of fun a k => ∫ z, z.2 k * c.m (t + 1) (c.φ t (s, z)) a ∂ρ κ
def G := EM (c.law t) fun s => c.sig t s * (c.sig t s)ᵀ
def H (a : ℝ) := c.G t + a • vecMulVec (c.m 0 c.s0) (c.m 0 c.s0)

@[fun_prop] theorem mst : Measurable (c.st t) := by induction t <;> unfold st <;> fun_prop
@[fun_prop] theorem msig : Measurable (c.sig t) := meas_mat.2 fun _ _ => meas_int (by fun_prop)
theorem bef : Bef t (c.st t) := fun ω s z h => by induction t <;> grind [st]
instance : Prob (c.law t) := by
  induction t <;> unfold law; /-> ⊢ IsProbabilityMeasure (Measure.dirac c.s0) -/ exacts [inferInstance, Measure.isProbabilityMeasure_map (by fun_prop)]
@[simp] theorem st_up (ω z) : c.st (t + 1) (update ω t z) = c.φ t (c.st t ω, z) := by simp [st, c.bef t ω t]

theorem mp : MP (c.st t) (iid ℕ (ρ κ)) (c.law t) := by
  induction t with | zero => exact ⟨c.mst _, by simp [st, law]⟩ | succ t ih =>
  --> ih : MeasurePreserving (c.st t) (iid ℕ (ρ κ)) (c.law t)
  --> ⊢ MeasurePreserving (c.st (t + 1)) (iid ℕ (ρ κ)) (c.law (t + 1))
  refine ⟨c.mst _, ?_⟩
  --> ⊢ Measure.map (c.st (t + 1)) (iid ℕ (ρ κ)) = c.law (t + 1)
  rw [law, ← (ih.prod (.id (ρ κ))).2]
  --> ⊢ … = Measure.map (c.φ t) (Measure.map (Prod.map (c.st t) id) ((iid ℕ (ρ κ)).prod (ρ κ)))
  nth_rw 1 [← (iid_update (ρ κ) t).2]
  --> ⊢ Measure.map (c.st (t + 1)) (Measure.map (fun p => update p.1 t p.2) ((iid ℕ (ρ κ)).prod (ρ κ))) = …
  rw [Measure.map_map (c.mst _) measurable_update', Measure.map_map (c.mφ _) (by fun_prop)]
  --> ⊢ Measure.map (c.st (t + 1) ∘ fun p => update p.1 t p.2) ((iid ℕ (ρ κ)).prod (ρ κ)) = Measure.map (c.φ t ∘ Prod.map (c.st t) id) ((iid ℕ (ρ κ)).prod (ρ κ))
  simp [comp_def, Prod.map]

theorem mulm {Ω : Type} [MeasurableSpace Ω] {P : Measure Ω} {u : Ω → ℝ} (h : Integrable u P) {s : Ω → S} (m : Measurable s) (t a) :
    Integrable (fun ω => u ω * c.m t (s ω) a) P := h.mul_bdd (by meas) (.of_forall fun _ => c.bd ..)

theorem ig (k : κ) : Integrable (fun z => z.2 k) (ρ κ) := (isG_ρ.l2.eval k).integrable one_le_two

theorem cpt : Cpt (c.sig t) := cpt_mat fun a k => ⟨_, fun s => abs_int_le (ig k).abs fun z => by grw [abs_mul, c.bd, mul_one]⟩

theorem tower {t T u} (h : Integrable u (iid ℕ (ρ κ))) (d : Bef t u) (k : t ≤ T) (a) :
    ∫ ω, u ω * c.m T (c.st T ω) a ∂iid ℕ (ρ κ) = ∫ ω, u ω * c.m t (c.st t ω) a ∂iid ℕ (ρ κ) := by
  induction T, k using Nat.le_induction with | base => rfl | succ T k ih =>
  --> ih : ∫ (ω : ℕ → UI × (κ → ℝ)), u ω * c.m T (c.st T ω) a ∂iid ℕ (ρ κ) = ∫ (ω : ℕ → UI × (κ → ℝ)), u ω * c.m t (c.st t ω) a ∂iid ℕ (ρ κ)
  --> ⊢ ∫ (ω : ℕ → UI × (κ → ℝ)), u ω * c.m (T + 1) (c.st (T + 1) ω) a ∂iid ℕ (ρ κ) = …
  rw [← ih, (iid_update _ T).int2 (c.mulm h (c.mst _) ..)]
  --> ⊢ ∫ (x : ℕ → UI × (κ → ℝ)), ∫ (y : UI × (κ → ℝ)), u (update (x, y).1 T (x, y).2) * c.m (T + 1) (c.st (T + 1) (update (x, y).1 T (x, y).2)) a ∂ρ κ ∂iid ℕ (ρ κ) = ∫ (ω : ℕ → UI × (κ → ℝ)), u ω * c.m T (c.st T ω) a ∂iid ℕ (ρ κ)
  simp [d _ T _ k, integral_const_mul, c.mart]

def ξ (u : X → ℝ) (ω : ℕ → UI × (κ → ℝ)) := (c.sig t (c.st t ω))ᵀ *ᵥ u ⬝ᵥ (ω t).2
@[fun_prop] theorem mξ (u) : Measurable (c.ξ t u) := by unfold ξ; /-> ⊢ Measurable fun ω => (c.sig t (c.st t ω))ᵀ *ᵥ u ⬝ᵥ (ω t).2 -/ fun_prop
theorem lξ (u) : MemLp (c.ξ t u) 2 (iid ℕ (ρ κ)) := memLp_finsetSum _ fun k _ => by
  --> ⊢ MemLp (fun a => ((c.sig t (c.st t a))ᵀ *ᵥ u) k * (a t).2 k) 2 (iid ℕ (ρ κ))
  obtain ⟨b, h⟩ := (c.cpt t).bd (F := fun σ => (σᵀ *ᵥ u) k) (by fun_prop)
  --> b : ℝ;  h : ∀ (x : S), |((c.sig t x)ᵀ *ᵥ u) k| ≤ b
  exact ((isG_ρ.comp (iid_eval _ t)).l2.eval k).of_le_mul (c := b) (by meas) (.of_forall fun _ => by rw [norm_mul]; gcongr; /-> x✝ : ℕ → UI × (κ → ℝ)  ⊢ ‖((c.sig t (c.st t x✝))ᵀ *ᵥ u) k‖ ≤ b -/ apply h)
theorem dξ (u) : Bef (t + 1) (c.ξ t u) := fun ω s z h => by rw [ξ, ξ, c.bef, update_of_ne] <;> omega

theorem qG (u v) : Integrable (fun ω => (c.sig t (c.st t ω))ᵀ *ᵥ u ⬝ᵥ (c.sig t (c.st t ω))ᵀ *ᵥ v) (iid ℕ (ρ κ)) ∧
    u ⬝ᵥ c.G t *ᵥ v = ∫ ω, (c.sig t (c.st t ω))ᵀ *ᵥ u ⬝ᵥ (c.sig t (c.st t ω))ᵀ *ᵥ v ∂iid ℕ (ρ κ) := by
  have := ((c.cpt t).im (P := c.law t) (c.msig t)).lin _ (lin_q u v)
  --> this : Integrable (fun ω => u ⬝ᵥ (c.sig t ω * (c.sig t ω)ᵀ) *ᵥ v) (c.law t) ∧ u ⬝ᵥ (EM (c.law t) fun ω => c.sig t ω * (c.sig t ω)ᵀ) *ᵥ v = ∫ (ω : S), u ⬝ᵥ (c.sig t ω * (c.sig t ω)ᵀ) *ᵥ v ∂c.law t
  simp only [q_gram] at this
  --> this : Integrable (fun ω => (c.sig t ω)ᵀ *ᵥ u ⬝ᵥ (c.sig t ω)ᵀ *ᵥ v) (c.law t) ∧ … = ∫ (ω : S), (c.sig t ω)ᵀ *ᵥ u ⬝ᵥ (c.sig t ω)ᵀ *ᵥ v ∂c.law t
  exact ⟨(c.mp t).integrable_comp_of_integrable this.1, this.2.trans ((c.mp t).int _ this.1.1).symm⟩

theorem ξ_m (u a) : ∫ ω, c.ξ t u ω * c.m (t + 1) (c.st (t + 1) ω) a ∂iid ℕ (ρ κ) = (c.G t *ᵥ u) a := by
  rw [← single_one_dotProduct a (c.G t *ᵥ u), (c.qG ..).2, (iid_update _ t).int2 (c.mulm ((c.lξ ..).integrable one_le_two) (c.mst _) ..)]
  --> ⊢ ∫ (x : ℕ → UI × (κ → ℝ)), ∫ (y : UI × (κ → ℝ)), c.ξ t u (update (x, y).1 t (x, y).2) * c.m (t + 1) (c.st (t + 1) (update (x, y).1 t (x, y).2)) a ∂ρ κ ∂iid ℕ (ρ κ) = ∫ (ω : ℕ → UI × (κ → ℝ)), (c.sig t (c.st t ω))ᵀ *ᵥ Pi.single a 1 ⬝ᵥ (c.sig t (c.st t ω))ᵀ *ᵥ u ∂iid ℕ (ρ κ)
  congr! 2 with ω
  --> ω : ℕ → UI × (κ → ℝ)
  --> ⊢ ∫ (y : UI × (κ → ℝ)), c.ξ t u (update (ω, y).1 t (ω, y).2) * c.m (t + 1) (c.st (t + 1) (update (ω, y).1 t (ω, y).2)) a ∂ρ κ = …
  have i := fun k : κ => c.mulm (ig k) (s := fun z => c.φ t (c.st t ω, z)) (by fun_prop) (t + 1) a
  --> i : ∀ (k : κ), Integrable (fun ω_1 => ω_1.2 k * c.m (t + 1) (c.φ t (c.st t ω, ω_1)) a) (ρ κ)
  simp only [st_up, ξ, c.bef t ω t _ le_rfl, update_self, dotProduct, sum_mul, mul_assoc]
  --> ⊢ ∫ (y : UI × (κ → ℝ)), ∑ x, ((c.sig t (c.st t ω))ᵀ *ᵥ u) x * (y.2 x * c.m (t + 1) (c.φ t (c.st t ω, y)) a) ∂ρ κ = ∑ i, ((c.sig t (c.st t ω))ᵀ *ᵥ Pi.single a 1) i * ((c.sig t (c.st t ω))ᵀ *ᵥ u) i
  ilin; /-> ⊢ ∑ x, ((c.sig t (c.st t ω))ᵀ *ᵥ u) x * ∫ (a_1 : UI × (κ → ℝ)), a_1.2 x * c.m (t + 1) (c.φ t (c.st t ω, a_1)) a ∂ρ κ = … -/ simp [sig, mul_comm]

theorem ξ_sq (u : ℕ → X → ℝ) (r : ℝ) (T) :
    ∫ ω, (r + ∑ t ∈ range T, c.ξ t (u t) ω) ^ 2 ∂iid ℕ (ρ κ) = r ^ 2 + ∑ t ∈ range T, u t ⬝ᵥ c.G t *ᵥ u t := by
  have i (T : _) : Integrable (fun ω => (r + ∑ t ∈ range T, c.ξ t (u t) ω) ^ 2) _ :=
    ((memLp_const r).add (memLp_finsetSum _ fun t _ => c.lξ t (u t))).integrable_sq
  --> i : ∀ (T : ℕ), Integrable (fun ω => (r + ∑ t ∈ range T, c.ξ t (u t) ω) ^ 2) (iid ℕ (ρ κ))
  induction T with | zero => simp | succ T ih =>
  --> ih : ∫ (ω : ℕ → UI × (κ → ℝ)), (r + ∑ t ∈ range T, c.ξ t (u t) ω) ^ 2 ∂iid ℕ (ρ κ) = r ^ 2 + ∑ t ∈ range T, u t ⬝ᵥ c.G t *ᵥ u t
  --> ⊢ ∫ (ω : ℕ → UI × (κ → ℝ)), (r + ∑ t ∈ range (T + 1), c.ξ t (u t) ω) ^ 2 ∂iid ℕ (ρ κ) = r ^ 2 + ∑ t ∈ range (T + 1), u t ⬝ᵥ c.G t *ᵥ u t
  rw [(iid_update _ T).int2 (i _), sum_range_succ, ← add_assoc, ← ih, (c.qG ..).2, ← integral_add (i T) (c.qG ..).1]
  --> ⊢ ∫ (x : ℕ → UI × (κ → ℝ)), ∫ (y : UI × (κ → ℝ)), (r + ∑ t ∈ range (T + 1), c.ξ t (u t) (update (x, y).1 T (x, y).2)) ^ 2 ∂ρ κ ∂iid ℕ (ρ κ) = ∫ (a : ℕ → UI × (κ → ℝ)), (r + ∑ t ∈ range T, c.ξ t (u t) a) ^ 2 + (c.sig T (c.st T a))ᵀ *ᵥ u T ⬝ᵥ (c.sig T (c.st T a))ᵀ *ᵥ u T ∂iid ℕ (ρ κ)
  simp only [← ρ_sq, sum_range_succ, ← add_assoc, fun ω z => sum_congr rfl fun t h => c.dξ t (u t) ω T z (mem_range.1 h)]
  --> ⊢ ∫ (x : ℕ → UI × (κ → ℝ)), ∫ (y : UI × (κ → ℝ)), (r + ∑ t ∈ range T, c.ξ t (u t) x + c.ξ T (u T) (update x T y)) ^ 2 ∂ρ κ ∂iid ℕ (ρ κ) = ∫ (a : ℕ → UI × (κ → ℝ)), ∫ (z : UI × (κ → ℝ)), (r + ∑ t ∈ range T, c.ξ t (u t) a + (c.sig T (c.st T a))ᵀ *ᵥ u T ⬝ᵥ z.2) ^ 2 ∂ρ κ ∂iid ℕ (ρ κ)
  simp [ξ, c.bef T _ T]

theorem psdH {a} (h : 0 ≤ a) : (c.H t a).PosSemidef :=
  (((c.cpt t).im (c.msig t)).psd fun _ => psd_gram _).add ((posSemidef_vecMulVec_self_star _).smul h)

variable (pos : X → ℕ) (T : ℕ) (x : S → X) (mx : Measurable x) (hx : ∀ s a, ind (x s = a) = c.m (T + 1) s a)
  (a : ℕ → ℝ) (a0 : ∀ t, 0 ≤ a t) (a1 : ∑ t ∈ range T, a t ≤ 1)
include mx hx a0 a1

theorem fixed (J : Mat X κ) (hJ : ∀ v, J *ᵥ v ⬝ᵥ J *ᵥ v ≤ v ⬝ᵥ v) :
    Low (∑ t ∈ range T, ∫ s, ((c.sig (t + 1) s)ᵀ * (Sm pos * rt (c.H t (a t)) * J)).trace ∂c.law (t + 1)) := by
  refine .lim (l := 𝓝[<] 1) (((continuous_mul_const _).tendsto' 1 _ (one_mul _)).mono_left nhdsWithin_le_nhds) ?_
  --> ⊢ ∀ᶠ (a_1 : ℝ) in 𝓝[<] 1, Low (a_1 * ∑ t ∈ range T, …)
  filter_upwards [Ioo_mem_nhdsLT one_pos] with r ⟨r0, r1⟩ b hb
  --> r : ℝ;  r0 : 0 < r;  r1 : r < 1;  b : ℝ
  --> hb : b < r * ∑ t ∈ range T, ∫ (s : S), ((c.sig (t + 1) s)ᵀ * (Sm pos * rt (c.H t (a t)) * J)).trace ∂c.law (t + 1)
  --> ⊢ ∀ᶠ (n : ℕ) in atTop, b < gBest n / (↑n * √↑n)
  rcases lt_or_ge b 0 with b0 | b0
  --> b0 : b < 0
  · exact .of_forall fun n => b0.trans_le (div_nonneg gBest_nonneg (by positivity))
  --> b0 : 0 ≤ b
  choose W w1 w2 using fun t => whiten (c.psdH t (a0 t))
  --> W : ℕ → Mat X X;  w1 : ∀ (t : ℕ), c.H t (a t) * (W t)ᵀ = rt (c.H t (a t))
  --> w2 : ∀ (t : ℕ), W t * c.H t (a t) * (W t)ᵀ ≤ 1
  set μ := c.m 0 c.s0
  let e t u ω := a t * (μ ⬝ᵥ u) + c.ξ t u ω
  let V t := r • ((W t)ᵀ * J)
  have eH (t u : _) : c.H t (a t) *ᵥ u = (a t * (μ ⬝ᵥ u)) • μ + c.G t *ᵥ u := by
    simp [H, add_mulVec, smul_mulVec, vecMulVec_mulVec, μ, smul_smul, add_comm]
  refine amp pos isG_ρ (fun | 0, _, _ => 0 | t + 1, ω, k => e t (V t · k) ω) ?_ ?_ ?_ (T + 1) (c := r ^ 2) (by nlinarith)
    (fun v => ?_) _ (mx.comp (c.mst (T + 1))) b0 (hb.trans_eq ?_)
  --> ⊢ ∀ (t : ℕ), Measurable fun x x_1 => match t, x, x_1 with | 0, x, x_2 => 0 | t.succ, ω, k => e t (fun x => V t x k) ω
  · rintro (_ | t) <;> dsimp <;> fun_prop
  --> ⊢ ∀ (t : ℕ), MemLp (fun x x_1 => match t, x, x_1 with | 0, x, x_2 => 0 | t.succ, ω, k => e t (fun x => V t x k) ω) 2 (iid ℕ (ρ κ))
  · rintro (_ | t) <;> dsimp [e]; /-> ⊢ MemLp (fun x x_1 => 0) 2 (iid ℕ (ρ κ)) -/ exacts [memLp_const _, .of_eval fun k => ((memLp_const (a t * μ ⬝ᵥ (V t · k))).add (c.lξ t (V t · k)) :)]
  --> ⊢ ∀ (t : ℕ), Bef t fun x x_1 => match t, x, x_1 with | 0, x, x_2 => 0 | t.succ, ω, k => e t (fun x => V t x k) ω
  · rintro (_ | t) ω s z h; rfl; /-> t : ℕ;  ω : ℕ → UI × (κ → ℝ);  s : ℕ;  z : UI × (κ → ℝ);  h : t + 1 ≤ s  ⊢ (fun x x_1 => match t + 1, x, x_1 with | 0, x, x_2 => 0 | t.succ, ω, k => e t (fun x => V t x k) ω) (update ω s z) = (fun x x_1 => match t + 1, x, x_1 with | 0, x, x_2 => 0 | t.succ, ω, k => e t (fun x => V t x k) ω) ω -/ simp only [e, c.dξ t _ ω s z h]
  --> v : ℕ → κ → ℝ
  --> ⊢ ∫ (ω : ℕ → UI × (κ → ℝ)), (∑ t ∈ range (T + 1), v t ⬝ᵥ fun x => match t, ω, x with | 0, x, x_1 => 0 | t.succ, ω, k => e t (fun x => V t x k) ω) ^ 2 ∂iid ℕ (ρ κ) ≤ r ^ 2 * ∑ t ∈ range (T + 1), v t ⬝ᵥ v t
  · have (t ω : _) : v (t + 1) ⬝ᵥ (fun k => e t (V t · k) ω) = e t (V t *ᵥ v (t + 1)) ω := by
      simp only [e, ξ, ← dot_mv, dotProduct_comm μ, ← smul_eq_mul, ← dotProduct_smul, ← dotProduct_add]
      --> ⊢ (v (t + 1) ⬝ᵥ fun k => (fun x => V t x k) ⬝ᵥ (a t • μ + c.sig t (c.st t ω) *ᵥ (ω t).2)) = V t *ᵥ v (t + 1) ⬝ᵥ (a t • μ + c.sig t (c.st t ω) *ᵥ (ω t).2)
      exact dot_mv _ (V t)ᵀ _
    simp only [sum_range_succ', this, dotProduct_zero', add_zero]
    --> ⊢ ∫ (ω : ℕ → UI × (κ → ℝ)), (∑ x ∈ range T, e x (V x *ᵥ v (x + 1)) ω) ^ 2 ∂iid ℕ (ρ κ) ≤ r ^ 2 * (∑ k ∈ range T, v (k + 1) ⬝ᵥ v (k + 1) + v 0 ⬝ᵥ v 0)
    rw [mul_add, mul_sum]
    --> ⊢ … ≤ ∑ i ∈ range T, r ^ 2 * v (i + 1) ⬝ᵥ v (i + 1) + r ^ 2 * v 0 ⬝ᵥ v 0
    simp only [e, sum_add_distrib, ξ_sq]
    --> ⊢ (∑ x ∈ range T, a x * μ ⬝ᵥ V x *ᵥ v (x + 1)) ^ 2 + ∑ t ∈ range T, V t *ᵥ v (t + 1) ⬝ᵥ c.G t *ᵥ V t *ᵥ v (t + 1) ≤ …
    grw [sum_sq_le_sum_mul_sum_of_sq_le_mul (f := a) (g := fun t => a t * (μ ⬝ᵥ V t *ᵥ v (t + 1)) ^ 2) _ (fun t _ => a0 t)
      (fun t _ => mul_nonneg (a0 t) (sq_nonneg _)) fun _ _ => by linarith,
      mul_le_of_le_one_left (sum_nonneg fun t _ => mul_nonneg (a0 t) (sq_nonneg _)) a1, ← dot_self (v 0), mul_zero, add_zero, ← sum_add_distrib]
    --> ⊢ ∑ x ∈ range T, (a x * (μ ⬝ᵥ V x *ᵥ v (x + 1)) ^ 2 + V x *ᵥ v (x + 1) ⬝ᵥ c.G x *ᵥ V x *ᵥ v (x + 1)) ≤ …
    gcongr with t
    --> t : ℕ;  a✝ : t ∈ range T
    --> ⊢ a t * (μ ⬝ᵥ V t *ᵥ v (t + 1)) ^ 2 + V t *ᵥ v (t + 1) ⬝ᵥ c.G t *ᵥ V t *ᵥ v (t + 1) ≤ r ^ 2 * v (t + 1) ⬝ᵥ v (t + 1)
    have := mul_nonneg (sq_nonneg r) (PosSemidef.q (w2 t) (J *ᵥ v (t + 1)))
    --> this : 0 ≤ r ^ 2 * J *ᵥ v (t + 1) ⬝ᵥ (1 - W t * c.H t (a t) * (W t)ᵀ) *ᵥ J *ᵥ v (t + 1)
    grw [← hJ]
    --> ⊢ … ≤ r ^ 2 * J *ᵥ v (t + 1) ⬝ᵥ J *ᵥ v (t + 1)
    rw [sub_mulVec, dotProduct_sub, q_conj, eH] at this
    --> this : 0 ≤ r ^ 2 * (J *ᵥ v (t + 1) ⬝ᵥ 1 *ᵥ J *ᵥ v (t + 1) - (W t)ᵀ *ᵥ J *ᵥ v (t + 1) ⬝ᵥ ((a t * μ ⬝ᵥ (W t)ᵀ *ᵥ J *ᵥ v (t + 1)) • μ + c.G t *ᵥ (W t)ᵀ *ᵥ J *ᵥ v (t + 1)))
    simp only [V, smul_mulVec, mulVec_smul, ← mulVec_mulVec, one_mulVec, dotProduct_add, dotProduct_smul, smul_dotProduct,
      smul_eq_mul, dotProduct_comm μ] at this ⊢
    --> this : 0 ≤ r ^ 2 * (J *ᵥ v (t + 1) ⬝ᵥ J *ᵥ v (t + 1) - (a t * (W t)ᵀ *ᵥ J *ᵥ v (t + 1) ⬝ᵥ μ * (W t)ᵀ *ᵥ J *ᵥ v (t + 1) ⬝ᵥ μ + (W t)ᵀ *ᵥ J *ᵥ v (t + 1) ⬝ᵥ c.G t *ᵥ (W t)ᵀ *ᵥ J *ᵥ v (t + 1)))
    --> ⊢ a t * (r * (W t)ᵀ *ᵥ J *ᵥ v (t + 1) ⬝ᵥ μ) ^ 2 + r * (r * (W t)ᵀ *ᵥ J *ᵥ v (t + 1) ⬝ᵥ c.G t *ᵥ (W t)ᵀ *ᵥ J *ᵥ v (t + 1)) ≤ …
    linarith
  --> ⊢ r * ∑ t ∈ range T, ∫ (s : S), ((c.sig (t + 1) s)ᵀ * (Sm pos * rt (c.H t (a t)) * J)).trace ∂c.law (t + 1) = ∑ t ∈ range (T + 1), ∑ k, pay pos (fun a => ∫ (ω : ℕ → UI × (κ → ℝ)), (ω t).2 k * ind ((x ∘ c.st (T + 1)) ω = a) ∂iid ℕ (ρ κ)) fun a => ∫ (ω : ℕ → UI × (κ → ℝ)), (match t, ω, k with | 0, x, x_1 => 0 | t.succ, ω, k => e t (fun x => V t x k) ω) * ind ((x ∘ c.st (T + 1)) ω = a) ∂iid ℕ (ρ κ)
  simp only [sum_range_succ', zero_mul, integral_zero, comp, hx, pay, ← Pi.zero_def, mulVec_zero, dotProduct_zero, sum_const_zero, add_zero, mul_sum]
  simp only [integral_zero', ← Pi.zero_def, mulVec_zero, dotProduct_zero, sum_const_zero, add_zero]
  --> ⊢ ∑ i ∈ range T, r * ∫ (s : S), ((c.sig (i + 1) s)ᵀ * (Sm pos * rt (c.H i (a i)) * J)).trace ∂c.law (i + 1) = ∑ x ∈ range T, ∑ x_1, (fun a => ∫ (ω : ℕ → UI × (κ → ℝ)), (ω (x + 1)).2 x_1 * c.m (T + 1) (c.st (T + 1) ω) a ∂iid ℕ (ρ κ)) ⬝ᵥ Sm pos *ᵥ fun a => ∫ (ω : ℕ → UI × (κ → ℝ)), e x (fun x_2 => V x x_2 x_1) ω * c.m (T + 1) (c.st (T + 1) ω) a ∂iid ℕ (ρ κ)
  scongr t ht
  --> t : ℕ;  ht : t ∈ range T
  --> ⊢ r * ∫ (s : S), ((c.sig (t + 1) s)ᵀ * (Sm pos * rt (c.H t (a t)) * J)).trace ∂c.law (t + 1) = ∑ x, (fun a => ∫ (ω : ℕ → UI × (κ → ℝ)), (ω (t + 1)).2 x * c.m (T + 1) (c.st (T + 1) ω) a ∂iid ℕ (ρ κ)) ⬝ᵥ Sm pos *ᵥ fun a => ∫ (ω : ℕ → UI × (κ → ℝ)), e t (fun x_1 => V t x_1 x) ω * c.m (T + 1) (c.st (T + 1) ω) a ∂iid ℕ (ρ κ)
  rw [mem_range] at ht
  --> ht : t < T
  have e1 (k i : _) : ∫ ω, (ω (t + 1)).2 k * c.m (T + 1) (c.st (T + 1) ω) i ∂iid ℕ (ρ κ) = EM (c.law (t + 1)) (c.sig (t + 1)) i k := by
    have : Integrable (fun ω => (ω (t + 1)).2 k) (iid ℕ (ρ κ)) := (iid_eval _ _).integrable_comp_of_integrable (ig k)
    rw [c.tower (t := t + 1 + 1) this (fun _ _ _ _ => by grind) (by omega), (iid_update _ (t + 1)).int2 (c.mulm this (c.mst _) ..)]
    --> ⊢ ∫ (x : ℕ → UI × (κ → ℝ)), ∫ (y : UI × (κ → ℝ)), (update (x, y).1 (t + 1) (x, y).2 (t + 1)).2 k * c.m (t + 1 + 1) (c.st (t + 1 + 1) (update (x, y).1 (t + 1) (x, y).2)) i ∂ρ κ ∂iid ℕ (ρ κ) = …
    simp only [st_up, update_self]
    --> ⊢ ∫ (x : ℕ → UI × (κ → ℝ)), ∫ (y : UI × (κ → ℝ)), y.2 k * c.m (t + 1 + 1) (c.φ (t + 1) (c.st (t + 1) x, y)) i ∂ρ κ ∂iid ℕ (ρ κ) = …
    exact (c.mp _).int _ (meas_mat.1 (c.msig _) i k).aestronglyMeasurable
  have e2 (u i : _) : ∫ ω, e t u ω * c.m (T + 1) (c.st (T + 1) ω) i ∂iid ℕ (ρ κ) = (c.H t (a t) *ᵥ u) i := by
    have i := (c.lξ t u).integrable one_le_two
    --> i : Integrable (c.ξ t u) (iid ℕ (ρ κ))
    --> ⊢ ∫ (ω : ℕ → UI × (κ → ℝ)), e t u ω * c.m (T + 1) (c.st (T + 1) ω) i✝ ∂iid ℕ (ρ κ) = (c.H t (a t) *ᵥ u) i✝
    simp only [e, add_mul]
    --> ⊢ ∫ (ω : ℕ → UI × (κ → ℝ)), a t * μ ⬝ᵥ u * c.m (T + 1) (c.st (T + 1) ω) i✝ + c.ξ t u ω * c.m (T + 1) (c.st (T + 1) ω) i✝ ∂iid ℕ (ρ κ) = (c.H t (a t) *ᵥ u) i✝
    rw [integral_add (c.mulm (integrable_const _) (c.mst _) ..) (c.mulm i (c.mst _) ..), c.tower i (c.dξ t u) (by omega), ξ_m,
      c.tower (t := 0) (integrable_const _) (fun _ _ _ _ => rfl) (by simp), eH]
    --> ⊢ ∫ (ω : ℕ → UI × (κ → ℝ)), a t * μ ⬝ᵥ u * c.m 0 (c.st 0 ω) i✝ ∂iid ℕ (ρ κ) + (c.G t *ᵥ u) i✝ = ((a t * μ ⬝ᵥ u) • μ + c.G t *ᵥ u) i✝
    simp [st, μ]
  rw [← (IM.lin (fun i k => (c.cpt _).int (c.msig _) (· i k)) (fun σ : Mat X κ => (σᵀ * (Sm pos * rt (c.H t (a t)) * J)).trace)
    (by constructor <;> simp [Matrix.add_mul])).2, ← w1]
  --> ⊢ r * ((EM (c.law (t + 1)) fun ω i k => c.sig (t + 1) ω i k)ᵀ * (Sm pos * (c.H t (a t) * (W t)ᵀ) * J)).trace = …
  simp only [e1, e2]
  --> ⊢ … = ∑ x, (fun a => EM (c.law (t + 1)) (c.sig (t + 1)) a x) ⬝ᵥ Sm pos *ᵥ fun a_1 => (c.H t (a t) *ᵥ fun x_1 => V t x_1 x) a_1
  trans ((EM (c.law (t + 1)) (c.sig (t + 1)))ᵀ * (Sm pos * (c.H t (a t) * V t))).trace
  --> ⊢ … = ((EM (c.law (t + 1)) (c.sig (t + 1)))ᵀ * (Sm pos * (c.H t (a t) * V t))).trace
  · simp [V, Matrix.mul_assoc]
  --> ⊢ ((EM (c.law (t + 1)) (c.sig (t + 1)))ᵀ * (Sm pos * (c.H t (a t) * V t))).trace = …
  · rfl

theorem low : Low (∑ t ∈ range T, ∫ s, fid (c.sig (t + 1) s) (Sm pos * c.H t (a t) * (Sm pos)ᵀ) ∂c.law (t + 1)) := by
  intro b hb
  --> b : ℝ
  --> hb : b < ∑ t ∈ range T, ∫ (s : S), fid (c.sig (t + 1) s) (Sm pos * c.H t (a t) * (Sm pos)ᵀ) ∂c.law (t + 1)
  --> ⊢ ∀ᶠ (n : ℕ) in atTop, b < gBest n / (↑n * √↑n)
  obtain ⟨ε, e, he⟩ := exists_pos_mul_lt (sub_pos.2 hb) (T * Fintype.card κ)
  --> ε : ℝ;  e : 0 < ε
  --> he : ↑T * ↑(Fintype.card κ) * ε < ∑ t ∈ range T, ∫ (s : S), fid (c.sig (t + 1) s) (Sm pos * c.H t (a t) * (Sm pos)ᵀ) ∂c.law (t + 1) - b
  let F t := Sm pos * rt (c.H t (a t))
  let O t s := rot ε ((c.sig t s)ᵀ * F (t - 1))
  have iso (t s : _) : O t s * (O t s)ᵀ = 1 := rot_iso e _
  have mp (t s : _) : MP (fun z => (z.1, O t s *ᵥ z.2)) (ρ _) (ρ κ) :=
    (MeasurePreserving.id _).prod (by simpa [iso, ← isG_id.mp.2] using (isG_mv (O t s)).mp)
  --> mp : ∀ (t : ℕ) (s : S), MeasurePreserving (fun z => (z.1, O t s *ᵥ z.2)) (ρ (X ⊕ κ)) (ρ κ)
  let d : Chain (X ⊕ κ) X S := ⟨c.s0, fun t p => c.φ t (p.1, p.2.1, O t p.1 *ᵥ p.2.2), c.m, by fun_prop, c.mm, c.bd,
    fun t s a => ((mp t s).int _).trans (c.mart t s a)⟩
  have l (t : _) : d.law t = c.law t := by
    induction t with | zero => rfl | succ t ih =>
    --> ih : d.law t = c.law t  ⊢ d.law (t + 1) = c.law (t + 1)
    rw [law, ih]
    --> ⊢ Measure.map (d.φ t) ((c.law t).prod (ρ (X ⊕ κ))) = c.law (t + 1)
    exact (((c.mφ t).measurePreserving _).comp ((MeasurePreserving.id _).skew_product (by fun_prop) (.of_forall fun s => (mp t s).2))).2
  have σ (t s : _) : d.sig t s = c.sig t s * O t s := by
    ext a k
    --> a0 : ∀ (t : ℕ), 0 ≤ a✝ t;  a1 : ∑ t ∈ range T, a✝ t ≤ 1
    --> hb : b < ∑ t ∈ range T, ∫ (s : S), fid (c.sig (t + 1) s) (Sm pos * c.H t (a✝ t) * (Sm pos)ᵀ) ∂c.law (t + 1)
    --> he : ↑T * ↑(Fintype.card κ) * ε < ∑ t ∈ range T, ∫ (s : S), fid (c.sig (t + 1) s) (Sm pos * c.H t (a✝ t) * (Sm pos)ᵀ) ∂c.law (t + 1) - b
    --> a : X;  k : X ⊕ κ  ⊢ d.sig t s a k = (c.sig t s * O t s) a k
    have i := fun k : κ => c.mulm (ig k) (s := fun z => c.φ t (s, z)) (by fun_prop) (t + 1) a
    --> i : ∀ (k : κ), Integrable (fun ω => ω.2 k * c.m (t + 1) (c.φ t (s, ω)) a) (ρ κ)
    let N := 1 - (O t s)ᵀ * O t s
    have n : O t s * N = 0 := by simp [N, Matrix.mul_sub, ← Matrix.mul_assoc, iso]
    have g := ((isG_mv (O t s)ᵀ).add (isG_mv N)).mp
    --> g : MeasurePreserving (fun p => (O t s)ᵀ *ᵥ p.1 + N *ᵥ p.2) ((γ κ).prod (γ (X ⊕ κ))) (gam ((O t s)ᵀ * (O t s)ᵀᵀ + N * Nᵀ))
    rw [show Nᵀ = N by simp [N], sub_mul, Matrix.mul_assoc, n] at g
    --> g : MeasurePreserving … ((γ κ).prod (γ (X ⊕ κ))) (gam ((O t s)ᵀ * (O t s)ᵀᵀ + (1 * N - (O t s)ᵀ * 0)))
    simp only [transpose_transpose, one_mul, Matrix.mul_zero, sub_zero, N, add_sub_cancel, ← isG_id.mp.2, Measure.map_id'] at g
    --> g : MeasurePreserving (fun p => (O t s)ᵀ *ᵥ p.1 + (1 - (O t s)ᵀ * O t s) *ᵥ p.2) ((γ κ).prod (γ (X ⊕ κ))) (γ (X ⊕ κ))
    refine ((((MeasurePreserving.id _).prod g).comp (measurePreserving_prodAssoc ..)).int2 (c.mulm (ig k) (by fun_prop) ..)).trans ?_
    --> ⊢ ∫ (x : UI × (κ → ℝ)), ∫ (y : X ⊕ κ → ℝ), (((Prod.map id fun p => (O t s)ᵀ *ᵥ p.1 + (1 - (O t s)ᵀ * O t s) *ᵥ p.2) ∘ ⇑MeasurableEquiv.prodAssoc) (x, y)).2 k * c.m (t + 1) (d.φ t (s, ((Prod.map id fun p => (O t s)ᵀ *ᵥ p.1 + (1 - (O t s)ᵀ * O t s) *ᵥ p.2) ∘ ⇑MeasurableEquiv.prodAssoc) (x, y))) a ∂γ (X ⊕ κ) ∂ℙ.prod (γ κ) = (c.sig t s * O t s) a k
    change ∫ z, ∫ y, (((O t s)ᵀ *ᵥ z.2) k + (N *ᵥ y) k) * c.m _ (c.φ t (s, z.1, O t s *ᵥ ((O t s)ᵀ *ᵥ z.2 + N *ᵥ y))) a ∂γ _ ∂ρ κ = _
    --> ⊢ ∫ (z : UI × (κ → ℝ)), ∫ (y : X ⊕ κ → ℝ), (((O t s)ᵀ *ᵥ z.2) k + (N *ᵥ y) k) * c.m (t + 1) (c.φ t (s, z.1, O t s *ᵥ ((O t s)ᵀ *ᵥ z.2 + N *ᵥ y))) a ∂γ (X ⊕ κ) ∂ρ κ = (c.sig t s * O t s) a k
    have := (int_mv N (Mom.l1 (γ _))).eval k
    --> this : Integrable (fun x => (N *ᵥ x) k) (γ (X ⊕ κ))
    simp only [mulVec_add, mulVec_mulVec, iso, n, one_mulVec, zero_mulVec, add_zero]
    --> ⊢ ∫ (z : UI × (κ → ℝ)), ∫ (y : X ⊕ κ → ℝ), (((O t s)ᵀ *ᵥ z.2) k + (N *ᵥ y) k) * c.m (t + 1) (c.φ t (s, z.1, z.2)) a ∂γ (X ⊕ κ) ∂ρ κ = (c.sig t s * O t s) a k
    ilin; rw [(isG_mv N).mean]
    --> ⊢ ∫ (z : UI × (κ → ℝ)), (((O t s)ᵀ *ᵥ z.2) k + 0) * c.m (t + 1) (c.φ t (s, z.1, z.2)) a ∂ρ κ = (c.sig t s * O t s) a k
    simp only [add_zero, mulVec, dotProduct, sum_mul, mul_assoc]
    --> ⊢ ∫ (z : UI × (κ → ℝ)), ∑ x, (O t s)ᵀ k x * (z.2 x * c.m (t + 1) (c.φ t (s, z.1, z.2)) a) ∂ρ κ = (c.sig t s * O t s) a k
    ilin; /-> ⊢ ∑ x, (O t s)ᵀ k x * ∫ (a_1 : UI × (κ → ℝ)), a_1.2 x * c.m (t + 1) (c.φ t (s, a_1.1, a_1.2)) a ∂ρ κ = (c.sig t s * O t s) a k -/ simp [mul_apply, sig, mul_comm]
  have h (t : _) : d.H t (a t) = c.H t (a t) := by
    simp only [H, G, l, σ, transpose_mul, Matrix.mul_assoc (c.sig _ _), ← Matrix.mul_assoc (O _ _), iso, Matrix.one_mul]; /-> ⊢ (EM (c.law t) fun s => c.sig t s * (c.sig t s)ᵀ) + a t • vecMulVec (d.m 0 d.s0) (d.m 0 d.s0) = (EM (c.law t) fun s => c.sig t s * (c.sig t s)ᵀ) + a t • vecMulVec (c.m 0 c.s0) (c.m 0 c.s0) -/ rfl
  refine d.fixed pos T x mx hx a a0 a1 (fromCols 1 0) (fun v => by simpa [fromCols_mulVec, dotProduct] using dot_self (v ∘ .inr)) b ?_
  --> ⊢ b < ∑ t ∈ range T, ∫ (s : S), ((d.sig (t + 1) s)ᵀ * (Sm pos * rt (d.H t (a t)) * fromCols 1 0)).trace ∂d.law (t + 1)
  grw [← sum_le_sum (f := fun t => ∫ s, fid (c.sig (t + 1) s) (Sm pos * c.H t (a t) * (Sm pos)ᵀ) ∂c.law (t + 1) - ε * Fintype.card κ)]
  --> ⊢ b < ∑ i ∈ range T, (∫ (s : S), fid (c.sig (i + 1) s) (Sm pos * c.H i (a i) * (Sm pos)ᵀ) ∂c.law (i + 1) - ε * ↑(Fintype.card κ))
  · simp; /-> ⊢ b < ∑ x ∈ range T, ∫ (s : S), fid (c.sig (x + 1) s) (Sm pos * c.H x (a x) * (Sm pos)ᵀ) ∂c.law (x + 1) - ↑T * (ε * ↑(Fintype.card κ)) -/ linarith
  --> ⊢ ∀ i ∈ range T, ∫ (s : S), fid (c.sig (i + 1) s) (Sm pos * c.H i (a i) * (Sm pos)ᵀ) ∂c.law (i + 1) - ε * ↑(Fintype.card κ) ≤ ∫ (s : S), ((d.sig (i + 1) s)ᵀ * (Sm pos * rt (d.H i (a i)) * fromCols 1 0)).trace ∂d.law (i + 1)
  intro t _
  --> t : ℕ;  a✝ : t ∈ range T
  --> ⊢ ∫ (s : S), fid (c.sig (t + 1) s) (Sm pos * c.H t (a t) * (Sm pos)ᵀ) ∂c.law (t + 1) - ε * ↑(Fintype.card κ) ≤ ∫ (s : S), ((d.sig (t + 1) s)ᵀ * (Sm pos * rt (d.H t (a t)) * fromCols 1 0)).trace ∂d.law (t + 1)
  have i := (d.cpt (t + 1)).int (P := c.law (t + 1)) (d.msig _) fun σ => (σᵀ * (F t * (fromCols 1 0 : Mat X (X ⊕ κ)))).trace
  --> i : Integrable (fun x => ((d.sig (t + 1) x)ᵀ * (F t * fromCols 1 0)).trace) (c.law (t + 1))
  rw [sub_le_iff_le_add, h, l]
  --> ⊢ … ≤ ∫ (s : S), ((d.sig (t + 1) s)ᵀ * (Sm pos * rt (c.H t (a t)) * fromCols 1 0)).trace ∂c.law (t + 1) + ε * ↑(Fintype.card κ)
  refine (integral_mono_of_nonneg (.of_forall fun _ => fid_nn ..) (int_add i (integrable_const (ε * Fintype.card κ)))
    (.of_forall fun s => ?_)).trans_eq (by ilin; /-> ⊢ ∫ (a : S), ((d.sig (t + 1) a)ᵀ * (F t * fromCols 1 0)).trace ∂c.law (t + 1) + ε * ↑(Fintype.card κ) = … -/ rfl)
  --> s : S
  --> ⊢ (fun x => fid (c.sig (t + 1) x) (Sm pos * c.H t (a t) * (Sm pos)ᵀ)) s ≤ (fun x => ((d.sig (t + 1) x)ᵀ * (F t * fromCols 1 0)).trace + ε * ↑(Fintype.card κ)) s
  have := rot_val e ((c.sig (t + 1) s)ᵀ * F t)
  --> this : trace (rt ((c.sig (t + 1) s)ᵀ * F t * ((c.sig (t + 1) s)ᵀ * F t)ᵀ)) ≤ ((rot ε ((c.sig (t + 1) s)ᵀ * F t))ᵀ * ((c.sig (t + 1) s)ᵀ * F t * fromCols 1 0)).trace + ε * ↑(Fintype.card κ)
  rw [← rt_gram (c.psdH t (a0 t))]
  --> ⊢ (fun x => fid (c.sig (t + 1) x) (Sm pos * (rt (c.H t (a t)) * (rt (c.H t (a t)))ᵀ) * (Sm pos)ᵀ)) s ≤ …
  simpa only [fid, σ, O, F, transpose_mul, Matrix.mul_assoc, transpose_transpose, Nat.add_sub_cancel] using this
end Chain

end T
end
end

section -- L.Planted

/-! The planted filter, and its limit of small steps. -/
hdr
variable {κ X Z : Type} [Fintype κ] [DecidableEq κ] [Fintype X] [DecidableEq X] [Nonempty X]
  [MeasurableSpace X] [MeasurableSingletonClass X] {A Λ : Mat X X} (β : X → ℕ) (C : Mat X κ)
  [TopologicalSpace Z] [FirstCountableTopology Z]

def dr (A : Mat X X) (x a : X) : ℝ := A x a - A a a / 2
def post (x : X) (y : X → ℝ) : X → ℝ := sm (fun a => ind (β a = β x)) y
def pl (A : Mat X X) : Measure (X × (X → ℝ)) := ((unif X).prod (gam A)).map fun p => (p.1, p.2 + dr A p.1)
def DC (m : X → ℝ) : Mat X κ := of fun a k => m a * (C a k - ∑ b, m b * C b k)

theorem wt_post (x) : Wt fun a => ind (β a = β x) := ⟨fun _ => ind_nn _, x, by simp [ind]⟩
theorem pv_post (x y) : PV (post β x y) := (wt_post β x).pv y
@[fun_prop] theorem cont_post (x) : Continuous (post β x) := (wt_post β x).cont
@[fun_prop] theorem meas_post : Measurable fun s : X × _ => post β s.1 s.2 :=
  measurable_from_prod_countable_right fun x => (cont_post β x).measurable
@[fun_prop] theorem cont_post' (x a) : Continuous fun y => post β x y a := continuous_pi_iff.1 (cont_post β x) a
@[fun_prop] theorem meas_post' (a) : Measurable fun s : X × _ => post β s.1 s.2 a := (meas_post β).eval
@[fun_prop] theorem meas_dr : Measurable (dr A) := .of_discrete
@[fun_prop] theorem cont_dr (x : X) : Continuous fun A => dr A x := by unfold dr; /-> ⊢ Continuous fun A a => A x a - A a a / 2 -/ fun_prop
@[fun_prop] theorem cont_DC : Continuous (DC C) := continuous_matrix fun _ _ => by dsimp [DC]; /-> ⊢ Continuous fun a => a x✝¹ * (C x✝¹ x✝ - ∑ b, a b * C b x✝) -/ fun_prop
theorem abs_DC {m} (h : PV m) (a k) : |DC C m a k| ≤ 2 * ‖(C · k)‖ := by
  grw [DC, of_apply, abs_mul, h.abs, abs_sub, h.dot (abs_le_norm (C · k)), abs_le_norm (C · k) a]; /-> ⊢ 1 * (‖fun x => C x k‖ + ‖fun x => C x k‖) ≤ 2 * ‖fun x => C x k‖ -/ linarith
theorem mp_pl (A : Mat X X) : MP (fun p => (p.1, p.2 + dr A p.1)) ((unif X).prod (gam A)) (pl A) := ⟨by fun_prop, rfl⟩
instance : Prob (pl A) := Measure.isProbabilityMeasure_map (mp_pl A).aemeasurable

theorem int_pl {f : X × (X → ℝ) → ℝ} (m : Measurable f) {c} (b : ∀ s, |f s| ≤ c) :
    ∫ s, f s ∂pl A = (∑ x, ∫ y, f (x, y + dr A x) ∂gam A) / Fintype.card X := by
  rw [(mp_pl A).int2 (bdd_int c b), int_unif]

theorem gibbs (c : X → ℝ) (h : ∀ x y, β x = β y → c x = c y) (z a) : ∑ x, c x * exp (z x) * post β x z a = c a * exp (z a) := by
  rw [← one_mul (c a * _), ← (pv_post β a z).sum, sum_mul]
  --> ⊢ ∑ x, c x * rexp (z x) * post β x z a = ∑ i, post β a z i * (c a * rexp (z a))
  scongr x hx
  --> x : X;  hx : x ∈ univ  ⊢ c x * rexp (z x) * post β x z a = post β a z x * (c a * rexp (z a))
  by_cases e : β x = β a
  --> e : β x = β a
  · simp only [post, sm, e, h x a e]; /-> ⊢ c a * rexp (z x) * (ind True * rexp (z a) / ∑ x, ind (β x = β a) * rexp (z x)) = (ind True * rexp (z x) / ∑ x, ind (β x = β a) * rexp (z x)) * (c a * rexp (z a)) -/ ring
  --> e : ¬β x = β a
  · simp [post, sm, ind, e, Ne.symm e]

theorem shift_sum (h : A.PosSemidef) (p : X → ℝ) (f : X → (X → ℝ) → ℝ) (m : ∀ x, Measurable (f x)) (b : ∀ x y, |f x y| ≤ 1) :
    ∑ x, p x * ∫ y, f x (y + dr A x) ∂gam A = ∫ y, ∑ x, p x * exp (y x - A x x / 2) * f x (fun a => y a - A a a / 2) ∂gam A := by
  have i (x : _) : Integrable (fun y => exp (y x - A x x / 2) * f x fun a => y a - A a a / 2) (gam A) :=
    .mul_bdd (by simpa [exp_sub] using (int_exp_dot (gam A) (Pi.single x 1)).div_const (exp _)) (by meas) (.of_forall fun _ => b ..)
  simp only [mul_assoc]; ilin
  --> ⊢ … = ∑ x, p x * ∫ (a : X → ℝ), rexp (a x - A x x / 2) * f x fun a_1 => a a_1 - A a_1 a_1 / 2 ∂gam A
  scongr x hx
  --> x : X;  hx : x ∈ univ
  --> ⊢ p x * ∫ (y : X → ℝ), f x (y + dr A x) ∂gam A = p x * ∫ (a : X → ℝ), rexp (a x - A x x / 2) * f x fun a_1 => a a_1 - A a_1 a_1 / 2 ∂gam A
  rw [← shiftG h x _]; /-> ⊢ … = p x * ∫ (y : X → ℝ), f x fun a => (y + A x) a - A a a / 2 ∂gam A -/ simp only [Pi.add_def, dr, add_sub]

theorem nishimori (h : A.PosSemidef) {f : X × (X → ℝ) → ℝ} (m : Measurable f) (b : ∀ s, |f s| ≤ 1) :
    ∫ s, ∑ a, post β s.1 s.2 a * f (a, s.2) ∂pl A = ∫ s, f s ∂pl A := by
  have k := fun x y => (pv_post β x y).dot fun a => b (a, y)
  --> k : ∀ (x : X) (y : X → ℝ), |∑ a, post β x y a * f (a, y)| ≤ 1
  have h1 := shift_sum h 1 _ (by fun_prop) k
  --> h1 : ∑ x, 1 x * ∫ (y : X → ℝ), ∑ a, post β x (y + dr A x) a * f (a, y + dr A x) ∂gam A = ∫ (y : X → ℝ), ∑ x, 1 x * rexp (y x - A x x / 2) * ∑ a, post β x (fun a => y a - A a a / 2) a * f (a, fun a => y a - A a a / 2) ∂gam A
  have h2 := shift_sum h 1 _ (by fun_prop) fun x y => b (x, y)
  --> h2 : ∑ x, 1 x * ∫ (y : X → ℝ), f (x, y + dr A x) ∂gam A = ∫ (y : X → ℝ), ∑ x, 1 x * rexp (y x - A x x / 2) * f (x, fun a => y a - A a a / 2) ∂gam A
  have h3 := gibbs β 1 (by simp)
  --> h3 : ∀ (z : X → ℝ) (a : X), ∑ x, 1 x * rexp (z x) * post β x z a = 1 a * rexp (z a)
  simp only [Pi.one_apply, one_mul, mul_sum] at h1 h2 h3
  --> h1 : ∑ x, … = ∫ (y : X → ℝ), ∑ x, ∑ i, rexp (y x - A x x / 2) * (post β x (fun a => y a - A a a / 2) i * f (i, fun a => y a - A a a / 2)) ∂gam A
  --> h2 : ∑ x, … = ∫ (y : X → ℝ), ∑ x, rexp (y x - A x x / 2) * f (x, fun a => y a - A a a / 2) ∂gam A
  --> h3 : ∀ (z : X → ℝ) (a : X), ∑ x, rexp (z x) * post β x z a = rexp (z a)
  rw [int_pl m b, int_pl (by fun_prop) fun _ => k .., h1, h2]
  --> ⊢ (∫ (y : X → ℝ), ∑ x, ∑ i, rexp (y x - A x x / 2) * (post β x (fun a => y a - A a a / 2) i * f (i, fun a => y a - A a a / 2)) ∂gam A) / ↑(Fintype.card X) = (∫ (y : X → ℝ), ∑ x, rexp (y x - A x x / 2) * f (x, fun a => y a - A a a / 2) ∂gam A) / ↑(Fintype.card X)
  congr 1; icongr y
  --> y : X → ℝ
  --> ⊢ ∑ x, ∑ i, rexp (y x - A x x / 2) * (post β x (fun a => y a - A a a / 2) i * f (i, fun a => y a - A a a / 2)) = ∑ x, rexp (y x - A x x / 2) * f (x, fun a => y a - A a a / 2)
  rw [sum_comm]; /-> ⊢ ∑ y_1, ∑ x, rexp (y x - A x x / 2) * (post β x (fun a => y a - A a a / 2) y_1 * f (y_1, fun a => y a - A a a / 2)) = … -/ simp only [← mul_assoc, ← sum_mul, h3]

theorem post_mart (h : A.PosSemidef) {β' : X → ℕ} (r : ∀ x y, β' x = β' y → β x = β y) (x0 y a) :
    ∑ x, post β x0 y x * ∫ z, post β' x (y + (z + dr A x)) a ∂gam A = post β x0 y a := by
  rw [shift_sum h _ (fun x z => post β' x (y + z) a) (by fun_prop) fun _ _ => (pv_post ..).abs _]
  --> ⊢ ∫ (y_1 : X → ℝ), ∑ x, post β x0 y x * rexp (y_1 x - A x x / 2) * post β' x (y + fun a => y_1 a - A a a / 2) a ∂gam A = post β x0 y a
  refine .trans ?_ ((shiftG h a fun _ => post β x0 y a).symm.trans (by simp))
  --> ⊢ … = ∫ (y_1 : X → ℝ), rexp (y_1 a - A a a / 2) * post β x0 y a ∂gam A
  icongr z
  --> z : X → ℝ
  --> ⊢ ∑ x, post β x0 y x * rexp (z x - A x x / 2) * post β' x (y + fun a => z a - A a a / 2) a = rexp (z a - A a a / 2) * post β x0 y a
  convert! gibbs β' (fun x => ind (β x = β x0) / ∑ b, ind (β b = β x0) * exp (y b)) (fun _ _ e => by rw [r _ _ e])
    (y + fun a => z a - A a a / 2) a using 1
  --> ⊢ … = ∑ x, (ind (β x = β x0) / ∑ b, ind (β b = β x0) * rexp (y b)) * rexp ((y + fun a => z a - A a a / 2) x) * post β' x (y + fun a => z a - A a a / 2) a
  · scongr x hx; rw [Pi.add_apply, exp_add, post, sm]; /-> x : X;  hx : x ∈ univ  ⊢ (ind (β x = β x0) * rexp (y x) / ∑ b, ind (β b = β x0) * rexp (y b)) * rexp (z x - A x x / 2) * … = … * (rexp (y x) * rexp (z x - A x x / 2)) * … -/ ring
  --> ⊢ … = (ind (β a = β x0) / ∑ b, ind (β b = β x0) * rexp (y b)) * rexp ((y + fun a => z a - A a a / 2) a)
  · rw [Pi.add_apply, exp_add, post, sm]; /-> ⊢ rexp (z a - A a a / 2) * (ind (β a = β x0) * rexp (y a) / ∑ b, ind (β b = β x0) * rexp (y b)) = … * (rexp (y a) * rexp (z a - A a a / 2)) -/ ring

theorem exists_pick {S : Type} [MeasurableSpace S] {p : S → X → ℝ} (m : Measurable p) (h : ∀ s, PV (p s)) :
    ∃ f : S × UI → X, Measurable f ∧ ∀ s (F : X → ℝ), ∫ u, F (f (s, u)) = ∑ x, p s x * F x := by
  let K : Kernel S X := ⟨fun s => ∑ x, ENNReal.ofReal (p s x) • .dirac x,
    Measure.measurable_of_measurable_coe _ fun _ _ => by simp; /-> x✝¹ : Set X;  x✝ : MeasurableSet x✝¹  ⊢ Measurable fun b => ∑ x, ENNReal.ofReal (p b x) * x✝¹.indicator 1 x -/ fun_prop⟩
  have : IsMarkovKernel K := ⟨fun s => ⟨by simp [K, ← ENNReal.ofReal_sum_of_nonneg, (h s).nn, (h s).sum]⟩⟩
  obtain ⟨f, m, e⟩ := K.exists_measurable_map_eq_unitInterval
  --> f : S → ↑unitInterval → X;  m : Measurable (uncurry f);  e : ∀ (a : S), Measure.map (f a) ℙ = K a
  refine ⟨_, m, fun s F => (MeasurePreserving.int ⟨m.of_uncurry_left, e s⟩ F .of_discrete).trans ?_⟩
  --> s : S;  F : X → ℝ  ⊢ ∫ (y : X), F y ∂K s = ∑ x, p s x * F x
  rw [integral_fintype .of_finite]
  --> ⊢ ∑ x, (K s).real {x} • F x = ∑ x, p s x * F x
  simp [K, Measure.real, Pi.single_apply, (h s).nn]

def sigE (η : ℝ) (s : X × (X → ℝ)) : Mat X κ := of fun a k =>
  ∑ x, post β s.1 s.2 x * ∫ g, DC C (post β x (s.2 + ((η • C) *ᵥ g + dr (η • C * (η • C)ᵀ) x))) a k ∂γ κ

theorem exists_chain (β : ℕ → X → ℕ) (C : ℕ → Mat X κ) (η : ℝ) (b0 : ∀ x, β 0 x = 0)
    (r : ∀ t x y, β (t + 1) x = β (t + 1) y → β t x = β t y) :
    ∃ c : Chain κ X (X × (X → ℝ)), (∀ t s, c.m t s = post (β t) s.1 s.2) ∧ c.m 0 c.s0 = (fun _ => (Fintype.card X : ℝ)⁻¹) ∧
      (∀ t, c.law (t + 1) = pl (∑ s ∈ range (t + 1), η • C s * (η • C s)ᵀ)) ∧
      ∀ t, β (t + 1) = β t → ∀ s, c.sig t s = η • sigE (β t) (C t) η s := by
  choose p mp hp using fun t => exists_pick (meas_post (β t)) fun _ => pv_post ..
  --> p : ℕ → (X × (X → ℝ)) × UI → X;  mp : ∀ (t : ℕ), Measurable (p t)
  --> hp : ∀ (t : ℕ) (s : X × (X → ℝ)) (F : X → ℝ), ∫ (u : UI), F (p t (s, u)) = ∑ x, post (β t) s.1 s.2 x * F x
  let A t := η • C t * (η • C t)ᵀ
  let ψ t (y : X → ℝ) x g := (x, y + ((η • C t) *ᵥ g + dr (A t) x))
  have e (t s : _) (F : X → _ → ℝ) (i : Integrable (fun z => F (p t (s, z.1)) z.2) (ρ κ)) :=
    (integral_prod _ i).trans (hp t s fun x => ∫ g, F x g ∂γ κ)
  --> e : ∀ (t : ℕ) (s : X × (X → ℝ)) (F : X → (κ → ℝ) → ℝ), Integrable (fun z => F (p t (s, z.1)) z.2) (ρ κ) → ∫ (z : UI × (κ → ℝ)), F (p t (s, z.1)) z.2 ∂ℙ.prod (γ κ) = ∑ x, post (β t) s.1 s.2 x * ∫ (g : κ → ℝ), F x g ∂γ κ
  have e' (t s : _) (f : _ → ℝ) (m : Measurable f) (b : ∀ s, |f s| ≤ 1) : ∫ z, f (ψ t s.2 (p t (s, z.1)) z.2) ∂ρ κ =
      ∑ x, post (β t) s.1 s.2 x * ∫ z, f (x, s.2 + (z + dr (A t) x)) ∂gam (A t) := by
    rw [e t s (fun x g => f (ψ t s.2 x g)) (bdd_int 1 fun _ => b _)]
    --> ⊢ ∑ x, post (β t) s.1 s.2 x * ∫ (g : κ → ℝ), (fun x g => f (ψ t s.2 x g)) x g ∂γ κ = …
    scongr x hx; /-> x : X;  hx : x ∈ univ  ⊢ post (β t) s.1 s.2 x * ∫ (g : κ → ℝ), (fun x g => f (ψ t s.2 x g)) x g ∂γ κ = post (β t) s.1 s.2 x * ∫ (z : X → ℝ), f (x, s.2 + (z + dr (A t) x)) ∂gam (A t) -/ rw [← (isG_mv _).mp.int _]
  let c : Chain κ X (X × (X → ℝ)) := ⟨(Classical.arbitrary X, 0), fun t q => ψ t q.1.2 (p t (q.1, q.2.1)) q.2.2,
    fun t s => post (β t) s.1 s.2, by fun_prop, by fun_prop, fun _ _ => (pv_post ..).abs, fun t s a =>
    (e' t s (fun s => post (β (t + 1)) s.1 s.2 a) (by fun_prop) fun _ => (pv_post ..).abs a).trans (post_mart _ (psd_gram _) (r t) ..)⟩
  have m0 : c.m 0 c.s0 = fun _ => (Fintype.card X : ℝ)⁻¹ := by ext; /-> x✝ : X  ⊢ c.m 0 c.s0 x✝ = (↑(Fintype.card X))⁻¹ -/ simp [c, post, sm, b0, ind]
  --> m0 : c.m 0 c.s0 = fun x => (↑(Fintype.card X))⁻¹
  have P (t : _) : (∑ s ∈ range t, A s).PosSemidef := posSemidef_sum _ fun _ _ => psd_gram _
  have step (t : _) (h : ∀ f : _ → ℝ, Measurable f → (∀ s, |f s| ≤ 1) →
      ∫ s, ∑ a, c.m t s a * f (a, s.2) ∂c.law t = ∫ s, f s ∂pl (∑ s ∈ range t, A s)) : c.law (t + 1) = pl (∑ s ∈ range (t + 1), A s) := by
    refine (mp_of (c.mφ t) fun f m b => ?_).2
    --> f : X × (X → ℝ) → ℝ;  m : Measurable f;  b : ∀ (x : X × (X → ℝ)), |f x| ≤ 1
    --> ⊢ ∫ (ω : (X × (X → ℝ)) × UI × (κ → ℝ)), f (c.φ t ω) ∂(c.law t).prod (ρ κ) = ∫ (x : X × (X → ℝ)), f x ∂pl (∑ s ∈ range (t + 1), A s)
    have k (s : X × _) : |∫ z, f (s.1, s.2 + (z + dr (A t) s.1)) ∂gam (A t)| ≤ 1 := abs_int_le_const fun _ => b _
    rw [integral_prod _ (bdd_int 1 fun _ => b _)]
    --> ⊢ ∫ (x : X × (X → ℝ)), ∫ (y : UI × (κ → ℝ)), f (c.φ t (x, y)) ∂ρ κ ∂c.law t = …
    refine (integral_congr_ae (.of_forall fun s => e' t s f m b)).trans ((h _ (by fun_prop) k).trans ?_)
    --> ⊢ ∫ (s : X × (X → ℝ)), ∫ (z : X → ℝ), f (s.1, s.2 + (z + dr (A t) s.1)) ∂gam (A t) ∂pl (∑ s ∈ range t, A s) = …
    rw [int_pl m b, int_pl (by fun_prop) k, sum_range_succ]
    --> ⊢ (∑ x, ∫ (y : X → ℝ), ∫ (z : X → ℝ), f ((x, y + dr (∑ s ∈ range t, A s) x).1, (x, y + dr (∑ s ∈ range t, A s) x).2 + (z + dr (A t) (x, y + dr (∑ s ∈ range t, A s) x).1)) ∂gam (A t) ∂gam (∑ s ∈ range t, A s)) / ↑(Fintype.card X) = (∑ x, ∫ (y : X → ℝ), f (x, y + dr (∑ x ∈ range t, A x + A t) x) ∂gam (∑ x ∈ range t, A x + A t)) / ↑(Fintype.card X)
    congr 1; scongr x hx
    --> x : X;  hx : x ∈ univ
    --> ⊢ ∫ (y : X → ℝ), ∫ (z : X → ℝ), f ((x, y + dr (∑ s ∈ range t, A s) x).1, (x, y + dr (∑ s ∈ range t, A s) x).2 + (z + dr (A t) (x, y + dr (∑ s ∈ range t, A s) x).1)) ∂gam (A t) ∂gam (∑ s ∈ range t, A s) = ∫ (y : X → ℝ), f (x, y + dr (∑ x ∈ range t, A x + A t) x) ∂gam (∑ x ∈ range t, A x + A t)
    rw [(gam_add (P t) (psd_gram _)).int2 (bdd_int 1 fun _ => b _)]
    --> ⊢ … = ∫ (x_1 : X → ℝ), ∫ (y : X → ℝ), f (x, (x_1, y).1 + (x_1, y).2 + dr (∑ x ∈ range t, A x + A t) x) ∂gam (η • C t * (η • C t)ᵀ) ∂gam (∑ s ∈ range t, A s)
    icongr y; icongr z; congr 2; ext; simp only [Pi.add_apply, dr, Matrix.add_apply]; /-> y z : X → ℝ  ⊢ y x✝ + ((∑ s ∈ range t, A s) x x✝ - (∑ s ∈ range t, A s) x✝ x✝ / 2) + (z x✝ + (A t x x✝ - A t x✝ x✝ / 2)) = y x✝ + z x✝ + ((∑ s ∈ range t, A s) x x✝ + A t x x✝ - ((∑ s ∈ range t, A s) x✝ x✝ + A t x✝ x✝) / 2) -/ ring
  refine ⟨c, fun _ _ => rfl, m0, fun t => ?_, fun t h s => ?_⟩
  --> t : ℕ  ⊢ c.law (t + 1) = pl (∑ s ∈ range (t + 1), η • C s * (η • C s)ᵀ)
  · induction t with refine step _ fun f m b => ?_
    | zero =>
      --> f : X × (X → ℝ) → ℝ;  m : Measurable f;  b : ∀ (s : X × (X → ℝ)), |f s| ≤ 1
      --> ⊢ ∫ (s : X × (X → ℝ)), ∑ a, c.m 0 s a * f (a, s.2) ∂c.law 0 = ∫ (s : X × (X → ℝ)), f s ∂pl (∑ s ∈ range 0, A s)
      rw [int_pl m b, Chain.law, integral_dirac, m0]
      --> ⊢ ∑ a, (fun x => (↑(Fintype.card X))⁻¹) a * f (a, c.s0.2) = (∑ x, ∫ (y : X → ℝ), f (x, y + dr (∑ s ∈ range 0, A s) x) ∂gam (∑ s ∈ range 0, A s)) / ↑(Fintype.card X)
      simp [c, gam_zero, inv_mul_eq_div, sum_div, show dr (0 : Mat X X) = 0 by ext; /-> x✝¹ x✝ : X  ⊢ dr 0 x✝¹ x✝ = 0 x✝¹ x✝ -/ simp [dr]]
    --> ih : c.law (t + 1) = pl (∑ s ∈ range (t + 1), η • C s * (η • C s)ᵀ);  f : X × (X → ℝ) → ℝ
    --> m : Measurable f;  b : ∀ (s : X × (X → ℝ)), |f s| ≤ 1
    --> ⊢ ∫ (s : X × (X → ℝ)), ∑ a, c.m (t + 1) s a * f (a, s.2) ∂c.law (t + 1) = ∫ (s : X × (X → ℝ)), f s ∂pl (∑ s ∈ range (t + 1), A s)
    | succ t ih => rw [ih]; /-> ⊢ ∫ (s : X × (X → ℝ)), ∑ a, c.m (t + 1) s a * f (a, s.2) ∂pl (∑ s ∈ range (t + 1), η • C s * (η • C s)ᵀ) = … -/ exact nishimori _ (P _) m b
  --> t : ℕ;  h : β (t + 1) = β t;  s : X × (X → ℝ)
  ext a k
  --> a : X;  k : κ  ⊢ c.sig t s a k = (η • sigE (β t) (C t) η s) a k
  refine (e t s (fun x g => g k * c.m (t + 1) (ψ t s.2 x g) a) (c.mulm (Chain.ig k) (by fun_prop) ..)).trans ?_
  --> ⊢ ∑ x, post (β t) s.1 s.2 x * ∫ (g : κ → ℝ), (fun x g => g k * c.m (t + 1) (ψ t s.2 x g) a) x g ∂γ κ = (η • sigE (β t) (C t) η s) a k
  simp only [sigE, Matrix.smul_apply, of_apply, smul_eq_mul, mul_sum, mul_left_comm η, ← integral_const_mul η]
  --> ⊢ ∑ x, post (β t) s.1 s.2 x * ∫ (g : κ → ℝ), g k * c.m (t + 1) (ψ t s.2 x g) a ∂γ κ = ∑ x, post (β t) s.1 s.2 x * ∫ (a_1 : κ → ℝ), η * DC (C t) (post (β t) x (s.2 + ((η • C t) *ᵥ a_1 + dr (η • C t * (η • C t)ᵀ) x))) a k ∂γ κ
  scongr x hx; congr 1
  --> x : X;  hx : x ∈ univ
  --> ⊢ ∫ (g : κ → ℝ), g k * c.m (t + 1) (ψ t s.2 x g) a ∂γ κ = ∫ (a_1 : κ → ℝ), η * DC (C t) (post (β t) x (s.2 + ((η • C t) *ᵥ a_1 + dr (η • C t * (η • C t)ᵀ) x))) a k ∂γ κ
  refine stein k (fun g => ?_) (bdd_int 1 fun _ => c.bd ..) (.const_mul (bdd_int _ (fun _ => abs_DC _ (pv_post ..) ..)
    (meas_mat.1 (by fun_prop) a k).aestronglyMeasurable) _) (c.mulm ((Mom.l1 _).eval k) (by fun_prop) ..)
  --> g : κ → ℝ
  --> ⊢ HasDerivAt (fun s_1 => c.m (t + 1) (ψ t s.2 x (g + s_1 • Pi.single k 1)) a) (η * DC (C t) (post (β t) x (s.2 + ((η • C t) *ᵥ g + dr (η • C t * (η • C t)ᵀ) x))) a k) 0
  refine ((wt_post (β t) x).der (ψ t s.2 x g).2 (η * C t · k) 0 a).cg (fun u => ?_) ?_
  --> u : ℝ
  --> ⊢ c.m (t + 1) (ψ t s.2 x (g + u • Pi.single k 1)) a = sm (fun a => ind (β t a = β t x)) ((ψ t s.2 x g).2 + u • fun x => η * C t x k) a
  · simp only [c, post, h, ψ]; congr 1; ext; simp [mulVec_add, mulVec_smul]; /-> ⊢ s.2 x✝ + (((η • C t) *ᵥ g) x✝ + u * (η * C t x✝ k) + dr (A t) x x✝) = s.2 x✝ + (((η • C t) *ᵥ g) x✝ + dr (A t) x x✝) + u * (η * C t x✝ k) -/ ring
  --> ⊢ η * … = sm (fun a => ind (β t a = β t x)) ((ψ t s.2 x g).2 + 0 • fun x => η * C t x k) a * (η * C t a k - ∑ b, sm (fun a => ind (β t a = β t x)) ((ψ t s.2 x g).2 + 0 • fun x => η * C t x k) b * (η * C t b k))
  · simp only [zero_smul, add_zero, DC, of_apply, post, ψ, A, mul_left_comm _ η, ← mul_sum, ← mul_sub]

theorem cont_int {f : Z → (κ → ℝ) → ℝ} (h : Continuous fun p : _ × _ => f p.1 p.2) {c} (b : ∀ t g, |f t g| ≤ c) :
    Continuous fun t => ∫ g, f t g ∂γ κ :=
  continuous_of_dominated (fun t => (h.uncurry_left t).aestronglyMeasurable) (fun t => .of_forall (b t)) (by simp) (.of_forall fun g => h.uncurry_right g)

theorem cont_pl {A : Z → Mat X X} (hA : Continuous A) (p : ∀ t, (A t).PosSemidef) {f : Z → X × (X → ℝ) → ℝ}
    (h : ∀ x, Continuous fun p : _ × _ => f p.1 (x, p.2)) (b : ∃ c, ∀ p : _ × _, |f p.1 p.2| ≤ c) : Continuous fun t => ∫ s, f t s ∂pl (A t) := by
  obtain ⟨c, b⟩ := b
  --> c : ℝ;  b : ∀ (p : Z × X × (X → ℝ)), |f p.1 p.2| ≤ c
  have m (t : _) : Measurable (f t) := measurable_from_prod_countable_right fun x => ((h x).comp (.prodMk_right t)).measurable
  have : Continuous fun t => rt (A t) := cont_rt.comp_continuous hA p
  have e (t x : _) := (mp_rt (A t)).int fun y => f t (x, y + dr (A t) x)
  --> e : ∀ (t : Z) (x : X), ∫ (x_1 : X → ℝ), f t (x, rt (A t) *ᵥ x_1 + dr (A t) x) ∂γ X = ∫ (y : X → ℝ), f t (x, y + dr (A t) x) ∂gam (A t)
  simp only [fun t => int_pl (A := A t) (m t) fun s => b (t, s), ← e]
  --> ⊢ Continuous[inst✝¹, _] fun t => (∑ x, ∫ (x_1 : X → ℝ), f t (x, rt (A t) *ᵥ x_1 + dr (A t) x) ∂γ X) / ↑(Fintype.card X)
  refine .div_const (continuous_finsetSum _ fun x _ => cont_int ?_ fun _ _ => b (_, _)) _
  --> x : X;  x✝ : x ∈ univ
  --> ⊢ Continuous[instTopologicalSpaceProd, _] fun p => f (p.1, x, rt (A p.1) *ᵥ p.2 + dr (A p.1) x).1 (p.1, x, rt (A p.1) *ᵥ p.2 + dr (A p.1) x).2
  exact (h x).comp₂ continuous_fst ((this.fst'.matrix_mulVec continuous_snd).add (by fun_prop))

def uu (X : Type) [Fintype X] : Mat X X := vecMulVec (fun _ => (Fintype.card X : ℝ)⁻¹) fun _ => (Fintype.card X : ℝ)⁻¹
theorem psd_uu : (uu X).PosSemidef := posSemidef_vecMulVec_self_star _
variable (pos : X → ℕ)
def sup (a : ℝ) (G : Mat X X) := Sm pos * (G + a • uu X) * (Sm pos)ᵀ
theorem psd_sup {a} (h : 0 ≤ a) (k : A.PosSemidef) : (sup pos a A).PosSemidef := (k.add (psd_uu.smul h)).conj _
def gram (Λ : Mat X X) (σ : X × (X → ℝ) → Mat X κ) := EM (pl Λ) fun s => σ s * (σ s)ᵀ
def gval (Λ Λ' : Mat X X) (σ : X × (X → ℝ) → Mat X κ) (a : ℝ) := ∫ s, fid (σ s) (sup pos a (gram Λ' σ)) ∂pl Λ
def val (Λ : Mat X X) (a : ℝ) := gval pos Λ Λ (fun s => DC C (post β s.1 s.2)) a

theorem cont_gval (h : Λ.PosSemidef) {a} (a0 : 0 ≤ a) : Continuous fun τ : UI × UI × UI =>
    gval pos (Λ + τ.1.1 • (C * Cᵀ)) (Λ + τ.2.1.1 • (C * Cᵀ)) (sigE β C τ.2.2) a := by
  have p (θ : UI) := h.add ((psd_gram C).smul θ.2.1)
  --> p : ∀ (θ : UI), (Λ + ↑θ • (C * Cᵀ)).PosSemidef
  have k : Cpt fun p : (UI × UI × UI) × _ => sigE β C p.1.2.2 p.2 :=
    cpt_mat fun _ _ => ⟨_, fun _ => (pv_post ..).dot fun _ => abs_int_le_const fun _ => abs_DC C (pv_post ..) ..⟩
  --> k : Cpt fun p => sigE β C (↑p.1.2.2) p.2
  have c (x : _) : Continuous fun p : (UI × UI × UI) × _ => sigE β C p.1.2.2 (x, p.2) :=
    continuous_matrix fun a k => continuous_finsetSum _ fun _ _ => .fun_mul (by dsimp; /-> a0 : 0 ≤ a✝;  x a : X;  k : κ;  x✝¹ : X;  x✝ : x✝¹ ∈ univ  ⊢ Continuous fun a => post β x a.2 x✝¹ -/ fun_prop)
      (cont_int (.matrix_elem (by dsimp only; fun_prop) a k) fun _ _ => abs_DC C (pv_post ..) ..)
  --> c : ∀ (x : X), Continuous fun p => sigE β C ↑p.1.2.2 (x, p.2)
  have g : Continuous fun τ : UI × UI × UI => gram (Λ + τ.2.1.1 • (C * Cᵀ)) (sigE β C τ.2.2) :=
    continuous_matrix fun i j => cont_pl (by fun_prop) (fun _ => p _) (fun x => ((c x).matrix_mul (c x).matrix_transpose).matrix_elem i j)
      (k.bd (F := fun σ => (σ * σᵀ) i j) (by fun_prop))
  have f := cont_fid (X := fun q : (UI × UI × UI) × Mat X κ => sup pos a (gram (Λ + q.1.2.1.1 • (C * Cᵀ)) (sigE β C q.1.2.2)))
    continuous_snd ((show Continuous (sup pos a) by unfold sup; fun_prop).comp g.fst') fun q => psd_sup _ a0 <|
    ((k.comp (q.1, ·)).im (measurable_from_prod_countable_right fun x => ((c x).comp (.prodMk_right q.1)).measurable)).psd fun _ => psd_gram _
  --> f : Continuous fun t => fid t.2 (sup pos a (gram (Λ + ↑t.1.2.1 • (C * Cᵀ)) (sigE β C ↑t.1.2.2)))
  exact cont_pl (by fun_prop) (fun _ => p _) (fun x => (f.comp₂ continuous_fst (c x) :)) (((cpt_all Prod.fst).pair k).bd f :)

def ui (x : ℝ) : UI := Set.projIcc 0 1 zero_le_one x

theorem riemann {V : UI × UI × UI → ℝ} (h : Continuous V) : Tendsto (fun J : ℕ => (J + 3 : ℝ)⁻¹ *
    ∑ j ∈ range J, V (ui ((j + 2) * (J + 3 : ℝ)⁻¹), ui ((j + 1) * (J + 3 : ℝ)⁻¹), ui √(J + 3)⁻¹)) atTop (𝓝 (∫ θ, V (θ, θ, 0))) := by
  obtain ⟨c, b⟩ := (cpt_all id).bd h
  --> c : ℝ;  b : ∀ (x : UI × UI × UI), |V (id x)| ≤ c
  have t0 : Tendsto (fun J : ℕ => (J + 3 : ℝ)⁻¹) atTop (𝓝 0) := (tendsto_natCast_atTop_atTop.atTop_add tendsto_const_nhds).inv_tendsto_atTop
  have u {f : ℕ → ℝ} {θ : UI} (t : Tendsto f atTop (𝓝 θ)) : Tendsto (fun J => ui (f J)) atTop (𝓝 θ) :=
    (continuous_projIcc.tendsto' _ _ (by simp)).comp t
  rw [← one_mul (∫ _, _)]
  --> ⊢ Tendsto … atTop (𝓝 (1 * ∫ (x : UI), V (x, x, 0)))
  refine ((tendsto_natCast_div_add_atTop (3 : ℝ)).mul (tendsto_integral_of_dominated_convergence (fun _ => c)
    (F := fun J θ => V (ui ((qn J θ + 2) * (J + 3 : ℝ)⁻¹), ui ((qn J θ + 1) * (J + 3 : ℝ)⁻¹), ui √(J + 3)⁻¹))
    (fun _ => by unfold ui; meas) (by simp) (fun _ => .of_forall fun _ => b _) (ae_lt_one.mono fun θ t => ?_))).congr' ?_
  --> θ : UI;  t : ↑θ < 1
  --> ⊢ Tendsto (fun n => V (ui ((↑(qn n θ) + 2) * (↑n + 3)⁻¹), ui ((↑(qn n θ) + 1) * (↑n + 3)⁻¹), ui √(↑n + 3)⁻¹)) atTop (𝓝 (V (θ, θ, 0)))
  · have k (c : ℝ) : Tendsto (fun J : ℕ => (qn J θ + c) * (J + 3 : ℝ)⁻¹) atTop (𝓝 θ) := by
      have l (c : ℝ) := (t0.const_mul c).const_add θ.1
      --> l : ∀ (c : ℝ), Tendsto (fun x => ↑θ + c * (↑x + 3)⁻¹) atTop (𝓝 (↑θ + c * 0))
      simp only [mul_zero, add_zero] at l
      --> l : ∀ (c : ℝ), Tendsto (fun x => ↑θ + c * (↑x + 3)⁻¹) atTop (𝓝 ↑θ)
      refine (l (c - 4)).squeeze' (l c) ?_ ?_ <;> filter_upwards [Filter.eventually_gt_atTop 0] with J hJ
      --> J : ℕ;  hJ : 0 < J  ⊢ ↑θ + (c - 4) * (↑J + 3)⁻¹ ≤ (↑(qn J θ) + c) * (↑J + 3)⁻¹
      all_goals have := (qn_eq hJ t _).1 rfl; field_simp at this ⊢; linarith [θ.2.1]
    exact (h.tendsto _).comp ((u (k 2)).prodMk_nhds ((u (k 1)).prodMk_nhds (u (by simpa using t0.sqrt))))
  --> ⊢ (fun x => ↑x / (↑x + 3) * ∫ (a : UI), V (ui ((↑(qn x a) + 2) * (↑x + 3)⁻¹), ui ((↑(qn x a) + 1) * (↑x + 3)⁻¹), ui √(↑x + 3)⁻¹)) =ᶠ[atTop] fun J => …
  filter_upwards [Filter.eventually_gt_atTop 0] with J hJ
  --> J : ℕ;  hJ : 0 < J
  --> ⊢ ↑J / (↑J + 3) * ∫ (a : UI), V (ui ((↑(qn J a) + 2) * (↑J + 3)⁻¹), ui ((↑(qn J a) + 1) * (↑J + 3)⁻¹), ui √(↑J + 3)⁻¹) = …
  rw [int_qn hJ fun j => V (ui ((j + 2) * _), ui ((j + 1) * _), _)]; /-> ⊢ ↑J / (↑J + 3) * ((∑ k ∈ range J, V (ui ((↑k + 2) * (↑J + 3)⁻¹), ui ((↑k + 1) * (↑J + 3)⁻¹), ui √(↑J + 3)⁻¹)) / ↑J) = … -/ field_simp

theorem sigE_zero : sigE β C 0 = fun s => DC C (post β s.1 s.2) := by
  ext s a i
  --> s : X × (X → ℝ);  a : X;  i : κ  ⊢ sigE β C 0 s a i = DC C (post β s.1 s.2) a i
  rw [← one_mul (DC _ _ _ _), ← (pv_post β s.1 s.2).sum, sum_mul, sigE, of_apply]
  --> ⊢ ∑ x, post β s.1 s.2 x * ∫ (g : κ → ℝ), DC C (post β x (s.2 + ((0 • C) *ᵥ g + dr (0 • C * (0 • C)ᵀ) x))) a i ∂γ κ = ∑ i_1, post β s.1 s.2 i_1 * DC C (post β s.1 s.2) a i
  scongr x hx
  --> x : X;  hx : x ∈ univ  ⊢ … = post β s.1 s.2 x * DC C (post β s.1 s.2) a i
  by_cases e : β x = β s.1 <;> simp [post, sm, e, ind, show dr (0 : Mat X X) = 0 by ext; simp [dr]]

theorem planted (β : ℕ → X → ℕ) (C : ℕ → Mat X κ) (a : ℕ → ℝ) (K) (b0 : ∀ x, β 0 x = 0)
    (r : ∀ x y, Antitone fun k => β k x = β k y) (bK : Injective (β K)) (a0 : ∀ k, 0 ≤ a k) (a1 : ∑ k ∈ range K, a k ≤ 1) :
    Low (∑ k ∈ range K, ∫ θ : UI, val (β k) (C k) pos (∑ i ∈ range k, C i * (C i)ᵀ + θ.1 • (C k * (C k)ᵀ)) (a k)) := by
  refine (Low.lim (tendsto_finsetSum (range K) fun k _ => riemann (cont_gval (β k) (C k) pos
    (posSemidef_sum (range k) fun i _ => psd_gram (C i)) (a0 k))) (.of_forall fun J => ?_)).mono (le_of_eq ?_)
  swap; /-> ⊢ ∑ k ∈ range K, … = ∑ c ∈ range K, ∫ (θ : UI), gval pos (∑ i ∈ range c, C i * (C i)ᵀ + ↑(θ, θ, 0).1 • (C c * (C c)ᵀ)) (∑ i ∈ range c, C i * (C i)ᵀ + ↑(θ, θ, 0).2.1 • (C c * (C c)ᵀ)) (sigE (β c) (C c) ↑(θ, θ, 0).2.2) (a c) -/ simp [val, sigE_zero]
  --> J : ℕ
  --> ⊢ Low (∑ c ∈ range K, (↑J + 3)⁻¹ * ∑ j ∈ range J, gval pos (∑ i ∈ range c, C i * (C i)ᵀ + ↑(ui ((↑j + 2) * (↑J + 3)⁻¹), ui ((↑j + 1) * (↑J + 3)⁻¹), ui √(↑J + 3)⁻¹).1 • (C c * (C c)ᵀ)) (∑ i ∈ range c, C i * (C i)ᵀ + ↑(ui ((↑j + 2) * (↑J + 3)⁻¹), ui ((↑j + 1) * (↑J + 3)⁻¹), ui √(↑J + 3)⁻¹).2.1 • (C c * (C c)ᵀ)) (sigE (β c) (C c) ↑(ui ((↑j + 2) * (↑J + 3)⁻¹), ui ((↑j + 1) * (↑J + 3)⁻¹), ui √(↑J + 3)⁻¹).2.2) (a c))
  set η := √(J + 3 : ℝ)⁻¹
  --> ⊢ Low (∑ c ∈ range K, (↑J + 3)⁻¹ * ∑ j ∈ range J, gval pos (∑ i ∈ range c, C i * (C i)ᵀ + ↑(ui ((↑j + 2) * (↑J + 3)⁻¹), ui ((↑j + 1) * (↑J + 3)⁻¹), ui η).1 • (C c * (C c)ᵀ)) (∑ i ∈ range c, C i * (C i)ᵀ + ↑(ui ((↑j + 2) * (↑J + 3)⁻¹), ui ((↑j + 1) * (↑J + 3)⁻¹), ui η).2.1 • (C c * (C c)ᵀ)) (sigE (β c) (C c) ↑(ui ((↑j + 2) * (↑J + 3)⁻¹), ui ((↑j + 1) * (↑J + 3)⁻¹), ui η).2.2) (a c))
  have e : η ^ 2 = (J + 3 : ℝ)⁻¹ := sq_sqrt (by positivity)
  obtain ⟨c, m, m0, l, σ⟩ := exists_chain (fun t => β (t / (J + 3))) (fun t => C (t / (J + 3))) η (by simpa)
    fun t x y => r x y (Nat.div_le_div_right t.le_succ)
  --> c : Chain κ X (X × (X → ℝ))
  --> m : ∀ (t : ℕ) (s : X × (X → ℝ)), c.m t s = post (β (t / (J + 3))) s.1 s.2
  --> m0 : c.m 0 c.s0 = fun x => (↑(Fintype.card X))⁻¹
  --> l : ∀ (t : ℕ), c.law (t + 1) = pl (∑ s ∈ range (t + 1), η • C (s / (J + 3)) * (η • C (s / (J + 3)))ᵀ)
  --> σ : ∀ (t : ℕ), β ((t + 1) / (J + 3)) = β (t / (J + 3)) → ∀ (s : X × (X → ℝ)), c.sig t s = η • sigE (β (t / (J + 3))) (C (t / (J + 3))) η s
  have S {M : Type} [AddCommMonoid M] [Module ℝ M] (f : ℕ → M) (k j) (h : j ≤ J + 3) :
      ∑ t ∈ range (k * (J + 3) + j), η ^ 2 • f (t / (J + 3)) = ∑ i ∈ range k, f i + (j * (J + 3 : ℝ)⁻¹) • f k := by
    have (k j : _) (h : j ≤ J + 3) : ∑ i ∈ range j, η ^ 2 • f ((k * (J + 3) + i) / (J + 3)) = (j * (J + 3 : ℝ)⁻¹) • f k := by
      rw [sum_congr rfl fun i _ => by rw [div_lo (by grind)]]; /-> ⊢ ∑ i ∈ range j, η ^ 2 • f k = (↑j * (↑J + 3)⁻¹) • f k -/ simp [e, mul_smul, Nat.cast_smul_eq_nsmul]
    rw [sum_range_add, sum_range_mul]; /-> ⊢ ∑ k ∈ range k, ∑ j ∈ range (J + 3), η ^ 2 • f ((k * (J + 3) + j) / (J + 3)) + ∑ x ∈ range j, η ^ 2 • f ((k * (J + 3) + x) / (J + 3)) = … -/ simp [this, h, show (J + 3 : ℝ) ≠ 0 by positivity]
  refine (c.low pos (K * (J + 3)) _ measurable_fst (fun s a => ?_) (fun t => η ^ 2 * a (t / (J + 3)))
    (fun _ => mul_nonneg (sq_nonneg _) (a0 _)) ((S a K 0 (by simp)).trans_le (by simpa))).mono ?_
  --> a0 : ∀ (k : ℕ), 0 ≤ a✝ k;  a1 : ∑ k ∈ range K, a✝ k ≤ 1;  s : X × (X → ℝ);  a : X
  --> ⊢ ind (s.1 = a) = c.m (K * (J + 3) + 1) s a
  · rw [m, div_lo (by omega)]; /-> ⊢ ind (s.1 = a) = post (β K) s.1 s.2 a -/ by_cases h : a = s.1 <;> simp [post, sm, bK.eq_iff, ind, h, eq_comm (a := s.1)]
  --> ⊢ ∑ c ∈ range K, … ≤ ∑ t ∈ range (K * (J + 3)), ∫ (s : X × (X → ℝ)), fid (c.sig (t + 1) s) (Sm pos * c.H t (η ^ 2 * a (t / (J + 3))) * (Sm pos)ᵀ) ∂c.law (t + 1)
  rw [sum_range_mul]
  --> ⊢ … ≤ ∑ k ∈ range K, ∑ j ∈ range (J + 3), ∫ (s : X × (X → ℝ)), fid (c.sig (k * (J + 3) + j + 1) s) (Sm pos * c.H (k * (J + 3) + j) (η ^ 2 * a ((k * (J + 3) + j) / (J + 3))) * (Sm pos)ᵀ) ∂c.law (k * (J + 3) + j + 1)
  gcongr with k
  --> k : ℕ;  a✝ : k ∈ range K
  --> ⊢ (↑J + 3)⁻¹ * ∑ j ∈ range J, gval pos (∑ i ∈ range k, C i * (C i)ᵀ + … • (C k * (C k)ᵀ)) (∑ i ∈ range k, C i * (C i)ᵀ + … • (C k * (C k)ᵀ)) (sigE (β k) (C k) …) (a k) ≤ …
  have n (t X : _) : 0 ≤ ∫ s, fid (c.sig t s) X ∂c.law t := integral_nonneg fun _ => fid_nn ..
  rw [sum_range_succ _ (J + 2), sum_range_succ _ (J + 1), sum_range_succ' _ J, mul_sum]
  iterate 3 refine le_add_of_le_of_nonneg ?_ (n ..)
  gcongr with j hj
  --> j : ℕ;  hj : j ∈ range J
  --> ⊢ (↑J + 3)⁻¹ * … ≤ ∫ (s : X × (X → ℝ)), fid (c.sig (k * (J + 3) + (j + 1) + 1) s) (Sm pos * c.H (k * (J + 3) + (j + 1)) (η ^ 2 * a ((k * (J + 3) + (j + 1)) / (J + 3))) * (Sm pos)ᵀ) ∂c.law (k * (J + 3) + (j + 1) + 1)
  rw [mem_range] at hj
  --> hj : j < J
  have u {x} (h : 0 ≤ x) (k : x ≤ 1) : (ui x).1 = x := by simp [ui, Set.projIcc, h, k]
  have : (j : ℝ) < J := by simpa
  dsimp only
  --> ⊢ (↑J + 3)⁻¹ * gval pos (∑ i ∈ range k, C i * (C i)ᵀ + ↑(ui ((↑j + 2) * (↑J + 3)⁻¹)) • (C k * (C k)ᵀ)) (∑ i ∈ range k, C i * (C i)ᵀ + ↑(ui ((↑j + 1) * (↑J + 3)⁻¹)) • (C k * (C k)ᵀ)) (sigE (β k) (C k) ↑(ui η)) (a k) ≤ …
  rw [u (by positivity) (by field_simp; linarith), u (by positivity) (by field_simp; /-> ⊢ ↑j + 1 ≤ ↑J + 3 -/ linarith),
    u (by positivity) (sqrt_le_one.2 (by field_simp; linarith)), gval, ← e, ← integral_const_mul]
  --> ⊢ ∫ (a_1 : X × (X → ℝ)), η ^ 2 * fid (sigE (β k) (C k) (√(η ^ 2)) a_1) (sup pos (a k) (gram (∑ i ∈ range k, C i * (C i)ᵀ + ((↑j + 1) * η ^ 2) • (C k * (C k)ᵀ)) (sigE (β k) (C k) √(η ^ 2)))) ∂pl (∑ i ∈ range k, C i * (C i)ᵀ + ((↑j + 2) * η ^ 2) • (C k * (C k)ᵀ)) ≤ …
  have σ' (i : _) (h : i + 1 < J + 3) := σ (k * (J + 3) + i) (by rw [add_assoc, div_lo h, div_lo (by omega)])
  --> σ' : ∀ (i : ℕ), i + 1 < J + 3 → ∀ (s : X × (X → ℝ)), c.sig (k * (J + 3) + i) s = η • sigE (β ((k * (J + 3) + i) / (J + 3))) (C ((k * (J + 3) + i) / (J + 3))) η s
  have l' (i : _) (h : i < J + 3) := l (k * (J + 3) + i)
  --> l' : ∀ i < J + 3, c.law (k * (J + 3) + i + 1) = pl (∑ s ∈ range (k * (J + 3) + i + 1), η • C (s / (J + 3)) * (η • C (s / (J + 3)))ᵀ)
  simp +contextual (disch := omega) only [transpose_smul, Matrix.smul_mul, Matrix.mul_smul, smul_smul, ← sq, add_assoc,
    S fun k => C k * (C k)ᵀ, div_lo] at l' σ' ⊢
  --> l' : ∀ i < J + 3, c.law (k * (J + 3) + (i + 1)) = pl (∑ i ∈ range k, C i * (C i)ᵀ + (↑(i + 1) * (↑J + 3)⁻¹) • (C k * (C k)ᵀ))
  --> σ' : ∀ (i : ℕ), i + 1 < J + 3 → ∀ (s : X × (X → ℝ)), c.sig (k * (J + 3) + i) s = η • sigE (β k) (C k) η s
  --> ⊢ … ≤ ∫ (s : X × (X → ℝ)), fid (c.sig (k * (J + 3) + (j + (1 + 1))) s) (Sm pos * c.H (k * (J + 3) + (j + 1)) (η ^ 2 * a k) * (Sm pos)ᵀ) ∂c.law (k * (J + 3) + (j + (1 + 1)))
  have G : c.G (k * (J + 3) + (j + 1)) = η ^ 2 • gram (∑ i ∈ range k, C i * (C i)ᵀ + ((j + 1) * η ^ 2) • (C k * (C k)ᵀ)) (sigE (β k) (C k) η) := by
    ext; /-> i✝ j✝ : X  ⊢ c.G (k * (J + 3) + (j + 1)) i✝ j✝ = (η ^ 2 • …) i✝ j✝ -/ simp [Chain.G, gram, EM, l' j (by omega), σ' (j + 1) (by omega), ← e, integral_const_mul, sq, mul_assoc]
  have p := (c.psdH (k * (J + 3) + (j + 1)) le_rfl).smul (a := (η ^ 2)⁻¹) (by positivity)
  --> p : ((η ^ 2)⁻¹ • c.H (k * (J + 3) + (j + 1)) 0).PosSemidef
  rw [Chain.H, G, zero_smul, add_zero, inv_smul_smul₀ (by positivity)] at p
  --> p : PosSemidef (gram (∑ i ∈ range k, C i * (C i)ᵀ + ((↑j + 1) * η ^ 2) • (C k * (C k)ᵀ)) (sigE (β k) (C k) η))
  have l2 : c.law (k * (J + 3) + (j + 2)) = _ := l' (j + 1) (by omega)
  --> l2 : c.law (k * (J + 3) + (j + 2)) = pl (∑ i ∈ range k, C i * (C i)ᵀ + (↑(j + 1 + 1) * (↑J + 3)⁻¹) • (C k * (C k)ᵀ))
  simp only [Nat.reduceAdd, l2, ← fid_smul (psd_sup _ (a0 k) p), sqrt_sq (show 0 ≤ η from sqrt_nonneg _), Chain.H, G, m0, σ' (j + 2) (by omega)]
  simp [sup, uu, ← e, add_assoc, one_add_one_eq_two, mul_smul (η ^ 2), ← smul_add]

end T
end
end

section -- C.Prog


/-! Opening up programs, and draws. -/
def letChain (stop : Lean.Name) (f : Lean.Expr → Lean.Expr) : Lean.Expr → Lean.Expr
  | .lam x t b i => .lam x t (letChain stop f b) i
  | .letE x t v b i => if x == stop then v else .letE x t v (letChain stop f b) i
  | e => f e
open Lean Meta Elab Tactic in
/-- `open_def f a b` names the `let`s of `f a b`, with their equations.  The `let`s are copied with their indices, so that both kernels compare identical terms. -/
elab "open_def" t:term : tactic => withMainContext do
  let f ← instantiateMVars (← elabTerm t none)
  let g ← getMainGoal
  let G ← g.getType
  let V := (← getConstInfo f.getAppFn.constName!).value!
  let F := mkApp2 (.const ``Eq [1]) (← inferType f) f
  let dv ← elabTerm (← `(Chance.part (fun _ => 0) 0)) none
  let A := if (← inferType f).isForall then f.getAppArgs.push dv else f.getAppArgs
  let rec go : Nat → Expr → Array Expr → Array Expr → TacticM (MVarId × Nat)
    | 0, _, _, _ => failure
    | n + 1, e, xs, hs => do
      let (b, wrap) := match e with | .lam x t b i => (b, (Expr.lam x t · i)) | _ => (e, id)
      if let .letE x t v r _ := b then
        let u := if x == `CS then mkAppN (.const `T.cum []) (A.take 5) else v
        return ← withLocalDeclD x t fun y => withLocalDeclD (x.appendAfter "_") (mkApp3 (.const ``Eq [1]) t y u) fun h =>
          go n (wrap (r.instantiate1 y)) (xs.push y) (hs.push h)
      let all := (xs.zip hs).flatMap fun p => #[p.1, p.2]
      let m ← g.withContext (mkFreshExprSyntheticOpaqueMVar (← mkForallFVars all (← mkArrow (.app F e) G)))
      let E (b : Expr) := mkAppN (letChain .anonymous (fun _ => b.abstract xs) V) A
      let lam (xs) (e) := return (← getLCtx).mkLambda xs e
      let rs ← (xs.push f).mapM (mkEqRefl ·)
      let T1 ← mkArrowN (← rs.mapM (inferType ·)) G
      let K0 ← lam xs (← mkArrow (← mkForallFVars hs (← mkArrow (.app F e) G)) G)
      let K1 ← lam xs (← mkArrow T1 G)
      let tup ← xs.foldrM (mkAppM ``Prod.mk #[·, ·]) (mkNatLit 0)
      let Y (t : Expr) := xs.mapIdx fun i _ => Expr.proj ``Prod 0 ((Expr.proj ``Prod 1)^[i] t)
      withLocalDeclD `t (← inferType tup) fun t => do withLocalDeclD `K (← mkForallFVars xs (.sort 0)) fun K => do
        withLocalDeclD `H ((← getLCtx).mkForall #[K] (mkIff (mkAppN K (Y t)) (E (mkAppN K xs)))) fun H => do
          let p := mkApp2 (.proj ``Iff 1 (.app H K0)) (.app (.proj ``Iff 0 (.app H K1)) (mkAppN (← lam xs (.lam `k T1 (mkAppN (.bvar 0) rs) default)) (Y t)))
          withLocalDeclD `m (← inferType m) fun k => do
            g.assign (mkApp3 (← mkId (← lam #[t, H, k] (p (mkAppN (← lam (xs ++ hs) (mkAppN k all)) (Y t))))) (E tup)
              (← lam #[K] (.app (.const ``Iff.refl []) (E (mkAppN K xs)))) m)
      return (m.mvarId!, xs.size)
  let mut (m, n) ← go 9999 (V.beta f.getAppArgs) #[] #[]
  for _ in [:n] do
    let (h, k) ← m.introNP 2
    m ← if (← m.getType).bindingName!.toString.startsWith "zz_" then Prod.snd <$> substCore k h[1]! else pure k
  setGoals [m]
open Lean Meta in
/-- Defines `T.cum`: the table `CS` inside `unit`, which uses only the first five parameters. -/
def addCum : MetaM Unit := do
  let V := (← getConstInfo `Numerics.unit).value!
  lambdaBoundedTelescope V 5 fun xs _ => do
    let e := (← getLCtx).mkLambda xs (mkAppN (letChain `CS id V) (xs ++ xs.drop 1 ++ xs.take 3))
    addDecl <| .defnDecl ⟨⟨`T.cum, [], ← mkForallFVars xs (← mkArrow Nat.mkType Nat.mkType)⟩, e, .abbrev, .safe, [`T.cum]⟩
hdr
theorem dead {α : Type} {a b : α} : (if (0 + 0) % 3 = 1 ∧ (0 + 0) % 5 = 1 ∧ (0 + 0) % 7 = 1 ∧ (0 + 0) % 11 = 1 then a else b) = b := by simp
theorem add_zero_mul (a b : ℕ) : a + 0 * b = a := by simp
theorem is_one {p : Prop} {_ : Decidable p} : (if p then 1 else 0) = 1 ↔ p := by simp
theorem sup_succ (f : ℕ → ℕ) (n) : (range (n + 1)).sup f = max ((range n).sup f) (f n) := by simp [range_add_one, max_comm]
theorem ite_one {p : ℕ → Prop} {_ : DecidablePred p} {n} : (∑ i ∈ range n, if p i then 0 else 1) = 0 ↔ ∀ i < n, p i := by simp
open Chance
variable {α β ι Ω Ω' E : Type} [MeasurableSpace Ω] [MeasurableSpace Ω'] [MeasurableSpace E] {P : Measure Ω} {Q : Measure Ω'}

/-- `linarith only`, with casts and bounds on absolute values. -/
macro "abl" "[" t:term,* "]" : tactic => do
  `(tactic| (have h := $(← t.getElems.foldrM (fun a b => `(And.intro $a $b)) (← `(trivial)))
             try simp only [abs_le] at h ⊢
             try push_cast at h ⊢
             and_intros <;> first | linarith only [h] | (norm_num1 at h ⊢; linarith only [h])))

theorem am {a b A B : ℝ} (h : |a| ≤ A) (k : |b| ≤ B) : |a * b| ≤ A * B := abs_mul a b ▸ mul_le_mul h k (abs_nonneg _) ((abs_nonneg _).trans h)
theorem asum {s : Finset ι} {f e : ι → ℝ} (h : ∀ i ∈ s, |f i| ≤ e i) : |∑ i ∈ s, f i| ≤ ∑ i ∈ s, e i := (abs_sum_le_sum_abs _ _).trans (sum_le_sum h)
theorem asub {s : Finset ι} {f g e : ι → ℝ} (h : ∀ i ∈ s, |f i - g i| ≤ e i) : |∑ i ∈ s, f i - ∑ i ∈ s, g i| ≤ ∑ i ∈ s, e i := by
  simpa using asum h
theorem adot {s : Finset ι} {f g : ι → ℝ} {A B} (h : ∑ i ∈ s, |f i| ≤ A) (k : ∀ i, |g i| ≤ B) (b : 0 ≤ B := by positivity) : |∑ i ∈ s, f i * g i| ≤ A * B := by
  grw [asum fun i _ => am le_rfl (k i), ← sum_mul, h]
theorem fl (a n : ℕ) : |((a / n : ℕ) : ℝ) - a / n| ≤ 1 := by
  rw [← Nat.floor_div_eq_div (K := ℝ)]; exact Nat.abs_floor_sub_le (by positivity)
theorem an {a : ℕ} (b : ℕ) (h : a ≤ b := by omega) : |(a : ℝ)| ≤ b := by simpa
theorem cl {a b : ℕ} (h : a ≤ b) : (a : ℝ) ≤ b := by simpa
theorem cn (a : ℕ) : (0 : ℝ) ≤ a := by simp
macro:max b:num noWs "^^" n:num : term => pure (Lean.Syntax.mkNatLit (b.getNat ^ n.getNat))
macro "om" t:term : term => `(show $t by omega)

/-- `f` depends only on a measurable function with finitely many values. -/
def Dis (f : Ω → α) := ∃ (o : Ω → ℕ) (n : ℕ), Measurable o ∧ (∀ d, o d < n) ∧ ∀ d e, o d = o e → f d = f e
variable {f : Ω → α} {g : Ω → β}
theorem dis_nat {f : Ω → ℕ} {n} (m : Measurable f) (h : ∀ d, f d < n) : Dis f := ⟨f, n, m, h, fun _ _ => id⟩
theorem dis_const (a : α) : Dis fun _ : Ω => a := ⟨0, 1, measurable_const, by simp⟩
theorem Dis.of : Dis f → (∀ d e, f d = f e → g d = g e) → Dis g := fun ⟨o, n, m, b, h⟩ k => ⟨o, n, m, b, fun d e x => k d e (h d e x)⟩
theorem Dis.map (h : Dis f) (F : α → β) : Dis fun d => F (f d) := h.of fun _ _ => congrArg F
theorem Dis.comp {φ : Ω' → Ω} : Dis f → Measurable φ → Dis fun d => f (φ d) := fun ⟨o, n, m, b, h⟩ k => ⟨_, n, m.comp k, fun _ => b _, fun _ _ => h _ _⟩
theorem Dis.part {f : Draw → α} (h : Dis f) (i) : Dis fun d => f (part d i) := h.comp (measurable_part i)
theorem Dis.pair : Dis f → Dis g → Dis fun d => (f d, g d) := fun ⟨o, n, m, b, h⟩ ⟨o', n', m', b', h'⟩ =>
  ⟨fun d => o d * n' + o' d, _, by fun_prop, fun d => lt_mul_lo (b d) (b' d), fun d e x => Prod.ext
    (h d e (by simpa only [div_lo (b' _)] using congrArg (· / n') x)) (h' d e (by simpa only [mod_lo (b' _)] using congrArg (· % n') x))⟩
theorem dis_pi {f : ℕ → Ω → α} (h : ∀ i, Dis (f i)) (n) (k : ∀ d e, (∀ i < n, f i d = f i e) → g d = g e) : Dis g := by
  suffices Dis fun d (i : Fin n) => f i d from this.of fun d e x => k d e fun i l => congrFun x ⟨i, l⟩
  clear k
  induction n with
  | zero => exact (h 0).of fun _ _ _ => Subsingleton.elim ..
  --> ih : Dis fun d i => f (↑i) d
  | succ n ih => exact (ih.pair (h n)).of (by simp +contextual [funext_iff, Fin.forall_fin_succ'])
theorem Dis.meas {f : Ω → E} : Dis f → Measurable f := fun ⟨o, n, m, b, h⟩ s _ => by
  --> ⊢ MeasurableSet (f ⁻¹' s)
  convert m (.of_discrete (s := o '' (f ⁻¹' s))); /-> ⊢ f ⁻¹' s = o ⁻¹' o '' f ⁻¹' s -/ grind
theorem Dis.bd {f : Ω → ℝ} : Dis f → ∃ c, ∀ d, |f d| ≤ c := fun ⟨o, n, m, b, h⟩ => by
  --> ⊢ ∃ c, ∀ (d : Ω), |f d| ≤ c
  obtain ⟨F, rfl⟩ := (factorsThrough_iff f).1 h
  --> F : ℕ → ℝ;  x✝ : Dis (F ∘ o);  h : ∀ (d e : Ω), o d = o e → (F ∘ o) d = (F ∘ o) e
  --> ⊢ ∃ c, ∀ (d : Ω), |(F ∘ o) d| ≤ c
  exact ⟨_, fun d => single_le_sum (fun i _ => abs_nonneg (F i)) (mem_range.2 (b d))⟩
theorem Dis.int [Prob P] {f : Ω → ℝ} (h : Dis f) : Integrable f P := h.bd.elim fun c b => bdd_int c b h.meas.aestronglyMeasurable
macro "dis" "[" t:term,* "]" : tactic => do
  `(tactic| (refine Dis.of $(← t.getElems.foldrM (fun a b => `(Dis.pair $a $b)) (← `(dis_const ()))) fun d e h => ?_
             simp only [Prod.mk.injEq] at h
             try simp only [h]))

theorem mp_own : MP (fun (d : Draw) j => d ([], j)) law (iid ℕ volume) := iid_inj _ (Prod.mk_right_injective [])
theorem mp_uni (j) : MP (fun d : Draw => d ([], j)) law volume := iid_eval _ _
theorem mp_parts : MP part law (iid ℕ law) := ⟨measurable_pi_iff.2 measurable_part, by
  --> ⊢ Measure.map part law = iid ℕ law
  … (left out)
theorem dis_ri (j n) (h : 0 < n := by omega) : Dis (randint · j n) := dis_nat (measurable_randint ..) (randint_lt · j h)
theorem int_ri {n} (h : 0 < n) (j) (f : ℕ → ℝ) : ∫ d, f (randint d j n) ∂law = (∑ k ∈ range n, f k) / n :=
  ((mp_uni j).int fun u => f (qn n u)).trans (int_qn h f)

theorem int2_le [Prob P] [Prob Q] {f : Ω × Ω' → ℝ} {g} (i : Integrable f (P.prod Q)) (j : Integrable g P) (h : ∀ x, ∫ y, f (x, y) ∂Q ≤ g x) :
    ∫ p, f p ∂P.prod Q ≤ ∫ x, g x ∂P := (integral_prod _ i).trans_le (integral_mono i.integral_prod_left j h)

theorem Dis.peel [Prob P] {F : (ℕ → Ω) → ℝ} (D : Dis F) (i) (g : Ω → ℝ) {c}
    (h : ∀ a, Dis (fun x => F (update x i a)) → ∫ x, F (update x i a) ∂iid ℕ P ≤ g a) (k : ∫ a, g a ∂P ≤ c)
    (j : Integrable g P := by intg) : ∫ x, F x ∂iid ℕ P ≤ c := by
  have u := (iid_update P i).comp Measure.measurePreserving_swap
  --> u : MeasurePreserving ((fun p => update p.1 i p.2) ∘ Prod.swap) (P.prod (iid ℕ P)) (iid ℕ P)
  rw [← u.int _ D.int.1]
  --> ⊢ ∫ (x : Ω × (ℕ → Ω)), F (((fun p => update p.1 i p.2) ∘ Prod.swap) x) ∂P.prod (iid ℕ P) ≤ c
  exact (int2_le (D.comp u.1).int j fun a => h a (D.comp measurable_update_left)).trans k
macro "upd" : tactic => `(tactic| simp only [update_apply, Nat.reduceEqDiff, reduceIte])

theorem iid_prod (μ : Measure E) [Prob μ] {f : ℕ → E → ℝ} (m : ∀ i, Measurable (f i)) (n) :
    ∫ x, ∏ i ∈ range n, f i (x i) ∂iid ℕ μ = ∏ i ∈ range n, ∫ x, f i x ∂μ := by
  simp only [prod_range]
  --> ⊢ ∫ (x : ℕ → E), ∏ i, f (↑i) (x ↑i) ∂iid ℕ μ = ∏ i, ∫ (x : E), f (↑i) x ∂μ
  rw [← integral_fintype_prod_eq_prod, ← Measure.infinitePi_eq_pi, ← (iid_inj μ Fin.val_injective).int _]

theorem markov [Prob P] {S} {ε : ℝ} (h : ε < P.real S) {F : Ω → ℝ} (n : ∀ d, 0 ≤ F d) (i : Integrable F P) {c} (p : 0 < c)
    (k : ∫ d, F d ∂P ≤ c * ε) : ∃ d ∈ S, F d < c := by
  by_contra! x
  --> x : ∀ d ∈ S, c ≤ F d  ⊢ False
  nlinarith [mul_meas_ge_le_integral_of_nonneg (.of_forall n) i c, measureReal_mono (μ := P) (s₂ := {d | c ≤ F d}) x]

theorem evalue {S} (h : (1 : ℝ) / 10 ^ 9 < law.real S) {f : ℕ → Draw → ℝ} (m : ∀ i, Dis (f i)) (n) (p : ∀ d, ∀ i ∈ range n, 0 < f i d) :
    ∃ d ∈ S, log ((∏ i ∈ range n, f i (part d i)) / 1000000000) ≤ ∑ i ∈ range n, (∫ d, f i d ∂law - 1) := by
  have q (d : _) := prod_pos fun i => p (part d i) i
  --> q : ∀ (d : Draw), 0 < ∏ i ∈ range n, f i (part d i)
  refine (markov h (fun d => (q d).le) (dis_pi (fun i => (m i).part i) n fun _ _ x => prod_congr rfl (by simpa)).int
    (c := exp (∑ i ∈ range n, (∫ d, f i d ∂law - 1)) * 10 ^ 9) (by positivity) ?_).imp fun d x => ⟨x.1, ?_⟩
  --> ⊢ ∫ (d : Draw), ∏ i ∈ range n, f i (part d i) ∂law ≤ rexp (∑ i ∈ range n, (∫ (d : Draw), f i d ∂law - 1)) * 10 ^ 9 * (1 / 10 ^ 9)
  · have m := fun i => (m i).meas
    --> m : ∀ (i : ℕ), Measurable (f i)
    rw [mp_parts.int fun x => ∏ i ∈ range n, f i (x i), iid_prod _ m, exp_sum]
    --> ⊢ ∏ i ∈ range n, ∫ (x : Draw), f i x ∂law ≤ (∏ x ∈ range n, rexp (∫ (d : Draw), f x d ∂law - 1)) * 10 ^ 9 * (1 / 10 ^ 9)
    field_simp
    --> ⊢ ∏ i ∈ range n, ∫ (x : Draw), f i x ∂law ≤ ∏ x ∈ range n, rexp (∫ (d : Draw), f x d ∂law - 1)
    exact prod_le_prod (fun i x => integral_nonneg fun d => (p d i x).le) fun i _ => by simpa using add_one_le_exp (∫ d, f i d ∂law - 1)
  --> d : Draw
  --> x : d ∈ S ∧ ∏ i ∈ range n, f i (part d i) < rexp (∑ i ∈ range n, (∫ (d : Draw), f i d ∂law - 1)) * 10 ^ 9
  · rw [log_le_iff_le_exp (by linarith [q d])]; /-> ⊢ (∏ i ∈ range n, f i (part d i)) / 1000000000 ≤ rexp (∑ i ∈ range n, (∫ (d : Draw), f i d ∂law - 1)) -/ linarith [x.2]

def pdf1 := gaussianPDFReal 0 1
theorem pdf_eq (x) : pdf1 x = exp (-x ^ 2 / 2) / √(2 * π) := by simp only [pdf1, gaussianPDFReal]; simp; /-> ⊢ (√π)⁻¹ * (√2)⁻¹ * rexp (-x ^ 2 / 2) = rexp (-x ^ 2 / 2) / (√2 * √π) -/ ring
@[fun_prop] theorem cont_pdf : Continuous pdf1 := Differentiable.continuous fun x => (pdf_deriv x).differentiableAt
theorem pdf_pos (x) : 0 < pdf1 x := gaussianPDFReal_pos _ _ _ one_ne_zero
theorem der_Iic {f : ℝ → ℝ} (i : Integrable f) (c : Continuous f) (x) : HasDerivAt (fun x => ∫ t in .Iic x, f t) (f x) x :=
  ((c.integral_hasStrictDerivAt 0 x).hasDerivAt.add_const _).cg
    (fun _ => eq_add_of_sub_eq (intervalIntegral.integral_Iic_sub_Iic i.restrict i.restrict)) rfl
theorem cdf_eq (x) : cdf γ1 x = ∫ t in .Iic x, pdf1 t := by
  rw [cdf_eq_real, Measure.real, gaussianReal_apply_eq_integral _ one_ne_zero]
  --> ⊢ (ENNReal.ofReal (∫ (x : ℝ) in Set.Iic x, gaussianPDFReal 0 1 x)).toReal = ∫ (t : ℝ) in Set.Iic x, pdf1 t
  exact ENNReal.toReal_ofReal (integral_nonneg fun _ => (pdf_pos _).le)
theorem cdf_der (x) : HasDerivAt (cdf γ1) (pdf1 x) x := (der_Iic (integrable_gaussianPDFReal ..) cont_pdf x).cg cdf_eq rfl
theorem const_of {f : ℝ → ℝ} (h : ∀ x, HasDerivAt f 0 x) (x) : f x = f 0 :=
  is_const_of_deriv_eq_zero (fun x => (h x).differentiableAt) (fun x => (h x).deriv) ..
theorem cdf_neg (x) : cdf γ1 x + cdf γ1 (-x) = 1 := by
  have h := const_of fun x => ((cdf_der x).fun_add ((cdf_der _).comp x (hasDerivAt_neg x))).congr_deriv (by simp [pdf_eq])
  --> h : ∀ (x : ℝ), ↑(cdf γ1) x + (↑(cdf γ1) ∘ Neg.neg) x = ↑(cdf γ1) 0 + (↑(cdf γ1) ∘ Neg.neg) 0
  have := (tendsto_cdf_atTop γ1).add ((tendsto_cdf_atBot γ1).comp Filter.tendsto_neg_atTop_atBot)
  --> this : Tendsto (fun x => ↑(cdf γ1) x + (↑(cdf γ1) ∘ Neg.neg) x) atTop (𝓝 (1 + 0))
  exact (h x).trans (by simpa using this.congr h)
theorem cdf_mono : StrictMono (cdf γ1) := strictMono_of_hasDerivAt_pos cdf_der pdf_pos
theorem cdf_lt (x) : cdf γ1 x < 1 := (cdf_mono (lt_add_one x)).trans_le (cdf_le_one ..)

theorem exists_quantile : ∃ q : UI → ℝ, MP q volume γ1 ∧ ∀ᵐ u : UI, cdf γ1 (q u) = u := by
  have c := Differentiable.continuous fun x => (cdf_der x).differentiableAt
  --> c : Continuous ↑(cdf γ1)
  have e := c.measurableEmbedding cdf_mono.injective
  --> e : MeasurableEmbedding ↑(cdf γ1)
  have a : ∀ᵐ u : UI, cdf γ1 (e.invFun u) = u := by
    filter_upwards [ae_lt_one, Measure.ae_ne volume 0] with u h k
    --> u : UI;  h : ↑u < 1;  k : u ≠ 0
    obtain ⟨x, h⟩ := intermediate_value_univ₂_eventually₂ c continuous_const ((tendsto_cdf_atBot γ1).eventually_le_const
      (u.2.1.lt_of_ne' (by simpa using k))) ((tendsto_cdf_atTop γ1).eventually_const_le h)
    --> x : ℝ;  h : ↑(cdf γ1) x = ↑u
    rw [← h, e.leftInverse_invFun]
  have m : Measurable fun u : UI => e.invFun u := e.measurable_invFun.comp measurable_subtype_coe
  refine ⟨_, ⟨m, Measure.ext_of_Iic _ _ fun x => ?_⟩, a⟩
  --> x : ℝ  ⊢ (Measure.map (fun u => e.invFun ↑u) ℙ) (Set.Iic x) = γ1 (Set.Iic x)
  rw [Measure.map_apply m measurableSet_Iic, measure_congr (t := .Iic ⟨_, cdf_nonneg γ1 x, cdf_le_one ..⟩)]
  --> ⊢ ℙ (Set.Iic ⟨↑(cdf γ1) x, ⋯⟩) = γ1 (Set.Iic x)
  · simp [ofReal_cdf]
  --> ⊢ (fun u => e.invFun ↑u) ⁻¹' Set.Iic x =ᵐ[ℙ] Set.Iic ⟨↑(cdf γ1) x, ⋯⟩
  · exact a.mono fun u h => propext (cdf_mono.le_iff_le.symm.trans (by rw [h]; /-> u : UI;  h : ↑(cdf γ1) (e.invFun ↑u) = ↑u  ⊢ ↑u ≤ ↑(cdf γ1) x ↔ Set.Iic ⟨↑(cdf γ1) x, ⋯⟩ u -/ rfl))

theorem cdf_taylor {x t r : ℝ} (h : |t| ≤ r) : |cdf γ1 (x + t) - pdf1 x * t - cdf γ1 x| ≤ pdf1 x * (exp (r * (|x| + r)) - 1) * r := by
  have r0 := (abs_nonneg _).trans h
  --> r0 : 0 ≤ r
  have k (s : _) (h : |s| ≤ r) : |pdf1 (x + s) - pdf1 x| ≤ pdf1 x * (exp (r * (|x| + r)) - 1) := by
    rw [show pdf1 (x + s) = pdf1 x * exp (s * (-x - s / 2)) by simp only [pdf_eq, div_mul_eq_mul_div, ← exp_add]; ring_nf, ← mul_sub_one]
    --> ⊢ |pdf1 x * (rexp (s * (-x - s / 2)) - 1)| ≤ pdf1 x * (rexp (r * (|x| + r)) - 1)
    have := am h (show |-x - s / 2| ≤ |x| + r by grind)
    --> this : |s * (-x - s / 2)| ≤ r * (|x| + r)
    refine am (abs_of_pos (pdf_pos x)).le ?_
    --> ⊢ |rexp (s * (-x - s / 2)) - 1| ≤ rexp (r * (|x| + r)) - 1
    abl [this, exp_le_exp.2 (le_of_abs_le this), add_one_le_exp (s * (-x - s / 2)), add_one_le_exp (r * (|x| + r))]
  refine le_trans ?_ (mul_le_mul_of_nonneg_left h ((abs_nonneg _).trans (k t h)))
  --> ⊢ |↑(cdf γ1) (x + t) - pdf1 x * t - ↑(cdf γ1) x| ≤ pdf1 x * (rexp (r * (|x| + r)) - 1) * |t|
  simpa using (convex_Icc (-r) r).norm_image_sub_le_of_norm_hasDerivWithin_le (x := 0)
    (fun s _ => (((cdf_der _).comp_const_add x s).fun_sub (hasDerivAt_const_mul _)).hasDerivWithinAt) (fun s h => k s (abs_le.2 h)) ⟨by simpa, r0⟩ (abs_le.1 h)

end T
end
end

section -- L.Block


/-! Reduction to one block, and an estimator whose mean is at most the block's value. -/
hdr
variable {κ X : Type} [Fintype κ] [DecidableEq κ] [Fintype X] [DecidableEq X] [Nonempty X]
  [MeasurableSpace X] [MeasurableSingletonClass X] {Λ : Mat X X} (β : X → ℕ) (C : Mat X κ) (pos : X → ℕ) {a : ℝ}
  {B R Q : ℕ} [NeZero B] [NeZero R] [NeZero Q]

def sigm (s : X × (X → ℝ)) := DC C (post β s.1 s.2)
theorem cpt_sigm : Cpt (sigm β C) := cpt_mat fun _ _ => ⟨_, fun _ => abs_DC C (pv_post ..) ..⟩
@[fun_prop] theorem meas_sigm : Measurable (sigm β C) := by unfold sigm; /-> ⊢ Measurable fun s => DC C (post β s.1 s.2) -/ fun_prop
theorem im_sigm : IM (pl Λ) fun s => sigm β C s * (sigm β C s)ᵀ := (cpt_sigm β C).im (meas_sigm β C)
theorem psd_sigm : (gram Λ (sigm β C)).PosSemidef := (im_sigm β C).psd fun _ => psd_gram _
theorem val_eq : val β C pos Λ a = ∫ s, fid (sigm β C s) (sup pos a (gram Λ (sigm β C))) ∂pl Λ := rfl
theorem post_zero (x : X) : post 0 x = sm 1 := by ext; /-> x✝¹ : X → ℝ  ⊢ post 0 x x✝¹ x✝ = sm 1 x✝¹ x✝ -/ simp [post, ind, sm]
theorem cont_val (a0 : 0 ≤ a) : Continuous fun σ : Mat X κ => fid σ (sup pos a (gram Λ (sigm β C))) :=
  cont_fid continuous_id continuous_const fun _ => psd_sup _ a0 (psd_sigm ..)
theorem mat_le {ι : Type} [Fintype ι] {A B : Mat ι ι} (p : A.PosSemidef) (q : B.PosSemidef) (h : ∀ v, v ⬝ᵥ A *ᵥ v ≤ v ⬝ᵥ B *ᵥ v) : A ≤ B :=
  psd_iff.2 ⟨q.1.sub p.1, by simpa [sub_mulVec]⟩

theorem block (e : Fin B × Fin R × Fin Q ≃ X) (c : Fin B → Mat (Fin R) κ) (L : Fin B → Mat (Fin R) (Fin R)) (p : Λ.PosSemidef)
    (hβ : ∀ x y, β (e x) = β (e y) ↔ x.1 = y.1) (hC : ∀ x, C (e x) = c x.1 x.2.1) (hΛ : ∀ b x y, Λ (e (b, x)) (e (b, y)) = L b x.1 y.1)
    (hp : ∀ x, pos (e x) = (x.1 * R + x.2.1) * Q + x.2.2) (a0 : 0 ≤ a) (ha : a = 0 ∨ B = 1) :
    (∑ b, val 0 (c b) Fin.val (L b) a) / B / √B ≤ val β C pos Λ a := by
  let P b : Mat X (Fin R) := of fun z a => if (e.symm z).1 = b then if (e.symm z).2.1 = a then (Q : ℝ)⁻¹ else 0 else 0
  have q := NeZero.ne Q
  --> q : Q ≠ 0
  have := NeZero.ne B
  --> this : B ≠ 0
  have key (F : _ → ℝ) (f : Continuous F) : ∫ s, F (sigm β C s) ∂pl Λ = (∑ b, ∫ s, F (P b * sigm 0 (c b) s) ∂pl (L b)) / B := by
    obtain ⟨_, h⟩ := (cpt_sigm β C).bd f
    --> h : ∀ (x : X × (X → ℝ)), |F (sigm β C x)| ≤ w✝
    choose _ k using fun b => ((cpt_sigm 0 (c b)).map (P b * ·)).bd f
    --> c✝ : Fin B → ℝ;  k : ∀ (b : Fin B) (x : Fin R × (Fin R → ℝ)), |F (P b * sigm 0 (c b) x)| ≤ c✝ b
    simp only [int_pl (by fun_prop) h, fun b => int_pl (A := L b) (by fun_prop) (k b), ← e.sum_comp, ← Fintype.card_congr e]
    --> ⊢ (∑ i, ∫ (y : X → ℝ), F (sigm β C (e i, y + dr Λ (e i))) ∂gam Λ) / ↑(Fintype.card (Fin B × Fin R × Fin Q)) = (∑ x, (∑ x_1, ∫ (y : Fin R → ℝ), F (P x * sigm 0 (c x) (x_1, y + dr (L x) x_1)) ∂gam (L x)) / ↑(Fintype.card (Fin R))) / ↑B
    suffices ∀ b x, ∫ y, F (sigm β C (e (b, x), y + dr Λ (e (b, x)))) ∂gam Λ = ∫ y, F (P b * sigm 0 (c b) (x.1, y + dr (L b) x.1)) ∂gam (L b) by
      --> this : ∀ (b : Fin B) (x : Fin R × Fin Q), ∫ (y : X → ℝ), F (sigm β C (e (b, x), y + dr Λ (e (b, x)))) ∂gam Λ = ∫ (y : Fin R → ℝ), F (P b * sigm 0 (c b) (x.1, y + dr (L b) x.1)) ∂gam (L b)
      simp [Fintype.sum_prod_type, this, ← mul_sum, ← sum_div]; /-> ⊢ (↑Q * ∑ i, ∑ i_1, ∫ (y : Fin R → ℝ), F (P i * sigm 0 (c i) (i_1, y + dr (L i) i_1)) ∂gam (L i)) / (↑B * (↑R * ↑Q)) = (∑ i, ∑ x, ∫ (y : Fin R → ℝ), F (P i * sigm 0 (c i) (x, y + dr (L i) x)) ∂gam (L i)) / ↑R / ↑B -/ field_simp
    intro b x
    --> b : Fin B;  x : Fin R × Fin Q
    have g := ((isG_gam p).sub fun z => e (b, (e.symm z).2)).mp
    --> g : MeasurePreserving (fun ω k => ω (e (b, (e.symm k).2))) (gam Λ) (gam (submatrix Λ (fun z => e (b, (e.symm z).2)) fun z => e (b, (e.symm z).2)))
    have g' := ((isG_gam (A := L b) (by convert p.submatrix fun a => e (b, a, 0); ext; simp [hΛ])).sub fun z => (e.symm z).2.1).mp
    --> g' : MeasurePreserving (fun ω k => ω (e.symm k).2.1) (gam (L b)) (gam (submatrix (L b) (fun z => (e.symm z).2.1) fun z => (e.symm z).2.1))
    simp only [submatrix, hΛ] at g
    --> g : MeasurePreserving … (gam Λ) (gam (of fun i j => L b (e.symm i).2.1 (e.symm j).2.1))
    convert! (g.int fun y => F (sigm β C (e (b, x), y + fun z => dr (L b) x.1 (e.symm z).2.1))).trans (g'.int _).symm using 1
    --> ⊢ … = ∫ (x_1 : X → ℝ), F (sigm β C (e (b, x), (fun k => x_1 (e (b, (e.symm k).2))) + fun z => dr (L b) x.1 (e.symm z).2.1)) ∂gam Λ
    all_goals icongr y; congr 1; ext z i; obtain ⟨⟨b', z⟩, rfl⟩ := e.surjective z
    --> y : X → ℝ;  i : κ;  b' : Fin B;  z : Fin R × Fin Q
    --> ⊢ sigm β C (e (b, x), y + dr Λ (e (b, x))) (e (b', z)) i = sigm β C (e (b, x), (fun k => y (e (b, (e.symm k).2))) + …) (e (b', z)) i
    all_goals by_cases h : b' = b <;> simp [sigm, DC, post, sm, ← e.sum_comp, hβ, hC, hΛ, dr, ind, Fintype.sum_prod_type, ite_div, h, P, mul_apply]
    --> y : Fin R → ℝ;  h : b' = b  ⊢ (long)
    simp only [← mul_sum, div_mul_eq_mul_div, ← sum_div]; field_simp
  have S (b : _) :  (P b)ᵀ * Sm pos * P b = Sm Fin.val := by
    ext i j
    --> i j : Fin R  ⊢ ((P b)ᵀ * Sm pos * P b) i j = Sm Fin.val i j
    simp [mul_apply, ← e.sum_comp, P, Fintype.sum_prod_type, Sm, hp]
    --> ⊢ ∑ x, (∑ x_1, (↑Q)⁻¹ * sg ((↑b * R + ↑i) * Q + ↑x_1) ((↑b * R + ↑j) * Q + ↑x)) * (↑Q)⁻¹ = sg ↑i ↑j
    have l {i j : Fin R} (h : i < j) (x y : Fin Q) : (b * R + i) * Q + x < (b * R + j) * Q + y := (lt_mul_lo (by omega) x.2).trans_le le_self_add
    rcases lt_trichotomy i j with h | rfl | h
    --> h : i < j
    · simp [sg, h, l h, q]
    --> ⊢ ∑ x, (∑ x_1, (↑Q)⁻¹ * sg ((↑b * R + ↑i) * Q + ↑x_1) ((↑b * R + ↑i) * Q + ↑x)) * (↑Q)⁻¹ = sg ↑i ↑i
    · simp [sg, ← mul_sum, ← sum_mul, q]
      --> ⊢ (∑ i, ∑ x, if x < i then (↑Q)⁻¹ else if i < x then -(↑Q)⁻¹ else 0) = 0
      rw [← self_eq_neg]; nth_rw 1 [sum_comm]; simp only [← sum_neg_distrib]; scongr x hx; scongr y hy; /-> x : Fin Q;  hx : x ∈ univ;  y : Fin Q;  hy : y ∈ univ  ⊢ (if x < y then (↑Q)⁻¹ else if y < x then -(↑Q)⁻¹ else 0) = -if y < x then (↑Q)⁻¹ else if x < y then -(↑Q)⁻¹ else 0 -/ split_ifs <;> first | omega | simp
    --> h : j < i
    · simp [sg, h, l h, q, (l h _ _).not_gt, h.not_gt]
  simp only [val_eq]
  --> ⊢ (∑ x, ∫ (s : Fin R × (Fin R → ℝ)), fid (sigm 0 (c x) s) (sup Fin.val a (gram (L x) (sigm 0 (c x)))) ∂pl (L x)) / ↑B / √↑B ≤ ∫ (s : X × (X → ℝ)), fid (sigm β C s) (sup pos a (gram Λ (sigm β C))) ∂pl Λ
  rw [key _ (cont_val β C pos a0), div_right_comm, sum_div]
  --> ⊢ (∑ i, (∫ (s : Fin R × (Fin R → ℝ)), fid (sigm 0 (c i) s) (sup Fin.val a (gram (L i) (sigm 0 (c i)))) ∂pl (L i)) / √↑B) / ↑B ≤ (∑ b, ∫ (s : Fin R × (Fin R → ℝ)), fid (P b * sigm 0 (c b) s) (sup pos a (gram Λ (sigm β C))) ∂pl (L b)) / ↑B
  gcongr with b
  --> b : Fin B;  a✝ : b ∈ univ
  --> ⊢ (∫ (s : Fin R × (Fin R → ℝ)), fid (sigm 0 (c b) s) (sup Fin.val a (gram (L b) (sigm 0 (c b)))) ∂pl (L b)) / √↑B ≤ …
  rw [← integral_div]
  --> ⊢ ∫ (a_1 : Fin R × (Fin R → ℝ)), fid (sigm 0 (c b) a_1) … / √↑B ∂pl (L b) ≤ …
  have I (b F f : _) := (cpt_sigm 0 (c b)).int (P := pl (L b)) (meas_sigm _ _) F f
  --> I : ∀ (b : Fin B) (F : Mat (Fin R) κ → ℝ), Continuous F → Integrable (fun x => F (sigm 0 (c b) x)) (pl (L b))
  refine integral_mono ((I b _ (cont_val _ _ _ a0)).div_const _) (I b _ ((cont_val β C pos a0).comp (f := (P b * ·)) (by fun_prop))) fun s => ?_
  --> s : Fin R × (Fin R → ℝ)  ⊢ fid (sigm 0 (c b) s) … / √↑B ≤ …
  have p1 := (psd_sigm (Λ := L b) 0 (c b)).add (psd_uu.smul a0)
  --> p1 : (gram (L b) (sigm 0 (c b)) + a • uu (Fin R)).PosSemidef
  have h := mat_le ((p1.conj (P b)).smul (a := (B : ℝ)⁻¹) (by simp)) ((psd_sigm (Λ := Λ) β C).add (psd_uu.smul a0)) fun v => by
    --> v : X → ℝ
    --> ⊢ v ⬝ᵥ ((↑B)⁻¹ • (P b * (gram (L b) (sigm 0 (c b)) + a • uu (Fin R)) * (P b)ᵀ)) *ᵥ v ≤ v ⬝ᵥ (gram Λ (sigm β C) + a • uu X) *ᵥ v
    rw [smul_mulVec, dotProduct_smul, q_conj]
    --> ⊢ (↑B)⁻¹ • ((P b)ᵀ *ᵥ v ⬝ᵥ … *ᵥ (P b)ᵀ *ᵥ v) ≤ …
    simp only [add_mulVec, dotProduct_add, smul_add, gram, ((im_sigm _ _).lin _ (lin_q ..)).2]
    --> ⊢ (↑B)⁻¹ • ∫ (ω : Fin R × (Fin R → ℝ)), (P b)ᵀ *ᵥ v ⬝ᵥ (sigm 0 (c b) ω * (sigm 0 (c b) ω)ᵀ) *ᵥ (P b)ᵀ *ᵥ v ∂pl (L b) + (↑B)⁻¹ • ((P b)ᵀ *ᵥ v ⬝ᵥ (a • uu (Fin R)) *ᵥ (P b)ᵀ *ᵥ v) ≤ ∫ (ω : X × (X → ℝ)), v ⬝ᵥ (sigm β C ω * (sigm β C ω)ᵀ) *ᵥ v ∂pl Λ + v ⬝ᵥ (a • uu X) *ᵥ v
    refine add_le_add ?_ ?_
    --> ⊢ (↑B)⁻¹ • ∫ (ω : Fin R × (Fin R → ℝ)), (P b)ᵀ *ᵥ v ⬝ᵥ (sigm 0 (c b) ω * (sigm 0 (c b) ω)ᵀ) *ᵥ (P b)ᵀ *ᵥ v ∂pl (L b) ≤ ∫ (ω : X × (X → ℝ)), v ⬝ᵥ (sigm β C ω * (sigm β C ω)ᵀ) *ᵥ v ∂pl Λ
    · rw [key (fun σ => v ⬝ᵥ (σ * σᵀ) *ᵥ v) (by fun_prop), smul_eq_mul, inv_mul_eq_div]
      --> ⊢ (∫ (ω : Fin R × (Fin R → ℝ)), … ∂pl (L b)) / ↑B ≤ (∑ b, ∫ (s : Fin R × (Fin R → ℝ)), v ⬝ᵥ (P b * sigm 0 (c b) s * (P b * sigm 0 (c b) s)ᵀ) *ᵥ v ∂pl (L b)) / ↑B
      simp only [q_gram]
      --> ⊢ (∫ (ω : Fin R × (Fin R → ℝ)), (sigm 0 (c b) ω)ᵀ *ᵥ (P b)ᵀ *ᵥ v ⬝ᵥ (sigm 0 (c b) ω)ᵀ *ᵥ (P b)ᵀ *ᵥ v ∂pl (L b)) / ↑B ≤ (∑ x, ∫ (s : Fin R × (Fin R → ℝ)), (P x * sigm 0 (c x) s)ᵀ *ᵥ v ⬝ᵥ (P x * sigm 0 (c x) s)ᵀ *ᵥ v ∂pl (L x)) / ↑B
      grw [← single_le_sum (fun _ _ => integral_nonneg fun _ => dot_self _) (mem_univ b)]; /-> ⊢ … ≤ (∫ (s : Fin R × (Fin R → ℝ)), (P b * sigm 0 (c b) s)ᵀ *ᵥ v ⬝ᵥ (P b * sigm 0 (c b) s)ᵀ *ᵥ v ∂pl (L b)) / ↑B -/ simp
    --> ⊢ (↑B)⁻¹ • ((P b)ᵀ *ᵥ v ⬝ᵥ (a • uu (Fin R)) *ᵥ (P b)ᵀ *ᵥ v) ≤ v ⬝ᵥ (a • uu X) *ᵥ v
    rcases ha with rfl | rfl; /-> a0 : 0 ≤ 0;  p1 : (gram (L b) (sigm 0 (c b)) + 0 • uu (Fin R)).PosSemidef  ⊢ (↑B)⁻¹ • ((P b)ᵀ *ᵥ v ⬝ᵥ (0 • uu (Fin R)) *ᵥ (P b)ᵀ *ᵥ v) ≤ v ⬝ᵥ (0 • uu X) *ᵥ v -/ simp
    --> e : Fin 1 × Fin R × Fin Q ≃ X;  c : Fin 1 → Mat (Fin R) κ;  L : Fin 1 → Mat (Fin R) (Fin R)
    --> hβ : ∀ (x y : Fin 1 × Fin R × Fin Q), β (e x) = β (e y) ↔ x.1 = y.1
    --> hC : ∀ (x : Fin 1 × Fin R × Fin Q), C (e x) = c x.1 x.2.1
    --> hΛ : ∀ (b : Fin 1) (x y : Fin R × Fin Q), Λ (e (b, x)) (e (b, y)) = L b x.1 y.1
    --> hp : ∀ (x : Fin 1 × Fin R × Fin Q), pos (e x) = (↑x.1 * R + ↑x.2.1) * Q + ↑x.2.2
    --> P : Fin 1 → Mat X (Fin R);  this : 1 ≠ 0;  key : ∀ (F : Mat X κ → ℝ), Continuous F → … = … / ↑1
    --> S : ∀ (b : Fin 1), (P b)ᵀ * Sm pos * P b = Sm Fin.val;  b : Fin 1
    --> I : ∀ (b : Fin 1) (F : Mat (Fin R) κ → ℝ), Continuous F → Integrable (fun x => F (sigm 0 (c b) x)) (pl (L b))
    --> ⊢ (↑1)⁻¹ • ((P b)ᵀ *ᵥ v ⬝ᵥ (a • uu (Fin R)) *ᵥ (P b)ᵀ *ᵥ v) ≤ v ⬝ᵥ (a • uu X) *ᵥ v
    have : P b * uu (Fin R) * (P b)ᵀ = uu X := by ext; simp [mul_apply, P, uu, vecMulVec, Subsingleton.elim _ b, ← Fintype.card_congr e]; /-> i✝ j✝ : X  ⊢ (↑R)⁻¹ * ((↑Q)⁻¹ * (↑R)⁻¹) * (↑Q)⁻¹ = (↑Q)⁻¹ * (↑R)⁻¹ * ((↑Q)⁻¹ * (↑R)⁻¹) -/ ring
    simp only [← this, smul_mulVec, dotProduct_smul, q_conj]; /-> ⊢ (↑1)⁻¹ • a • ((P b)ᵀ *ᵥ v ⬝ᵥ uu (Fin R) *ᵥ (P b)ᵀ *ᵥ v) ≤ a • ((P b)ᵀ *ᵥ v ⬝ᵥ uu (Fin R) *ᵥ (P b)ᵀ *ᵥ v) -/ simp
  --> h : (↑B)⁻¹ • (P b * (gram (L b) (sigm 0 (c b)) + a • uu (Fin R)) * (P b)ᵀ) ≤ gram Λ (sigm β C) + a • uu X
  have p2 := (p1.conj (Sm Fin.val)).conj (sigm 0 (c b) s)ᵀ
  --> p2 : ((sigm 0 (c b) s)ᵀ * (Sm Fin.val * (gram (L b) (sigm 0 (c b)) + a • uu (Fin R)) * (Sm Fin.val)ᵀ) * (sigm 0 (c b) s)ᵀᵀ).PosSemidef
  refine le_trans ?_ (nuc_mono (p2.smul (a := (B : ℝ)⁻¹) (by simp)) (le_of_eq_of_le ?_ (conj_mono (conj_mono h (Sm pos)) (P b * sigm 0 (c b) s)ᵀ)))
  --> ⊢ … ≤ trace (rt ((↑B)⁻¹ • ((sigm 0 (c b) s)ᵀ * (Sm Fin.val * (gram (L b) (sigm 0 (c b)) + a • uu (Fin R)) * (Sm Fin.val)ᵀ) * (sigm 0 (c b) s)ᵀᵀ)))
  · rw [rt_smul p2 (by simp)]; /-> ⊢ … ≤ trace (√(↑B)⁻¹ • rt …) -/ simp [fid, sup, inv_mul_eq_div]
  --> ⊢ (↑B)⁻¹ • ((sigm 0 (c b) s)ᵀ * (Sm Fin.val * (gram (L b) (sigm 0 (c b)) + a • uu (Fin R)) * (Sm Fin.val)ᵀ) * (sigm 0 (c b) s)ᵀᵀ) = (P b * sigm 0 (c b) s)ᵀ * (Sm pos * (↑B)⁻¹ • (P b * (gram (L b) (sigm 0 (c b)) + a • uu (Fin R)) * (P b)ᵀ) * (Sm pos)ᵀ) * (P b * sigm 0 (c b) s)ᵀᵀ
  · simp [← S b, Matrix.mul_assoc]

def mfid (σ : ℕ → Mat X κ) (q : ℕ → NNReal) (M : ℕ) (a : ℝ) (G : Mat X X) := ∑ m ∈ range M, q m * fid (σ m) (sup pos a G)
def emp (w : ℕ → X → ℝ) (N : ℕ) : Mat X X := (N : ℝ)⁻¹ • ∑ m ∈ range N, vecMulVec (w m) (w m)
theorem psd_emp (w : ℕ → X → ℝ) (N) : (emp w N).PosSemidef := (posSemidef_sum _ fun _ _ => posSemidef_vecMulVec_self_star _).smul (by simp)

theorem mfid_dual (p : Λ.PosSemidef) (a0 : 0 ≤ a) (σ : ℕ → Mat X κ) (q M) {ε} (e : 0 < ε) : ∃ (c : ℝ) (W : Mat X X),
    c + (W * Λ).trace ≤ mfid pos σ q M a Λ + ε ∧ ∀ w N, mfid pos σ q M a (emp w N) ≤ c + (∑ m ∈ range N, (W * vecMulVec (w m) (w m)).trace) / N := by
  obtain ⟨δ, e, hd⟩ := exists_pos_mul_lt e (∑ m ∈ range M, (q m : ℝ))
  --> δ : ℝ;  e : 0 < δ;  hd : (∑ m ∈ range M, ↑(q m)) * δ < ε
  choose c W h k using fun m => dual ((psd_sup pos a0 p).conj (σ m)ᵀ) e
  --> c : ℕ → ℝ;  W : ℕ → Mat κ κ
  --> h : ∀ (m : ℕ), c m + (W m * ((σ m)ᵀ * sup pos a Λ * (σ m)ᵀᵀ)).trace ≤ 2 * trace (rt ((σ m)ᵀ * sup pos a Λ * (σ m)ᵀᵀ)) + δ
  --> k : ∀ (m : ℕ) (b Y' : Mat κ κ), b * bᵀ ≤ Y' → 2 * trace b ≤ c m + (W m * Y').trace
  let V m := (Sm pos)ᵀ * σ m * W m * (σ m)ᵀ * Sm pos
  have t (m G : _) : (W m * ((σ m)ᵀ * sup pos a G * (σ m)ᵀᵀ)).trace = a * (V m * uu X).trace + (V m * G).trace := by
    simp only [sup, ← Matrix.mul_assoc]
    --> ⊢ (W m * (σ m)ᵀ * Sm pos * (G + a • uu X) * (Sm pos)ᵀ * (σ m)ᵀᵀ).trace = …
    rw [Matrix.mul_assoc, trace_mul_comm]; /-> ⊢ ((Sm pos)ᵀ * (σ m)ᵀᵀ * (W m * (σ m)ᵀ * Sm pos * (G + a • uu X))).trace = … -/ simp [V, ← Matrix.mul_assoc, Matrix.mul_add, add_comm]
  replace k := fun m w N => k m _ _ (rt_gram ((psd_sup pos a0 (psd_emp w N)).conj (σ m)ᵀ)).le
  --> k : ∀ (m : ℕ) (w : ℕ → X → ℝ) (N : ℕ), 2 * trace (rt ((σ m)ᵀ * sup pos a (emp w N) * (σ m)ᵀᵀ)) ≤ c m + (W m * ((σ m)ᵀ * sup pos a (emp w N) * (σ m)ᵀᵀ)).trace
  simp only [t] at h k
  --> h : ∀ (m : ℕ), c m + (a * (V m * uu X).trace + (V m * Λ).trace) ≤ …
  --> k : ∀ (m : ℕ) (w : ℕ → X → ℝ) (N : ℕ), … ≤ c m + (a * (V m * uu X).trace + (V m * emp w N).trace)
  refine ⟨∑ m ∈ range M, q m * (c m + a * (V m * uu X).trace) / 2, ∑ m ∈ range M, (q m / 2 : ℝ) • V m, ?_, fun w N => ?_⟩
  on_goal 2 => rw [← trace_sum, ← mul_sum, div_eq_inv_mul _ (N : ℝ), ← smul_eq_mul (N : ℝ)⁻¹, ← trace_smul, ← mul_smul_comm, ← emp]
  --> ⊢ ∑ m ∈ range M, ↑(q m) * (c m + a * (V m * uu X).trace) / 2 + ((∑ m ∈ range M, (↑(q m) / 2) • V m) * Λ).trace ≤ mfid pos σ q M a Λ + ε
  grw [← hd]
  --> ⊢ … ≤ mfid pos σ q M a Λ + (∑ m ∈ range M, ↑(q m)) * δ
  all_goals simp only [mfid, smul_mul_assoc, sum_mul, trace_smul, trace_sum, smul_eq_mul, ← sum_add_distrib, fid, transpose_transpose] at h k ⊢; refine sum_le_sum fun m _ => ?_
  --> h : ∀ (m : ℕ), c m + (a * (V m * uu X).trace + (V m * Λ).trace) ≤ 2 * trace (rt ((σ m)ᵀ * sup pos a Λ * σ m)) + δ
  --> k : ∀ (m : ℕ) (w : ℕ → X → ℝ) (N : ℕ), 2 * trace (rt ((σ m)ᵀ * sup pos a (emp w N) * σ m)) ≤ …;  m : ℕ
  --> x✝ : m ∈ range M
  --> ⊢ … + ↑(q m) / 2 * trace (V m * Λ) ≤ ↑(q m) * trace (rt ((σ m)ᵀ * sup pos a Λ * σ m)) + ↑(q m) * δ
  · linarith [mul_le_mul_of_nonneg_left (h m) (q m).coe_nonneg, mul_nonneg (q m).coe_nonneg e.le]
  --> w : ℕ → X → ℝ;  N : ℕ
  --> h : ∀ (m : ℕ), c m + (a * (V m * uu X).trace + (V m * Λ).trace) ≤ 2 * trace (rt ((σ m)ᵀ * sup pos a Λ * σ m)) + δ
  --> k : ∀ (m : ℕ) (w : ℕ → X → ℝ) (N : ℕ), 2 * trace (rt ((σ m)ᵀ * sup pos a (emp w N) * σ m)) ≤ …;  m : ℕ
  --> x✝ : m ∈ range M
  --> ⊢ ↑(q m) * trace (rt ((σ m)ᵀ * sup pos a (emp w N) * σ m)) ≤ … + ↑(q m) / 2 * (V m * emp w N).trace
  · linarith [mul_le_mul_of_nonneg_left (k m w N) (q m).coe_nonneg]

def lsig (C : Mat (Fin R) κ) (Λ : Mat (Fin R) (Fin R)) (m : ℕ) (y : Fin R → ℝ) := sigm 0 C (.ofNat R m, y + dr Λ (.ofNat R m))

open Chance
theorem rot_sum {M : Type} [AddCommMonoid M] (f : Fin R → M) (x) : ∑ s ∈ range R, f (.ofNat R (x + s)) = ∑ s, f s := by
  rw [sum_range, ← Equiv.sum_comp (.addLeft (Fin.ofNat R x)) f]; congr! 2; ext; /-> x✝ : Fin R;  a✝ : x✝ ∈ univ  ⊢ ↑(Fin.ofNat R (x + ↑x✝)) = ↑((Equiv.addLeft (Fin.ofNat R x)) x✝) -/ simp [Fin.val_add]

theorem peel2 (C : Mat (Fin R) κ) {Λ} {y : ℕ → Draw → _} (hy : ∀ m, MP (y m) law (gam Λ)) (x : ℕ → ℕ) {F : (ℕ → Draw) → ℝ} (D : Dis F) (i j M c)
    (f : ℕ → _ → ℝ) (hf : ∀ m, Continuous (f m)) (h : ∀ z d, Dis (fun w => F (update (update w j d) i z)) →
      ∫ w, F (update (update w j d) i z) ∂iid ℕ law ≤ c + ∑ m ∈ range M, f m (lsig C Λ (x m + randint z 0 R) (y m d))) :
    ∫ w, F w ∂iid ℕ law ≤ c + ∑ m ∈ range M, ∫ s, f m (sigm 0 C s) ∂pl Λ := by
  have R0 := NeZero.pos R
  --> R0 : 0 < R
  choose _ b using fun m => (cpt_sigm 0 C).bd (hf m)
  --> c✝ : ℕ → ℝ;  b : ∀ (m : ℕ) (x : Fin R × (Fin R → ℝ)), |f m (sigm 0 C x)| ≤ c✝ m
  have I (m x : _) : Integrable (fun d => f m (lsig C Λ x (y m d))) law := bdd_int _ (fun _ => b ..) (by have := (hy m).1; unfold lsig; /-> h : ∀ (z d : Draw), … → … ≤ c + ∑ m ∈ range M, f m (lsig C Λ (x✝ m + randint z 0 R) (y m d));  m x : ℕ;  this : Measurable (y m)  ⊢ AEStronglyMeasurable (fun d => f m (sigm 0 C (Fin.ofNat R x, y m d + dr Λ (Fin.ofNat R x)))) law -/ meas)
  refine D.peel i _ (fun z D => D.peel j _ (h z) (by ilin; rfl)) ?_ ((dis_ri 0 R).map fun z => c + ∑ m ∈ range M, ∫ d, f m (lsig C Λ (x m + z) (y m d)) ∂law).int
  --> ⊢ ∫ (a : Draw), c + ∑ m ∈ range M, ∫ (d : Draw), f m (lsig C Λ (x m + randint a 0 R) (y m d)) ∂law ∂law ≤ …
  rw [int_ri R0 0 fun z => c + ∑ m ∈ range M, ∫ d, f m (lsig C Λ (x m + z) (y m d)) ∂law, sum_add_distrib, sum_comm, add_div]
  --> ⊢ (∑ x ∈ range R, c) / ↑R + (∑ y_1 ∈ range M, ∑ x_1 ∈ range R, ∫ (d : Draw), f y_1 (lsig C Λ (x y_1 + x_1) (y y_1 d)) ∂law) / ↑R ≤ …
  refine add_le_add (by simp [R0.ne']) (le_of_eq ?_)
  --> ⊢ (∑ y_1 ∈ range M, ∑ x_1 ∈ range R, ∫ (d : Draw), f y_1 (lsig C Λ (x y_1 + x_1) (y y_1 d)) ∂law) / ↑R = ∑ m ∈ range M, ∫ (s : Fin R × (Fin R → ℝ)), f m (sigm 0 C s) ∂pl Λ
  rw [sum_div]; scongr m hm
  --> m : ℕ;  hm : m ∈ range M
  --> ⊢ (∑ x_1 ∈ range R, ∫ (d : Draw), f m (lsig C Λ (x m + x_1) (y m d)) ∂law) / ↑R = …
  rw [int_pl (by fun_prop) (b m), ← rot_sum _ (x m), Fintype.card_fin]; congr! 2
  --> a✝ : x✝ ∈ range R
  --> ⊢ ∫ (d : Draw), f m (lsig C Λ (x m + x✝) (y m d)) ∂law = ∫ (y : Fin R → ℝ), f m (sigm 0 C (Fin.ofNat R (x m + x✝), y + dr Λ (Fin.ofNat R (x m + x✝)))) ∂gam Λ
  exact (hy m).int fun y => f m (sigm 0 C (_, y + _))

theorem sample {C : Mat (Fin R) κ} {Λ} {yc ys : ℕ → Draw → _} (hc : ∀ m, MP (yc m) law (gam Λ)) (hs : ∀ m, MP (ys m) law (gam Λ)) {xc xs : ℕ → ℕ}
    {h : ℕ → ℕ → κ → ℝ} (hh : ∀ m, emp (h m) 256 = 1) {u : ℕ → Draw → ℕ → ℕ → ℕ → Draw → ℕ → ℕ → ℕ → ℝ} {n M S T Q : ℕ}
    (n0 : 0 < n) (S0 : 0 < S) (T0 : 0 < T) (Q0 : 0 < Q) (a0 : 0 ≤ a) (q : ℕ → Draw → ℕ → ℕ → NNReal) (hq : ∀ z d m, ∑ u ∈ range Q, (q z d u m : ℝ) ≤ Q / M)
    (H : ∀ zc dc us sh zs ds s g ng, 0 < ng → us < Q → u zc dc us sh zs ds s g ng ≤ mfid Fin.val (fun m => lsig C Λ (xc m + zc) (yc m dc))
      (q zc dc us) M a (emp (fun m => lsig C Λ (xs (g * n + m) + zs) (ys (g * n + m) ds) *ᵥ h (g * n + m) sh) (ng * n)))
    {F : (ℕ → Draw) → ℝ} (D : Dis F) (e : ∀ x, F x =
      let U := u (randint (x 2) 0 R) (x 3) (randint (x 4) 0 Q) (randint (x 5) 0 256) (randint (x 6) 0 R) (x 7)
      let A i := (∑ j ∈ range S, U 0 (i * S + j) 1) / S
      U 0 (randint (x 8) 0 (T * S)) 1 + max 0 (U 1 (randint (x 9) 0 T * S) S - A (randint (x 9) 0 T)) +
        max 0 (U 2 0 (T * S) - (∑ i ∈ range T, max (A i) (U 1 (i * S) S)) / T)) : ∫ x, F x ∂iid ℕ law ≤ val 0 C Fin.val Λ a := by
  let g z d us := mfid Fin.val (fun m => lsig C Λ (xc m + z) (yc m d)) (q z d us) M a (gram Λ (sigm 0 C))
  refine (peel2 C hc xc D 2 3 M 0 _ (fun _ => (cont_val (Λ := Λ) 0 C Fin.val a0).div_const (M : ℝ)) fun zc dc D =>
    D.peel 4 _ (fun us D => le_of_forall_pos_le_add fun ε ε0 => ?_) ?_ ((dis_ri 0 Q).map (g (randint zc 0 R) dc)).int).trans ?_
  rotate_left
  --> zc dc : Draw;  D : Dis fun w => F (update (update w 3 dc) 2 zc)
  --> ⊢ ∫ (a : Draw), g (randint zc 0 R) dc (randint a 0 Q) ∂law ≤ 0 + ∑ m ∈ range M, fid (lsig C Λ (xc m + randint zc 0 R) (yc m dc)) (sup Fin.val a (gram Λ (sigm 0 C))) / ↑M
  · rw [int_ri Q0]; simp only [g, mfid]; rw [sum_comm, sum_div, zero_add]
    --> ⊢ ∑ i ∈ range M, (∑ x ∈ range Q, ↑(q (randint zc 0 R) dc x i) * fid (lsig C Λ (xc i + randint zc 0 R) (yc i dc)) (sup Fin.val a (gram Λ (sigm 0 C)))) / ↑Q ≤ …
    refine sum_le_sum fun m _ => ?_
    --> m : ℕ;  x✝ : m ∈ range M
    --> ⊢ (∑ x ∈ range Q, ↑(q (randint zc 0 R) dc x m) * …) / ↑Q ≤ fid (lsig C Λ (xc m + randint zc 0 R) (yc m dc)) (sup Fin.val a (gram Λ (sigm 0 C))) / ↑M
    grw [← sum_mul, hq]; apply le_of_eq; field_simp; /-> ⊢ 0 ≤ fid (lsig C Λ (xc m + randint zc 0 R) (yc m dc)) (sup Fin.val a (gram Λ (sigm 0 C))) -/ exact fid_nn ..
  --> ⊢ 0 + ∑ m ∈ range M, ∫ (s : Fin R × (Fin R → ℝ)), fid (sigm 0 C s) (sup Fin.val a (gram Λ (sigm 0 C))) / ↑M ∂pl Λ ≤ val 0 C Fin.val Λ a
  · rw [integral_div, ← val_eq, sum_const, card_range, nsmul_eq_mul, mul_div_left_comm]
    --> ⊢ 0 + val 0 C Fin.val Λ a * (↑M / ↑M) ≤ val 0 C Fin.val Λ a
    exact mul_le_of_le_one_right (integral_nonneg fun _ => fid_nn ..) (div_self_le_one _) |> (zero_add _).trans_le
  --> zc dc : Draw;  D✝ : Dis fun w => F (update (update w 3 dc) 2 zc);  us : Draw
  --> D : Dis fun x => F (update (update (update x 4 us) 3 dc) 2 zc);  ε : ℝ;  ε0 : 0 < ε
  --> ⊢ ∫ (x : ℕ → Draw), F (update (update (update x 4 us) 3 dc) 2 zc) ∂iid ℕ law ≤ g (randint zc 0 R) dc (randint us 0 Q) + ε
  obtain ⟨c, W, p, k⟩ := mfid_dual Fin.val (psd_sigm (Λ := Λ) 0 C) a0 (fun m => lsig C Λ (xc m + randint zc 0 R) (yc m dc)) (q (randint zc 0 R) dc (randint us 0 Q)) M ε0
  --> c : ℝ;  W : Mat (Fin R) (Fin R)
  --> p : c + (W * gram Λ (sigm 0 C)).trace ≤ mfid Fin.val (fun m => lsig C Λ (xc m + randint zc 0 R) (yc m dc)) (q (randint zc 0 R) dc (randint us 0 Q)) M a (gram Λ (sigm 0 C)) + ε
  --> k : ∀ (w : ℕ → Fin R → ℝ) (N : ℕ), mfid Fin.val (fun m => lsig C Λ (xc m + randint zc 0 R) (yc m dc)) (q (randint zc 0 R) dc (randint us 0 Q)) M a (emp w N) ≤ c + (∑ m ∈ range N, (W * vecMulVec (w m) (w m)).trace) / ↑N
  let φ sh m (σ : Mat (Fin R) κ) : ℝ := (W * vecMulVec (σ *ᵥ h m sh) (σ *ᵥ h m sh)).trace / (T * S * n)
  let G sh := c + ∑ m ∈ range (T * S * n), ∫ s, φ sh m (sigm 0 C s) ∂pl Λ
  refine D.peel 5 _ (fun sh D => peel2 C hs xs D 6 7 _ c (φ _) (by fun_prop) fun zs ds _ => ?_) (le_of_eq_of_le ?_ p) ((dis_ri 0 256).map G).int
  swap
  --> ⊢ ∫ (a : Draw), c + ∑ m ∈ range (T * S * n), ∫ (s : Fin R × (Fin R → ℝ)), φ (randint a 0 256) m (sigm 0 C s) ∂pl Λ ∂law = c + (W * gram Λ (sigm 0 C)).trace
  · have k (m : _) (σ : Mat (Fin R) κ) := congrArg (fun A => 256 * (W * (σ * A * σᵀ)).trace) (hh m)
    --> k : ∀ (m : ℕ) (σ : Mat (Fin R) κ), 256 * (W * (σ * emp (h m) 256 * σᵀ)).trace = 256 * (W * (σ * 1 * σᵀ)).trace
    simp [emp, Matrix.mul_sum, Matrix.sum_mul, mul_vecMulVec (m := κ), vecMulVec_mul, vecMul_transpose] at k
    --> k : ∀ (m : ℕ) (σ : Mat (Fin R) κ), ∑ i ∈ range 256, (W * vecMulVec (σ *ᵥ h m i) (σ *ᵥ h m i)).trace = 256 * (W * (σ * σᵀ)).trace
    have i (sh m : _) := (cpt_sigm 0 C).int (P := pl Λ) (meas_sigm ..) (φ sh m)
    --> i : ∀ (sh m : ℕ), Integrable (fun x => φ sh m (sigm 0 C x)) (pl Λ)
    rw [gram, ((im_sigm 0 C).lin (fun G => (W * G).trace) (by constructor <;> simp [mul_add])).2, int_ri (by simp) 0 G, sum_add_distrib, sum_comm]
    --> ⊢ (∑ x ∈ range 256, c + ∑ y ∈ range (T * S * n), ∑ x ∈ range 256, ∫ (s : Fin R × (Fin R → ℝ)), φ x y (sigm 0 C s) ∂pl Λ) / ↑256 = c + ∫ (ω : Fin R × (Fin R → ℝ)), (W * (sigm 0 C ω * (sigm 0 C ω)ᵀ)).trace ∂pl Λ
    simp only [← integral_sum' (i · _)]; simp [φ, ← sum_div, k, integral_div, integral_const_mul]; /-> ⊢ (256 * c + ↑T * ↑S * ↑n * ((256 * ∫ (a : Fin R × (Fin R → ℝ)), (W * (sigm 0 C a * (sigm 0 C a)ᵀ)).trace ∂pl Λ) / (↑T * ↑S * ↑n))) / 256 = … -/ field_simp
  --> sh : Draw;  D : Dis fun x => F (update (update (update (update x 5 sh) 4 us) 3 dc) 2 zc)
  --> zs ds : Draw
  --> x✝ : Dis fun w => F (update (update (update (update (update (update w 7 ds) 6 zs) 5 sh) 4 us) 3 dc) 2 zc)
  --> ⊢ ∫ (w : ℕ → Draw), F (update (update (update (update (update (update w 7 ds) 6 zs) 5 sh) 4 us) 3 dc) 2 zc) ∂iid ℕ law ≤ c + ∑ m ∈ range (T * S * n), φ (randint sh 0 256) m (lsig C Λ (xs m + randint zs 0 R) (ys m ds))
  have I (i) {n} (h : 0 < n) (f : ℕ → ℝ) : Integrable (fun x : ℕ → _ => f (randint (x i) 0 n)) (iid ℕ law) := (((dis_ri 0 n).map f).comp (iid_eval (ι := ℕ) law i).1).int (P := iid ℕ law)
  --> I : ∀ (i : ℕ) {n : ℕ}, 0 < n → ∀ (f : ℕ → ℝ), Integrable (fun x => f (randint (x i) 0 n)) (iid ℕ law)
  have J (f g : ℕ → ℝ) (c) : ∫ x, f (randint (x 8) 0 (T * S)) + g (randint (x 9) 0 T) + c ∂iid ℕ law = (∑ i ∈ range T, ((∑ j ∈ range S, f (i * S + j)) / S + g i)) / T + c := by
    have m := mul_pos T0 S0; rw [integral_add (int_add (I 8 m f) (I 9 T0 g)) (by simp), integral_add (I 8 m f) (I 9 T0 g)]; ilin
    --> m : 0 < T * S
    --> ⊢ ∫ (a : ℕ → Draw), f (randint (a 8) 0 (T * S)) ∂iid ℕ law + ∫ (a : ℕ → Draw), g (randint (a 9) 0 T) ∂iid ℕ law + c = …
    rw [(iid_eval law 8).int _ ((dis_ri 0 _ m).map f).int.1, (iid_eval law 9).int _ ((dis_ri 0 T).map g).int.1, int_ri T0, int_ri m, sum_range_mul, sum_add_distrib, ← sum_div]
    --> ⊢ (∑ k ∈ range T, ∑ j ∈ range S, f (k * S + j)) / ↑(T * S) + (∑ k ∈ range T, g k) / ↑T + c = ((∑ i ∈ range T, ∑ j ∈ range S, f (i * S + j)) / ↑S + ∑ x ∈ range T, g x) / ↑T + c
    push_cast; /-> ⊢ … / (↑T * ↑S) + (∑ k ∈ range T, g k) / ↑T + c = ((∑ k ∈ range T, ∑ j ∈ range S, f (k * S + j)) / ↑S + ∑ k ∈ range T, g k) / ↑T + c -/ ring
  replace H := fun s g ng l => (H _ _ _ (randint sh 0 256) (randint zs 0 R) ds s g ng l (randint_lt _ _ Q0)).trans (k ..)
  --> H : ∀ (s g ng : ℕ), 0 < ng → u (randint zc 0 R) dc (randint us 0 Q) (randint sh 0 256) (randint zs 0 R) ds s g ng ≤ c + (∑ m ∈ range (ng * n), (W * vecMulVec (lsig C Λ (xs (g * n + m) + randint zs 0 R) (ys (g * n + m) ds) *ᵥ h (g * n + m) (randint sh 0 256)) (lsig C Λ (xs (g * n + m) + randint zs 0 R) (ys (g * n + m) ds) *ᵥ h (g * n + m) (randint sh 0 256))).trace) / ↑(ng * n)
  simp only [e]; upd
  generalize u _ _ _ _ _ _ = U at H ⊢
  --> U : ℕ → ℕ → ℕ → ℝ;  H : ∀ (s g ng : ℕ), 0 < ng → U s g ng ≤ …
  --> ⊢ ∫ (w : ℕ → Draw), U 0 (randint (w 8) 0 (T * S)) 1 + max 0 (U 1 (randint (w 9) 0 T * S) S - (∑ x ∈ range S, U 0 (randint (w 9) 0 T * S + x) 1) / ↑S) + max 0 (U 2 0 (T * S) - (∑ x ∈ range T, max ((∑ x_1 ∈ range S, U 0 (x * S + x_1) 1) / ↑S) (U 1 (x * S) S)) / ↑T) ∂iid ℕ law ≤ …
  rw [J (U 0 · 1) fun i => max 0 (U 1 (i * S) S - (∑ j ∈ range S, U 0 (i * S + j) 1) / S)]
  --> ⊢ (∑ i ∈ range T, ((∑ j ∈ range S, U 0 (i * S + j) 1) / ↑S + max 0 (U 1 (i * S) S - (∑ j ∈ range S, U 0 (i * S + j) 1) / ↑S))) / ↑T + … ≤ …
  simp only [add_max, add_zero, add_sub_cancel]
  --> ⊢ max ((∑ x ∈ range T, max ((∑ j ∈ range S, U 0 (x * S + j) 1) / ↑S) (U 1 (x * S) S)) / ↑T) (U 2 0 (T * S)) ≤ …
  refine max_le ?_ ((H _ _ _ (mul_pos T0 S0)).trans (by simp [φ, sum_div]))
  --> ⊢ (∑ x ∈ range T, max ((∑ j ∈ range S, U 0 (x * S + j) 1) / ↑S) (U 1 (x * S) S)) / ↑T ≤ c + ∑ m ∈ range (T * S * n), φ (randint sh 0 256) m (lsig C Λ (xs m + randint zs 0 R) (ys m ds))
  refine (div_le_div_of_nonneg_right (sum_le_sum fun i _ => max_le ?_ (H _ _ _ S0)) (cn T)).trans ?_
  --> i : ℕ;  x✝ : i ∈ range T
  --> ⊢ (∑ j ∈ range S, U 0 (i * S + j) 1) / ↑S ≤ c + (∑ m ∈ range (S * n), (W * vecMulVec (lsig C Λ (xs (i * S * n + m) + randint zs 0 R) (ys (i * S * n + m) ds) *ᵥ h (i * S * n + m) (randint sh 0 256)) (lsig C Λ (xs (i * S * n + m) + randint zs 0 R) (ys (i * S * n + m) ds) *ᵥ h (i * S * n + m) (randint sh 0 256))).trace) / ↑(S * n)
  grw [H _ _ _ one_pos]
  --> ⊢ (∑ j ∈ range S, (c + (∑ m ∈ range (1 * n), (W * vecMulVec (lsig C Λ (xs ((i * S + j) * n + m) + randint zs 0 R) (ys ((i * S + j) * n + m) ds) *ᵥ h ((i * S + j) * n + m) (randint sh 0 256)) (lsig C Λ (xs ((i * S + j) * n + m) + randint zs 0 R) (ys ((i * S + j) * n + m) ds) *ᵥ h ((i * S + j) * n + m) (randint sh 0 256))).trace) / ↑(1 * n))) / ↑S ≤ …
  all_goals apply le_of_eq; simp [φ, sum_range_mul, sum_add_distrib, ← sum_div, add_mul, mul_assoc, add_assoc]; field_simp

end T
end
end

section -- L.Alg

/-! Cholesky factors and rounding errors. -/
hdr
open Chance
variable {ι κ δ ν : Type} [Fintype ι] [Fintype κ] [Fintype δ] [Fintype ν] [DecidableEq ι] [DecidableEq κ] [DecidableEq δ]

theorem schur {A : Mat ι ι} {c} (h : ∀ i, ∑ j, (|A i j| + |A j i|) ≤ c) (v) : 2 * (v ⬝ᵥ A *ᵥ v) ≤ c * (v ⬝ᵥ v) := by
  simp only [dotProduct, mulVec, mul_sum]
  --> ⊢ ∑ x, ∑ i, 2 * (v x * (A x i * v i)) ≤ ∑ i, c * (v i * v i)
  refine le_trans ?_ (sum_le_sum fun i _ => mul_le_mul_of_nonneg_right (h i) (mul_self_nonneg _))
  --> ⊢ ∑ x, ∑ i, 2 * (v x * (A x i * v i)) ≤ ∑ i, (∑ j, (|A i j| + |A j i|)) * (v i * v i)
  simp only [sum_mul, add_mul, sum_add_distrib]
  --> ⊢ ∑ x, ∑ i, 2 * (v x * (A x i * v i)) ≤ ∑ x, ∑ i, |A x i| * (v x * v x) + ∑ x, ∑ i, |A i x| * (v x * v x)
  rw [sum_comm (f := fun i j => |A j i| * _)]; simp only [← sum_add_distrib]
  --> ⊢ ∑ x, ∑ i, 2 * (v x * (A x i * v i)) ≤ ∑ x, ∑ x_1, (|A x x_1| * (v x * v x) + |A x x_1| * (v x_1 * v x_1))
  gcongr with i _ j
  --> i : ι;  a✝¹ : i ∈ univ;  j : ι;  a✝ : j ∈ univ
  --> ⊢ 2 * (v i * (A i j * v j)) ≤ |A i j| * (v i * v i) + |A i j| * (v j * v j)
  rcases abs_cases (A i j) with ⟨e, p⟩ | ⟨e, p⟩ <;> rw [e] <;> nlinarith [sq_nonneg (v i - v j), sq_nonneg (v i + v j)]

theorem contr {Q : Mat ι κ} (h : Q * Qᵀ ≤ 1) : Qᵀ * Q ≤ 1 := by
  have := (PosSemidef.conj h Qᵀ).add (psd_gram (1 - Qᵀ * Q))
  --> this : (Qᵀ * (1 - Q * Qᵀ) * Qᵀᵀ + (1 - Qᵀ * Q) * (1 - Qᵀ * Q)ᵀ).PosSemidef
  simpa [le_iff, Matrix.mul_sub, Matrix.sub_mul, Matrix.mul_assoc] using this
theorem polar (B : Mat ι κ) : ∃ Q : Mat ι κ, Q * Qᵀ ≤ 1 ∧ B * Qᵀ = rt (B * Bᵀ) := by
  obtain ⟨W, h⟩ := whiten (psd_gram B)
  --> W : Mat ι ι;  h : B * Bᵀ * Wᵀ = rt (B * Bᵀ) ∧ W * (B * Bᵀ) * Wᵀ ≤ 1
  exact ⟨W * B, by simpa [Matrix.mul_assoc] using h.symm⟩

theorem chol {r} {t N : ℕ → ℕ → ℝ} {A : Mat (Fin r) (Fin r)} (h : ∀ j i, t j i =
    let x := if i < j then 0 else N j i - ∑ e ∈ range j, if e < j then t e j * t e i else 0; if j < i then x / t j j else if j = i then √x else 0)
    (p : ∀ j < r, 0 < t j j) (s : A.PosSemidef) (e : ∀ j i : Fin r, j ≤ i → A j i = N j i) :
    (of fun j i : Fin r => t j i)ᵀ * of (fun j i : Fin r => t j i) = A := by
  ext j i
  --> j i : Fin r  ⊢ ((of fun j i => t ↑j ↑i)ᵀ * of fun j i => t ↑j ↑i) j i = A j i
  simp only [mul_apply, transpose_apply, of_apply]
  --> ⊢ ∑ x, t ↑x ↑j * t ↑x ↑i = A j i
  wlog l : j ≤ i generalizing j i; /-> this : ∀ (j i : Fin r), j ≤ i → ∑ x, t ↑x ↑j * t ↑x ↑i = A j i;  l : ¬j ≤ i -/ simpa [mul_comm, s.sym i j] using this i j (by omega)
  --> l : j ≤ i
  rw [← sum_range fun e => t e j * t e i, ← sum_subset (range_mono j.2) fun e _ k => by rw [h]; clear * - k; grind, sum_range_succ, e _ _ l]
  --> ⊢ ∑ x ∈ range ↑j, t x ↑j * t x ↑i + t ↑j ↑j * t ↑j ↑i = N ↑j ↑i
  have p := p j j.2
  --> p : 0 < t ↑j ↑j
  have k := h j i
  --> k : t ↑j ↑i = let x := if ↑i < ↑j then 0 else N ↑j ↑i - ∑ e ∈ range ↑j, if e < ↑j then t e ↑j * t e ↑i else 0; if ↑j < ↑i then x / t ↑j ↑j else if ↑j = ↑i then √x else 0
  simp only [sum_congr rfl fun e k => if_pos (mem_range.1 k), if_neg (om ¬i.1 < j)] at k
  --> k : t ↑j ↑i = if ↑j < ↑i then (N ↑j ↑i - ∑ e ∈ range ↑j, t e ↑j * t e ↑i) / t ↑j ↑j else if ↑j = ↑i then √(N ↑j ↑i - ∑ e ∈ range ↑j, t e ↑j * t e ↑i) else 0
  obtain rfl | l : _ ∨ j.1 < i := l.eq_or_lt
  --> l : j ≤ j
  --> k : t ↑j ↑j = if ↑j < ↑j then (N ↑j ↑j - ∑ e ∈ range ↑j, t e ↑j * t e ↑j) / t ↑j ↑j else if ↑j = ↑j then √(N ↑j ↑j - ∑ e ∈ range ↑j, t e ↑j * t e ↑j) else 0
  --> ⊢ ∑ x ∈ range ↑j, t x ↑j * t x ↑j + t ↑j ↑j * t ↑j ↑j = N ↑j ↑j
  · simp at k; rw [k] at p ⊢; /-> p : 0 < √(N ↑j ↑j - ∑ e ∈ range ↑j, t e ↑j * t e ↑j);  k : t ↑j ↑j = √(N ↑j ↑j - ∑ e ∈ range ↑j, t e ↑j * t e ↑j)  ⊢ ∑ x ∈ range ↑j, t x ↑j * t x ↑j + √(N ↑j ↑j - ∑ e ∈ range ↑j, t e ↑j * t e ↑j) * √(N ↑j ↑j - ∑ e ∈ range ↑j, t e ↑j * t e ↑j) = N ↑j ↑j -/ simp [(sqrt_pos.1 p).le]
  --> l : ↑j < ↑i
  · rw [k, if_pos l]; field_simp; /-> ⊢ ∑ x ∈ range ↑j, t x ↑j * t x ↑i + (N ↑j ↑i - ∑ x ∈ range ↑j, t x ↑j * t x ↑i) = N ↑j ↑i -/ ring

theorem lr {r} {t : ℕ → ℕ → ℕ → ℝ} {N : ℕ → ℕ → ℝ} {A : Mat (Fin r) (Fin r)} (h : ∀ n j i, t n j i =
    let x := if i < j then 0 else (if n = 0 then N j i else ∑ e ∈ range (r - i), t (n - 1) j (i + e) * t (n - 1) i (i + e)) -
      ∑ e ∈ range j, if e < j then t n e j * t n e i else 0
    if j < i then x / t n j j else if j = i then √x else 0)
    {n} (p : ∀ m < n + 1, ∀ j < r, 0 < t m j j) (s : A.PosSemidef) (e : ∀ j i : Fin r, A j i = N j i) : ∑ j ∈ range r, t n j j ≤ (rt A).trace := by
  let U n := of fun j i : Fin r => t n j i
  have k (B : Mat (Fin r) (Fin r)) : (rt (B * Bᵀ)).trace ≤ (rt (Bᵀ * B)).trace := by
    obtain ⟨Q, q, e⟩ := polar B
    --> Q : Mat (Fin r) (Fin r);  q : Q * Qᵀ ≤ 1;  e : B * Qᵀ = rt (B * Bᵀ)
    rw [← e, ← trace_transpose, transpose_mul, trace_mul_comm]; /-> ⊢ (Bᵀ * Qᵀᵀ).trace ≤ trace (rt (Bᵀ * B)) -/ simpa [fid] using le_fid B q
  rw [sum_range]; refine (weak_dual (b := (U n)ᵀ) le_rfl).trans ?_
  --> ⊢ trace (rt ((U n)ᵀ * (U n)ᵀᵀ)) ≤ trace (rt A)
  induction n with
  --> p : ∀ m < 0 + 1, ∀ j < r, 0 < t m j j  ⊢ trace (rt ((U 0)ᵀ * (U 0)ᵀᵀ)) ≤ trace (rt A)
  | zero => exact (congrArg (rt · |>.trace) (chol (h 0) (p 0 one_pos) s fun _ _ _ => e ..)).le
  | succ n ih =>
    --> ih : (∀ m < n + 1, ∀ j < r, 0 < t m j j) → trace (rt ((U n)ᵀ * (U n)ᵀᵀ)) ≤ trace (rt A)
    --> p : ∀ m < n + 1 + 1, ∀ j < r, 0 < t m j j  ⊢ trace (rt ((U (n + 1))ᵀ * (U (n + 1))ᵀᵀ)) ≤ trace (rt A)
    refine (congrArg (rt · |>.trace) (chol (h _) (p _ (by simp)) (psd_gram (U n)) fun j i _ => ?_)).trans_le ((k _).trans (ih fun m _ => p m (by omega)))
    --> j i : Fin r;  x✝ : j ≤ i
    --> ⊢ (U n * (U n)ᵀ) j i = if n + 1 = 0 then N ↑j ↑i else ∑ e ∈ range (r - ↑i), t (n + 1 - 1) (↑j) (↑i + e) * t (n + 1 - 1) (↑i) (↑i + e)
    refine (sum_range fun e => t n j e * t n i e).symm.trans ?_
    --> ⊢ ∑ i_1 ∈ range r, t n (↑j) i_1 * t n (↑i) i_1 = …
    rw [← sum_range_add_sum_Ico _ i.2.le, sum_Ico_eq_sum_range, sum_eq_zero fun e k => by rw [h n i]; clear * - k; grind]; /-> ⊢ 0 + ∑ k ∈ range (r - ↑i), t n (↑j) (↑i + k) * t n (↑i) (↑i + k) = … -/ simp

theorem core {Ψ : Mat δ ι} {O : Mat δ κ} {V : Mat ν ι} [DecidableEq ν] (σ : Mat ν κ) {l ρ : ℝ} {e : δ → ℝ} (o : O * Oᵀ ≤ 1) (p : 0 ≤ ρ) (e0 : ∀ c, 0 ≤ e c)
    (h : ∀ c, ∑ m, (Ψ c m - l * (O * σᵀ * V) c m) ^ 2 ≤ e c ^ 2) :
    ∃ F : Mat ν κ, F * Fᵀ ≤ V * Vᵀ ∧ (rt (Ψ * Ψᵀ + ρ ^ 2 • 1)).trace ≤ l * (σᵀ * F).trace + ∑ c, e c + ρ * Fintype.card δ := by
  obtain ⟨Q, q, k⟩ := polar Ψ
  --> Q : Mat δ ι;  q : Q * Qᵀ ≤ 1;  k : Ψ * Qᵀ = rt (Ψ * Ψᵀ)
  refine ⟨V * Qᵀ * O, le_trans (b := V * (Qᵀ * Q) * Vᵀ) ?_ (by simpa using conj_mono (contr q) V), ?_⟩
  --> ⊢ V * Qᵀ * O * (V * Qᵀ * O)ᵀ ≤ V * (Qᵀ * Q) * Vᵀ
  · simpa [Matrix.mul_assoc] using conj_mono o (V * Qᵀ)
  --> ⊢ trace (rt (Ψ * Ψᵀ + ρ ^ 2 • 1)) ≤ l * (σᵀ * (V * Qᵀ * O)).trace + ∑ c, e c + ρ * ↑(Fintype.card δ)
  have g := psd_gram Ψ
  --> g : (Ψ * Ψᵀ).PosSemidef
  grw [tr_mono (B := Ψ * Qᵀ + ρ • 1) (A := rt _) (by
    --> ⊢ rt (Ψ * Ψᵀ + ρ ^ 2 • 1) ≤ Ψ * Qᵀ + ρ • 1
    rw [k, cf_rt g (sq_nonneg _), cf_rt0 g, cf_c g, cf_add]
    --> ⊢ cfc (fun x => √(x + ρ ^ 2)) (Ψ * Ψᵀ) ≤ cfc (fun x => √x + ρ) (Ψ * Ψᵀ)
    exact cf_le g fun x h => sqrt_le_iff.2 ⟨by positivity, by nlinarith [sq_sqrt h, sqrt_nonneg x]⟩)]
  --> ⊢ trace (Ψ * Qᵀ + ρ • 1) ≤ l * (σᵀ * (V * Qᵀ * O)).trace + ∑ c, e c + ρ * ↑(Fintype.card δ)
  rw [← Matrix.mul_assoc, trace_mul_cycle, ← Matrix.mul_assoc, trace_add, trace_smul, trace_one, smul_eq_mul]
  --> ⊢ (Ψ * Qᵀ).trace + ρ * ↑(Fintype.card δ) ≤ l * (O * σᵀ * V * Qᵀ).trace + ∑ c, e c + ρ * ↑(Fintype.card δ)
  generalize O * σᵀ * V = B at h ⊢
  --> B : Matrix δ ι ℝ;  h : ∀ (c : δ), ∑ m, (Ψ c m - l * B c m) ^ 2 ≤ e c ^ 2
  --> ⊢ (Ψ * Qᵀ).trace + ρ * ↑(Fintype.card δ) ≤ l * (B * Qᵀ).trace + ∑ c, e c + ρ * ↑(Fintype.card δ)
  simp only [Matrix.trace, Matrix.diag, mul_apply, transpose_apply, mul_sum, ← sum_add_distrib]
  --> ⊢ ∑ x, ∑ x_1, Ψ x x_1 * Q x x_1 + ρ * ↑(Fintype.card δ) ≤ ∑ x, (∑ i, l * (B x i * Q x i) + e x) + ρ * ↑(Fintype.card δ)
  gcongr with c
  --> c : δ;  a✝ : c ∈ univ  ⊢ ∑ x, Ψ c x * Q c x ≤ ∑ i, l * (B c i * Q c i) + e c
  have u : ∑ m, Q c m ^ 2 ≤ 1 := by simpa [mul_apply, sq] using PosSemidef.diag_nonneg q (i := c)
  have := (abs_le_of_sq_le_sq' ((sum_mul_sq_le_sq_mul_sq ..).trans ((mul_le_of_le_one_right (by positivity) u).trans (h c))) (e0 c)).2
  --> this : ∑ i, (Ψ c i - l * B c i) * Q c i ≤ e c
  simpa [sub_mul, mul_assoc, add_comm] using this

theorem quad {C F : Mat ι κ} {X p} (hp : PV p) (q) {e} (h : ∑ a, |q a - p a| ≤ e) (e1 : e ≤ 1 / 99) (hC : ∀ a, C a ⬝ᵥ C a ≤ 9)
    (hF : F * Fᵀ ≤ X) (hX : ∀ a, X a a ≤ 65) : ((DC C q)ᵀ * F).trace ≤ fid (DC C p) X + 74 * e := by
  have k (a b : _) : |C b ⬝ᵥ F a| ≤ 121 / 5 := by
    refine abs_le_of_sq_le_sq ((sum_mul_sq_le_sq_mul_sq ..).trans ?_) (by norm_num)
    --> ⊢ (∑ i, C b i ^ 2) * ∑ i, F a i ^ 2 ≤ (121 / 5) ^ 2
    simp only [dotProduct, ← sq] at hC
    --> hC : ∀ (a : ι), ∑ x, C a x ^ 2 ≤ 9
    grw [hC, show ∑ i, F a i ^ 2 ≤ X a a by simpa [mul_apply, sq] using PosSemidef.diag_nonneg hF (i := a), hX]; /-> ⊢ 9 * 65 ≤ (121 / 5) ^ 2 -/ norm_num
  have t (p : _) : ((DC C p)ᵀ * F).trace = ∑ a, p a * (C a ⬝ᵥ F a - ∑ b, p b * C b ⬝ᵥ F a) := by
    rw [trace_mul_comm]; scongr a ha
    --> a : ι;  ha : a ∈ univ  ⊢ (F * (DC C p)ᵀ).diag a = p a * (C a ⬝ᵥ F a - ∑ b, p b * C b ⬝ᵥ F a)
    simp only [dotProduct, mul_sum]; rw [sum_comm, ← sum_sub_distrib, mul_sum]; scongr i hi
    --> i : κ;  hi : i ∈ univ
    --> ⊢ (fun j => F a j) i * (fun j => (DC C p)ᵀ j a) i = p a * (C a i * F a i - ∑ x, p x * (C x i * F a i))
    simp [DC, ← mul_assoc, ← sum_mul]; /-> ⊢ F a i * p a * (C a i - ∑ b, p b * C b i) = p a * (C a i * F a i - (∑ i_1, p i_1 * C i_1 i) * F a i) -/ ring
  have e0 : 0 ≤ e := le_trans (by positivity) h
  have a := fun a => adot h (k a)
  --> a : ∀ (a : ι), |∑ i, (q i - p i) * C i ⬝ᵥ F a| ≤ e * (121 / 5)
  have x := And.intro (adot h fun a => k a a) (And.intro (adot h a) (And.intro (hp.dot a) (adot h fun a => hp.dot (k a))))
  --> x : |∑ i, (q i - p i) * C i ⬝ᵥ F i| ≤ e * (121 / 5) ∧ |∑ i, (q i - p i) * ∑ i_1, (q i_1 - p i_1) * C i_1 ⬝ᵥ F i| ≤ e * (e * (121 / 5)) ∧ |∑ a, p a * ∑ i, (q i - p i) * C i ⬝ᵥ F a| ≤ e * (121 / 5) ∧ |∑ i, (q i - p i) * ∑ a, p a * C a ⬝ᵥ F i| ≤ e * (121 / 5)
  grw [← le_fid _ hF]
  --> ⊢ ((DC C q)ᵀ * F).trace ≤ ((DC C p)ᵀ * F).trace + 74 * e
  simp only [t, sub_mul, mul_sub, sum_sub_distrib] at x ⊢
  --> ⊢ ∑ x, q x * C x ⬝ᵥ F x - ∑ x, q x * ∑ b, q b * C b ⬝ᵥ F x ≤ ∑ x, p x * C x ⬝ᵥ F x - ∑ x, p x * ∑ b, p b * C b ⬝ᵥ F x + 74 * e
  abl [x, mul_le_mul_of_nonneg_left e1 e0]

theorem PV.cov {p s h : ι → ℝ} (hp : PV p) (hs : ∀ a, |s a| ≤ 1) (hh : ∀ a, |h a| ≤ 8) : |∑ a, s a * (p a * (h a - ∑ b, p b * h b))| ≤ 8 := by
  generalize e : ∑ b, p b * h b = m
  --> m : ℝ;  e : ∑ b, p b * h b = m  ⊢ |∑ a, s a * (p a * (h a - m))| ≤ 8
  refine (asum (e := fun a => p a * (8 + m ^ 2 / 16) - p a * h a * (m / 8)) fun a _ => ?_).trans ?_
  --> a : ι;  x✝ : a ∈ univ  ⊢ |s a * (p a * (h a - m))| ≤ p a * (8 + m ^ 2 / 16) - p a * h a * (m / 8)
  · abl [am (abs_of_nonneg (hp.nn a)).le (am (hs a) (show |h a - m| ≤ 8 + m ^ 2 / 16 - h a * m / 8 by
      abl [am (hh a) (hh a), sq_nonneg (h a - m - 8), sq_nonneg (h a - m + 8)]))]
  --> ⊢ ∑ i, (p i * (8 + m ^ 2 / 16) - p i * h i * (m / 8)) ≤ 8
  · rw [sum_sub_distrib, ← sum_mul, ← sum_mul, e, hp.sum]; /-> ⊢ 1 * (8 + m ^ 2 / 16) - m * (m / 8) ≤ 8 -/ linarith [sq_nonneg m]
theorem DC_mv (C : Mat ι κ) (p v) : DC C p *ᵥ v = fun a => p a * (C a ⬝ᵥ v - ∑ b, p b * C b ⬝ᵥ v) := by
  ext a; simp only [dotProduct, mul_sum]; rw [sum_comm, ← sum_sub_distrib, mul_sum]; scongr i hi
  --> a : ι;  i : κ;  hi : i ∈ univ
  --> ⊢ (fun j => DC C p a j) i * v i = p a * (C a i * v i - ∑ x, p x * (C x i * v i))
  simp [DC, ← mul_assoc, ← sum_mul]; /-> ⊢ p a * (C a i - ∑ b, p b * C b i) * v i = p a * (C a i * v i - (∑ i_1, p i_1 * C i_1 i) * v i) -/ ring

theorem value_le {R N : ℕ} [NeZero R] [DecidableEq ν] (N0 : 0 < N) (σ : Mat (Fin R) κ) (f : ν ↪ Fin N) (w : ℕ → Fin R → ℝ) (O : Mat δ κ) (P : δ → ν → ℝ)
    {g e u : δ → ℝ} {a ρ : ℝ} (a0 : 0 ≤ a) (a1 : a ≤ 1) (p : 0 ≤ ρ) (g0 : ∀ c, 0 < g c) (hg : ∀ c, ∑ e, |O c ⬝ᵥ O e| ≤ g c)
    (hP : ∀ c m, |P c m - 2^^24 * (σ *ᵥ O c ⬝ᵥ (Sm Fin.val)ᵀ *ᵥ w (f m))| ≤ e c)
    (hu : ∀ c, |u c - 2^^24 * (σ *ᵥ O c ⬝ᵥ (Sm Fin.val)ᵀ *ᵥ fun _ => (R : ℝ)⁻¹)| ≤ e c / 12) :
    ∃ (A : Mat δ δ) (F : Mat (Fin R) κ), A.PosSemidef ∧ (∀ j i, A j i = (P j ⬝ᵥ P i + u j * u i * √(a * N) ^ 2) / √(g j) / √(g i) + if j = i then ρ ^ 2 else 0) ∧
      F * Fᵀ ≤ sup Fin.val a (emp w N) ∧ (rt A).trace ≤ 2^^24 * √N * (σᵀ * F).trace + ∑ c, e c / √(g c) * √(Fintype.card ν + N / 128) + ρ * Fintype.card δ := by
  let W : Mat (Option ν) (Fin R) := (·.elim (√a • fun _ => (R : ℝ)⁻¹) fun m => (√N)⁻¹ • w (f m))
  have (F h : _) := core (Ψ := of fun c (m : Option ν) => m.elim (u c * √(a * N)) (P c) / √(g c)) (O := fun c => (√(g c))⁻¹ • O c) (V := (Sm Fin.val)ᵀ * Wᵀ)
    (l := 2^^24 * √N) (e := fun c => e c / √(g c) * √(Fintype.card ν + N / 128)) σ F p (fun c => by have : 0 ≤ e c := (by abl [hu c]); positivity) h
  obtain ⟨F, h, k⟩ := this (mat_le (psd_gram _) .one fun v => by
    --> v : δ → ℝ  ⊢ v ⬝ᵥ ((fun c => (√(g c))⁻¹ • O c) * (fun c => (√(g c))⁻¹ • O c)ᵀ) *ᵥ v ≤ v ⬝ᵥ 1 *ᵥ v
    let x c := v c / √(g c)
    have := sum_le_sum (s := univ) fun c _ => mul_le_mul_of_nonneg_right (hg c) (sq_nonneg (x c))
    --> this : ∑ i, (∑ e, |O i ⬝ᵥ O e|) * x i ^ 2 ≤ ∑ i, g i * x i ^ 2
    have k := sum_le_sum (s := univ) fun i _ => sum_le_sum (s := univ) fun j _ => show 2 * (x i * x j * O i ⬝ᵥ O j) ≤ |O i ⬝ᵥ O j| * x i ^ 2 + |O j ⬝ᵥ O i| * x j ^ 2 by
      rw [dotProduct_comm (O j)]
      --> ⊢ 2 * (x i * x j * O i ⬝ᵥ O j) ≤ |O i ⬝ᵥ O j| * x i ^ 2 + |O i ⬝ᵥ O j| * x j ^ 2
      rcases abs_cases (O i ⬝ᵥ O j) with ⟨e, p⟩ | ⟨e, p⟩ <;> rw [e] <;> nlinarith only [p, sq_nonneg (x i - x j), sq_nonneg (x i + x j)]
    --> k : ∑ i, ∑ i_1, 2 * (x i * x i_1 * O i ⬝ᵥ O i_1) ≤ ∑ i, ∑ i_1, (|O i ⬝ᵥ O i_1| * x i ^ 2 + |O i_1 ⬝ᵥ O i| * x i_1 ^ 2)
    simp only [sum_add_distrib, ← mul_sum] at k
    --> k : 2 * ∑ i, ∑ i_1, x i * x i_1 * O i ⬝ᵥ O i_1 ≤ ∑ x_1, ∑ x_2, |O x_1 ⬝ᵥ O x_2| * x x_1 ^ 2 + ∑ x_1, ∑ x_2, |O x_2 ⬝ᵥ O x_1| * x x_2 ^ 2
    nth_rw 3 [sum_comm] at k
    --> k : … ≤ … + ∑ y, ∑ x_1, |O y ⬝ᵥ O x_1| * x y ^ 2
    simp only [← sum_mul, ← two_mul] at k
    --> k : 2 * ∑ i, ∑ i_1, x i * x i_1 * O i ⬝ᵥ O i_1 ≤ 2 * ∑ x_1, (∑ i, |O x_1 ⬝ᵥ O i|) * x x_1 ^ 2
    refine le_of_eq_of_le ?_ ((le_of_mul_le_mul_left k two_pos).trans (this.trans_eq ?_)) <;> scongr i hi
    --> i : δ;  hi : i ∈ univ  ⊢ v i * (… *ᵥ v) i = ∑ i_1, x i * x i_1 * O i ⬝ᵥ O i_1
    · rw [mulVec, dotProduct, mul_sum]; scongr j hj
      --> j : δ;  hj : j ∈ univ
      --> ⊢ v i * (((fun c => (√(g c))⁻¹ • O c) * (fun c => (√(g c))⁻¹ • O c)ᵀ) i j * v j) = x i * x j * O i ⬝ᵥ O j
      change _ * (((_ : ℝ) • O i) ⬝ᵥ ((_ : ℝ) • O j) * _) = _; simp [x]; /-> ⊢ v i * ((√(g j))⁻¹ * ((√(g i))⁻¹ * O i ⬝ᵥ O j) * v j) = v i / √(g i) * (v j / √(g j)) * O i ⬝ᵥ O j -/ ring
    --> i : δ;  hi : i ∈ univ  ⊢ g i * x i ^ 2 = v i * (1 *ᵥ v) i
    · have := g0 i; simp [x, div_pow, this.le]; field_simp) fun c => by
    --> c : δ
    --> ⊢ ∑ m, (of (fun c m => m.elim (u c * √(a * ↑N)) (P c) / √(g c)) c m - 16777216 * √↑N * ((fun c => (√(g c))⁻¹ • O c) * σᵀ * ((Sm Fin.val)ᵀ * Wᵀ)) c m) ^ 2 ≤ (e c / √(g c) * √(↑(Fintype.card ν) + ↑N / 128)) ^ 2
    have t (O : Mat δ κ) (m) : (O * σᵀ * ((Sm (@Fin.val R))ᵀ * Wᵀ)) c m = σ *ᵥ O c ⬝ᵥ (Sm Fin.val)ᵀ *ᵥ W m := by
      simp [mul_apply, mulVec, dotProduct, mul_comm]
    trans (∑ m, |P c m - 2^^24 * (σ *ᵥ O c ⬝ᵥ (Sm Fin.val)ᵀ *ᵥ w (f m))| ^ 2 + |u c - 2^^24 * (σ *ᵥ O c ⬝ᵥ (Sm Fin.val)ᵀ *ᵥ fun _ => (R : ℝ)⁻¹)| ^ 2 * √(a * N) ^ 2) / √(g c) ^ 2
    --> ⊢ … ≤ (∑ m, |P c m - 16777216 * σ *ᵥ O c ⬝ᵥ (Sm Fin.val)ᵀ *ᵥ w ↑(f m)| ^ 2 + |u c - 16777216 * σ *ᵥ O c ⬝ᵥ (Sm Fin.val)ᵀ *ᵥ fun x => (↑R)⁻¹| ^ 2 * √(a * ↑N) ^ 2) / √(g c) ^ 2
    · rw [Fintype.sum_option, add_div, sum_div, add_comm]
      --> ⊢ ∑ i, (of … c (some i) - 16777216 * √↑N * … c (some i)) ^ 2 + (of (fun c m => m.elim (u c * √(a * ↑N)) (P c) / √(g c)) c none - 16777216 * √↑N * ((fun c => (√(g c))⁻¹ • O c) * σᵀ * ((Sm Fin.val)ᵀ * Wᵀ)) c none) ^ 2 ≤ ∑ i, |P c i - 16777216 * σ *ᵥ O c ⬝ᵥ (Sm Fin.val)ᵀ *ᵥ w ↑(f i)| ^ 2 / √(g c) ^ 2 + … / √(g c) ^ 2
      refine add_le_add (sum_le_sum fun m _ => le_of_eq ?_) (le_of_eq ?_) <;> simp [t, W, mulVec_smul] <;> field_simp
    --> ⊢ (∑ m, |P c m - 16777216 * σ *ᵥ O c ⬝ᵥ (Sm Fin.val)ᵀ *ᵥ w ↑(f m)| ^ 2 + |u c - 16777216 * σ *ᵥ O c ⬝ᵥ (Sm Fin.val)ᵀ *ᵥ fun x => (↑R)⁻¹| ^ 2 * √(a * ↑N) ^ 2) / √(g c) ^ 2 ≤ …
    grw [hP, hu, a1, mul_pow, sq_sqrt (x := _ + _) (by positivity), div_pow _ √_, div_mul_eq_mul_div]
    --> ⊢ (∑ m, e c ^ 2 + (e c / 12) ^ 2 * √(1 * ↑N) ^ 2) / √(g c) ^ 2 ≤ e c ^ 2 * (↑(Fintype.card ν) + ↑N / 128) / √(g c) ^ 2
    gcongr; simp; /-> ⊢ ↑(Fintype.card ν) * e c ^ 2 + (e c / 12) ^ 2 * ↑N ≤ e c ^ 2 * (↑(Fintype.card ν) + ↑N / 128) -/ linarith [mul_nonneg (sq_nonneg (e c)) (cn N)]
  --> F : Mat (Fin R) κ;  h : F * Fᵀ ≤ (Sm Fin.val)ᵀ * Wᵀ * ((Sm Fin.val)ᵀ * Wᵀ)ᵀ
  --> k : trace (rt ((of fun c m => m.elim (u c * √(a * ↑N)) (P c) / √(g c)) * (of fun c m => m.elim (u c * √(a * ↑N)) (P c) / √(g c))ᵀ + ρ ^ 2 • 1)) ≤ 16777216 * √↑N * (σᵀ * F).trace + ∑ c, e c / √(g c) * √(↑(Fintype.card ν) + ↑N / 128) + ρ * ↑(Fintype.card δ)
  refine ⟨_, F, (psd_gram _).add (PosSemidef.one.smul (sq_nonneg _)), fun j i => ?_, h.trans ?_, k⟩
  --> j i : δ
  --> ⊢ ((of fun c m => m.elim (u c * √(a * ↑N)) (P c) / √(g c)) * (of fun c m => m.elim (u c * √(a * ↑N)) (P c) / √(g c))ᵀ + ρ ^ 2 • 1) j i = …
  · simp [mul_apply, one_apply, dotProduct, div_mul_div_comm, ← sum_div]; /-> ⊢ (u j * (√a * √↑N) * (u i * (√a * √↑N)) + ∑ x, P j x * P i x) / (√(g j) * √(g i)) = (∑ i_1, P j i_1 * P i i_1 + u j * u i * (√a * √↑N) ^ 2) / √(g j) / √(g i) -/ ring
  --> ⊢ (Sm Fin.val)ᵀ * Wᵀ * ((Sm Fin.val)ᵀ * Wᵀ)ᵀ ≤ sup Fin.val a (emp w N)
  rw [show (Sm (@Fin.val R))ᵀ = -Sm Fin.val by ext; /-> i✝ j✝ : Fin R  ⊢ (Sm Fin.val)ᵀ i✝ j✝ = (-Sm Fin.val) i✝ j✝ -/ exact sg_swap ..]
  --> ⊢ -Sm Fin.val * Wᵀ * (-Sm Fin.val * Wᵀ)ᵀ ≤ sup Fin.val a (emp w N)
  refine le_of_eq_of_le (by simp [Matrix.mul_assoc]) (conj_mono (mat_le (psd_gram Wᵀ) ((psd_emp ..).add (psd_uu.smul a0)) fun v => ?_) _)
  --> v : Fin R → ℝ  ⊢ v ⬝ᵥ (Wᵀ * Wᵀᵀ) *ᵥ v ≤ v ⬝ᵥ (emp w N + a • uu (Fin R)) *ᵥ v
  simp only [q_gram, add_mulVec, smul_mulVec, emp, sum_mulVec, dotProduct_sum, uu, vecMulVec_mulVec, dotProduct_add, dotProduct_smul, op_smul_eq_smul]
  --> ⊢ Wᵀᵀ *ᵥ v ⬝ᵥ Wᵀᵀ *ᵥ v ≤ (↑N)⁻¹ • ∑ x ∈ range N, (w x ⬝ᵥ v) • (v ⬝ᵥ w x) + a • ((fun x => (↑(Fintype.card (Fin R)))⁻¹) ⬝ᵥ v) • (v ⬝ᵥ fun x => (↑(Fintype.card (Fin R)))⁻¹)
  simp only [dotProduct_comm v, sum_range, transpose_transpose, smul_eq_mul, ← sq]
  --> ⊢ W *ᵥ v ⬝ᵥ W *ᵥ v ≤ (↑N)⁻¹ * ∑ i, (w ↑i ⬝ᵥ v) ^ 2 + a * ((fun x => (↑(Fintype.card (Fin R)))⁻¹) ⬝ᵥ v) ^ 2
  grw [← sum_le_univ_sum_of_nonneg (s := univ.map f) fun _ => sq_nonneg _]
  --> ⊢ W *ᵥ v ⬝ᵥ W *ᵥ v ≤ (↑N)⁻¹ * ∑ x ∈ Finset.map f univ, (w ↑x ⬝ᵥ v) ^ 2 + …
  rw [dotProduct]; /-> ⊢ ∑ i, (W *ᵥ v) i * (W *ᵥ v) i ≤ … -/ simp [W, show ∀ i, (W *ᵥ v) i = W i ⬝ᵥ v from fun _ => rfl, ← sq, mul_pow, a0, mul_sum, add_comm]

theorem post_ok [Nonempty ι] {E y z t : ι → ℝ} {c e T : ℝ} (n : Fintype.card ι ≤ 512) (he : e ≤ 2 ^ 15) (ht : ∑ a, t a ≤ T) (hT : T ≤ 2 ^ 24) (hz : ∀ a, |y a + c - z a| ≤ e / 2 ^ 40)
    (hE : ∀ a, |E a - 2 ^ 40 * exp (z a)| ≤ 256 * exp (z a) + 3 / 2 + t a) (hs : |∑ a, E a - 2^^40| ≤ 2048) : ∑ a, |E a - 2 ^ 40 * sm 1 y a| ≤ 2 * e + 2 * T + 4200 := by
  have e0 := (abs_nonneg _).trans (hz (Classical.arbitrary _))
  --> e0 : 0 ≤ e / 2 ^ 40
  have k (a : _) : |E a - 2 ^ 40 * exp (y a + c)| ≤ (e + 257) * exp (z a) + 3 / 2 + t a := by
    have b : |y a + c - z a| ≤ 1 / 2 ^ 20 := by linarith [hz a]
    abl [hE a, am (abs_exp (z a)).le (show |exp (y a + c - z a) - 1| ≤ (e + 1) / 2 ^ 40 by
      abl [abs_exp_sub_one_sub_id_le (b.trans (by norm_num)), am b b, hz a]), show exp (z a) * exp (y a + c - z a) = exp (y a + c) by simp [← exp_add]]
  have h1 := asub (s := univ) fun a _ => hE a
  --> h1 : |∑ i, E i - ∑ i, 2 ^ 40 * rexp (z i)| ≤ ∑ i, (256 * rexp (z i) + 3 / 2 + t i)
  have h2 := asub (s := univ) fun a _ => k a
  --> h2 : |∑ i, E i - ∑ i, 2 ^ 40 * rexp (y i + c)| ≤ ∑ i, ((e + 257) * rexp (z i) + 3 / 2 + t i)
  have h3 (a : _) : |2 ^ 40 * exp (y a + c) - 2 ^ 40 * sm 1 y a| = |∑ a, 2 ^ 40 * exp (y a + c) - 2 ^ 40| * sm 1 y a := by
    nth_rw 2 [← abs_of_nonneg ((wt_one.pv y).nn a)]
    --> ⊢ |2 ^ 40 * rexp (y a + c) - 2 ^ 40 * sm 1 y a| = |∑ a, 2 ^ 40 * rexp (y a + c) - 2 ^ 40| * |sm 1 y a|
    rw [← abs_mul]; congr 1; simp [sm, exp_add, ← mul_sum, ← sum_mul]; /-> ⊢ 2 ^ 40 * (rexp (y a) * rexp c) - 2 ^ 40 * (rexp (y a) / ∑ x, rexp (y x)) = (2 ^ 40 * ((∑ x, rexp (y x)) * rexp c) - 2 ^ 40) * (rexp (y a) / ∑ x, rexp (y x)) -/ field_simp
  grw [sum_le_sum fun a _ => (abs_sub_le ..).trans (add_le_add (k a) (h3 a).le)]
  --> ⊢ ∑ i, ((e + 257) * rexp (z i) + 3 / 2 + t i + |∑ a, 2 ^ 40 * rexp (y a + c) - 2 ^ 40| * sm 1 y i) ≤ 2 * e + 2 * T + 4200
  simp only [sum_add_distrib, ← mul_sum, sum_const, card_univ, nsmul_eq_mul, (wt_one.pv y).sum] at h1 h2 ⊢
  --> h1 : |∑ i, E i - 2 ^ 40 * ∑ i, rexp (z i)| ≤ 256 * ∑ i, rexp (z i) + ↑(Fintype.card ι) * (3 / 2) + ∑ x, t x
  --> h2 : |∑ i, E i - 2 ^ 40 * ∑ i, rexp (y i + c)| ≤ (e + 257) * ∑ i, rexp (z i) + ↑(Fintype.card ι) * (3 / 2) + ∑ x, t x
  --> ⊢ (e + 257) * ∑ i, rexp (z i) + ↑(Fintype.card ι) * (3 / 2) + ∑ x, t x + |2 ^ 40 * ∑ i, rexp (y i + c) - 2 ^ 40| * 1 ≤ 2 * e + 2 * T + 4200
  have s : ∑ a, exp (z a) ≤ 1 + 1 / 2 ^ 15 := by abl [h1, hs, ht, hT, cl n]
  rw [mul_one, ← le_sub_iff_add_le']; /-> ⊢ … ≤ 2 * e + 2 * T + 4200 - ((e + 257) * ∑ i, rexp (z i) + ↑(Fintype.card ι) * (3 / 2) + ∑ x, t x) -/ abl [h2, hs, ht, hT, cl n, s, mul_le_mul_of_nonneg_left s e0, he]

def mul2 (e h : ℕ) := e / 2^^20 * h + e % 2^^20 * h / 2^^20
theorem mul2_ok (e h) : |(mul2 e h : ℝ) - e * h / 2^^20| ≤ 1 := by
  unfold mul2; /-> ⊢ |↑(e / 1048576 * h + e % 1048576 * h / 1048576) - ↑e * ↑h / 1048576| ≤ 1 -/ abl [fl (e % 2^^20 * h) 2^^20, congrArg (fun s : ℕ => (s * h : ℝ)) (e.div_add_mod 2^^20)]

theorem w_ok {E h : ι → ℕ} {p : ι → ℝ} (hp : PV p) {e : ℝ} (he : ∑ a, |E a - 2 ^ 40 * p a| ≤ e) (hs : ∑ a, E a ≤ 2^^40 + 2048) (hh : ∀ a, h a ≤ 65535) :
    ∑ a, |((2^^62 + E a * h a * 64 - mul2 (E a) ((∑ a, E a * h a) / 2^^14)) / 2^^24 : ℕ) - 2^^38 - 2 ^ 22 * p a * (h a - ∑ a, p a * h a)| ≤
      e / 2 + 1 + 2 * Fintype.card ι := by
  have k := adot he fun a => an _ (hh a)
  --> k : |∑ i, (↑(E i) - 2 ^ 40 * p i) * ↑(h i)| ≤ e * ↑65535
  have f := fl (∑ a, E a * h a) 2^^14
  --> f : |↑((∑ a, E a * h a) / 16384) - ↑(∑ a, E a * h a) / ↑16384| ≤ 1
  have b1 := @an ((∑ a, E a * h a) / 2^^14) (2^^42 - 2^^25) (by grw [hh, ← sum_mul, hs]; /-> ⊢ (1099511627776 + 2048) * 65535 / 16384 ≤ 4398046511104 - 33554432 -/ norm_num)
  --> b1 : |↑((∑ a, E a * h a) / 16384)| ≤ ↑(4398046511104 - 33554432)
  generalize (∑ a, E a * h a) / _ = B at *
  --> B : ℕ;  f : |↑B - ↑(∑ a, E a * h a) / ↑16384| ≤ 1;  b1 : |↑B| ≤ ↑(4398046511104 - 33554432)
  --> ⊢ ∑ a, |↑((… - mul2 (E a) B) / 16777216) - 274877906944 - …| ≤ e / 2 + 1 + 2 * ↑(Fintype.card ι)
  simp only [sub_mul, sum_sub_distrib, mul_assoc, ← mul_sum] at k
  --> k : |∑ x, ↑(E x) * ↑(h x) - 2 ^ 40 * ∑ i, p i * ↑(h i)| ≤ e * ↑65535
  have b : |B - 2 ^ 26 * ∑ a, p a * h a| ≤ e * 4 + 1 := by abl [k, f]
  trans ∑ a, (|E a - 2 ^ 40 * p a| / 4 + p a * (e / 4 + 1) + 2)
  swap; simp [sum_add_distrib, ← sum_div, ← sum_mul, hp.sum]; grw [he]; /-> ⊢ e / 4 + (e / 4 + 1) + ↑(Fintype.card ι) * 2 ≤ e / 2 + 1 + 2 * ↑(Fintype.card ι) -/ linarith
  --> ⊢ … ≤ ∑ a, (|↑(E a) - 2 ^ 40 * p a| / 4 + p a * (e / 4 + 1) + 2)
  gcongr with a
  --> a : ι;  a✝ : a ∈ univ
  --> ⊢ |↑((4611686018427387904 + E a * h a * 64 - mul2 (E a) B) / 16777216) - 274877906944 - 2 ^ 22 * p a * (↑(h a) - ∑ a, p a * ↑(h a))| ≤ |↑(E a) - 2 ^ 40 * p a| / 4 + p a * (e / 4 + 1) + 2
  have := an _ ((single_le_sum (by simp) (mem_univ a)).trans hs)
  --> this : |↑(E a)| ≤ ↑(1099511627776 + 2048)
  have f := mul2_ok (E a) B
  --> f : |↑(mul2 (E a) B) - ↑(E a) * ↑B / 1048576| ≤ 1
  have g := fl (2^^62 + E a * h a * 64 - mul2 (E a) B) 2^^24
  --> g : |↑((4611686018427387904 + E a * h a * 64 - mul2 (E a) B) / 16777216) - ↑(4611686018427387904 + E a * h a * 64 - mul2 (E a) B) / ↑16777216| ≤ 1
  rw [Nat.cast_sub (le_add_right (Nat.cast_le (α := ℝ).1 (by abl [f, am this b1])))] at g
  --> g : |… - (↑(4611686018427387904 + E a * h a * 64) - ↑(mul2 (E a) B)) / ↑16777216| ≤ 1
  abl [f, g, am (abs_of_nonneg (hp.nn a)).le b, hp.nn a,
    am (le_refl |E a - 2 ^ 40 * p a|) (show |(B : ℝ) - 2 ^ 26 * h a| ≤ 2 ^ 42 by abl [b1, cn B, cn (h a), cl (hh a)])]

theorem a_ok {E H : ι → ℕ} {A h : ι → ℝ} {y z : ℕ} (n : Fintype.card ι ≤ 512) (hs : ∑ a, E a ≤ 2^^40 + 2048) (hz : 2^^18 ≤ z)
    (hH : ∀ a, H a = 2^^41 + 4096 * h a) (hy : |(∑ a, mul2 (E a) (H a) + 2^^61 : ℕ) - ((y * 2^^20 + (∑ a, E a) * 2^^21 : ℕ) : ℝ)| ≤ (2^^20 : ℕ))
    (hA : ∑ a, |z * A a + mul2 (E a) y - mul2 (E a) (H a)| ≤ (z * 200 : ℕ)) :
    ∑ a, |z * A a - 2^^32 * (E a / 2^^40 * (h a - ∑ b, E b / 2^^40 * h b))| ≤ z * 210 := by
  have k := asub (s := univ) (e := fun _ => 1) fun a _ => show |mul2 (E a) (H a) - (E a * 2^^21 + E a / 2^^40 * h a * 2^^32)| ≤ 1 by
    have := mul2_ok (E a) (H a); rw [hH] at this; /-> this : |↑(mul2 (E a) (H a)) - ↑(E a) * (2199023255552 + 4096 * h a) / 1048576| ≤ 1 -/ abl [this]
  --> k : |∑ i, ↑(mul2 (E i) (H i)) - ∑ i, (↑(E i) * 2097152 + ↑(E i) / 1099511627776 * h i * 4294967296)| ≤ ∑ i, 1
  simp only [sum_add_distrib, ← sum_mul, sum_const, card_univ, nsmul_eq_mul] at k
  --> k : |∑ i, ↑(mul2 (E i) (H i)) - ((∑ i, ↑(E i)) * 2097152 + (∑ i, ↑(E i) / 1099511627776 * h i) * 4294967296)| ≤ ↑(Fintype.card ι) * 1
  generalize ∑ b, E b / 2^^40 * h b = m at *
  --> m : ℝ
  --> k : |∑ i, ↑(mul2 (E i) (H i)) - ((∑ i, ↑(E i)) * 2097152 + m * 4294967296)| ≤ ↑(Fintype.card ι) * 1
  --> ⊢ ∑ a, |↑z * A a - 4294967296 * (↑(E a) / 1099511627776 * (h a - m))| ≤ ↑z * 210
  trans ∑ a, (|z * A a + mul2 (E a) y - mul2 (E a) (H a)| + E a / 2^^19 + 2)
  --> ⊢ … ≤ ∑ a, (|↑z * A a + ↑(mul2 (E a) y) - ↑(mul2 (E a) (H a))| + ↑(E a) / 524288 + 2)
  · gcongr with a
    --> a : ι;  a✝ : a ∈ univ
    --> ⊢ |↑z * A a - 4294967296 * (↑(E a) / 1099511627776 * (h a - m))| ≤ |↑z * A a + ↑(mul2 (E a) y) - ↑(mul2 (E a) (H a))| + ↑(E a) / 524288 + 2
    have := mul2_ok (E a) (H a); rw [hH] at this
    --> this : |↑(mul2 (E a) (H a)) - ↑(E a) * (2199023255552 + 4096 * h a) / 1048576| ≤ 1
    abl [this, mul2_ok (E a) y, abs_le.1 (le_refl |z * A a + mul2 (E a) y - mul2 (E a) (H a)|), am (an (E a) le_rfl) (show |y - 2^^41 - 4096 * m| ≤ 2 by abl [k, hy, cl n])]
  --> ⊢ ∑ a, (|↑z * A a + ↑(mul2 (E a) y) - ↑(mul2 (E a) (H a))| + ↑(E a) / 524288 + 2) ≤ ↑z * 210
  · simp only [sum_add_distrib, ← sum_div, sum_const, card_univ, nsmul_eq_mul]; /-> ⊢ ∑ x, |↑z * A x + ↑(mul2 (E x) y) - ↑(mul2 (E x) (H x))| + (∑ i, ↑(E i)) / 524288 + ↑(Fintype.card ι) * 2 ≤ ↑z * 210 -/ abl [hA, cl hs, cl hz, cl n]

theorem gram_ok {r n m B : ℕ} {D : ℕ → ℕ} (t : ℕ → ℕ → ℕ) (h : ∀ c e : Fin r, D ((m * r + c) * r + e) = if c.1 < e then 0 else
    ∑ j ∈ range n, let y := if e.1 < c then t e j else B; t c j * t c j + y * y - 2 * t c j * y) (c e : Fin r) :
    (if c.1 = e then (D ((m * r + c) * r + c) : ℝ) else ((D ((m * r + c) * r + c) + D ((m * r + e) * r + e) : ℕ) - D ((m * r + max c.1 e) * r + min c.1 e)) / 2) =
    ∑ j : Fin n, (t c j - B : ℝ) * (t e j - B) := by
  have (x y : ℕ) : 2 * x * y ≤ x * x + y * y := by simpa [sq] using two_mul_le_add_sq x y
  rcases lt_trichotomy c.1 e with l | l | l
  on_goal 2 => simp [l, h, this, sum_range, -sum_sub_distrib]; scongr j hj; /-> l : ↑c = ↑e;  j : Fin n;  hj : j ∈ univ  ⊢ ↑(t ↑e ↑j) * ↑(t ↑e ↑j) + ↑B * ↑B - 2 * ↑(t ↑e ↑j) * ↑B = (↑(t ↑e ↑j) - ↑B) * (↑(t ↑e ↑j) - ↑B) -/ ring
  --> l : ↑c < ↑e
  all_goals simp only [l.ne, l.ne', l.le, l, l.not_gt, max_eq_left, max_eq_right, min_eq_left, min_eq_right, h, lt_irrefl, reduceIte]
  --> ⊢ (↑(∑ x ∈ range n, (t (↑c) x * t (↑c) x + B * B - 2 * t (↑c) x * B) + ∑ x ∈ range n, (t (↑e) x * t (↑e) x + B * B - 2 * t (↑e) x * B)) - ↑(∑ x ∈ range n, (t (↑e) x * t (↑e) x + t (↑c) x * t (↑c) x - 2 * t (↑e) x * t (↑c) x))) / 2 = …
  all_goals push_cast [this, ← sum_add_distrib, ← sum_sub_distrib, sum_div, sum_range]; scongr j hj; ring

end T
end
end

section -- L.Spec


/-! Generated by tools/pp.py. -/
namespace T
set_option genInjectivity false
set_option genSizeOf false

theorem unmax8 (f : ℕ → ℕ) : max (max (max (max (max (max (max (f 0) (f 1)) (f 2)) (f 3)) (f 4)) (f 5)) (f 6)) (f 7) = (Finset.range 8).sup f := by simp only [sup_succ, Finset.range_zero, Finset.sup_empty, bot_sup_eq]

theorem unmax16 (f : ℕ → ℕ) : max (max (max (max (max (max (max (max (max (max (max (max (max (max (max (f 0) (f 1)) (f 2)) (f 3)) (f 4)) (f 5)) (f 6)) (f 7)) (f 8)) (f 9)) (f 10)) (f 11)) (f 12)) (f 13)) (f 14)) (f 15) = (Finset.range 16).sup f := by simp only [sup_succ, Finset.range_zero, Finset.sup_empty, bot_sup_eq]

theorem unsum6 (f : ℕ → ℕ) : f 0 + f 1 + f 2 + f 3 + f 4 + f 5 = ∑ i ∈ Finset.range 6, f i := by simp [Finset.sum_range_succ]

theorem unsum8 (f : ℕ → ℕ) : f 0 + f 1 + f 2 + f 3 + f 4 + f 5 + f 6 + f 7 = ∑ i ∈ Finset.range 8, f i := by simp [Finset.sum_range_succ]

theorem unsum16 (f : ℕ → ℕ) : f 0 + f 1 + f 2 + f 3 + f 4 + f 5 + f 6 + f 7 + f 8 + f 9 + f 10 + f 11 + f 12 + f 13 + f 14 + f 15 = ∑ i ∈ Finset.range 16, f i := by simp [Finset.sum_range_succ]

macro "unfast" "[" t:Lean.Parser.Tactic.simpLemma,* "]" : tactic => `(tactic| simp -implicitDefEqProofs (maxSteps := 9999999) only [↓dead, ite_one, Nat.reduceAdd, ← Nat.add_assoc, ← max_assoc, ← unmax8, ← unmax16, ← unsum6, ← unsum8, ← unsum16, $t,*])

macro "unfast" : tactic => `(tactic| unfast [])

-- Left out here: 13 repetitive declarations (gtail_, ghalf_, ex_, …, unit_).
end T
open Chance Numerics
theorem Phi_eq (x) : Phi x = cdf γ1 x := by
  have d (x : ℝ) := (((((((show Continuous fun t => exp (-t ^ 2) by fun_prop).integral_hasStrictDerivAt 0 _).hasDerivAt.comp x
    ((hasDerivAt_id' x).div_const √2)).const_mul (2 / √π)).const_add 1).div_const 2).fun_sub (cdf_der x) :)
  --> d : ∀ (x : ℝ), HasDerivAt (fun i => (1 + 2 / √π * ((fun u => ∫ (x : ℝ) in 0..u, rexp (-x ^ 2)) ∘ fun x => x / √2) i) / 2 - ↑(cdf γ1) i) (2 / √π * (rexp (-(x / √2) ^ 2) * (1 / √2)) / 2 - pdf1 x) x
  have := const_of (f := fun x => Phi x - cdf γ1 x) (fun x => (d x).congr_deriv (by simp [pdf_eq, div_pow, neg_div]; ring)) x
  --> this : Phi x - ↑(cdf γ1) x = Phi 0 - ↑(cdf γ1) 0
  linarith [neg_zero (G := ℝ) ▸ cdf_neg 0, show Phi 0 = 2⁻¹ by simp [Phi, erf]]

theorem gerr_ok {a b : ℕ} {u w t z : ℝ} (h : gerr a b u w < 0) (ab : a ≤ b) (ht : |t| ≤ 1 / 2)
    (hz : |cdf γ1 z - u - w / 2 - w * t| ≤ w / 2 ^ 27) : |(a + b) / 2 + (b - a) * t - 2 ^ 43 - 2 ^ 40 * z| ≤ 3 := by
  simp only [gerr, Phi_eq, ← pdf_eq] at h
  generalize ex : (_ - 8 : ℝ) = x at h
  --> x : ℝ;  ex : ↑(a + b) / 2199023255552 - 8 = x
  --> h : |↑(cdf γ1) x - u - w / 2| + |pdf1 x * ((↑b - ↑a) / 1099511627776) - w| / 2 + pdf1 x * (rexp (((↑b - ↑a) / 1099511627776 / 2 + 3 / 1099511627776) * (|x| + ((↑b - ↑a) / 1099511627776 / 2 + 3 / 1099511627776))) - 1) * ((↑b - ↑a) / 1099511627776 / 2 + 3 / 1099511627776) + w / 134217728 - pdf1 x * (3 / 1099511627776) < 0
  generalize ed : ((b - a) / _ : ℝ) = d at h
  --> d : ℝ;  ed : (↑b - ↑a) / 1099511627776 = d
  --> h : |↑(cdf γ1) x - u - w / 2| + |pdf1 x * d - w| / 2 + pdf1 x * (rexp ((d / 2 + 3 / 1099511627776) * (|x| + (d / 2 + 3 / 1099511627776))) - 1) * (d / 2 + 3 / 1099511627776) + w / 134217728 - pdf1 x * (3 / 1099511627776) < 0
  have k (s : ℝ) (hs : |s| ≤ 3) : |cdf γ1 (x + (d * t + s / 2 ^ 40)) - pdf1 x * s / 2 ^ 40 - cdf γ1 z| ≤ pdf1 x * 3 / 2 ^ 40 := by
    abl [h, hz, am (le_refl |pdf1 x * d - w|) ht, abs_le.1 (le_refl |cdf γ1 x - u - w / 2|),
      @cdf_taylor x (d * t + s / 2 ^ 40) (d / 2 + 3 / 1099511627776) (by abl [am (show |d| ≤ d by abl [cl ab, ed]) ht, hs])]
  abl [ex, congrArg (· * t) ed, (cdf_mono.le_iff_le (a := z) (b := x + (d * t + 3 / 2 ^ 40))).1 (by abl [k 3 (by simp)]),
    (cdf_mono.le_iff_le (b := z) (a := x + (d * t + -3 / 2 ^ 40))).1 (by abl [k (-3) (by simp)])]

@[fun_prop] theorem meas_below (j i) : Measurable (below · j i) := .ite (measurableSet_le (measurable_uniform _) measurable_const) measurable_const measurable_const
theorem dis_bis (j n) : ∀ i, Dis (bis · j i n) := by
  induction n with (intro i; unfold bis) | zero => exact dis_const i | succ n ih =>
  --> ih : ∀ (i : ℕ), Dis fun x => bis x j i n;  i : ℕ
  --> ⊢ Dis fun x => if n + 1 = 0 then i else bis x j (if below x j (i + 2 ^ (n + 1 - 1)) = 1 then i else i + 2 ^ (n + 1 - 1)) (n + 1 - 1)
  simp only [fun d => apply_ite (bis d j · n), Nat.add_one_sub_one]
  --> ⊢ Dis fun x => if n + 1 = 0 then i else if below x j (i + 2 ^ n) = 1 then bis x j i n else bis x j (i + 2 ^ n) n
  dis [ih i, ih (i + 2 ^ n), dis_nat (n := 2) (meas_below j (i + 2 ^ n)) (by grind [below])]
theorem meas_gslow (j) : Measurable (gslow · j) := by
  have := (measurable_from_prod_countable_left (mγ := ⊤) (f := fun p => if p.2 < 2^^44 ∧ below p.1 j p.2 = 0 ∧ below p.1 j (p.2 + 1) = 1 then p.2 else 0)
    fun g => .ite (measurableSet_setOf.2 (by dsimp; fun_prop)) measurable_const measurable_const).comp (measurable_id.prodMk (dis_bis j 44 0).meas)
  --> this : Measurable ((fun p => if p.2 < 17592186044416 ∧ below p.1 j p.2 = 0 ∧ below p.1 j (p.2 + 1) = 1 then p.2 else 0) ∘ fun a => (id a, bis a j 0 44))
  simpa only [comp_def, gslow, id] using this
theorem rnd_lt (d j) : rnd d j < 2^^63 := by rw [rnd]; /-> ⊢ randint d (j % 4294967296) 9223372036854775808 < 9223372036854775808 -/ exact randint_lt _ _ (by simp)
theorem dis_rnd : Dis rnd := dis_pi (dis_ri · 2^^63) 2^^32 fun _ _ h => funext fun _ => by rw [rnd, rnd, h _ (by omega)]
theorem gau_mod (d j) : gau d (j % 2 ^ 32) = gau d j := by simp [gau, rnd]
theorem dis_gau : Dis gau := by
  have : Dis fun d j => gslow d (j % 4294967296) :=
    dis_pi (fun j => dis_nat (n := 2 ^ 44) (meas_gslow j) (by grind [gslow])) (2 ^ 32) fun _ _ h => funext fun _ => h _ (by omega)
  unfold gau; dis [dis_rnd, this]
  --> d✝ e✝ : Draw
  --> h✝ : rnd d✝ = rnd e✝ ∧ ((fun j => gslow d✝ (j % 4294967296)) = fun j => gslow e✝ (j % 4294967296)) ∧ True
  --> ⊢ (long)
  rename_i h; /-> h : rnd d✝ = rnd e✝ ∧ ((fun j => gslow d✝ (j % 4294967296)) = fun j => gslow e✝ (j % 4294967296)) ∧ True  ⊢ (long) -/ simp only [congrFun h.2.1]
theorem Dis.pt {α : Type} {f : Draw → α} (h : Dis f) : Dis fun d i => f (Chance.part d (i % 2^^32)) := dis_pi h.part (2 ^ 32) fun _ _ h => funext fun _ => h _ (by omega)

theorem piece_ok {x0 x1 f : ℕ} {u w} {P : ℝ → Prop} (k : x0 ≤ x1 ∧ x1 ≤ 2^^43 ∧ gerr x0 x1 u w < 0) (l : f ≤ 2^^30)
    (h : ∀ z, P z → |cdf γ1 z - u - w * f / 2 ^ 30| ≤ w / 2 ^ 27) : x0 + (x1 - x0) * f / 2^^30 ≤ 2 ^ 43 ∧
    ∀ z, P z → |(x0 + (x1 - x0) * f / 2^^30 : ℕ) - 2 ^ 43 - 2 ^ 40 * z| ≤ 4 := by
  obtain ⟨x, y, k⟩ := k
  --> x : x0 ≤ x1;  y : x1 ≤ 8796093022208;  k : gerr x0 x1 u w < 0
  refine ⟨by grw [l, Nat.mul_div_cancel _ (by simp), Nat.add_sub_of_le x, y]; simp, fun z hz => ?_⟩
  --> z : ℝ;  hz : P z
  have q := fl ((x1 - x0) * f) (2 ^ 30)
  --> q : |↑((x1 - x0) * f / 2 ^ 30) - ↑((x1 - x0) * f) / ↑(2 ^ 30)| ≤ 1
  push_cast [x] at q
  --> q : |↑((x1 - x0) * f / 1073741824) - (↑x1 - ↑x0) * ↑f / 1073741824| ≤ 1
  abl [q, gerr_ok (t := f / 2 ^ 30 - 1 / 2) (z := z) k x (by abl [cn f, cl l]) (by abl [h z hz])]

variable (hF : Facts)
include hF
theorem ghalf_ok {h} (l : 2 ^ 46 ≤ h) (u : h < 2 ^ 62) : ghalf h ≤ 2 ^ 43 ∧
    ∀ z, h ≤ 2 ^ 63 * cdf γ1 z ∧ 2 ^ 63 * cdf γ1 z ≤ h + 1 → |ghalf h - 2 ^ 43 - 2 ^ 40 * z| ≤ 4 := by
  have k (b x) (y : 0 < b) := (hF.1.1 b x).resolve_left y.ne'
  --> k : ∀ b < 8192, 0 < b → gok b = 1
  simp only [gok, is_one, ite_one] at k
  simp only [ghalf_, gtail_]; generalize hq : ite (h < 2^^58) _ h = q; split_ifs with c
  --> q : ℕ;  hq : (if h < 288230376151711744 then h * 16 + 4611686018427387904 else h) = q
  --> c : h < 18014398509481984  ⊢ (long)
  · clear hq; obtain ⟨n0, n1, k⟩ := (k (h / 2^^46) (by omega) (by omega)).1.resolve_left (by omega)
    --> n0 : 0 < gtop (h / 70368744177664) % 1048576;  n1 : gtop (h / 70368744177664) % 1048576 ≤ 262144
    --> ⊢ (long)
    have e := h.div_add_mod 2^^46; have m := h.mod_lt (om 0 < 2^^46)
    --> e : 70368744177664 * (h / 70368744177664) + h % 70368744177664 = h
    --> m : h % 70368744177664 < 70368744177664  ⊢ (long)
    generalize h / _ = b, h % _ = r, gtop _ % _ = n, gtop _ / _ = s at n0 n1 k e m ⊢
    --> b r n s : ℕ;  n0 : 0 < n;  n1 : n ≤ 262144
    --> k : ∀ i < n, gx (s + i) ≤ gx (s + i + 1) ∧ gx (s + i + 1) ≤ 8796093022208 ∧ gerr (gx (s + i)) (gx (s + i + 1)) ((↑b + ↑i / ↑n) / 131072) (1 / ↑n / 131072) < 0
    --> e : 70368744177664 * b + r = h;  m : r < 70368744177664
    --> ⊢ gx (s + r * n / 70368744177664) + (gx (s + r * n / 70368744177664 + 1) - gx (s + r * n / 70368744177664)) * (r * n % 70368744177664 / 65536) / 1073741824 ≤ 2 ^ 43 ∧ ∀ (z : ℝ), … → |↑(gx (s + r * n / 70368744177664) + (gx (s + r * n / 70368744177664 + 1) - gx (s + r * n / 70368744177664)) * (r * n % 70368744177664 / 65536) / 1073741824) - 2 ^ 43 - 2 ^ 40 * z| ≤ 4
    refine piece_ok (k _ (Nat.div_lt_of_lt_mul (by gcongr))) (by omega) fun z hz => ?_
    --> z : ℝ;  hz : ↑h ≤ 2 ^ 63 * ↑(cdf γ1) z ∧ 2 ^ 63 * ↑(cdf γ1) z ≤ ↑h + 1
    --> ⊢ |↑(cdf γ1) z - (↑b + ↑(r * n / 70368744177664) / ↑n) / 131072 - 1 / ↑n / 131072 * ↑(r * n % 70368744177664 / 65536) / 2 ^ 30| ≤ 1 / ↑n / 131072 / 2 ^ 27
    generalize hi : r * n / _ = i, hf : r * n % _ / _ = f
    --> i f : ℕ;  hi : r * n / 70368744177664 = i;  hf : r * n % 70368744177664 / 65536 = f
    --> ⊢ |↑(cdf γ1) z - (↑b + ↑i / ↑n) / 131072 - 1 / ↑n / 131072 * ↑f / 2 ^ 30| ≤ 1 / ↑n / 131072 / 2 ^ 27
    push_cast [← e] at hz
    --> hz : 70368744177664 * ↑b + ↑r ≤ 2 ^ 63 * ↑(cdf γ1) z ∧ 2 ^ 63 * ↑(cdf γ1) z ≤ 70368744177664 * ↑b + ↑r + 1
    rw [abs_le]; field_simp
    --> ⊢ -2 ^ 3 ≤ 2 ^ 30 * (↑n * 131072 * ↑(cdf γ1) z - (↑n * ↑b + ↑i)) - ↑f ∧ 2 ^ 30 * (↑n * 131072 * ↑(cdf γ1) z - (↑n * ↑b + ↑i)) - ↑f ≤ 2 ^ 3
    abl [mul_le_mul_of_nonneg_left hz.1 (cn n), mul_le_mul_of_nonneg_left hz.2 (cn n), cl n1,
      cl (om i * 2 ^ 46 + f * 2 ^ 16 ≤ r * n), cl (om r * n ≤ i * 2 ^ 46 + (f + 1) * 2 ^ 16)]
  --> q : ℕ;  hq : (if h < 288230376151711744 then h * 16 + 4611686018427387904 else h) = q
  --> c : ¬h < 18014398509481984  ⊢ (long)
  obtain ⟨a, b, e⟩ : q / 2^^50 < 8192 ∧ 256 ≤ q / 2^^50 % 4096 ∧ q / 2^^50 % 4096 * 2^^50 + q % 2^^50 = if q / 2^^50 < 4096 then h else h * 16 := by clear * - hq c u; grind
  clear hq
  replace k := ((k _ a (by omega)).2 (q % 2^^50 / 2^^40) (by clear * -; omega)).resolve_left b.not_gt
  simp only [gq] at k
  have d {n} (a) (h : 0 < n := by simp) := And.intro (congrArg (Nat.cast (R := ℝ)) (Nat.div_add_mod a n)) (an _ (a.mod_lt h).le)
  --> d : ∀ {n : ℕ} (a : ℕ), autoParam (0 < n) ghalf_ok._auto_1_16 → ↑(n * (a / n) + a % n) = ↑a ∧ |↑(a % n)| ≤ ↑n
  --> ⊢ (long)
  refine piece_ok k (by grw [Nat.mod_lt] <;> simp) fun z hz => ?_
  --> z : ℝ;  hz : ↑h ≤ 2 ^ 63 * ↑(cdf γ1) z ∧ 2 ^ 63 * ↑(cdf γ1) z ≤ ↑h + 1
  --> ⊢ |↑(cdf γ1) z - ↑(q / 1125899906842624 % 4096 * 1024 + q % 1125899906842624 / 1099511627776) / ↑(if q / 1125899906842624 < 4096 then 8388608 else 134217728) - 1 / ↑(if q / 1125899906842624 < 4096 then 8388608 else 134217728) * ↑(q % 1125899906842624 % 1099511627776 / 1024) / 2 ^ 30| ≤ 1 / ↑(if q / 1125899906842624 < 4096 then 8388608 else 134217728) / 2 ^ 27
  split_ifs at e ⊢ <;> abl [hz, cl e.le, cl e.ge, d (n := 2^^40) (q % 2^^50), fl (q % 2^^50 % 2^^40) 1024]

theorem gau_le (d j) : gau d j ≤ 2 ^ 44 := by
  have := rnd_lt d j
  --> this : rnd d j < 9223372036854775808
  simp only [gau, gslow]
  split_ifs with h <;> try omega
  --> h : ¬min (rnd d j) (9223372036854775807 - rnd d j) < 70368744177664
  --> ⊢ ghalf (min (rnd d j) (9223372036854775807 - rnd d j)) + rnd d j / 4611686018427387904 * (17592186044416 - 2 * ghalf (min (rnd d j) (9223372036854775807 - rnd d j))) ≤ 2 ^ 44
  have := (ghalf_ok hF (not_lt.1 h) (by omega)).1
  --> this : ghalf (min (rnd d j) (9223372036854775807 - rnd d j)) ≤ 2 ^ 43
  obtain e | e := om rnd d j / 4611686018427387904 = 0 ∨ rnd d j / 4611686018427387904 = 1 <;> rw [e] <;> omega

def GOK (g : ℕ) (z : ℝ) := g ≠ 0 ∨ |z| < 8 → |g - 2 ^ 43 - 2 ^ 40 * z| ≤ 4

theorem gau_ok {d j z} (h : cdf γ1 z = uniform d (j % 4294967296)) : GOK (gau d j) z := by
  simp only [GOK, gau]
  split_ifs with c
  --> c : min (rnd d j) (9223372036854775807 - rnd d j) < 70368744177664
  --> ⊢ gslow d (j % 4294967296) ≠ 0 ∨ |z| < 8 → |↑(gslow d (j % 4294967296)) - 2 ^ 43 - 2 ^ 40 * z| ≤ 4
  · clear c; generalize j % _ = j at *
    --> h : ↑(cdf γ1) z = uniform d j  ⊢ gslow d j ≠ 0 ∨ |z| < 8 → |↑(gslow d j) - 2 ^ 43 - 2 ^ 40 * z| ≤ 4
    have b (i : _) : below d j i = if z ≤ i / 1099511627776 - 8 then 1 else 0 := by simp only [below, Phi_eq, ← h, cdf_mono.le_iff_le]
    have k (n : _) : ∀ i, below d j i = 0 → below d j (i + 2 ^ n) = 1 → bis d j i n < i + 2 ^ n ∧ below d j (bis d j i n) = 0 ∧ below d j (bis d j i n + 1) = 1 := by
      induction n with (intro i; rw [bis]) | zero => simp +contextual | succ n ih =>
      --> ih : ∀ (i : ℕ), below d j i = 0 → below d j (i + 2 ^ n) = 1 → bis d j i n < i + 2 ^ n ∧ below d j (bis d j i n) = 0 ∧ below d j (bis d j i n + 1) = 1
      --> i : ℕ  ⊢ (long)
      have h1 := ih i; have h2 := ih (i + 2 ^ n); have h3 := b (i + 2 ^ n)
      --> h1 : below d j i = 0 → below d j (i + 2 ^ n) = 1 → bis d j i n < i + 2 ^ n ∧ below d j (bis d j i n) = 0 ∧ below d j (bis d j i n + 1) = 1
      --> h2 : below d j (i + 2 ^ n) = 0 → below d j (i + 2 ^ n + 2 ^ n) = 1 → bis d j (i + 2 ^ n) n < i + 2 ^ n + 2 ^ n ∧ below d j (bis d j (i + 2 ^ n) n) = 0 ∧ below d j (bis d j (i + 2 ^ n) n + 1) = 1
      --> h3 : below d j (i + 2 ^ n) = if z ≤ ↑(i + 2 ^ n) / 1099511627776 - 8 then 1 else 0  ⊢ (long)
      clear * - h1 h2 h3; grind
    simp only [gslow]
    --> ⊢ (if bis d j 0 44 < 17592186044416 ∧ below d j (bis d j 0 44) = 0 ∧ below d j (bis d j 0 44 + 1) = 1 then bis d j 0 44 else 0) ≠ 0 ∨ |z| < 8 → |↑(if bis d j 0 44 < 17592186044416 ∧ below d j (bis d j 0 44) = 0 ∧ below d j (bis d j 0 44 + 1) = 1 then bis d j 0 44 else 0) - 2 ^ 43 - 2 ^ 40 * z| ≤ 4
    split_ifs with e
    --> e : bis d j 0 44 < 17592186044416 ∧ below d j (bis d j 0 44) = 0 ∧ below d j (bis d j 0 44 + 1) = 1
    --> ⊢ bis d j 0 44 ≠ 0 ∨ |z| < 8 → |↑(bis d j 0 44) - 2 ^ 43 - 2 ^ 40 * z| ≤ 4
    · simp [b] at e; intro; /-> e : bis d j 0 44 < 17592186044416 ∧ ↑(bis d j 0 44) / 1099511627776 - 8 < z ∧ z ≤ (↑(bis d j 0 44) + 1) / 1099511627776 - 8;  a✝ : bis d j 0 44 ≠ 0 ∨ |z| < 8 -/ abl [e.2]
    --> e : ¬(bis d j 0 44 < 17592186044416 ∧ below d j (bis d j 0 44) = 0 ∧ below d j (bis d j 0 44 + 1) = 1)
    --> ⊢ 0 ≠ 0 ∨ |z| < 8 → |↑0 - 2 ^ 43 - 2 ^ 40 * z| ≤ 4
    · rintro (x | x); /-> x : 0 ≠ 0 -/ simp at x
      --> x : |z| < 8
      rw [abs_lt] at x
      --> x : -8 < z ∧ z < 8
      have := k 44 0 (by simp [b, x]) (by simp [b]; linarith); /-> this : bis d j 0 44 < 0 + 2 ^ 44 ∧ below d j (bis d j 0 44) = 0 ∧ below d j (bis d j 0 44 + 1) = 1 -/ omega
  --> c : ¬min (rnd d j) (9223372036854775807 - rnd d j) < 70368744177664
  --> ⊢ ghalf (min (rnd d j) (9223372036854775807 - rnd d j)) + rnd d j / 4611686018427387904 * (17592186044416 - 2 * ghalf (min (rnd d j) (9223372036854775807 - rnd d j))) ≠ 0 ∨ |z| < 8 → |↑(ghalf (min (rnd d j) (9223372036854775807 - rnd d j)) + rnd d j / 4611686018427387904 * (17592186044416 - 2 * ghalf (min (rnd d j) (9223372036854775807 - rnd d j)))) - 2 ^ 43 - 2 ^ 40 * z| ≤ 4
  have := rnd_lt d j
  --> this : rnd d j < 9223372036854775808
  obtain ⟨l, k⟩ := ghalf_ok hF (not_lt.1 c) (by omega)
  --> l : ghalf (min (rnd d j) (9223372036854775807 - rnd d j)) ≤ 2 ^ 43
  --> k : ∀ (z : ℝ), ↑(min (rnd d j) (9223372036854775807 - rnd d j)) ≤ 2 ^ 63 * ↑(cdf γ1) z ∧ 2 ^ 63 * ↑(cdf γ1) z ≤ ↑(min (rnd d j) (9223372036854775807 - rnd d j)) + 1 → |↑(ghalf (min (rnd d j) (9223372036854775807 - rnd d j))) - 2 ^ 43 - 2 ^ 40 * z| ≤ 4
  have q := (qn_eq (n := 2^^63) (u := d ([], j % 2^^32)) (by simp) (h.ge.trans_lt (cdf_lt z)) (rnd d j)).1 (by rw [rnd, randint, qn, uniform])
  --> q : ↑(rnd d j) / ↑9223372036854775808 ≤ ↑(d ([], j % 4294967296)) ∧ ↑(d ([], j % 4294967296)) < (↑(rnd d j) + 1) / ↑9223372036854775808
  rw [← uniform, ← h] at q
  --> q : ↑(rnd d j) / ↑9223372036854775808 ≤ ↑(cdf γ1) z ∧ ↑(cdf γ1) z < (↑(rnd d j) + 1) / ↑9223372036854775808
  generalize ghalf _ = g at *
  --> g : ℕ;  l : g ≤ 2 ^ 43;  k : ∀ (z : ℝ), … → |↑g - 2 ^ 43 - 2 ^ 40 * z| ≤ 4
  --> ⊢ g + rnd d j / 4611686018427387904 * (17592186044416 - 2 * g) ≠ 0 ∨ |z| < 8 → |↑(g + rnd d j / 4611686018427387904 * (17592186044416 - 2 * g)) - 2 ^ 43 - 2 ^ 40 * z| ≤ 4
  generalize rnd d j = r at *
  --> r : ℕ;  c : ¬min r (9223372036854775807 - r) < 70368744177664;  this : r < 9223372036854775808
  --> q : ↑r / ↑9223372036854775808 ≤ ↑(cdf γ1) z ∧ ↑(cdf γ1) z < (↑r + 1) / ↑9223372036854775808
  --> k : ∀ (z : ℝ), ↑(min r (9223372036854775807 - r)) ≤ 2 ^ 63 * ↑(cdf γ1) z ∧ 2 ^ 63 * ↑(cdf γ1) z ≤ ↑(min r (9223372036854775807 - r)) + 1 → |↑g - 2 ^ 43 - 2 ^ 40 * z| ≤ 4
  --> ⊢ g + r / 4611686018427387904 * (17592186044416 - 2 * g) ≠ 0 ∨ |z| < 8 → |↑(g + r / 4611686018427387904 * (17592186044416 - 2 * g)) - 2 ^ 43 - 2 ^ 40 * z| ≤ 4
  rintro -
  --> ⊢ |↑(g + r / 4611686018427387904 * (17592186044416 - 2 * g)) - 2 ^ 43 - 2 ^ 40 * z| ≤ 4
  obtain e | e := om r / 4611686018427387904 = 0 ∨ r / 4611686018427387904 = 1
  --> e : r / 4611686018427387904 = 0
  · rw [min_eq_left (by omega)] at k; rw [e]; /-> k : ∀ (z : ℝ), ↑r ≤ 2 ^ 63 * ↑(cdf γ1) z ∧ 2 ^ 63 * ↑(cdf γ1) z ≤ ↑r + 1 → |↑g - 2 ^ 43 - 2 ^ 40 * z| ≤ 4  ⊢ |↑(g + 0 * (17592186044416 - 2 * g)) - 2 ^ 43 - 2 ^ 40 * z| ≤ 4 -/ abl [k z (by abl [q])]
  --> e : r / 4611686018427387904 = 1
  · rw [min_eq_right (by omega), Nat.cast_sub (by omega)] at k
    --> k : ∀ (z : ℝ), ↑9223372036854775807 - ↑r ≤ 2 ^ 63 * ↑(cdf γ1) z ∧ 2 ^ 63 * ↑(cdf γ1) z ≤ ↑9223372036854775807 - ↑r + 1 → |↑g - 2 ^ 43 - 2 ^ 40 * z| ≤ 4
    rw [e, one_mul, Nat.cast_add, Nat.cast_sub (by omega)]; /-> ⊢ |↑g + (↑17592186044416 - ↑(2 * g)) - 2 ^ 43 - 2 ^ 40 * z| ≤ 4 -/ abl [k (-z) (by abl [q, cdf_neg z])]

theorem exists_xi : ∃ ξ : Draw → ℕ → ℝ, MP ξ law (γ ℕ) ∧ ∀ d j, GOK (gau d j) (ξ d (j % 2 ^ 32)) := by
  classical
  obtain ⟨q, m, a⟩ := exists_quantile
  --> q : UI → ℝ;  m : MeasurePreserving q ℙ γ1;  a : ∀ᵐ (u : UI), ↑(cdf γ1) (q u) = ↑u
  have p := (iid_map m).comp mp_own
  --> p : MeasurePreserving ((fun x i => q (x i)) ∘ fun d j => d ([], j)) law (iid ℕ γ1)
  have g (j : _) := (dis_gau.map (· j)).meas
  --> g : ∀ (j : ℕ), Measurable fun d => gau d j
  have := m.1
  --> this : Measurable q
  refine ⟨fun d => if ∀ j, GOK (gau d j) (q (d ([], j % 2 ^ 32))) then fun j => q (d ([], j)) else fun j => gau d j / 2 ^ 40 - 8,
    ⟨.ite (measurableSet_setOf.2 (by unfold GOK Ne; fun_prop)) p.1 (by fun_prop), .trans (Measure.map_congr ?_) p.2⟩, fun d j => ?_⟩
  --> ⊢ (fun d => if ∀ (j : ℕ), GOK (gau d j) (q (d ([], j % 2 ^ 32))) then fun j => q (d ([], j)) else fun j => ↑(gau d j) / 2 ^ 40 - 8) =ᵐ[law] (fun x i => q (x i)) ∘ fun d j => d ([], j)
  · exact (ae_all_iff.2 fun j => (mp_uni j).quasiMeasurePreserving.ae a).mono fun d h => if_pos fun j => gau_ok hF (h _)
  --> d : Draw;  j : ℕ
  --> ⊢ GOK (gau d j) ((fun d => if ∀ (j : ℕ), GOK (gau d j) (q (d ([], j % 2 ^ 32))) then fun j => q (d ([], j)) else fun j => ↑(gau d j) / 2 ^ 40 - 8) d (j % 2 ^ 32))
  · dsimp only; split_ifs with h
    --> h : ∀ (j : ℕ), GOK (gau d j) (q (d ([], j % 2 ^ 32)))
    --> ⊢ GOK (gau d j) ((fun j => q (d ([], j))) (j % 2 ^ 32))
    exacts [h j, fun _ => by simp only [gau_mod]; /-> h : ¬∀ (j : ℕ), GOK (gau d j) (q (d ([], j % 2 ^ 32)));  x✝ : gau d j ≠ 0 ∨ |(fun j => ↑(gau d j) / 2 ^ 40 - 8) (j % 2 ^ 32)| < 8  ⊢ |↑(gau d j) - 2 ^ 43 - 2 ^ 40 * (↑(gau d j) / 2 ^ 40 - 8)| ≤ 4 -/ abl []]

theorem ex_ok (z) : |ex z - 2 ^ 52 * exp (-(z / 2 ^ 40))| ≤ 2 ^ 20 * exp (-(z / 2 ^ 40)) + 2 ^ 11 := by
  simp only [ex_, min_def']
  --> ⊢ |↑(etab (if 32768 ≤ z / 1073741824 then 32768 else z / 1073741824) - etab (if 32768 ≤ z / 1073741824 then 32768 else z / 1073741824) / 1048576 * (z % 1073741824 - z % 1073741824 * (z % 1073741824) / 2199023255552) / 1048576) - 2 ^ 52 * rexp (-(↑z / 2 ^ 40))| ≤ …
  split_ifs with h
  --> h : 32768 ≤ z / 1073741824
  --> ⊢ |↑(etab 32768 - etab 32768 / 1048576 * … / 1048576) - 2 ^ 52 * rexp (-(↑z / 2 ^ 40))| ≤ …
  · have : exp (-(z / 2 ^ 40)) ≤ exp (-1) ^ 32 := by rw [← exp_nat_mul, exp_le_exp]; /-> ⊢ -(↑z / 2 ^ 40) ≤ ↑32 * -1 -/ abl [cl (om 2 ^ 45 ≤ z)]
    grw [exp_neg_one_lt_d9] at this
    --> this : rexp (-(↑z / 2 ^ 40)) < 0.3678794412 ^ 32
    rw [hF.1.2.1, Nat.zero_sub]; /-> ⊢ |↑0 - 2 ^ 52 * rexp (-(↑z / 2 ^ 40))| ≤ 2 ^ 20 * rexp (-(↑z / 2 ^ 40)) + 2 ^ 11 -/ abl [this, exp_pos (-(z / 2 ^ 40))]
  --> h : ¬32768 ≤ z / 1073741824
  --> ⊢ |↑(etab (z / 1073741824) - etab (z / 1073741824) / 1048576 * … / 1048576) - 2 ^ 52 * rexp (-(↑z / 2 ^ 40))| ≤ …
  have k := hF.1.2.2 _ (not_le.1 h)
  --> k : |↑(etab (z / 1073741824)) - 4503599627370496 * rexp (-(↑(z / 1073741824) / 1024))| ≤ 1
  have e := z.div_add_mod 1073741824
  --> e : 1073741824 * (z / 1073741824) + z % 1073741824 = z
  have m := om z % 1073741824 ≤ 2 ^ 30
  --> m : z % 1073741824 ≤ 2 ^ 30
  generalize z / _ = i, z % _ = t, etab _ = E at e m k ⊢
  --> i t E : ℕ;  e : 1073741824 * i + t = z;  m : t ≤ 2 ^ 30
  --> k : |↑E - 4503599627370496 * rexp (-(↑i / 1024))| ≤ 1
  --> ⊢ |↑(E - E / 1048576 * (t - t * t / 2199023255552) / 1048576) - 2 ^ 52 * rexp (-(↑z / 2 ^ 40))| ≤ …
  rw [show -(z / 2 ^ 40 : ℝ) = -(i / 1024) + -(t / 2 ^ 40) by push_cast [← e]; ring, exp_add]
  --> ⊢ |… - 2 ^ 52 * (rexp (-(↑i / 1024)) * rexp (-(↑t / 2 ^ 40)))| ≤ 2 ^ 20 * (rexp (-(↑i / 1024)) * rexp (-(↑t / 2 ^ 40))) + 2 ^ 11
  have τ : |-(t / 2 ^ 40 : ℝ)| ≤ 1 / 1024 := by abl [an _ m]
  have b := exp_bound (τ.trans (by norm_num)) (n := 3) (by simp)
  --> b : |rexp (-(↑t / 2 ^ 40)) - ∑ m ∈ range 3, (-(↑t / 2 ^ 40)) ^ m / ↑m.factorial| ≤ |(-(↑t / 2 ^ 40))| ^ 3 * (↑(Nat.succ 3) / (↑(Nat.factorial 3) * ↑3))
  grw [τ] at b
  --> b : … ≤ (1 / 1024) ^ 3 * …
  have l : t * t / 2199023255552 ≤ t := Nat.div_le_of_le_mul (by gcongr; /-> ⊢ t ≤ 2199023255552 -/ omega)
  have c := an _ ((t.sub_le (t * t / 2199023255552)).trans m)
  --> c : |↑(t - t * t / 2199023255552)| ≤ ↑(2 ^ 30)
  have f := fl (E / 1048576 * (t - t * t / 2199023255552)) 1048576
  --> f : |↑(E / 1048576 * (t - t * t / 2199023255552) / 1048576) - ↑(E / 1048576 * (t - t * t / 2199023255552)) / ↑1048576| ≤ 1
  rw [Nat.cast_sub (by grw [Nat.sub_le, m]; /-> ⊢ E / 1048576 * 2 ^ 30 / 1048576 ≤ E -/ omega)]
  --> ⊢ |↑E - ↑(… / 1048576) - …| ≤ …
  simp only [sum_range_succ, sum_range_zero, Nat.factorial] at b
  --> b : |rexp (-(↑t / 2 ^ 40)) - (0 + (-(↑t / 2 ^ 40)) ^ 0 / ↑1 + (-(↑t / 2 ^ 40)) ^ 1 / ↑(Nat.succ 0 * 1) + (-(↑t / 2 ^ 40)) ^ 2 / ↑(Nat.succ 1 * (Nat.succ 0 * 1)))| ≤ (1 / 1024) ^ 3 * (↑(Nat.succ 3) / (↑(Nat.succ 2 * (Nat.succ 1 * (Nat.succ 0 * 1))) * ↑3))
  push_cast [l] at c f
  --> c : |↑t - ↑(t * t / 2199023255552)| ≤ 1073741824
  --> f : |… - ↑(E / 1048576) * (↑t - ↑(t * t / 2199023255552)) / 1048576| ≤ 1
  have A := (abs_exp (-(i / 1024))).le
  --> A : |rexp (-(↑i / 1024))| ≤ rexp (-(↑i / 1024))
  abl [k, f, am k c, am (fl E (2 ^ 20)) c, am A (fl (t * t) (2 ^ 41)), am A b, am A τ, mul_le_mul_of_nonneg_left (add_one_le_exp (-(t / 2 ^ 40))) (exp_nonneg (-(i / 1024)))]

end T
end
end

section -- L.Tab


/-! The signatures, their tables, and the ideal fields. -/
hdr
open Chance Numerics
def sgn (i : ℕ) : ℝ := if i % 2 = 0 then 1 else -1
@[simp] theorem abs_sgn (i) : |sgn i| = 1 := by grind [sgn]
def cc (r : ℕ) (i : Fin 256) : ℝ := ∑ e ∈ range (ptr (r + 1) - ptr r) ×ˢ range 4,
  let x := ent ((ptr r + e.1) * 4 + e.2); if .ofNat _ (x / 2) = i then (x / 512 : ℕ) * sgn x else 0
macro "MV" T:term:max b:term:max r:term:max : term => `(∑ e ∈ range (ptr ($r + 1) - ptr $r),
  let f u := ent ((ptr $r + e) * 4 + u) / 512 * $T ($b + ent ((ptr $r + e) * 4 + u) % 512); f 0 + f 1 + f 2 + f 3)

theorem cc_le {r} (h : cabs r < 2^^15) : ∑ i, |cc r i| ≤ 32767 := by
  refine le_trans ?_ (cl (om cabs r ≤ 32767))
  --> ⊢ ∑ i, |cc r i| ≤ ↑(cabs r)
  unfold cc; grw [abs_sum_le_sum_abs, sum_comm]
  --> ⊢ ∑ y ∈ range (ptr (r + 1) - ptr r) ×ˢ range 4, ∑ x, |have x_1 := ent ((ptr r + y.1) * 4 + y.2); if Fin.ofNat 256 (x_1 / 2) = x then ↑(x_1 / 512) * sgn x_1 else 0| ≤ ↑(cabs r)
  simp [apply_ite abs, cabs_, mv0_, sum_product, sum_range_succ]

theorem flip_ok {u B : ℕ} (i) (h : u ≤ B) : ((if i % 2 = 0 then u else B - u : ℕ) : ℝ) = B / 2 + sgn i * (u - B / 2) := by
  unfold sgn; /-> ⊢ ↑(if i % 2 = 0 then u else B - u) = ↑B / 2 + (if i % 2 = 0 then 1 else -1) * (↑u - ↑B / 2) -/ split_ifs <;> push_cast [h] <;> ring

theorem smv_ok {b r x B B1} (t u : ℕ → ℕ) (e : x = B1 + MV t b r - B * cabs r) (h : cabs r < 2^^15)
    (hT : ∀ i < 512, t (b + i) = if i % 2 = 0 then u (i / 2) else 2 * B - u (i / 2)) (hu : ∀ i < 256, u i ≤ 2 * B)
    (hB : B1 = B * 2^^15 := by simp) : x ≤ 65535 * B ∧ x = B1 + ∑ i, cc r i * (u i - B) := by
  refine (and_iff_right_of_imp fun k => ?_).2 ?_
  --> k : ↑x = ↑B1 + ∑ i, cc r i * (↑(u ↑i) - ↑B)  ⊢ x ≤ 65535 * B
  · rify at hB ⊢; /-> hB : ↑B1 = ↑B * 32768  ⊢ ↑x ≤ 65535 * ↑B -/ abl [k, hB, adot (cc_le h) fun i => show |(u i : ℝ) - B| ≤ B by abl [cn (u i), cl (hu i i.2)]]
  --> ⊢ ↑x = ↑B1 + ∑ i, cc r i * (↑(u ↑i) - ↑B)
  have (x : _) : t (b + x % 512) = B + sgn x * (u (x / 2 % 256) - B) := by
    rw [hT _ (by omega), flip_ok _ (hu _ (by omega)), om x % 512 / 2 = x / 2 % 256]; /-> ⊢ ↑(2 * B) / 2 + sgn (x % 512) * (↑(u (x / 2 % 256)) - ↑(2 * B) / 2) = ↑B + sgn x * (↑(u (x / 2 % 256)) - ↑B) -/ simp [sgn]
  simp only [cc, sum_mul]
  --> ⊢ ↑x = ↑B1 + ∑ x, ∑ i ∈ range (ptr (r + 1) - ptr r) ×ˢ range 4, (if Fin.ofNat 256 (ent ((ptr r + i.1) * 4 + i.2) / 2) = x then ↑(ent ((ptr r + i.1) * 4 + i.2) / 512) * sgn (ent ((ptr r + i.1) * 4 + i.2)) else 0) * (↑(u ↑x) - ↑B)
  rw [e, Nat.cast_sub (by grw [h]; omega), sum_comm, Nat.cast_add, add_sub_assoc]
  --> ⊢ ↑B1 + (↑(∑ e ∈ range (ptr (r + 1) - ptr r), let f := fun u => ent ((ptr r + e) * 4 + u) / 512 * t (b + ent ((ptr r + e) * 4 + u) % 512); f 0 + f 1 + f 2 + f 3) - ↑(B * cabs r)) = ↑B1 + ∑ y ∈ …, ∑ x, (if Fin.ofNat 256 (ent ((ptr r + y.1) * 4 + y.2) / 2) = x then ↑(ent ((ptr r + y.1) * 4 + y.2) / 512) * sgn (ent ((ptr r + y.1) * 4 + y.2)) else 0) * (↑(u ↑x) - ↑B)
  simp [cabs_, mv0_, sum_product, sum_range_succ, this, mul_sum]
  rw [← sum_sub_distrib]; scongr e he; /-> e : ℕ;  he : e ∈ range (ptr (r + 1) - ptr r)  ⊢ (long) -/ ring

theorem CD_ok {r} (h : cabs r < 2^^15) (i : Fin 256) : CD (r * 256 + i) ≤ 65535 ∧ CD (r * 256 + i) = 2^^15 + cc r i := by
  have e := CD_ (r * 256 + i)
  --> e : CD (r * 256 + ↑i) = 32768 + mv1 (ptr ((r * 256 + ↑i) / 256)) (ptr ((r * 256 + ↑i) / 256 + 1)) ((r * 256 + ↑i) % 256 * 512) - 1 * cabs ((r * 256 + ↑i) / 256)
  rw [div_lo i.2, mod_lo i.2, mv1_] at e
  --> e : CD (r * 256 + ↑i) = (32768 + have grp := fun q => have x0 := ent (q * 4 + 0); have x1 := ent (q * 4 + 1); have x2 := ent (q * 4 + 2); have x3 := ent (q * 4 + 3); x0 / 512 * eye (↑i * 512 + x0 % 512) + x1 / 512 * eye (↑i * 512 + x1 % 512) + x2 / 512 * eye (↑i * 512 + x2 % 512) + x3 / 512 * eye (↑i * 512 + x3 % 512); ∑ e_1 ∈ range (ptr (r + 1) - ptr r), grp (ptr r + e_1)) - 1 * cabs r
  simpa [ite_sub, Fin.val_inj, show (2 - 1 : ℝ) = 1 by ring] using smv_ok eye (fun j => if i.1 = j then 2 else 1) e h
    (fun j l => by rw [eye, div_lo l, mod_lo l, om (i * 512 + j) % 2 = j % 2]) (by grind)

theorem cdot_ok {r s} (h : cabs r < 2^^15) (k : cabs s < 2^^15) : cdot r s ≤ 2^^31 ∧ cdot r s = 2^^30 + cc r ⬝ᵥ cc s := by
  have := smv_ok CD2 (fun j => CD (s * 256 + j)) (mv3_ .. ▸ cdot_ r s) h
    (fun j l => by rw [CD2, om (s * 512 + j) % 2 = j % 2, om (s * 512 + j) / 2 = s * 256 + j / 2]) fun i l => (CD_ok k ⟨i, l⟩).1.trans (by simp)
  --> this : cdot r s ≤ 65535 * 32768 ∧ ↑(cdot r s) = ↑1073741824 + ∑ i, cc r i * (↑(CD (s * 256 + ↑i)) - ↑32768)
  exact ⟨by omega, by simp [this.2, CD_ok k, dotProduct]⟩

def hv (m sh : ℕ) (i : Fin 256) := -sgn (had ((sh + probe m) % 256 * 256 + i))
theorem HT_ok {k a} (l : a < 512) (h : cabs (k * 512 + a) < 2^^15) (m sh) : HT ((k * 256 + (sh + probe m) % 256) * 512 + a) ≤ 65535 ∧
    HT ((k * 256 + (sh + probe m) % 256) * 512 + a) = 2^^15 + cc (k * 512 + a) ⬝ᵥ hv m sh := by
  unfold hv
  --> ⊢ … ∧ … = 32768 + cc (k * 512 + a) ⬝ᵥ fun i => -sgn (had ((sh + probe m) % 256 * 256 + ↑i))
  have := om (sh + probe m) % 256 < 256
  --> this : (sh + probe m) % 256 < 256
  generalize _ % 256 = s at *
  --> s : ℕ;  this : s < 256
  --> ⊢ HT ((k * 256 + s) * 512 + a) ≤ 65535 ∧ ↑(HT ((k * 256 + s) * 512 + a)) = 32768 + cc (k * 512 + a) ⬝ᵥ fun i => -sgn (had (s * 256 + ↑i))
  have e := HT_ ((k * 256 + s) * 512 + a)
  --> e : HT ((k * 256 + s) * 512 + a) = 32768 + mv2 (ptr (((k * 256 + s) * 512 + a) / 131072 * 512 + ((k * 256 + s) * 512 + a) % 512)) (ptr (((k * 256 + s) * 512 + a) / 131072 * 512 + ((k * 256 + s) * 512 + a) % 512 + 1)) (((k * 256 + s) * 512 + a) / 512 % 256 * 512) - 1 * cabs (((k * 256 + s) * 512 + a) / 131072 * 512 + ((k * 256 + s) * 512 + a) % 512)
  rw [← Nat.div_div_eq_div_mul _ 512 256, div_lo l, mod_lo l, div_lo this, mod_lo this, mv2_] at e
  refine (smv_ok had2 (fun j => had (s * 256 + j) % 2 * 2) e h (fun j l => by
    --> j : ℕ;  l : j < 512
    --> ⊢ had2 (s * 512 + j) = if j % 2 = 0 then had (s * 256 + j / 2) % 2 * 2 else 2 * 1 - had (s * 256 + j / 2) % 2 * 2
    rw [had2, om (s * 512 + j) % 2 = j % 2, om (s * 512 + j) / 2 = s * 256 + j / 2]) (by omega)).imp_right (·.trans ?_)
  --> x✝ : ↑(HT ((k * 256 + s) * 512 + a)) = ↑32768 + ∑ i, cc (k * 512 + a) i * (↑(had (s * 256 + ↑i) % 2 * 2) - ↑1)
  --> ⊢ ↑32768 + ∑ i, cc (k * 512 + a) i * (↑(had (s * 256 + ↑i) % 2 * 2) - ↑1) = …
  congr 2; ext i; /-> i : Fin 256  ⊢ … = cc (k * 512 + a) i * (fun i => -sgn (had (s * 256 + ↑i))) i -/ rcases (had (s * 256 + i)).mod_two_eq_zero_or_one with h | h <;> norm_num [sgn, h]

theorem hv_emp (hF : Facts) (m) : emp (hv m) 256 = 1 := by
  ext i j
  --> i j : Fin 256  ⊢ emp (hv m) 256 i j = 1 i j
  have := congrArg (Nat.cast (R := ℝ)) (hF.2.2.1 i i.2 j j.2)
  --> this : ↑(∑ h ∈ range 256, (had (h * 256 + ↑i) + had (h * 256 + ↑j)) % 2) = ↑(if ↑i = ↑j then 0 else 128)
  have e (a b : _) : sgn a * sgn b = 1 - 2 * ((a + b) % 2 : ℕ) := by
    rw [Nat.add_mod]; /-> ⊢ sgn a * sgn b = 1 - 2 * ↑((a % 2 + b % 2) % 2) -/ rcases a.mod_two_eq_zero_or_one with h | h <;> rcases b.mod_two_eq_zero_or_one with k | k <;> norm_num [sgn, h, k]
  have s {n} [NeZero n] (f : ℕ → ℕ) : ∑ s ∈ range n, f s = ∑ s ∈ range n, f ((s + probe m) % n) := by
    rw [sum_range, ← Equiv.sum_comp (.addRight (Fin.ofNat n (probe m)))]; /-> ⊢ ∑ i, f ↑((Equiv.addRight (Fin.ofNat n (probe m))) i) = ∑ s ∈ range n, f ((s + probe m) % n) -/ simp [Fin.val_add, sum_range]
  rw [s, Nat.cast_sum] at this
  --> this : ∑ x ∈ range 256, ↑((had ((x + probe m) % 256 * 256 + ↑i) + had ((x + probe m) % 256 * 256 + ↑j)) % 2) = ↑(if ↑i = ↑j then 0 else 128)
  simp only [emp, Matrix.smul_apply, Matrix.sum_apply, vecMulVec_apply, hv, neg_mul_neg, e, sum_sub_distrib, ← mul_sum, this, one_apply, Fin.val_inj]
  --> ⊢ (↑256)⁻¹ • (∑ x ∈ range 256, 1 - 2 * ↑(if i = j then 0 else 128)) = if i = j then 1 else 0
  split <;> norm_num

def wt (j k : ℕ) (τ : ℝ) := if j < k then 1 else if j = k then τ else 0
theorem wt_sum {k K} (h : k < K) (τ) (f : ℕ → ℝ) : ∑ j ∈ range K, wt j k τ * f j = ∑ j ∈ range k, f j + τ * f k := by
  simp [wt, sum_ite, filter_eq', h]; congr 1; /-> ⊢ {x ∈ range K | x < k} = range k -/ grind
theorem wide_ok {x s : ℕ} {τ X e : ℝ} (h : x ≤ 2^^48) (hs : |s - 2 ^ 40 * τ| ≤ 2) (t : |τ| ≤ 1) (hx : |x - X| ≤ e) : |wide x s - τ * X| ≤ e + 515 := by
  have a := cl (x.div_add_mod 2^^20).le; have b := am (an _ h) hs
  --> a : ↑(1048576 * (x / 1048576) + x % 1048576) ≤ ↑x
  --> b : |↑x * (↑s - 2 ^ 40 * τ)| ≤ ↑281474976710656 * 2
  have k := congrArg₂ (fun x s : ℕ => (x * s : ℝ)) (x.div_add_mod 2^^20) (s.div_add_mod 2^^20)
  --> k : ↑(1048576 * (x / 1048576) + x % 1048576) * ↑(1048576 * (s / 1048576) + s % 1048576) = ↑x * ↑s
  simp only [wide]
  --> ⊢ |↑(x / 1048576 * (s / 1048576) + (x / 1048576 * (s % 1048576) + x % 1048576 * (s / 1048576)) / 1048576) - τ * X| ≤ e + 515
  abl [fl (x / 2^^20 * (s % 2^^20) + x % 2^^20 * (s / 2^^20)) 2^^20, b, k, am t hx, am (@an (x % 2^^20) 2^^20 (by omega)) (@an (s % 2^^20) 2^^20 (by omega))]

variable {X : Type} [Fintype X] [DecidableEq X] (z : X → ℕ)
def crow (k z : ℕ) := KR k * 512 + z / LQ (k / 6) % LR (k / 6)
def Cz (k : ℕ) : Mat X (Fin 256) := of fun a i => cc (crow k (z a)) i / 4096
def Lam (k : ℕ) (θ : ℝ) := ∑ i ∈ range k, Cz z i * (Cz z i)ᵀ + θ • (Cz z k * (Cz z k)ᵀ)
def gix (c f j i : ℕ) := (name c (f / PF c) (choice c f j / 2) / 65536 * 65536 + i * 256 + j) % 2 ^ 32
def fieldv (k : ℕ) (θ : ℝ) (c f : ℕ) (ξ : ℕ → ℝ) (a : X) :=
  ∑ j ∈ range ((k / 6 + 1) * 6), sgn (choice c f j) * wt j k √θ * ∑ i, Cz z j a i * ξ (gix c f j i)
theorem Lam_eq (k θ a b) : Lam z k θ a b = ∑ j ∈ range ((k / 6 + 1) * 6), wt j k θ * (cc (crow j (z a)) ⬝ᵥ cc (crow j (z b)) / 2^^24) := by
  rw [wt_sum (by omega)]; /-> ⊢ Lam z k θ a b = ∑ j ∈ range k, … / 16777216 + θ * (cc (crow k (z a)) ⬝ᵥ cc (crow k (z b)) / 16777216) -/ norm_num [Lam, Matrix.sum_apply, mul_apply, Cz, dotProduct, sum_div, div_mul_div_comm]

seal gix in
theorem isG_field {k θ} (h : k < 192) (t : 0 ≤ θ) (c f) : IsG (γ ℕ) (fieldv z k θ c f) (Lam z k θ) := by
  convert (isG_mv (of fun a (p : Fin ((k / 6 + 1) * 6) × _) => sgn (choice c f p.1) * wt p.1 k √θ * Cz z p.1 a p.2)).comp
    (iid_inj γ1 (f := fun p => gix c f p.1 p.2) fun (j, i) (j', i') e => ?_) using 1
  --> ⊢ fieldv z k θ c f = fun ω => (of fun a p => sgn (choice c f ↑p.1) * wt (↑p.1) k √θ * Cz z (↑p.1) a p.2) *ᵥ fun k_1 => ω (gix c f ↑k_1.1 ↑k_1.2)
  · ext; /-> x✝¹ : ℕ → ℝ;  x✝ : X  ⊢ fieldv z k θ c f x✝¹ x✝ = (… *ᵥ fun k_1 => x✝¹ (gix c f ↑k_1.1 ↑k_1.2)) x✝ -/ simp [fieldv, mulVec, dotProduct, Fintype.sum_prod_type, sum_range, mul_sum, mul_assoc]
  --> ⊢ Lam z k θ = (of fun a p => sgn (choice c f ↑p.1) * wt (↑p.1) k √θ * Cz z (↑p.1) a p.2) * (of fun a p => sgn (choice c f ↑p.1) * wt (↑p.1) k √θ * Cz z (↑p.1) a p.2)ᵀ
  · ext; simp only [Lam_eq, mul_apply, dotProduct, Fintype.sum_prod_type, sum_range, mul_sum, sum_div, transpose_apply, of_apply, Cz, wt, sgn]
    --> i✝ j✝ : X
    --> ⊢ ∑ i, ∑ i_1, (if ↑i < k then 1 else if ↑i = k then θ else 0) * (cc (crow (↑i) (z i✝)) i_1 * cc (crow (↑i) (z j✝)) i_1 / 16777216) = ∑ x, ∑ x_1, ((if choice c f ↑x % 2 = 0 then 1 else -1) * if ↑x < k then 1 else if ↑x = k then √θ else 0) * (cc (crow (↑x) (z i✝)) x_1 / 4096) * (((if choice c f ↑x % 2 = 0 then 1 else -1) * if ↑x < k then 1 else if ↑x = k then √θ else 0) * (cc (crow (↑x) (z j✝)) x_1 / 4096))
    scongr j hj; scongr i hi; split_ifs <;> ring_nf <;> rw [sq_sqrt t] <;> ring
  --> x✝¹ x✝ : Fin ((k / 6 + 1) * 6) × Fin 256;  j : Fin ((k / 6 + 1) * 6);  i : Fin 256
  --> j' : Fin ((k / 6 + 1) * 6);  i' : Fin 256
  --> e : (fun p => gix c f ↑p.1 ↑p.2) (j, i) = (fun p => gix c f ↑p.1 ↑p.2) (j', i')  ⊢ (j, i) = (j', i')
  · simp only [gix] at e
    --> e : (name c (f / PF c) (choice c f ↑j / 2) / 65536 * 65536 + ↑i * 256 + ↑j) % 2 ^ 32 = (name c (f / PF c) (choice c f ↑j' / 2) / 65536 * 65536 + ↑i' * 256 + ↑j') % 2 ^ 32
    generalize name _ _ _ / _ = x, name _ _ _ / _ = y at e
    --> x y : ℕ;  e : (y * 65536 + ↑i * 256 + ↑j) % 2 ^ 32 = …
    obtain rfl : j = j' := by omega
    --> ⊢ (j, i) = (j, i')
    congr 1; /-> ⊢ i = i' -/ omega

structure Lev (l : ℕ) : Prop where
  B : 0 < LB l
  R : 0 < LR l
  Q : 0 < LQ l
  F : 0 < PF (l * 2)
  X : 0 < PX (l * 2)
  S : 0 < PA l 0 7
  T : 0 < PA l 1 7
  K : LK l < NK
  R1 : LR l ≤ 512
  R2 : LR l % 16 = 0
  R3 : 4096 % LR l = 0
  e : LB l * LR l * LQ l = LR 0 * LQ 0
  dv : ∀ j ≤ l, LQ l ∣ LQ j ∧ LR l * LQ l ∣ LR j * LQ j
variable (hF : Facts) {k : ℕ} (hk : k < NL * 6)
include hF hk
theorem lev : Lev (k / 6) := by
  have := hF.2.2.2.1 (k / 6) (by omega)
  --> this : 0 < LB (k / 6) ∧ 0 < LR (k / 6) ∧ 0 < LQ (k / 6) ∧ 0 < PF (k / 6 * 2) ∧ 0 < PX (k / 6 * 2) ∧ 0 < PA (k / 6) 0 7 ∧ 0 < PA (k / 6) 1 7 ∧ LK (k / 6) < NK ∧ LR (k / 6) ≤ 512 ∧ LR (k / 6) % 16 = 0 ∧ 4096 % LR (k / 6) = 0 ∧ LB (k / 6) * LR (k / 6) * LQ (k / 6) = LR 0 * LQ 0 ∧ ∀ j < k / 6 + 1, LQ j % LQ (k / 6) = 0 ∧ LR j * LQ j % (LR (k / 6) * LQ (k / 6)) = 0
  constructor <;> simp_all [Nat.dvd_iff_mod_eq_zero]
theorem cell_lt (z) : z % LR (k / 6) < 512 := (Nat.mod_lt _ (lev hF hk).R).trans_le (lev hF hk).R1
theorem crow_ok (z) : cabs (crow k z) < 2^^15 ∧ cc (crow k z) ⬝ᵥ cc (crow k z) ≤ 9 * 2^^24 ∧ ∀ i : Fin 256, KD (KR k) ≤ i → cc (crow k z) i = 0 := by
  obtain ⟨a, b, c⟩ := hF.2.1.2.2.2.2.2 (crow k z) (lt_mul_lo (lt_mul_lo (lev hF hk).K (by omega)) (cell_lt hF hk _))
  --> a : cabs (crow k z) < 32768;  b : csq (crow k z) ≤ 1224736768
  --> c : ∀ i < 256, i < KD (crow k z / 512) ∨ CD (crow k z * 256 + i) = 32768
  rw [csq] at b
  --> b : cdot (crow k z) (crow k z) ≤ 1224736768
  refine ⟨a, by abl [cl b, (cdot_ok a a).2], fun i h => ?_⟩
  --> i : Fin 256;  h : KD (KR k) ≤ ↑i
  simpa [(c i i.2).resolve_left (by rwa [crow, div_lo (cell_lt hF hk _), not_lt])] using (CD_ok a i).2

end T
end
end

section -- L.Unit

/-! One batch of the program: fields and posteriors. -/
hdr
open Chance Numerics
variable {k b tu zc us sh zs s g0 ng : ℕ} {ds dc : Draw} {U : unitE k b tu zc dc us sh zs ds s g0 ng} {θ : ℝ} {ξ : Draw → ℕ → ℝ}
def pts (k b R : ℕ) (a : Fin R) := (b * R + a) * LQ (k / 6)
theorem dist_ok (a b : ℕ) : ((max a b - min a b : ℕ) : ℝ) = |(a : ℝ) - b| := by simp [max_sub_min_eq_abs']
variable (U θ ξ) in
structure Ctx : Prop where
  F : Facts
  hk : k < NL * 6
  hξ : ∀ d j, GOK (gau d j) (ξ d (j % 2 ^ 32))
  t : tu ≤ 2^^63 * θ ∧ 2^^63 * θ ≤ tu + 1 ∧ θ ≤ 1
  ok : U.ok = 1
macro "chk" e:term:max h:term:max : term => `(is_one.1 (($e ..).symm.trans $h))
set_option hygiene false in macro "OK" : term => `(chk U.ok_ c.ok)
set_option hygiene false in macro "OK1" : term => `(chk U.ok1_ (OK).1)
set_option hygiene false in macro "PZ" : term => `(pts k b U.R)
@[simp] theorem div_fin {n} (t) (u : Fin n) : (t * n + u) / n = t := div_lo u.2
@[simp] theorem mod_fin {n} (u : Fin n) : (u : ℕ) % n = u := Nat.mod_eq_of_lt u.2
variable (U) in
/-- A table over the slots of sample `m`, as a function of the cell. -/
def unitE.X {M : Type} [Zero M] (m : ℕ) (f : ℕ → ℕ → M) (a : ℕ) := if U.LO m ≤ a / 16 ∧ a / 16 < U.LO m + U.LE m then f (U.OF m + (a / 16 - U.LO m)) (a % 16) else 0
variable (U) in
abbrev unitE.EE (m) := U.X m fun t u => U.E (t * 16 + u)
@[simp] theorem X_in {M : Type} [Zero M] (m) (f : ℕ → ℕ → M) (t : Fin (U.LE m)) (u : Fin 16) : U.X m f ((U.LO m + t) * 16 + u) = f (U.OF m + t) u := by
  simp [unitE.X]
theorem in_range {o n a : ℕ} (h : o ≤ a / 16 ∧ a / 16 < o + n) : ∃ (t : Fin n) (u : Fin 16), a = (o + t) * 16 + u :=
  ⟨⟨a / 16 - o, by omega⟩, ⟨a % 16, by omega⟩, by dsimp; /-> ⊢ a = (o + (a / 16 - o)) * 16 + a % 16 -/ omega⟩
theorem tile {M : Type} [AddCommMonoid M] {o n R} (l : (o + n) * 16 ≤ R) (f : ℕ → M) (h : ∀ a, ¬(o ≤ a / 16 ∧ a / 16 < o + n) → f a = 0) :
    ∑ a : Fin R, f a = ∑ t : Fin n, ∑ u : Fin 16, f ((o + t) * 16 + u) := by
  rw [← sum_range, ← sum_subset (range_mono l) fun a _ k => h a (by simp at k; omega), sum_range_mul, sum_range_add, ← sum_range_mul,
    sum_eq_zero fun a k => h a (by simp at k; omega)]; /-> ⊢ 0 + ∑ x ∈ range n, ∑ j ∈ range 16, f ((o + x) * 16 + j) = ∑ t, ∑ u, f ((o + ↑t) * 16 + ↑u) -/ simp only [sum_range, zero_add]

namespace Ctx
variable (c : Ctx U θ ξ)
include c
theorem hR : 0 < U.R ∧ U.R ≤ 512 ∧ U.R = U.nT * 16 ∧ U.K = (k / 6 + 1) * 6 ∧ U.K ≤ NL * 6 ∧ U.K ≤ 192 ∧ U.l = k / 6 := by
  cases lev c.F c.hk; have := c.F.2.1.2.1; have := c.hk
  --> B✝ : 0 < LB (k / 6);  R✝ : 0 < LR (k / 6);  Q✝ : 0 < LQ (k / 6);  F✝ : 0 < PF (k / 6 * 2)
  --> X✝ : 0 < PX (k / 6 * 2);  S✝ : 0 < PA (k / 6) 0 7;  T✝ : 0 < PA (k / 6) 1 7;  K✝ : LK (k / 6) < NK
  --> R1✝ : LR (k / 6) ≤ 512;  R2✝ : LR (k / 6) % 16 = 0;  R3✝ : 4096 % LR (k / 6) = 0
  --> e✝ : LB (k / 6) * LR (k / 6) * LQ (k / 6) = LR 0 * LQ 0
  --> dv✝ : ∀ j ≤ k / 6, LQ (k / 6) ∣ LQ j ∧ LR (k / 6) * LQ (k / 6) ∣ LR j * LQ j;  this✝ : NL ≤ 32
  --> this : k < NL * 6
  simp only [U.nT_, U.R_, U.K_, U.l_, true_and, and_true]; /-> ⊢ 0 < LR (k / 6) ∧ LR (k / 6) ≤ 512 ∧ LR (k / 6) = LR (k / 6) / 16 * 16 ∧ (k / 6 + 1) * 6 ≤ NL * 6 ∧ (k / 6 + 1) * 6 ≤ 192 -/ omega
theorem Ri (i) : i * U.Ri / 4096 = i / U.R := by
  have : U.R * U.Ri = 4096 := by rw [U.Ri_, U.R_, U.l_, Nat.mul_div_cancel' (Nat.dvd_of_mod_eq_zero (lev c.F c.hk).R3)]
  rw [← this, Nat.mul_div_mul_right _ _ (by grind)]
theorem CE (j) (a : Fin U.R) : U.CE (j * U.R + a) = PZ a / LQ j % LR j := by simp [U.CE_, pts, U.l_]
theorem row (a : Fin U.R) : U.kr * 512 + a = crow k (PZ a) := by
  rw [crow, pts, Nat.mul_div_cancel _ (lev c.F c.hk).Q, ← U.l_, ← U.R_]; /-> ⊢ U.kr * 512 + ↑a = KR k * 512 + (b * U.R + ↑a) % U.R -/ simp [U.kr_]

theorem drift {f} {x : Fin U.R} (h : U.RX f = x) : ∃ y, ∀ a : Fin U.R, |U.YX (f * U.R + a) - (y + 2^^40 * dr (Lam PZ k θ) x a)| ≤ 515 := by
  refine ⟨∑ j ∈ range ((k / 6 + 1) * 6), wt j k θ * (3 * 2 ^ 45), fun a => ?_⟩
  --> a : Fin U.R
  --> ⊢ |↑(U.YX (f * U.R + ↑a)) - (∑ j ∈ range ((k / 6 + 1) * 6), wt j k θ * (3 * 2 ^ 45) + …)| ≤ 515
  simp only [dr, Lam_eq, sum_div, ← sum_sub_distrib, mul_sum, ← sum_add_distrib, mul_div_assoc, ← mul_sub, mul_left_comm _ (wt ..), ← mul_add]
  --> ⊢ |↑(U.YX (f * U.R + ↑a)) - ∑ x_1 ∈ range ((k / 6 + 1) * 6), wt x_1 k θ * (3 * 2 ^ 45 + 1099511627776 * (cc (crow x_1 (pts k b U.R x)) ⬝ᵥ cc (crow x_1 (pts k b U.R a)) / 16777216 - cc (crow x_1 (pts k b U.R a)) ⬝ᵥ cc (crow x_1 (pts k b U.R a)) / 16777216 / 2))| ≤ 515
  have hR := c.hR
  --> hR : 0 < U.R ∧ U.R ≤ 512 ∧ U.R = U.nT * 16 ∧ U.K = (k / 6 + 1) * 6 ∧ U.K ≤ NL * 6 ∧ U.K ≤ 192 ∧ U.l = k / 6
  let D j := DT (KR j * 2^^18 + (PZ x / LQ (j / 6) % LR (j / 6) * 512 + PZ a / LQ (j / 6) % LR (j / 6)))
  have d {K p q} (u : p < 512) (v : q < 512) : DT (K * 2^^18 + (p * 512 + q)) = (2^^31 + 2 * cdot (K * 512 + p) (K * 512 + q) - csq (K * 512 + q)) * 2^^15 := by
    rw [DT, om K * 2^^18 + (p * 512 + q) = (K * 512 + p) * 512 + q, ← Nat.div_div_eq_div_mul _ 512 512, div_lo v, div_lo u, mod_lo v]
  replace d (j) (l : j ≤ k) : D j ≤ 2^^48 ∧
      D j = 3 * 2 ^ 45 + 2^^40 * (cc (crow j (PZ x)) ⬝ᵥ cc (crow j (PZ a)) / 2^^24 - cc (crow j (PZ a)) ⬝ᵥ cc (crow j (PZ a)) / 2^^24 / 2) := by
    have hj := l.trans_lt c.hk
    --> hj : j < NL * 6
    have o (x : _) := cdot_ok (crow_ok c.F hj (PZ x)).1 (crow_ok c.F hj (PZ a)).1
    --> o : ∀ (x : Fin U.R), cdot (crow j (pts k b U.R x)) (crow j (pts k b U.R a)) ≤ 2147483648 ∧ ↑(cdot (crow j (pts k b U.R x)) (crow j (pts k b U.R a))) = 1073741824 + cc (crow j (pts k b U.R x)) ⬝ᵥ cc (crow j (pts k b U.R a))
    simp only [D, d (cell_lt c.F hj _) (cell_lt c.F hj _), csq, ← crow.eq_1]
    --> ⊢ (2147483648 + 2 * cdot (crow j (pts k b U.R x)) (crow j (pts k b U.R a)) - cdot (crow j (pts k b U.R a)) (crow j (pts k b U.R a))) * 32768 ≤ 281474976710656 ∧ ↑((2147483648 + 2 * cdot (crow j (pts k b U.R x)) (crow j (pts k b U.R a)) - cdot (crow j (pts k b U.R a)) (crow j (pts k b U.R a))) * 32768) = …
    exact ⟨by grw [Nat.sub_le, (o x).1]; simp, by rw [Nat.cast_mul, Nat.cast_sub (le_add_right (o a).1)]; /-> ⊢ (↑(2147483648 + …) - ↑(cdot (crow j (pts k b U.R a)) (crow j (pts k b U.R a)))) * ↑32768 = … -/ abl [(o x).2, (o a).2]⟩
  suffices U.YX (f * U.R + a) = ∑ j ∈ range k, D j + wide (D k) (tu / 2^^23) by
    --> this : U.YX (f * U.R + ↑a) = ∑ j ∈ range k, D j + wide (D k) (tu / 8388608)
    rw [this, wt_sum (by omega), ← sum_congr rfl fun j h => (d j (mem_range_le h)).2, ← (d k le_rfl).2]
    --> ⊢ |↑(∑ j ∈ range k, D j + wide (D k) (tu / 8388608)) - (∑ j ∈ range k, ↑(D j) + θ * ↑(D k))| ≤ 515
    simpa using @wide_ok _ (tu / 2^^23) θ (D k) 0 (d k le_rfl).1 (by abl [c.t, fl tu 2^^23]) (by abl [c.t, cn tu]) (by simp)
  simp only [U.YX_, c.Ri, div_fin, Nat.add_sub_cancel_left, U.XD_, h, c.CE, U.l_, U.kr_, add_assoc]
  --> ⊢ ∑ x ∈ range (k / 6 + 1), Numerics.DC (U.XB (f * 32 + x) + pts k b U.R a / LQ x % LR x) + wide (DT (KR k * 262144 + (pts k b U.R x / LQ (k / 6) % LR (k / 6) * 512 + pts k b U.R a / LQ (k / 6) % LR (k / 6)))) (tu / 8388608) = …
  refine congrArg (· + _) ?_
  --> ⊢ ∑ x ∈ range (k / 6 + 1), Numerics.DC (U.XB (f * 32 + x) + pts k b U.R a / LQ x % LR x) = ∑ j ∈ range k, D j
  rw [show range k = (range ((k / 6 + 1) * 6)).filter (· < k) by ext; simp; omega, sum_filter, sum_range_mul]
  --> ⊢ … = ∑ k_1 ∈ range (k / 6 + 1), ∑ j ∈ range 6, if k_1 * 6 + j < k then D (k_1 * 6 + j) else 0
  scongr j hj; rw [mem_range] at hj
  --> j : ℕ;  hj : j < k / 6 + 1
  --> ⊢ Numerics.DC (U.XB (f * 32 + j) + pts k b U.R a / LQ j % LR j) = ∑ j_1 ∈ range 6, if j * 6 + j_1 < k then D (j * 6 + j_1) else 0
  have l (x : _) := cell_lt c.F (om j * 6 < NL * 6) (PZ x / LQ j)
  --> l : ∀ (x : Fin U.R), pts k b U.R x / LQ j % LR (j * 6 / 6) < 512
  simp at l
  --> l : ∀ (x : Fin U.R), pts k b U.R x / LQ j % LR j < 512
  replace l := (lt_mul_lo (l x) (l a)).trans_eq (show _ = 2^^18 by simp)
  --> l : pts k b U.R x / LQ j % LR j * 512 + pts k b U.R a / LQ j % LR j < 262144
  simp only [U.XB_, div_lo (om j < 32), mod_lo (om j < 32), if_neg (om ¬U.l < j), h, c.CE, add_assoc, DC, div_lo l, mod_lo l,
    div_lo (om min 6 (k - j * 6) < 7), mod_lo (om min 6 (k - j * 6) < 7), ← sum_filter]
  --> ⊢ Numerics.DC ((LK j * 7 + min 6 (k - j * 6)) * 262144 + (pts k b U.R x / LQ j % LR j * 512 + pts k b U.R a / LQ j % LR j)) = ∑ a ∈ range 6 with j * 6 + a < k, D (j * 6 + a)
  refine sum_congr (by ext; simp; omega) fun u h => ?_
  --> u : ℕ;  h : u ∈ {a ∈ range 6 | j * 6 + a < k}
  --> ⊢ DT ((… / 262144 / 7 * 6 + u) * 262144 + ((LK j * 7 + min 6 (k - j * 6)) * 262144 + (pts k b U.R x / LQ j % LR j * 512 + pts k b U.R a / LQ j % LR j)) % 262144) = D (j * 6 + u)
  simp at h; rw [div_lo l, mod_lo l, div_lo (by omega)]; /-> h : u < 6 ∧ j * 6 + u < k  ⊢ DT ((LK j * 6 + u) * 262144 + …) = D (j * 6 + u) -/ simp only [D, KR, div_lo h.1, mod_lo h.1]

theorem pool {q j d} (hq : q < U.NQ) (hj : j < U.K) (e : U.NM q % 256 = j) (hd : ∀ i, U.gs q i = gau d i) (a : Fin U.R) : U.PV (q * U.R + a) ≤ 2^^48 ∧
    |U.PV (q * U.R + a) - wt j k √θ * (2 ^ 46 + 2 ^ 28 * ∑ i, cc (crow j (PZ a)) i * ξ d ((U.NM q / 65536 * 65536 + i * 256 + j) % 2 ^ 32))| ≤
      129 + if j = k then 515 else 0 := by
  induction a using Fin.strong_induction_on with | _ a ih
  --> ih : ∀ k_1 < a, U.PV (q * U.R + ↑k_1) ≤ 281474976710656 ∧ |↑(U.PV (q * U.R + ↑k_1)) - wt j k √θ * (2 ^ 46 + 2 ^ 28 * ∑ i, cc (crow j (pts k b U.R k_1)) i * ξ d ((U.NM q / 65536 * 65536 + ↑i * 256 + j) % 2 ^ 32))| ≤ 129 + if j = k then 515 else 0
  rw [U.PV_]; simp only [c.Ri, div_fin, Nat.add_sub_cancel_left, e, c.CE, U.KT_, ← crow.eq_1]
  split; /-> h✝ : k < j  ⊢ 0 ≤ 281474976710656 ∧ |↑0 - …| ≤ 129 + if j = k then 515 else 0 -/ norm_num [wt, om ¬j < k, om j ≠ k]
  --> h✝ : ¬k < j  ⊢ (long)
  split
  --> h✝ : 0 < ↑a ∧ pts k b U.R a / LQ (j / 6) % LR (j / 6) = U.CE (j / 6 * U.R + ↑a - 1)
  --> ⊢ (if q * U.R + ↑a - 1 < q * U.R + ↑a then U.PV (q * U.R + ↑a - 1) else 0) ≤ 281474976710656 ∧ |↑(if q * U.R + ↑a - 1 < q * U.R + ↑a then U.PV (q * U.R + ↑a - 1) else 0) - …| ≤ 129 + if j = k then 515 else 0
  · rename_i h; have := ih ⟨a - 1, by omega⟩ (Nat.sub_lt h.1 one_pos)
    --> h : 0 < ↑a ∧ pts k b U.R a / LQ (j / 6) % LR (j / 6) = U.CE (j / 6 * U.R + ↑a - 1)
    --> this : U.PV (q * U.R + ↑⟨↑a - 1, ⋯⟩) ≤ 281474976710656 ∧ |↑(U.PV (q * U.R + ↑⟨↑a - 1, ⋯⟩)) - wt j k √θ * (2 ^ 46 + 2 ^ 28 * ∑ i, cc (crow j (pts k b U.R ⟨↑a - 1, ⋯⟩)) i * ξ d ((U.NM q / 65536 * 65536 + ↑i * 256 + j) % 2 ^ 32))| ≤ 129 + if j = k then 515 else 0
    rwa [crow, ← c.CE, Fin.val_mk, ← Nat.add_sub_assoc (k := 1) h.1, ← Nat.add_sub_assoc (k := 1) h.1, ← h.2, ← if_pos (t := U.PV _) (om q * U.R + a - 1 < q * U.R + a)] at this
  --> h✝ : ¬(0 < ↑a ∧ pts k b U.R a / LQ (j / 6) % LR (j / 6) = U.CE (j / 6 * U.R + ↑a - 1))  ⊢ (long)
  clear ih
  have hR := c.hR
  --> hR : 0 < U.R ∧ U.R ≤ 512 ∧ U.R = U.nT * 16 ∧ U.K = (k / 6 + 1) * 6 ∧ U.K ≤ NL * 6 ∧ U.K ≤ 192 ∧ U.l = k / 6
  --> ⊢ (long)
  obtain ⟨r, -, z⟩ := crow_ok c.F (om j < NL * 6) (PZ a)
  --> r : cabs (crow j (pts k b U.R a)) < 32768
  --> z : ∀ (i : Fin 256), KD (KR j) ≤ ↑i → cc (crow j (pts k b U.R a)) i = 0  ⊢ (long)
  generalize hx : 2^^58 + _ - _ = x
  --> x : ℕ
  --> hx : 288230376151711744 + U.mv4 (ptr (crow j (pts k b U.R a))) (ptr (crow j (pts k b U.R a) + 1)) (2 * (q * U.d)) - 8796093022208 * cabs (crow j (pts k b U.R a)) = x
  --> ⊢ tm j k (x / 4096) U.sq ≤ 281474976710656 ∧ |↑(tm j k (x / 4096) U.sq) - …| ≤ 129 + if j = k then 515 else 0
  rw [U.mv4_] at hx
  obtain ⟨u, v⟩ := smv_ok U.G2 (fun i => U.G (q * U.d + i)) hx.symm r (fun i _ => by rw [U.G2_, Nat.mul_add_mod, Nat.mul_add_div two_pos])
    fun i l => by simp only [U.G_, U.gs_]; split_ifs; simp; /-> i : ℕ;  l : i < 256;  h✝¹ : ¬(k < U.NM ((q * U.d + i) / U.d) % 256 ∨ KD (U.KT (U.NM ((q * U.d + i) / U.d) % 256)) ≤ (q * U.d + i) % U.d);  h✝ : (q * U.d + i) / U.d < U.n2  ⊢ gau dc (U.NM ((q * U.d + i) / U.d) / 65536 * 65536 + (q * U.d + i) % U.d * 256 + U.NM ((q * U.d + i) / U.d) % 256) ≤ 2 * 8796093022208 -/ all_goals exact gau_le c.F ..
  --> u : x ≤ 65535 * 8796093022208
  --> v : ↑x = ↑288230376151711744 + ∑ i, cc (crow j (pts k b U.R a)) i * (↑(U.G (q * U.d + ↑i)) - ↑8796093022208)
  have w := asub (s := univ) fun i _ => show |cc (crow j (PZ a)) i * (U.G (q * U.d + i) - 2^^43) -
      2^^40 * (cc (crow j (PZ a)) i * ξ d ((U.NM q / 65536 * 65536 + i * 256 + j) % 2 ^ 32))| ≤ |cc (crow j (PZ a)) i| * 16 by
    by_cases h : KD (KR j) ≤ i; /-> h : KD (KR j) ≤ ↑i -/ simp [z i h]
    --> h : ¬KD (KR j) ≤ ↑i
    have l : i < U.d := (not_le.1 h).trans_le (U.d_ ▸ (c.F.2.2.2.2.1 _ (by omega)).2.1 j (by omega))
    have g := (OK1).1 _ (lt_mul_lo hq l)
    --> g : U.G (q * U.d + ↑i) ≠ 0
    simp only [U.G_, div_lo l, mod_lo l, e, U.KT_, h, ‹¬k < j›, or_self, if_false, hd] at g ⊢
    --> g : gau d (U.NM q / 65536 * 65536 + ↑i * 256 + j) ≠ 0
    --> ⊢ |cc (crow j (pts k b U.R a)) i * (↑(gau d …) - 8796093022208) - 1099511627776 * (cc (crow j (pts k b U.R a)) i * ξ d ((U.NM q / 65536 * 65536 + ↑i * 256 + j) % 2 ^ 32))| ≤ …
    abl [am (le_refl |cc (crow j (PZ a)) i|) (c.hξ _ _ (.inl g)), abs_nonneg (cc (crow j (PZ a)) i)]
  --> w : |∑ i, cc (crow j (pts k b U.R a)) i * (↑(U.G (q * U.d + ↑i)) - 8796093022208) - ∑ i, 1099511627776 * (cc (crow j (pts k b U.R a)) i * ξ d ((U.NM q / 65536 * 65536 + ↑i * 256 + j) % 2 ^ 32))| ≤ ∑ i, |cc (crow j (pts k b U.R a)) i| * 16
  rw [← mul_sum, ← sum_mul] at w
  --> w : |… - 1099511627776 * ∑ i, cc (crow j (pts k b U.R a)) i * …| ≤ (∑ i, |cc (crow j (pts k b U.R a)) i|) * 16
  generalize ∑ i : Fin 256, _ * ξ _ _ = X at w ⊢
  --> X : ℝ;  w : |… - 1099511627776 * X| ≤ …
  --> ⊢ … ∧ |↑(tm j k (x / 4096) U.sq) - wt j k √θ * (2 ^ 46 + 2 ^ 28 * X)| ≤ 129 + if j = k then 515 else 0
  have y : |(x / 4096 : ℕ) - (2 ^ 46 + 2 ^ 28 * X)| ≤ 129 := by abl [v, w, fl x 4096, cc_le r]
  replace u := Nat.div_le_div_right (c := 4096) u
  --> u : x / 4096 ≤ 65535 * 8796093022208 / 4096
  unfold tm wt; split
  --> h✝ : j < k
  --> ⊢ x / 4096 ≤ 281474976710656 ∧ |↑(x / 4096) - 1 * (2 ^ 46 + 2 ^ 28 * X)| ≤ 129 + if j = k then 515 else 0
  · exact ⟨u.trans (by simp), by simpa [om j ≠ k] using y⟩
  --> h✝ : ¬j < k
  --> ⊢ wide (x / 4096) U.sq ≤ 281474976710656 ∧ |↑(wide (x / 4096) U.sq) - (if j = k then √θ else 0) * (2 ^ 46 + 2 ^ 28 * X)| ≤ 129 + if j = k then 515 else 0
  have t : |√θ| ≤ 1 := by abl [sqrt_le_one.2 c.t.2.2, sqrt_nonneg θ]
  have q : |U.sq - 2 ^ 40 * √θ| ≤ 2 := by
    abl [@le_sqrt_of_sq_le (U.sq / 2 ^ 40) θ (by abl [(OK1).2.1, c.t]), (sqrt_le_left (x := θ) (y := (U.sq + 2) / 2 ^ 40) (by positivity)).2 (by abl [(OK1).2.1, c.t])]
  have z {X e} := @wide_ok _ _ _ X e (u.trans (by simp)) q t
  --> z : ∀ {X e : ℝ}, |↑(x / 4096) - X| ≤ e → |↑(wide (x / 4096) U.sq) - √θ * X| ≤ e + 515
  simp only [if_pos (om j = k)]
  --> ⊢ wide (x / 4096) U.sq ≤ 281474976710656 ∧ |↑(wide (x / 4096) U.sq) - √θ * (2 ^ 46 + 2 ^ 28 * X)| ≤ 129 + 515
  exact ⟨Nat.cast_le (α := ℝ).1 (by abl [@z (x / 4096 : ℕ) 0 (by simp), am t (an _ u)]), z y⟩

theorem field {f n g} (ok : U.okf f n g = 1) : ∃ y, ∀ a : Fin U.R,
    |U.YF (f * U.R + a) - (y + 2^^40 * fieldv PZ k θ n g (ξ (if n % 2 = 1 then dc else ds)) a)| ≤ U.K * 129 + 515 := by
  have o (j) (h : j ∈ range U.K) := chk U.okj_ ((chk U.okf_ ok) j (mem_range.1 h))
  --> o : ∀ j ∈ range U.K, U.SE (f * U.K + j) / 2 < U.NQ ∧ U.SE (f * U.K + j) % 2 = choice n g j % 2 ∧ U.NM (U.SE (f * U.K + j) / 2) = name n (g / PF n) (choice n g j / 2) ∧ U.NM (U.SE (f * U.K + j) / 2) % 256 = j ∧ (if U.SE (f * U.K + j) / 2 < U.n2 then 1 else 0) = n % 2
  have p (j h : _) := c.pool (d := if n % 2 = 1 then dc else ds) (o j h).1 (mem_range.1 h) (o j h).2.2.2.1 fun i => by
    --> j : ℕ;  h : j ∈ range U.K;  i : ℕ
    --> ⊢ U.gs (U.SE (f * U.K + j) / 2) i = gau (if n % 2 = 1 then dc else ds) i
    rw [U.gs_, ← (o j h).2.2.2.2]; /-> ⊢ (if U.SE (f * U.K + j) / 2 < U.n2 then gau dc i else gau ds i) = gau (if (if U.SE (f * U.K + j) / 2 < U.n2 then 1 else 0) = 1 then dc else ds) i -/ split <;> simp
  --> p : ∀ j ∈ range U.K, ∀ (a : Fin U.R), U.PV (U.SE (f * U.K + j) / 2 * U.R + ↑a) ≤ 281474976710656 ∧ |↑(U.PV (U.SE (f * U.K + j) / 2 * U.R + ↑a)) - wt j k √θ * (2 ^ 46 + 2 ^ 28 * ∑ i, cc (crow j (pts k b U.R a)) i * ξ (if n % 2 = 1 then dc else ds) ((U.NM (U.SE (f * U.K + j) / 2) / 65536 * 65536 + ↑i * 256 + j) % 2 ^ 32))| ≤ 129 + if j = k then 515 else 0
  have hR := c.hR
  --> hR : 0 < U.R ∧ U.R ≤ 512 ∧ U.R = U.nT * 16 ∧ U.K = (k / 6 + 1) * 6 ∧ U.K ≤ NL * 6 ∧ U.K ≤ 192 ∧ U.l = k / 6
  let P j a := U.PV (U.SE (f * U.K + j) / 2 * U.R + a)
  have B (j a l h : _) : P j a ≤ 2^^48 := (p j h ⟨a, l⟩).1
  suffices ∀ a < U.R, U.YF (f * U.R + a) = 2^^58 + ∑ j ∈ range U.K, sgn (U.SE (f * U.K + j)) * (P j a - P j 0) by
    --> this : ∀ a < U.R, ↑(U.YF (f * U.R + a)) = 288230376151711744 + ∑ j ∈ range U.K, sgn (U.SE (f * U.K + j)) * (↑(P j a) - ↑(P j 0))
    refine ⟨2^^58 + ∑ j ∈ range U.K, sgn (U.SE (f * U.K + j)) * (wt j k √θ * 2^^46 - P j 0), fun a => ?_⟩
    --> a : Fin U.R
    --> ⊢ |↑(U.YF (f * U.R + ↑a)) - (288230376151711744 + ∑ j ∈ range U.K, sgn (U.SE (f * U.K + j)) * (wt j k √θ * 70368744177664 - ↑(P j 0)) + …)| ≤ ↑U.K * 129 + 515
    rw [this a a.2, fieldv, add_assoc, add_sub_add_left_eq_sub, ← hR.2.2.2.1, mul_sum, ← sum_add_distrib]
    --> ⊢ |∑ j ∈ range U.K, sgn (U.SE (f * U.K + j)) * (↑(P j ↑a) - ↑(P j 0)) - ∑ x ∈ range U.K, (sgn (U.SE (f * U.K + x)) * (wt x k √θ * 70368744177664 - ↑(P x 0)) + 1099511627776 * (sgn (choice n g x) * wt x k √θ * ∑ i, Cz (pts k b U.R) x a i * ξ (if n % 2 = 1 then dc else ds) (gix n g x ↑i)))| ≤ ↑U.K * 129 + 515
    refine (asub fun j h => le_of_eq_of_le (congrArg _ ?_) (am (abs_sgn (choice n g j)).le (p j h a).2)).trans (by simp [sum_add_distrib, om k < U.K])
    --> j : ℕ;  h : j ∈ range U.K  ⊢ (long)
    simp only [sgn, o j h, P, gix, Cz, of_apply, div_mul_eq_mul_div, ← sum_div]; ring
  clear o p
  intro a l
  --> a : ℕ;  l : a < U.R
  induction a with (rw [U.YF_]; simp only [c.Ri, div_lo l, Nat.add_sub_cancel_left]) | zero => simp | succ a ih =>
  --> ih : a < U.R → ↑(U.YF (f * U.R + a)) = 288230376151711744 + ∑ j ∈ range U.K, sgn (U.SE (f * U.K + j)) * (↑(P j a) - ↑(P j 0))
  --> l : a + 1 < U.R
  --> ⊢ ↑(if a + 1 = 0 then 288230376151711744 else (if f * U.R + (a + 1) - 1 < f * U.R + (a + 1) then U.YF (f * U.R + (a + 1) - 1) else 0) + U.steps (f * U.K + U.J0 (a + 1) * 6) (a + 1) (U.l + 1 - U.J0 (a + 1)) - 54043195528445952) = 288230376151711744 + ∑ j ∈ range U.K, sgn (U.SE (f * U.K + j)) * (↑(P j (a + 1)) - ↑(P j 0))
  obtain ⟨u, v⟩ := (OK1).2.2 _ l
  --> u : U.J0 (a + 1) ≤ U.l + 1
  --> v : ∀ j < U.J0 (a + 1), U.CE (j * U.R + (a + 1)) = U.CE (j * U.R + (a + 1) - 1)
  generalize U.J0 _ = J at u v ⊢
  --> J : ℕ;  u : J ≤ U.l + 1;  v : ∀ j < J, U.CE (j * U.R + (a + 1)) = U.CE (j * U.R + (a + 1) - 1)
  --> ⊢ ↑(if a + 1 = 0 then 288230376151711744 else … + U.steps (f * U.K + J * 6) (a + 1) (U.l + 1 - J) - 54043195528445952) = …
  obtain ⟨m, e⟩ := Nat.exists_eq_add_of_le u
  --> m : ℕ;  e : U.l + 1 = J + m
  suffices U.steps (f * U.K + J * 6) (a + 1) m = 192 * 2^^48 + ∑ j ∈ range U.K, sgn (U.SE (f * U.K + j)) * (P j (a + 1) - P j a) by
    --> this : ↑(U.steps (f * U.K + J * 6) (a + 1) m) = 192 * 281474976710656 + ∑ j ∈ range U.K, sgn (U.SE (f * U.K + j)) * (↑(P j (a + 1)) - ↑(P j a))
    have x (a l : _) := asum fun j h => am (abs_sgn (U.SE (f * U.K + j))).le (an _ (B j a l h))
    --> x : ∀ a < U.R, |∑ i ∈ range U.K, sgn (U.SE (f * U.K + i)) * ↑(P i a)| ≤ ∑ i ∈ range U.K, 1 * ↑281474976710656
    simp only [mul_sub, sum_sub_distrib, sum_const, card_range, nsmul_eq_mul, om a < U.R, true_imp_iff] at this ih x ⊢
    --> this : … = 192 * 281474976710656 + (∑ x ∈ range U.K, sgn (U.SE (f * U.K + x)) * ↑(P x (a + 1)) - ∑ x ∈ range U.K, sgn (U.SE (f * U.K + x)) * ↑(P x a))
    --> ih : ↑(U.YF (f * U.R + a)) = 288230376151711744 + (∑ x ∈ range U.K, sgn (U.SE (f * U.K + x)) * ↑(P x a) - ∑ x ∈ range U.K, sgn (U.SE (f * U.K + x)) * ↑(P x 0))
    --> x : ∀ a < U.R, |∑ i ∈ range U.K, sgn (U.SE (f * U.K + i)) * ↑(P i a)| ≤ ↑U.K * (1 * ↑281474976710656)
    --> ⊢ … = 288230376151711744 + (∑ x ∈ range U.K, sgn (U.SE (f * U.K + x)) * ↑(P x (a + 1)) - ∑ x ∈ range U.K, sgn (U.SE (f * U.K + x)) * ↑(P x 0))
    rw [if_neg (by simp), if_pos (by omega), e, Nat.add_sub_cancel_left, Nat.add_succ_sub_one, Nat.cast_sub (Nat.cast_le (α := ℝ).1 _)] <;>
      abl [this, ih, x _ l, x 0 hR.1, cl (om U.K ≤ 192)]
  rw [congrArg range U.K_, e, add_mul, sum_range_add, sum_eq_zero fun j h => ?_, sum_range_mul, U.steps_, Nat.cast_add, Nat.cast_sum]
  --> ⊢ ∑ x ∈ range m, ↑(U.step (f * U.K + J * 6 + x * 6) (a + 1)) + ↑((32 - m) * 1688849860263936) = 192 * 281474976710656 + (0 + ∑ k_1 ∈ range m, ∑ j ∈ range 6, sgn (U.SE (f * U.K + (J * 6 + (k_1 * 6 + j)))) * (↑(P (J * 6 + (k_1 * 6 + j)) (a + 1)) - ↑(P (J * 6 + (k_1 * 6 + j)) a)))
  · rw [← sub_eq_zero, zero_add, add_comm (_ * _ : ℝ), add_sub_add_comm, ← sum_sub_distrib, sum_congr rfl (g := fun _ => ∑ _ ∈ range 6, 2^^48) fun j h => ?_]
    --> ⊢ ∑ x ∈ range m, ∑ x ∈ range 6, 281474976710656 + (↑((32 - m) * 1688849860263936) - 192 * 281474976710656) = 0
    simp [om m ≤ 32]; /-> ⊢ ↑m * (6 * 281474976710656) + ((32 - ↑m) * 1688849860263936 - 192 * 281474976710656) = 0 -/ ring
    --> j : ℕ;  h : j ∈ range m
    --> ⊢ ↑(U.step (f * U.K + J * 6 + j * 6) (a + 1)) - ∑ j_1 ∈ range 6, sgn (U.SE (f * U.K + (J * 6 + (j * 6 + j_1)))) * (↑(P (J * 6 + (j * 6 + j_1)) (a + 1)) - ↑(P (J * 6 + (j * 6 + j_1)) a)) = ∑ x ∈ range 6, 281474976710656
    rw [U.step_, Nat.cast_sum, ← sum_sub_distrib]; scongr i hi
    --> i : ℕ;  hi : i ∈ range 6
    --> ⊢ ↑(if U.SE (f * U.K + J * 6 + j * 6 + i) % 2 = 0 then U.PD (U.SE (f * U.K + J * 6 + j * 6 + i) / 2 * U.R + (a + 1)) else 562949953421312 - U.PD (U.SE (f * U.K + J * 6 + j * 6 + i) / 2 * U.R + (a + 1))) - sgn (U.SE (f * U.K + (J * 6 + (j * 6 + i)))) * (↑(P (J * 6 + (j * 6 + i)) (a + 1)) - ↑(P (J * 6 + (j * 6 + i)) a)) = 281474976710656
    replace B := fun a l => B (J * 6 + (j * 6 + i)) a l (by simp at h hi ⊢; /-> ih : a✝ < U.R → ↑(U.YF (f * U.R + a✝)) = 288230376151711744 + ∑ j ∈ range U.K, sgn (U.SE (f * U.K + j)) * (↑(P j a✝) - ↑(P j 0));  l✝ : a✝ + 1 < U.R;  v : ∀ j < J, U.CE (j * U.R + (a✝ + 1)) = U.CE (j * U.R + (a✝ + 1) - 1);  l : a < U.R;  h : j < m;  hi : i < 6  ⊢ J * 6 + (j * 6 + i) < U.K -/ omega)
    --> B : ∀ a < U.R, P (J * 6 + (j * 6 + i)) a ≤ 281474976710656
    simp only [add_assoc, U.PD_, Nat.add_succ_sub_one]
    --> ⊢ ↑(if U.SE (f * U.K + (J * 6 + (j * 6 + i))) % 2 = 0 then 281474976710656 + U.PV (U.SE (f * U.K + (J * 6 + (j * 6 + i))) / 2 * U.R + (a + 1)) - U.PV (U.SE (f * U.K + (J * 6 + (j * 6 + i))) / 2 * U.R + a) else 562949953421312 - (281474976710656 + U.PV (U.SE (f * U.K + (J * 6 + (j * 6 + i))) / 2 * U.R + (a + 1)) - U.PV (U.SE (f * U.K + (J * 6 + (j * 6 + i))) / 2 * U.R + a))) - … = 281474976710656
    rw [flip_ok _ ((Nat.sub_le ..).trans (Nat.add_le_add_left (B _ l) 2^^48)), Nat.cast_sub (le_add_right (B a (by omega)))]; push_cast [P]; /-> ⊢ 562949953421312 / 2 + … * (281474976710656 + ↑(U.PV (U.SE (f * U.K + (J * 6 + (j * 6 + i))) / 2 * U.R + (a + 1))) - ↑(U.PV (U.SE (f * U.K + (J * 6 + (j * 6 + i))) / 2 * U.R + a)) - 562949953421312 / 2) - sgn (U.SE (f * U.K + (J * 6 + (j * 6 + i)))) * (↑(U.PV (U.SE (f * U.K + (J * 6 + (j * 6 + i))) / 2 * U.R + (a + 1))) - ↑(U.PV (U.SE (f * U.K + (J * 6 + (j * 6 + i))) / 2 * U.R + a))) = 281474976710656 -/ ring
  --> j : ℕ;  h : j ∈ range (J * 6)  ⊢ sgn (U.SE (f * U.K + j)) * (↑(P j (a + 1)) - ↑(P j a)) = 0
  simp only [P]; rw [U.PV_]
  simp only [c.Ri, div_lo l, Nat.add_sub_cancel_left, (chk U.okj_ ((chk U.okf_ ok) j (by simp at h; omega))).2.2.2.1, v (j / 6) (by simp at h; /-> h : j < J * 6  ⊢ j / 6 < J -/ omega)]
  split; rw [U.PV_]; simp [c.Ri, div_lo (om a < U.R), (chk U.okj_ ((chk U.okf_ ok) j (by simp at h; omega))).2.2.2.1, ‹k < j›]; /-> h✝ : ¬k < j  ⊢ (long) -/ simp

theorem X_sum {m x} (ok : U.okm m x = 1) {M : Type} [AddCommMonoid M] (f : ℕ → M)
    (h : ∀ a, ¬(U.LO m ≤ a / 16 ∧ a / 16 < U.LO m + U.LE m) → f a = 0 := by intro a h; simp [unitE.X, h, mul2]) :
    ∑ a : Fin U.R, f a = ∑ t : Fin (U.LE m), ∑ u : Fin 16, f ((U.LO m + t) * 16 + u) :=
  tile (by rw [c.hR.2.2.1]; gcongr; exact (chk U.okm_ ok).2.1) f h
theorem EZ {m x} (ok : U.okm m x = 1) : ∑ a : Fin U.R, U.EE m a = U.EZ m ∧ ∑ a : Fin U.R, U.EE m a ≤ 2^^40 + 2048 := by
  refine (and_iff_left_of_imp fun h => Nat.cast_le (α := ℝ).1 ?_).2 (by rw [c.X_sum ok (U.EE m)]; /-> ⊢ ∑ t, ∑ u, U.EE m ((U.LO m + ↑t) * 16 + ↑u) = U.EZ m -/ simp [U.EZ_, U.esum_, sum_range])
  --> h : ∑ a, U.EE m ↑a = U.EZ m  ⊢ ↑(∑ a, U.EE m ↑a) ≤ ↑(1099511627776 + 2048)
  have := cl (chk U.okm_ ok).2.2.2.2.1
  --> this : ↑(max (U.EZ m) 1099511627776 - min (U.EZ m) 1099511627776) ≤ ↑2048
  rw [dist_ok, ← h] at this; /-> this : |↑(∑ a, U.EE m ↑a) - ↑1099511627776| ≤ ↑2048 -/ abl [this]

theorem posterior [NeZero U.R] {m n g i z t} (ok : U.okm m (xof n i z) = 1) (hf : U.okf (U.MF m) n g = 1) (hn : n / 2 = U.l) (ht : (if m < U.M then U.ec else U.es) = t) :
    ∑ a : Fin U.R, |U.EE m a - 2 ^ 40 * sm 1 (fieldv PZ k θ n g (ξ (if n % 2 = 1 then dc else ds)) +
      dr (Lam PZ k θ) (.ofNat _ (xof n i 0 + z))) a| ≤ (2 * (t : ℕ) + 260 * U.K + 7000 : ℝ) := by
  obtain ⟨a1, a2, a3, a4, a5, a6⟩ := chk U.okm_ ok
  --> a1 : U.RX (U.MR m) = xof n i z;  a2 : U.LO m + U.LE m ≤ U.nT
  --> a3 : ∀ t < U.nT, U.TM (m * U.nT + t) ≤ U.top m
  --> a4 : ∀ t < U.LE m, U.SM (U.OF m + t) = m ∧ U.SA (U.OF m + t) = U.LO m + t
  --> a5 : max (U.EZ m) 1099511627776 - min (U.EZ m) 1099511627776 ≤ 2048
  --> a6 : (∑ t ∈ range U.nT, if U.LO m ≤ t ∧ t < U.LO m + U.LE m then 0 else ex (U.top m - U.TM (m * U.nT + t))) ≤ (if m < U.M then U.ec else U.es) * 256
  obtain ⟨w, hw⟩ := c.drift (x := .ofNat _ (xof n i 0 + z)) (a1.trans (by simp [xof, hn, ← U.R_]))
  --> w : ℝ
  --> hw : ∀ (a : Fin U.R), |↑(U.YX (U.MR m * U.R + ↑a)) - (w + 1099511627776 * dr (Lam (pts k b U.R) k θ) (Fin.ofNat U.R (xof n i 0 + z)) a)| ≤ 515
  obtain ⟨y, hy⟩ := c.field hf
  --> y : ℝ
  --> hy : ∀ (a : Fin U.R), |↑(U.YF (U.MF m * U.R + ↑a)) - (y + 1099511627776 * fieldv (pts k b U.R) k θ n g (ξ (if n % 2 = 1 then dc else ds)) a)| ≤ ↑U.K * 129 + 515
  have hR := c.hR; have := (OK).2.2.2.2
  --> hR : 0 < U.R ∧ U.R ≤ 512 ∧ U.R = U.nT * 16 ∧ U.K = (k / 6 + 1) * 6 ∧ U.K ≤ NL * 6 ∧ U.K ≤ 192 ∧ U.l = k / 6
  --> this : max U.es U.ec ≤ 16777216
  refine (post_ok (c := (y + w - U.top m) / 2 ^ 40) (z := fun a : Fin U.R => ((U.YF (U.MF m * U.R + a) + U.YX (U.MR m * U.R + a) : ℕ) - U.top m) / 2 ^ 40)
    (t := fun a => (if U.LO m ≤ a / 16 ∧ a / 16 < U.LO m + U.LE m then 0 else ex (U.top m - U.TM (m * U.nT + a / 16)) : ℕ) / 4096) (e := U.K * 129 + 1030) (T := t)
    (by simp [hR.2.1]) (by abl [cl (om U.K ≤ 192)]) ?_ (by abl [cl (show t ≤ 2^^24 by clear * - ht this; split at ht <;> simp_all)])
    (fun a => by rw [Pi.add_apply]; abl [hy a, hw a]) (fun a => ?_) ?_).trans (by abl [cn U.K])
  --> ⊢ ∑ a, ↑(if U.LO m ≤ ↑a / 16 ∧ ↑a / 16 < U.LO m + U.LE m then 0 else ex (U.top m - U.TM (m * U.nT + ↑a / 16))) / 4096 ≤ ↑t
  · rw [← sum_div, ← Nat.cast_sum, ← sum_range fun a => if _ ≤ a / 16 ∧ a / 16 < _ then 0 else ex (_ - U.TM (_ + a / 16)), hR.2.2.1, sum_range_mul]
    --> ⊢ ↑(∑ k_1 ∈ range U.nT, ∑ j ∈ range 16, if U.LO m ≤ (k_1 * 16 + j) / 16 ∧ (k_1 * 16 + j) / 16 < U.LO m + U.LE m then 0 else ex (U.top m - U.TM (m * U.nT + (k_1 * 16 + j) / 16))) / 4096 ≤ ↑t
    simp only [sum_range (n := 16), div_fin, Fin.sum_const, smul_eq_mul, ← mul_sum]
    --> ⊢ ↑(16 * ∑ i ∈ range U.nT, if U.LO m ≤ i ∧ i < U.LO m + U.LE m then 0 else ex (U.top m - U.TM (m * U.nT + i))) / 4096 ≤ ↑t
    rw [ht] at a6; /-> a6 : … ≤ t * 256 -/ abl [cl a6]
  swap; rw [← Nat.cast_sum, (c.EZ ok).1]; /-> ⊢ |↑(U.EZ m) - 1099511627776| ≤ 2048 -/ simpa [↓dist_ok] using cl a5
  --> a : Fin U.R
  --> ⊢ |↑(U.EE m ↑a) - 2 ^ 40 * rexp ((↑(U.YF (U.MF m * U.R + ↑a) + U.YX (U.MR m * U.R + ↑a)) - ↑(U.top m)) / 2 ^ 40)| ≤ 256 * rexp ((↑(U.YF (U.MF m * U.R + ↑a) + U.YX (U.MR m * U.R + ↑a)) - ↑(U.top m)) / 2 ^ 40) + 3 / 2 + ↑(if U.LO m ≤ ↑a / 16 ∧ ↑a / 16 < U.LO m + U.LE m then 0 else ex (U.top m - U.TM (m * U.nT + ↑a / 16))) / 4096
  replace a3 := a3 (a / 16) (by clear * - hR; /-> ⊢ ↑a / 16 < U.nT -/ omega)
  --> a3 : U.TM (m * U.nT + ↑a / 16) ≤ U.top m
  have e (f : _) : (f * U.nT + a / 16) * 16 + a % 16 = f * U.R + a := by rw [add_mul, mul_assoc, ← hR.2.2.1, add_assoc, Nat.div_add_mod']
  have l : U.YF (U.MF m * U.R + a) + U.YX (U.MR m * U.R + a) ≤ U.TM (m * U.nT + a / 16) := by
    simp only [U.TM_, U.ymax_, c.Ri, show (m * U.nT + a / 16) * 16 / U.R = m by rw [add_mul, mul_assoc, ← hR.2.2.1, div_lo ((Nat.div_mul_le_self ..).trans_lt a.2)], Nat.add_sub_cancel_left]
    --> ⊢ … ≤ if U.UF (U.MF m * U.nT + ↑a / 16) + U.UX (U.MR m * U.nT + ↑a / 16) < U.Y0 m then U.UF (U.MF m * U.nT + ↑a / 16) + U.UX (U.MR m * U.nT + ↑a / 16) else (range 16).sup fun u => U.YF ((U.MF m * U.nT + ↑a / 16) * 16 + u) + U.YX ((U.MR m * U.nT + ↑a / 16) * 16 + u)
    have := mem_range.2 (a.1.mod_lt (y := 16) (by simp))
    --> this : ↑a % 16 ∈ range 16
    split; rw [U.UF_, U.UX_]; apply add_le_add
    --> h✝ : U.UF (U.MF m * U.nT + ↑a / 16) + U.UX (U.MR m * U.nT + ↑a / 16) < U.Y0 m
    --> ⊢ U.YF (U.MF m * U.R + ↑a) ≤ (range 16).sup fun u => U.YF ((U.MF m * U.nT + ↑a / 16) * 16 + u)
    all_goals exact le_sup_of_le this (by simp only [e, le_rfl])
  have u : a.1 % 16 < 16 := a.1.mod_lt (by simp)
  simp only [unitE.X]; split_ifs with h
  --> h : U.LO m ≤ ↑a / 16 ∧ ↑a / 16 < U.LO m + U.LE m
  --> ⊢ |↑(U.E ((U.OF m + (↑a / 16 - U.LO m)) * 16 + ↑a % 16)) - …| ≤ … + ↑0 / 4096
  simp only [U.E_, div_lo u, mod_lo u, U.ST_, U.SF_, U.SX_, a4 _ (Nat.sub_lt_left_of_lt_add h.1 h.2), Nat.add_sub_of_le h.1, e]
  --> ⊢ |↑(ex (U.top m - …) / 4096) - 2 ^ 40 * …| ≤ 256 * rexp ((↑(U.YF (U.MF m * U.R + ↑a) + U.YX (U.MR m * U.R + ↑a)) - ↑(U.top m)) / 2 ^ 40) + 3 / 2 + ↑0 / 4096
  all_goals generalize U.YF _ + _ = Y, U.TM _ = Z at l a3 ⊢
  --> Y Z : ℕ;  l : Y ≤ Z;  a3 : Z ≤ U.top m
  --> ⊢ |↑(ex (U.top m - Y) / 4096) - 2 ^ 40 * rexp ((↑Y - ↑(U.top m)) / 2 ^ 40)| ≤ 256 * rexp ((↑Y - ↑(U.top m)) / 2 ^ 40) + 3 / 2 + ↑0 / 4096
  · have := ex_ok c.F (U.top m - Y)
    --> this : |↑(ex (U.top m - Y)) - 2 ^ 52 * rexp (-(↑(U.top m - Y) / 2 ^ 40))| ≤ 2 ^ 20 * rexp (-(↑(U.top m - Y) / 2 ^ 40)) + 2 ^ 11
    rw [Nat.cast_sub (l.trans a3), ← neg_div, neg_sub] at this
    --> this : |↑(ex (U.top m - Y)) - 2 ^ 52 * rexp ((↑Y - ↑(U.top m)) / 2 ^ 40)| ≤ 2 ^ 20 * rexp ((↑Y - ↑(U.top m)) / 2 ^ 40) + 2 ^ 11
    abl [this, fl (ex (U.top m - Y)) 4096]
  --> h : ¬(U.LO m ≤ ↑a / 16 ∧ ↑a / 16 < U.LO m + U.LE m);  Y Z : ℕ;  l : Y ≤ Z;  a3 : Z ≤ U.top m
  --> ⊢ |↑0 - 2 ^ 40 * rexp ((↑Y - ↑(U.top m)) / 2 ^ 40)| ≤ 256 * rexp ((↑Y - ↑(U.top m)) / 2 ^ 40) + 3 / 2 + ↑(ex (U.top m - Z)) / 4096
  · have := ex_ok c.F (U.top m - Z)
    --> this : |↑(ex (U.top m - Z)) - 2 ^ 52 * rexp (-(↑(U.top m - Z) / 2 ^ 40))| ≤ 2 ^ 20 * rexp (-(↑(U.top m - Z) / 2 ^ 40)) + 2 ^ 11
    abl [this, exp_pos ((Y - U.top m) / 2 ^ 40), (@exp_le_exp ((Y - U.top m) / 2 ^ 40) (-((U.top m - Z : ℕ) / 2 ^ 40))).2 (by push_cast [a3]; /-> ⊢ (↑Y - ↑(U.top m)) / 2 ^ 40 ≤ -((↑(U.top m) - ↑Z) / 2 ^ 40) -/ linarith only [cl l])]

end Ctx
end T
end
end

section -- L.Use

/-! One batch of the program: suppliers and consumers. -/
hdr
open Chance Numerics
variable {k b tu zc us sh zs s g0 ng : ℕ} {ds dc : Draw} {U : unitE k b tu zc dc us sh zs ds s g0 ng} {θ : ℝ} {ξ : Draw → ℕ → ℝ}
set_option hygiene false in
macro "SIG" R:term:max n:term:max z:term:max d:term:max m:term:max : term =>
  `(lsig (Cz (pts k b $R) k) (Lam (pts k b $R) k θ) (xof $n $m 0 + $z) (fieldv (pts k b $R) k θ $n ($m / PX $n) (ξ $d)))
set_option hygiene false in
macro "SUP" m:term:max : term => `((SIG U.R (k / 6 * 2) zs ds (g0 * (PF (k / 6 * 2) * PX (k / 6 * 2)) + $m)) *ᵥ hv (g0 * (PF (k / 6 * 2) * PX (k / 6 * 2)) + $m) sh)
variable (U) in
def unitE.ff (t u : ℕ) : ℝ := (if u % 2 = 0 then U.FP (t * 8 + u / 2) % 2^^28 else U.FP (t * 8 + u / 2) / 2^^36 % 2^^28 : ℕ) - 2^^27
variable (U) in
def unitE.aa (j t u : ℕ) : ℝ := U.A ((t * U.r + j) * 16 + u) - 2^^31
theorem tdot_ok (j t y) : |U.tdot (t * U.r + j) y - (3 * 2^^57 + (∑ u : Fin 16, U.aa j t u * U.ff y u) / 32)| ≤ 1 := by
  rw [U.tdot_]; convert fl _ 32 using 3
  --> ⊢ 3 * 144115188075855872 + (∑ u, U.aa j t ↑u * U.ff y ↑u) / 32 = ↑(∑ u ∈ range 8, (U.AP ((t * U.r + j) * 8 + u) % 4294967296 * (U.FP (y * 8 + u) % 268435456) + U.AP ((t * U.r + j) * 8 + u) / 4294967296 % 4294967296 * (U.FP (y * 8 + u) / 68719476736 % 268435456)) + U.AC (t * U.r + j) + U.FC y) / ↑32
  have e (x u : _) : (x * 16 + u) % 2 = u % 2 ∧ (x * 16 + u) / 2 = x * 8 + u / 2 := by omega
  have a (x y : _) : x % 2^^32 + y % 2^^32 ≤ 2^^33 ∧ x % 2^^28 + y % 2^^28 ≤ 2^^29 := by omega
  rw [← sum_range fun u => U.aa j t u * U.ff y u, sum_range_mul _ 8 2, show (3 * 2^^57 : ℝ) = ∑ _ ∈ range 8, 3 * 2^^54 by norm_num]
  --> ⊢ ∑ x ∈ range 8, 3 * 18014398509481984 + (∑ k_1 ∈ range 8, ∑ j_1 ∈ range 2, U.aa j t (k_1 * 2 + j_1) * U.ff y (k_1 * 2 + j_1)) / 32 = …
  push_cast [U.AC_, U.FC_, a, sum_mul, ← sum_add_distrib, sum_div]; scongr u hu
  --> u : ℕ;  hu : u ∈ range 8  ⊢ (long)
  simp only [unitE.aa, unitE.ff, U.A_, e, sum_range, div_fin, Nat.mul_add_mod']; simp; ring
theorem FM_ok (t) (u : Fin 16) : |U.ff t u| ≤ U.FM t := by
  grw [U.FM_, ← le_sup (mem_range.2 (om u.1 / 2 < 8)), Nat.cast_max, dist_ok, dist_ok, unitE.ff]; /-> ⊢ |↑(if ↑u % 2 = 0 then U.FP (t * 8 + ↑u / 2) % 268435456 else U.FP (t * 8 + ↑u / 2) / 68719476736 % 268435456) - 134217728| ≤ max |↑(U.FP (t * 8 + ↑u / 2) % 268435456) - ↑134217728| |↑(U.FP (t * 8 + ↑u / 2) / 68719476736 % 268435456) - ↑134217728| -/ split <;> simp

theorem cum_ok {R e} {w v : Fin R → ℝ} (h : ∑ a, |v a - 2^^34 * w a| ≤ e) (z : ∑ a, w a = 0) (a : Fin R) (x) (l : |x| ≤ 1) :
    |∑ b, v b * (sg b.1 a + x) - 2^^34 * ((Sm Fin.val)ᵀ *ᵥ w) a| ≤ e * 2 := by
  convert adot h fun b => show |sg b.1 a + x| ≤ 2 by abl [abs_sg b.1 a, l] using 2
  --> ⊢ … = ∑ i, (v i - 17179869184 * w i) * (sg ↑i ↑a + x)
  rw [← sub_eq_zero, ← mul_zero (2^^34 * x), ← z]
  --> ⊢ … - … = 17179869184 * x * ∑ a, w a
  simp only [mulVec, dotProduct, mul_sum, ← sum_sub_distrib]; scongr b hb; simp [Sm]; /-> b : Fin R;  hb : b ∈ univ  ⊢ v b * (sg ↑b ↑a + x) - 17179869184 * (sg ↑b ↑a * w b) - (v b - 17179869184 * w b) * (sg ↑b ↑a + x) = 17179869184 * x * w b -/ ring
theorem diag_le {R a} [NeZero R] {w : ℕ → Fin R → ℝ} (a0 : 0 ≤ a) (a1 : a ≤ 1) (h : ∀ m x, |((Sm Fin.val)ᵀ *ᵥ w m) x| ≤ 8) (N x) : sup Fin.val a (emp w N) x x ≤ 65 := by
  have u : |(Sm Fin.val *ᵥ fun _ => (R : ℝ)⁻¹) x| ≤ 1 := (asum (s := univ) fun (y : Fin R) _ => am (abs_sg x.1 y) (le_refl |(R : ℝ)⁻¹|)).trans (by simp [NeZero.ne R])
  --> u : |(Sm Fin.val *ᵥ fun x => (↑R)⁻¹) x| ≤ 1
  rw [show (Sm (@Fin.val R))ᵀ = -Sm Fin.val by ext; exact sg_swap ..] at h
  --> h : ∀ (m : ℕ) (x : Fin R), |(-Sm Fin.val *ᵥ w m) x| ≤ 8
  simp [neg_mulVec] at h
  --> h : ∀ (m : ℕ) (x : Fin R), |(Sm Fin.val *ᵥ w m) x| ≤ 8
  simp [sup, emp, uu, mul_add, add_mul, mul_sum, sum_mul, mul_vecMulVec (m := Fin R), vecMulVec_mul, vecMul_transpose]
  --> ⊢ (↑N)⁻¹ * (∑ x ∈ range N, vecMulVec (Sm Fin.val *ᵥ w x) (Sm Fin.val *ᵥ w x)) x x + a * vecMulVec (Sm Fin.val *ᵥ fun x => (↑R)⁻¹) (Sm Fin.val *ᵥ fun x => (↑R)⁻¹) x x ≤ 65
  simp only [Matrix.sum_apply, vecMulVec_apply]
  --> ⊢ (↑N)⁻¹ * ∑ x_1 ∈ range N, (Sm Fin.val *ᵥ w x_1) x * (Sm Fin.val *ᵥ w x_1) x + a * ((Sm Fin.val *ᵥ fun x => (↑R)⁻¹) x * (Sm Fin.val *ᵥ fun x => (↑R)⁻¹) x) ≤ 65
  grw [le_of_abs_le (asum fun m _ => am (h m x) (h m x)), le_of_abs_le (am u u), a1]
  --> ⊢ (↑N)⁻¹ * ∑ i ∈ range N, 8 * 8 + 1 * (1 * 1) ≤ 65
  simp; /-> ⊢ (↑N)⁻¹ * (↑N * (8 * 8)) + 1 ≤ 65 -/ linarith [inv_mul_le_one (a := (N : ℝ))]
def pickw (C : ℕ → ℕ) (M n Q u m : ℕ) : NNReal := (∑ i ∈ range M, if i * Q + u ∈ Ico (C m) (C (m + 1)) then 1 else 0) / (C (m + 1) - C m : ℕ) * (Q / n)
theorem pickw_le (C M n Q m) : ∑ u ∈ range Q, (pickw C M n Q u m : ℝ) ≤ Q / n := by
  simp only [pickw, NNReal.coe_mul, NNReal.coe_div, ← sum_mul, ← sum_div, ← NNReal.coe_sum]
  --> ⊢ ↑(∑ i ∈ range Q, ∑ i_1 ∈ range M, if i_1 * Q + i ∈ Ico (C m) (C (m + 1)) then 1 else 0) / ↑↑(C (m + 1) - C m) * (↑↑Q / ↑↑n) ≤ ↑Q / ↑n
  rw [sum_comm, ← sum_range_mul fun x => if x ∈ Ico _ _ then 1 else 0, sum_ite_mem]
  --> ⊢ ↑(∑ i ∈ range (M * Q) ∩ Ico (C m) (C (m + 1)), 1) / ↑↑(C (m + 1) - C m) * (↑↑Q / ↑↑n) ≤ ↑Q / ↑n
  exact mul_le_of_le_one_left (by positivity) (div_le_one_of_le₀ (by grw [inter_subset_right] <;> simp) (by simp))

namespace Ctx
variable (c : Ctx U θ ξ) [NeZero U.R]
include c
theorem sup_le (m a) : |((Sm Fin.val)ᵀ *ᵥ SUP m) a| ≤ 8 := by
  rw [lsig, sigm, DC_mv]
  refine (pv_post ..).cov (fun x : Fin U.R => abs_sg x.1 a) fun a => (adot (A := 8) (B := 1) ?_ ?_).trans (by simp)
  --> ⊢ ∑ i, |Cz (pts k b U.R) k a i| ≤ 8
  simp [Cz, abs_div, ← sum_div]; abl [cc_le (crow_ok c.F c.hk (PZ a)).1]; /-> ⊢ ∀ (i : Fin 256), |hv (g0 * (PF (k / 6 * 2) * PX (k / 6 * 2)) + m) sh i| ≤ 1 -/ simp [hv]

theorem supplier (m : Fin U.N) (a : Fin U.R) : |U.X (U.M + m) U.ff a - 2^^23 * ((Sm Fin.val)ᵀ *ᵥ SUP m) a| ≤ U.df := by
  obtain ⟨a1, a2⟩ := chk U.oks_ ((OK).2.2.1 m m.2)
  --> a1 : U.okm (U.M + ↑m) (xof U.c0 (g0 * (PF U.c0 * PX U.c0) + ↑m) zs) = 1
  --> a2 : U.MF (U.M + ↑m) = U.M + ↑m / PX U.c0
  have p := c.posterior a1 (a2 ▸ (OK).2.1 _ (Nat.div_lt_of_lt_mul (by linarith [m.2, U.N_]))) (by simp [U.c0_]) (if_neg (by omega))
  --> p : ∑ a, |↑(U.EE (U.M + ↑m) ↑a) - 2 ^ 40 * sm 1 (fieldv (pts k b U.R) k θ U.c0 (g0 * PF U.c0 + ↑m / PX U.c0) (ξ (if U.c0 % 2 = 1 then dc else ds)) + dr (Lam (pts k b U.R) k θ) (Fin.ofNat U.R (xof U.c0 (g0 * (PF U.c0 * PX U.c0) + ↑m) 0 + zs))) a| ≤ 2 * ↑U.es + 260 * ↑U.K + 7000
  rw [U.c0_, U.l_, if_neg (by omega), ← Nat.mul_add_div (lev c.F c.hk).X, mul_comm (PX _), mul_assoc] at p
  --> p : ∑ a, |↑(U.EE (U.M + ↑m) ↑a) - 2 ^ 40 * sm 1 (fieldv (pts k b U.R) k θ (k / 6 * 2) ((g0 * (PF (k / 6 * 2) * PX (k / 6 * 2)) + ↑m) / PX (k / 6 * 2)) (ξ ds) + dr (Lam (pts k b U.R) k θ) (Fin.ofNat U.R (xof (k / 6 * 2) (g0 * (PF (k / 6 * 2) * PX (k / 6 * 2)) + ↑m) 0 + zs))) a| ≤ 2 * ↑U.es + 260 * ↑U.K + 7000
  have B := c.sup_le m
  --> B : ∀ (a : Fin U.R), |((Sm Fin.val)ᵀ *ᵥ lsig (Cz (pts k b U.R) k) (Lam (pts k b U.R) k θ) (xof (k / 6 * 2) (g0 * (PF (k / 6 * 2) * PX (k / 6 * 2)) + ↑m) 0 + zs) (fieldv (pts k b U.R) k θ (k / 6 * 2) ((g0 * (PF (k / 6 * 2) * PX (k / 6 * 2)) + ↑m) / PX (k / 6 * 2)) (ξ ds)) *ᵥ hv (g0 * (PF (k / 6 * 2) * PX (k / 6 * 2)) + ↑m) sh) a| ≤ 8
  have hR := c.hR
  --> hR : 0 < U.R ∧ U.R ≤ 512 ∧ U.R = U.nT * 16 ∧ U.K = (k / 6 + 1) * 6 ∧ U.K ≤ NL * 6 ∧ U.K ≤ 192 ∧ U.l = k / 6
  obtain ⟨-, a3, -, a4, -⟩ := chk U.okm_ a1
  --> a3 : U.LO (U.M + ↑m) + U.LE (U.M + ↑m) ≤ U.nT
  --> a4 : ∀ t < U.LE (U.M + ↑m), U.SM (U.OF (U.M + ↑m) + t) = U.M + ↑m ∧ U.SA (U.OF (U.M + ↑m) + t) = U.LO (U.M + ↑m) + t
  have bh (t : Fin _) := U.SH_ (U.OF (U.M + m) + (t : Fin (U.LE (U.M + m))))
  --> bh : ∀ (t : Fin (U.LE (U.M + ↑m))), U.SH (U.OF (U.M + ↑m) + ↑t) = (U.kr * 256 + (sh + probe (g0 * (PF U.c0 * PX U.c0) + (U.SM (U.OF (U.M + ↑m) + ↑t) - U.M))) % 256) * 512 + U.SA (U.OF (U.M + ↑m) + ↑t) * 16
  simp only [a4 _ (Fin.is_lt _), Nat.add_sub_cancel_left, U.c0_, U.l_] at bh
  --> bh : ∀ (t : Fin (U.LE (U.M + ↑m))), U.SH (U.OF (U.M + ↑m) + ↑t) = (U.kr * 256 + (sh + probe (g0 * (PF (k / 6 * 2) * PX (k / 6 * 2)) + ↑m)) % 256) * 512 + (U.LO (U.M + ↑m) + ↑t) * 16
  generalize g0 * (PF (k / 6 * 2) * PX (k / 6 * 2)) + m.1 = n, U.M + m = j at *
  --> n j : ℕ;  a1 : U.okm j (xof U.c0 (g0 * (PF U.c0 * PX U.c0) + ↑m) zs) = 1
  --> a2 : U.MF j = U.M + ↑m / PX U.c0
  --> p : ∑ a, |↑(U.EE j ↑a) - 2 ^ 40 * sm 1 (fieldv (pts k b U.R) k θ (k / 6 * 2) (n / PX (k / 6 * 2)) (ξ ds) + dr (Lam (pts k b U.R) k θ) (Fin.ofNat U.R (xof (k / 6 * 2) n 0 + zs))) a| ≤ 2 * ↑U.es + 260 * ↑U.K + 7000
  --> B : ∀ (a : Fin U.R), |((Sm Fin.val)ᵀ *ᵥ lsig (Cz (pts k b U.R) k) (Lam (pts k b U.R) k θ) (xof (k / 6 * 2) n 0 + zs) (fieldv (pts k b U.R) k θ (k / 6 * 2) (n / PX (k / 6 * 2)) (ξ ds)) *ᵥ hv n sh) a| ≤ 8
  --> a3 : U.LO j + U.LE j ≤ U.nT
  --> a4 : ∀ t < U.LE j, U.SM (U.OF j + t) = j ∧ U.SA (U.OF j + t) = U.LO j + t
  --> bh : ∀ (t : Fin (U.LE j)), U.SH (U.OF j + ↑t) = (U.kr * 256 + (sh + probe n) % 256) * 512 + (U.LO j + ↑t) * 16
  --> ⊢ |U.X j U.ff ↑a - 8388608 * ((Sm Fin.val)ᵀ *ᵥ lsig (Cz (pts k b U.R) k) (Lam (pts k b U.R) k θ) (xof (k / 6 * 2) n 0 + zs) (fieldv (pts k b U.R) k θ (k / 6 * 2) (n / PX (k / 6 * 2)) (ξ ds)) *ᵥ hv n sh) a| ≤ ↑U.df
  simp only [lsig, sigm, post_zero] at B ⊢
  --> B : ∀ (a : Fin U.R), |((Sm Fin.val)ᵀ *ᵥ DC (Cz (pts k b U.R) k) (sm 1 (fieldv (pts k b U.R) k θ (k / 6 * 2) (n / PX (k / 6 * 2)) (ξ ds) + dr (Lam (pts k b U.R) k θ) (Fin.ofNat U.R (xof (k / 6 * 2) n 0 + zs)))) *ᵥ hv n sh) a| ≤ 8
  --> ⊢ |U.X j U.ff ↑a - 8388608 * ((Sm Fin.val)ᵀ *ᵥ DC (Cz (pts k b U.R) k) (sm 1 (fieldv (pts k b U.R) k θ (k / 6 * 2) (n / PX (k / 6 * 2)) (ξ ds) + dr (Lam (pts k b U.R) k θ) (Fin.ofNat U.R (xof (k / 6 * 2) n 0 + zs)))) *ᵥ hv n sh) a| ≤ ↑U.df
  generalize _ + dr _ _ = y at p B ⊢
  --> y : Fin U.R → ℝ;  p : ∑ a, |↑(U.EE j ↑a) - 2 ^ 40 * sm 1 y a| ≤ 2 * ↑U.es + 260 * ↑U.K + 7000
  --> B : ∀ (a : Fin U.R), |((Sm Fin.val)ᵀ *ᵥ DC (Cz (pts k b U.R) k) (sm 1 y) *ᵥ hv n sh) a| ≤ 8
  --> ⊢ |U.X j U.ff ↑a - 8388608 * ((Sm Fin.val)ᵀ *ᵥ DC (Cz (pts k b U.R) k) (sm 1 y) *ᵥ hv n sh) a| ≤ ↑U.df
  have h (a : Fin U.R) := HT_ok (om a.1 < 512) (c.row a ▸ (crow_ok c.F c.hk _).1) n sh
  --> h : ∀ (a : Fin U.R), HT ((U.kr * 256 + (sh + probe n) % 256) * 512 + ↑a) ≤ 65535 ∧ ↑(HT ((U.kr * 256 + (sh + probe n) % 256) * 512 + ↑a)) = 32768 + cc (U.kr * 512 + ↑a) ⬝ᵥ hv n sh
  simp only [c.row] at h
  --> h : ∀ (a : Fin U.R), … ∧ … = 32768 + cc (crow k (pts k b U.R a)) ⬝ᵥ hv n sh
  generalize (_ * 256 + _) * 512 = H at h bh
  --> H : ℕ
  --> h : ∀ (a : Fin U.R), HT (H + ↑a) ≤ 65535 ∧ ↑(HT (H + ↑a)) = 32768 + cc (crow k (pts k b U.R a)) ⬝ᵥ hv n sh
  --> bh : ∀ (t : Fin (U.LE j)), U.SH (U.OF j + ↑t) = H + (U.LO j + ↑t) * 16
  have w := w_ok (wt_one.pv _) p (c.EZ a1).2 fun a => (h a).1
  --> w : ∑ a, |↑((4611686018427387904 + U.EE j ↑a * HT (H + ↑a) * 64 - mul2 (U.EE j ↑a) ((∑ a, U.EE j ↑a * HT (H + ↑a)) / 16384)) / 16777216) - 274877906944 - 2 ^ 22 * sm 1 y a * (↑(HT (H + ↑a)) - ∑ a, sm 1 y a * ↑(HT (H + ↑a)))| ≤ (2 * ↑U.es + 260 * ↑U.K + 7000) / 2 + 1 + 2 * ↑(Fintype.card (Fin U.R))
  rw [show _ / 2^^14 = U.HB j by rw [c.X_sum a1 fun a => U.EE j a * HT (H + a)]; simp [U.HB_, U.hsum_, sum_range, bh, add_assoc]] at w
  --> w : ∑ a, |↑((… - mul2 (U.EE j ↑a) (U.HB j)) / 16777216) - 274877906944 - …| ≤ …
  let W := U.X j fun t u => (U.W1 (t * 16 + u) - 2^^38 : ℝ)
  replace w := cum_ok (v := (W ·)) (w := DC (Cz PZ k) (sm 1 y) *ᵥ hv n sh) (le_of_eq_of_le (by
    --> ⊢ ∑ a, |W ↑a - 17179869184 * (DC (Cz (pts k b U.R) k) (sm 1 y) *ᵥ hv n sh) a| = ∑ a, |↑((4611686018427387904 + U.EE j ↑a * HT (H + ↑a) * 64 - mul2 (U.EE j ↑a) (U.HB j)) / 16777216) - 274877906944 - 2 ^ 22 * sm 1 y a * (↑(HT (H + ↑a)) - ∑ a, sm 1 y a * ↑(HT (H + ↑a)))|
    scongr a ha; congr 2
    --> ha : a ∈ univ
    --> ⊢ W ↑a = ↑((4611686018427387904 + U.EE j ↑a * HT (H + ↑a) * 64 - mul2 (U.EE j ↑a) (U.HB j)) / 16777216) - 274877906944
    · simp only [W, unitE.X]; split; swap; /-> h✝ : ¬(U.LO j ≤ ↑a / 16 ∧ ↑a / 16 < U.LO j + U.LE j)  ⊢ 0 = ↑((4611686018427387904 + 0 * HT (H + ↑a) * 64 - mul2 0 (U.HB j)) / 16777216) - 274877906944 -/ norm_num [mul2]
      --> h✝ : U.LO j ≤ ↑a / 16 ∧ ↑a / 16 < U.LO j + U.LE j
      --> ⊢ ↑(U.W1 ((U.OF j + (↑a / 16 - U.LO j)) * 16 + ↑a % 16)) - 274877906944 = ↑((4611686018427387904 + U.E ((U.OF j + (↑a / 16 - U.LO j)) * 16 + ↑a % 16) * HT (H + ↑a) * 64 - mul2 (U.E ((U.OF j + (↑a / 16 - U.LO j)) * 16 + ↑a % 16)) (U.HB j)) / 16777216) - 274877906944
      obtain ⟨t, u, e⟩ := in_range ‹_›
      --> t : Fin (U.LE j);  u : Fin 16;  e : ↑a = (U.LO j + ↑t) * 16 + ↑u
      simp [e, U.W1_, U.SB_, a4, bh, mul2, add_assoc]
    --> ha : a ∈ univ
    --> ⊢ 17179869184 * (DC (Cz (pts k b U.R) k) (sm 1 y) *ᵥ hv n sh) a = 2 ^ 22 * sm 1 y a * (↑(HT (H + ↑a)) - ∑ a, sm 1 y a * ↑(HT (H + ↑a)))
    · simp only [DC_mv, h, mul_add, sum_add_distrib, ← sum_mul, (wt_one.pv _).sum, dotProduct, Cz, of_apply, div_mul_eq_mul_div, ← sum_div, ← mul_div_assoc]; ring) w)
    (by simp [DC_mv, mul_sub, ← sum_mul, (wt_one.pv _).sum])
  --> w : ∀ (a : Fin U.R) (x : ℝ), |x| ≤ 1 → |∑ b_1, W ↑b_1 * (sg ↑b_1 ↑a + x) - 17179869184 * ((Sm Fin.val)ᵀ *ᵥ DC (Cz (pts k b U.R) k) (sm 1 y) *ᵥ hv n sh) a| ≤ (… + 2 * ↑(Fintype.card (Fin U.R))) * 2
  generalize (Sm (@Fin.val U.R))ᵀ *ᵥ _ = F at w B ⊢
  --> F : Fin U.R → ℝ
  --> w : ∀ (a : Fin U.R) (x : ℝ), |x| ≤ 1 → |∑ b_1, W ↑b_1 * (sg ↑b_1 ↑a + x) - 17179869184 * F a| ≤ …
  --> B : ∀ (a : Fin U.R), |F a| ≤ 8  ⊢ |U.X j U.ff ↑a - 8388608 * F a| ≤ ↑U.df
  have df := cl U.df_.ge
  --> df : ↑((2 * U.es + 260 * U.K + 7000) / 2048 + 4) ≤ ↑U.df
  have e := fl (2 * U.es + 260 * U.K + 7000) 2048
  --> e : |↑((2 * U.es + 260 * U.K + 7000) / 2048) - ↑(2 * U.es + 260 * U.K + 7000) / ↑2048| ≤ 1
  have es := cl (le_of_max_le_left (OK).2.2.2.2)
  --> es : ↑U.es ≤ ↑16777216
  rw [Fintype.card_fin] at w
  --> w : ∀ (a : Fin U.R) (x : ℝ), |x| ≤ 1 → … ≤ (… + 2 * ↑U.R) * 2
  clear p h a2 bh a4
  rw [unitE.X]; split_ifs with i
  swap
  --> i : ¬(U.LO j ≤ ↑a / 16 ∧ ↑a / 16 < U.LO j + U.LE j)  ⊢ |0 - 8388608 * F a| ≤ ↑U.df
  · replace w := w a (if a / 16 < U.LO j then 1 else -1) (by split <;> simp)
    --> w : |∑ b_1, W ↑b_1 * (sg ↑b_1 ↑a + if ↑a / 16 < U.LO j then 1 else -1) - 17179869184 * F a| ≤ …
    rw [sum_eq_zero fun b _ => by clear * - i; simp only [W, unitE.X, sg]; split_ifs <;> first | omega | simp] at w
    --> w : |0 - 17179869184 * F a| ≤ ((2 * ↑U.es + 260 * ↑U.K + 7000) / 2 + 1 + 2 * ↑U.R) * 2
    abl [w, df, e, cl hR.2.1]
  --> i : U.LO j ≤ ↑a / 16 ∧ ↑a / 16 < U.LO j + U.LE j
  --> ⊢ |U.ff (U.OF j + (↑a / 16 - U.LO j)) (↑a % 16) - 8388608 * F a| ≤ ↑U.df
  have C (v : _) : U.CW (U.OF j * 16 + v) = U.CW (U.OF j * 16) + ∑ x ∈ range v, U.W1 (U.OF j * 16 + x) := by
    induction v with | zero => simp | succ v ih => rw [U.CW_]; /-> ih : U.CW (U.OF j * 16 + v) = U.CW (U.OF j * 16) + ∑ x ∈ range v, U.W1 (U.OF j * 16 + x)  ⊢ (if U.OF j * 16 + (v + 1) = 0 then 0 else U.CW (U.OF j * 16 + (v + 1) - 1) + U.W1 (U.OF j * 16 + (v + 1) - 1)) = U.CW (U.OF j * 16) + ∑ x ∈ range (v + 1), U.W1 (U.OF j * 16 + x) -/ simp [ih, sum_range_succ, add_assoc]
  have key (v) (l : v < U.LE j * 16) {x z : ℕ} (h : (x - z : ℝ) = U.CW (U.OF j * 16 + v) + U.CW (U.OF j * 16 + (v + 1)) - 2 * U.CW (U.OF j * 16) - 2^^39 * v) :
      (x - z) / 2048 < 2^^28 ∧ (a = U.LO j * 16 + v → |((x - z) / 2048 : ℕ) - 2^^27 - 2^^23 * F a| ≤ U.df) := by
    obtain ⟨b, hb⟩ : ∃ b : Fin U.R, b = U.LO j * 16 + v := ⟨⟨_, by clear * - hR a3 l; omega⟩, rfl⟩
    replace w := w b 1 (by simp)
    --> w : |∑ b_1, W ↑b_1 * (sg ↑b_1 ↑b + 1) - 17179869184 * F b| ≤ …
    rw [c.X_sum a1 (fun a => W a * (sg a b + 1)) fun a h => by simp [W, unitE.X, h], show ∑ t, ∑ u : Fin 16, _ = (x - z - 2^^38 : ℝ) from ?_] at w
    --> w : |↑x - ↑z - 274877906944 - 17179869184 * F b| ≤ ((2 * ↑U.es + 260 * ↑U.K + 7000) / 2 + 1 + 2 * ↑U.R) * 2
    · have f := fl (x - z) 2048
      --> f : |↑((x - z) / 2048) - ↑(x - z) / ↑2048| ≤ 1
      have K := cl hR.2.2.2.2.2.1
      --> K : ↑U.K ≤ ↑192
      rw [Nat.cast_sub (Nat.cast_le (α := ℝ).1 (by abl [w, B b, es, K, cl hR.2.1]))] at f
      --> f : |↑((x - z) / 2048) - (↑x - ↑z) / ↑2048| ≤ 1
      refine ⟨Nat.cast_lt (α := ℝ).1 (by abl [f, w, B b, es, K, cl hR.2.1]), fun h => ?_⟩
      --> h : ↑a = U.LO j * 16 + v  ⊢ |↑((x - z) / 2048) - 134217728 - 8388608 * F a| ≤ ↑U.df
      rw [Fin.ext (h.trans hb.symm)]; /-> ⊢ |↑((x - z) / 2048) - 134217728 - 8388608 * F b| ≤ ↑U.df -/ abl [w, f, df, e, cl hR.2.1]
    --> w : |∑ t, ∑ u, W ((U.LO j + ↑t) * 16 + ↑u) * (sg ((U.LO j + ↑t) * 16 + ↑u) ↑b + 1) - 17179869184 * F b| ≤ …
    --> ⊢ ∑ t, ∑ u, W ((U.LO j + ↑t) * 16 + ↑u) * (sg ((U.LO j + ↑t) * 16 + ↑u) ↑b + 1) = ↑x - ↑z - 274877906944
    trans ∑ i ∈ range (U.LE j * 16), let x := (U.W1 (U.OF j * 16 + i) - 2^^38 : ℝ); (if i ∈ range v then x else 0) + if i ∈ range (v + 1) then x else 0
    --> ⊢ … = ∑ i ∈ range (U.LE j * 16), let x := ↑(U.W1 (U.OF j * 16 + i)) - 274877906944; (if i ∈ range v then x else 0) + if i ∈ range (v + 1) then x else 0
    · rw [sum_range_mul]; simp only [sum_range, W, X_in, hb, mem_range]; scongr t ht; scongr u hu
      --> t : Fin (U.LE j);  ht : t ∈ univ;  u : Fin 16;  hu : u ∈ univ
      --> ⊢ (↑(U.W1 ((U.OF j + ↑t) * 16 + ↑u)) - 274877906944) * (sg ((U.LO j + ↑t) * 16 + ↑u) (U.LO j * 16 + v) + 1) = (if ↑t * 16 + ↑u < v then ↑(U.W1 (U.OF j * 16 + (↑t * 16 + ↑u))) - 274877906944 else 0) + if ↑t * 16 + ↑u < v + 1 then ↑(U.W1 (U.OF j * 16 + (↑t * 16 + ↑u))) - 274877906944 else 0
      clear * -; simp only [sg, add_mul, add_assoc]; /-> b : ℕ;  U : unitE k b tu zc dc us sh zs ds s g0 ng  ⊢ (… - 274877906944) * ((if U.LO j * 16 + (↑t * 16 + ↑u) < U.LO j * 16 + v then 1 else if U.LO j * 16 + v < U.LO j * 16 + (↑t * 16 + ↑u) then -1 else 0) + 1) = (if ↑t * 16 + ↑u < v then … else 0) + if ↑t * 16 + ↑u < v + 1 then ↑(U.W1 (U.OF j * 16 + (↑t * 16 + ↑u))) - 274877906944 else 0 -/ split_ifs <;> first | omega | ring
    --> ⊢ (∑ i ∈ range (U.LE j * 16), let x := ↑(U.W1 (U.OF j * 16 + i)) - 274877906944; (if i ∈ range v then x else 0) + if i ∈ range (v + 1) then x else 0) = ↑x - ↑z - 274877906944
    · simp only [sum_add_distrib, sum_ite_mem, h, C]; simp [l.le, l]; /-> ⊢ ∑ x ∈ range v, ↑(U.W1 (U.OF j * 16 + x)) - ↑v * 274877906944 + (∑ x ∈ range (v + 1), ↑(U.W1 (U.OF j * 16 + x)) - (↑v + 1) * 274877906944) = ↑(U.CW (U.OF j * 16)) + ∑ x ∈ range v, ↑(U.W1 (U.OF j * 16 + x)) + (↑(U.CW (U.OF j * 16)) + ∑ x ∈ range (v + 1), ↑(U.W1 (U.OF j * 16 + x))) - 2 * ↑(U.CW (U.OF j * 16)) - 549755813888 * ↑v - 274877906944 -/ ring
  obtain ⟨t, u, e⟩ := in_range i
  --> t : Fin (U.LE j);  u : Fin 16;  e : ↑a = (U.LO j + ↑t) * 16 + ↑u
  have l := om u.1 / 2 < 8
  --> l : ↑u / 2 < 8
  simp only [e, div_fin, mod_lo u.2, Nat.add_sub_cancel_left, unitE.ff, U.FP_, div_lo l, mod_lo l, U.SW_, (chk U.okm_ a1).2.2.2.1 t t.2]
  have q : (∀ x : ℕ, t.1 * 16 + u.1 / 2 * 2 + x < U.LE j * 16 ∨ 1 < x) ∧ a.1 = U.LO j * 16 + (t.1 * 16 + u.1 / 2 * 2 + u.1 % 2) := by clear * - e; constructor <;> intros <;> omega
  have pack (P : ℕ → Prop) (Q : ℕ → Prop) (q : P (u % 2)) (x z) (X : x < 2^^28 ∧ (P 0 → Q x)) (Z : z < 2^^28 ∧ (P 1 → Q z)) :
      Q (if u.1 % 2 = 0 then (x + 2^^36 * z) % 2^^28 else (x + 2^^36 * z) / 2^^36 % 2^^28) := by
    clear * - q X Z
    rcases u.1.mod_two_eq_zero_or_one with h | h <;> simp only [h, one_ne_zero, reduceIte] at q ⊢
    --> h : ↑u % 2 = 0;  q : P 0  ⊢ Q ((x + 68719476736 * z) % 268435456)
    convert X.2 q; omega; convert Z.2 q; /-> h : ↑u % 2 = 1;  q : P 1  ⊢ (x + 68719476736 * z) / 68719476736 % 268435456 = z -/ omega
  rw [mul_comm _ (2^^36 : ℕ)]
  refine pack (fun x => a = U.LO j * 16 + (t * 16 + u / 2 * 2 + x)) (fun x => |x - 2^^27 - 2^^23 * F a| ≤ U.df) q.2 _ _
    (key _ ((q.1 0).resolve_right (by simp)) ?_) (key _ ((q.1 1).resolve_right (by simp)) ?_) <;> push_cast <;> ring_nf

def Om (U : unitE k b tu zc dc us sh zs ds s g0 ng) (m : ℕ) : Mat (Fin U.r) (Fin 256) := fun j i => if i < U.d then U.O ((m * U.r + j) * U.d + i) - 2^^26 else 0
theorem column {m x} (j : Fin U.r) (ok : U.okm m x = 1) (h : U.okc m j = 1) : ∑ a : Fin U.R,
    |U.sc (m * U.r + j) * U.X m (U.aa j) a - 2^^32 * (DC (Cz PZ k) (U.EE m · / 2^^40) *ᵥ Om U m j) a| ≤ U.sc (m * U.r + j) * 210 := by
  obtain ⟨a1, a2, a3⟩ := chk U.okc_ h
  --> a1 : 262144 ≤ U.sc (m * U.r + ↑j)
  --> a2 : max (U.HS (m * U.r + ↑j)) (U.HM (m * U.r + ↑j) * 1048576 + U.EZ m * 2097152) - min (U.HS (m * U.r + ↑j)) (U.HM (m * U.r + ↑j) * 1048576 + U.EZ m * 2097152) ≤ 1048576
  let H a := 2^^41 + U.mv5 (ptr (U.kr * 512 + a)) (ptr (U.kr * 512 + a + 1)) (2 * ((m * U.r + j) * U.d)) - 2^^26 * cabs (U.kr * 512 + a)
  have e (t : Fin (U.LE m)) (u : Fin 16) : U.HC (((U.OF m + t) * U.r + j) * 16 + u) = H ((U.LO m + t) * 16 + u) := by
    simp [U.HC_, (chk U.okm_ ok).2.2.2.1 t t.2, H]
  have hR := c.hR
  --> hR : 0 < U.R ∧ U.R ≤ 512 ∧ U.R = U.nT * 16 ∧ U.K = (k / 6 + 1) * 6 ∧ U.K ≤ NL * 6 ∧ U.K ≤ 192 ∧ U.l = k / 6
  rw [DC_mv]
  --> ⊢ ∑ a, |… - 4294967296 * (fun a => ↑(U.EE m ↑a) / 1099511627776 * (Cz (pts k b U.R) k a ⬝ᵥ Om U m j - ∑ b_1, ↑(U.EE m ↑b_1) / 1099511627776 * Cz (pts k b U.R) k b_1 ⬝ᵥ Om U m j)) a| ≤ ↑(U.sc (m * U.r + ↑j)) * 210
  refine a_ok (H := (H ·.1)) (by simp [hR.2.1]) (c.EZ ok).2 a1 (fun a => ?_) (le_of_eq_of_le ?_ (cl a2)) (le_of_eq_of_le ?_ (cl a3)) (y := U.HM (m * U.r + j)) <;> clear a1 a2 a3
  --> a : Fin U.R  ⊢ ↑(H ↑a) = 2199023255552 + 4096 * Cz (pts k b U.R) k a ⬝ᵥ Om U m j
  · obtain ⟨r, -, z⟩ := crow_ok c.F c.hk (PZ a)
    --> r : cabs (crow k (pts k b U.R a)) < 32768
    --> z : ∀ (i : Fin 256), KD (KR k) ≤ ↑i → cc (crow k (pts k b U.R a)) i = 0
    rw [(smv_ok (x := H a) (B1 := 2^^41) (B := 2^^26) (b := 2 * ((m * U.r + j) * U.d)) U.O2 (fun i => U.O ((m * U.r + j) * U.d + i)) (by simp only [H, c.row, U.mv5_]) r
      (fun i _ => by rw [U.O2_, Nat.mul_add_mod, Nat.mul_add_div two_pos]) (by simp [U.O_])).2, dotProduct, mul_sum]
    --> ⊢ ↑2199023255552 + ∑ i, cc (crow k (pts k b U.R a)) i * (↑(U.O ((m * U.r + ↑j) * U.d + ↑i)) - ↑67108864) = 2199023255552 + ∑ i, 4096 * (Cz (pts k b U.R) k a i * Om U m j i)
    push_cast; congr! 2 with i
    --> i : Fin 256;  a✝ : i ∈ univ
    --> ⊢ cc (crow k (pts k b U.R a)) i * (↑(U.O ((m * U.r + ↑j) * U.d + ↑i)) - 67108864) = …
    simp only [Om, Cz, of_apply]; split; /-> h✝ : ↑i < U.d  ⊢ … = 4096 * (cc (crow k (pts k b U.R a)) i / 4096 * (↑(U.O ((m * U.r + ↑j) * U.d + ↑i)) - 67108864)) -/ ring
    --> h✝ : ¬↑i < U.d  ⊢ … = 4096 * (cc (crow k (pts k b U.R a)) i / 4096 * 0)
    simp [z i (((c.F.2.2.2.2.1 (U.K - 1) (by omega)).2.1 k (by omega)).trans (U.d_ ▸ by omega))]
  --> ⊢ |↑(∑ a, mul2 (U.EE m ↑a) (H ↑a) + 2305843009213693952) - ↑(U.HM (m * U.r + ↑j) * 1048576 + (∑ a, U.EE m ↑a) * 2097152)| = ↑(max (U.HS (m * U.r + ↑j)) (U.HM (m * U.r + ↑j) * 1048576 + U.EZ m * 2097152) - min (U.HS (m * U.r + ↑j)) (U.HM (m * U.r + ↑j) * 1048576 + U.EZ m * 2097152))
  · rw [(c.EZ ok).1, dist_ok, c.X_sum ok fun a => mul2 (U.EE m a) (H a)]; /-> ⊢ |↑(∑ t, ∑ u, mul2 (U.EE m ((U.LO m + ↑t) * 16 + ↑u)) (H ((U.LO m + ↑t) * 16 + ↑u)) + 2305843009213693952) - ↑…| = |↑(U.HS (m * U.r + ↑j)) - ↑…| -/ simp [U.HS_, sum_range, e, mul2]
  · rw [c.X_sum ok fun a => |U.sc (m * U.r + j) * U.X m (U.aa j) a + mul2 (U.EE m a) (U.HM (m * U.r + j)) - mul2 (U.EE m a) (H a)|]
    simp only [sum_range, Nat.cast_sum, adist, dist_ok, e, X_in, unitE.aa, mul2]; congr! 3; push_cast; /-> x✝¹ : Fin (U.LE m);  a✝¹ : x✝¹ ∈ univ;  x✝ : Fin 16;  a✝ : x✝ ∈ univ  ⊢ (long) -/ ring

theorem pair {m x e} (j : Fin U.r) (ok : U.okm m x = 1) (h : U.oke m e = 1) : |U.PSI (e * U.r + j) - 2^^28 -
    (∑ a : Fin U.R, U.X m (U.aa j) a * ((Sm Fin.val)ᵀ *ᵥ SUP (U.PJ e)) a) / 256| ≤
      (∑ t : Fin (U.LE m), ∑ u : Fin 16, |U.aa j (U.OF m + t) u| * (U.THR (U.OF m + t) + U.df)) / 2^^31 + 2 := by
  obtain ⟨a1, a2, a3, a4⟩ := chk U.oke_ h
  --> a1 : U.PI e = m;  a2 : U.PJ e < U.N;  a3 : U.okp m (U.M + U.PJ e) (U.P0 e) (U.P1 e) = 1
  --> a4 : ∀ c < U.r, 0 < U.PSI (e * U.r + c)
  obtain ⟨b1, b2, b3⟩ := chk U.okp_ a3
  --> b1 : U.P0 e + U.P1 e ≤ U.LE m
  --> b2 : U.P1 e = 0 ∨ U.LO (U.M + U.PJ e) ≤ U.LO m + U.P0 e ∧ U.LO m + U.P0 e + U.P1 e ≤ U.LO (U.M + U.PJ e) + U.LE (U.M + U.PJ e)
  --> b3 : ∀ t < U.LE m, U.P0 e ≤ t ∧ t < U.P0 e + U.P1 e ∨ U.LO m + t < U.LO (U.M + U.PJ e) ∨ U.LO (U.M + U.PJ e) + U.LE (U.M + U.PJ e) ≤ U.LO m + t ∨ U.FM (U.OF (U.M + U.PJ e) + (U.LO m + t - U.LO (U.M + U.PJ e))) ≤ U.THR (U.OF m + t)
  have S := c.supplier ⟨_, a2⟩
  --> S : ∀ (a : Fin U.R), |U.X (U.M + ↑⟨U.PJ e, a2⟩) U.ff ↑a - 8388608 * ((Sm Fin.val)ᵀ *ᵥ lsig (Cz (pts k b U.R) k) (Lam (pts k b U.R) k θ) (xof (k / 6 * 2) (g0 * (PF (k / 6 * 2) * PX (k / 6 * 2)) + ↑⟨U.PJ e, a2⟩) 0 + zs) (fieldv (pts k b U.R) k θ (k / 6 * 2) ((g0 * (PF (k / 6 * 2) * PX (k / 6 * 2)) + ↑⟨U.PJ e, a2⟩) / PX (k / 6 * 2)) (ξ ds)) *ᵥ hv (g0 * (PF (k / 6 * 2) * PX (k / 6 * 2)) + ↑⟨U.PJ e, a2⟩) sh) a| ≤ ↑U.df
  dsimp only at S
  --> S : ∀ (a : Fin U.R), |U.X (U.M + U.PJ e) U.ff ↑a - 8388608 * ((Sm Fin.val)ᵀ *ᵥ lsig (Cz (pts k b U.R) k) (Lam (pts k b U.R) k θ) (xof (k / 6 * 2) (… + U.PJ e) 0 + zs) (fieldv (pts k b U.R) k θ (k / 6 * 2) ((… + U.PJ e) / PX (k / 6 * 2)) (ξ ds)) *ᵥ hv (… + U.PJ e) sh) a| ≤ ↑U.df
  replace a4 := a4 j j.2
  --> a4 : 0 < U.PSI (e * U.r + ↑j)
  simp only [U.PSI_, div_fin, mod_lo j.2, U.P2_, U.P3_, a1, add_right_comm _ j.1, ← add_mul] at a4 ⊢
  --> a4 : 0 < (∑ x ∈ range (U.P1 e), U.tdot ((U.OF m + U.P0 e + x) * U.r + ↑j) (U.OF (U.M + U.PJ e) + (U.LO m + U.P0 e - U.LO (U.M + U.PJ e)) + x) + 18014398509481984 - U.P1 e * 432345564227567616) / 67108864
  --> ⊢ |↑((∑ x ∈ range (U.P1 e), U.tdot ((U.OF m + U.P0 e + x) * U.r + ↑j) (U.OF (U.M + U.PJ e) + (U.LO m + U.P0 e - U.LO (U.M + U.PJ e)) + x) + 18014398509481984 - U.P1 e * 432345564227567616) / 67108864) - 268435456 - …| ≤ …
  generalize (Sm (@Fin.val U.R))ᵀ *ᵥ _ = F at S ⊢
  --> F : Fin U.R → ℝ;  S : ∀ (a : Fin U.R), |U.X (U.M + U.PJ e) U.ff ↑a - 8388608 * F a| ≤ ↑U.df
  --> ⊢ |… - (∑ a, U.X m (U.aa ↑j) ↑a * F a) / 256| ≤ …
  generalize U.M + _ = i, U.P0 e = p, U.P1 e = n at *
  --> i p n : ℕ;  a3 : U.okp m i p n = 1;  b1 : p + n ≤ U.LE m
  --> b2 : n = 0 ∨ U.LO i ≤ U.LO m + p ∧ U.LO m + p + n ≤ U.LO i + U.LE i
  --> b3 : ∀ t < U.LE m, p ≤ t ∧ t < p + n ∨ U.LO m + t < U.LO i ∨ U.LO i + U.LE i ≤ U.LO m + t ∨ U.FM (U.OF i + (U.LO m + t - U.LO i)) ≤ U.THR (U.OF m + t)
  --> a4 : 0 < (∑ x ∈ range n, U.tdot ((U.OF m + p + x) * U.r + ↑j) (U.OF i + (U.LO m + p - U.LO i) + x) + 18014398509481984 - n * 432345564227567616) / 67108864
  --> S : ∀ (a : Fin U.R), |U.X i U.ff ↑a - 8388608 * F a| ≤ ↑U.df
  --> ⊢ |↑((∑ x ∈ range n, U.tdot ((U.OF m + p + x) * U.r + ↑j) (U.OF i + (U.LO m + p - U.LO i) + x) + 18014398509481984 - n * 432345564227567616) / 67108864) - 268435456 - …| ≤ …
  have f := asub (s := range n) fun t _ => tdot_ok (U := U) j (U.OF m + p + t) (U.OF i + (U.LO m + p - U.LO i) + t)
  --> f : |∑ i_1 ∈ range n, ↑(U.tdot ((U.OF m + p + i_1) * U.r + ↑j) (U.OF i + (U.LO m + p - U.LO i) + i_1)) - ∑ i_1 ∈ range n, (3 * 144115188075855872 + (∑ u, U.aa (↑j) (U.OF m + p + i_1) ↑u * U.ff (U.OF i + (U.LO m + p - U.LO i) + i_1) ↑u) / 32)| ≤ ∑ i ∈ range n, 1
  rw [← Nat.cast_sum] at f
  --> f : |↑(∑ x ∈ range n, U.tdot ((U.OF m + p + x) * U.r + ↑j) (U.OF i + (U.LO m + p - U.LO i) + x)) - …| ≤ ∑ i ∈ range n, 1
  generalize ∑ t ∈ range n, U.tdot _ _ = D at *
  --> D : ℕ;  a4 : 0 < (D + 18014398509481984 - n * 432345564227567616) / 67108864
  --> f : |↑D - …| ≤ ∑ i ∈ range n, 1
  --> ⊢ |↑((D + 18014398509481984 - n * 432345564227567616) / 67108864) - 268435456 - …| ≤ …
  generalize hz : (_ - _ : ℕ) = z at a4 ⊢
  --> z : ℕ;  hz : D + 18014398509481984 - n * 432345564227567616 = z;  a4 : 0 < z / 67108864
  --> ⊢ |↑(z / 67108864) - 268435456 - …| ≤ …
  rify [(Nat.lt_of_sub_pos (hz ▸ Nat.pos_of_div_pos a4)).le] at hz
  --> hz : ↑D + 18014398509481984 - ↑n * 432345564227567616 = ↑z
  clear a4
  have hR := c.hR; have := (chk U.okm_ ok).2.1
  --> hR : 0 < U.R ∧ U.R ≤ 512 ∧ U.R = U.nT * 16 ∧ U.K = (k / 6 + 1) * 6 ∧ U.K ≤ NL * 6 ∧ U.K ≤ 192 ∧ U.l = k / 6
  --> this : U.LO m + U.LE m ≤ U.nT
  let G a := if U.LO m + p ≤ a / 16 ∧ a / 16 < U.LO m + p + n then U.X i U.ff a else 0
  have g := asub (s := univ) fun (a : Fin U.R) _ => show |U.X m (U.aa j) a * G a - 2^^23 * (U.X m (U.aa j) a * F a)| ≤
      U.X m (fun t u => |U.aa j t u| * (U.THR t + U.df)) a by
    unfold unitE.X; split; swap; /-> h✝ : ¬(U.LO m ≤ ↑a / 16 ∧ ↑a / 16 < U.LO m + U.LE m)  ⊢ |0 * G ↑a - 8388608 * (0 * F a)| ≤ 0 -/ simp
    --> h✝ : U.LO m ≤ ↑a / 16 ∧ ↑a / 16 < U.LO m + U.LE m
    --> ⊢ |U.aa (↑j) (U.OF m + (↑a / 16 - U.LO m)) (↑a % 16) * G ↑a - 8388608 * (U.aa (↑j) (U.OF m + (↑a / 16 - U.LO m)) (↑a % 16) * F a)| ≤ … (U.OF m + (↑a / 16 - U.LO m)) (↑a % 16)
    rw [mul_left_comm, ← mul_sub]; refine am le_rfl ?_
    --> ⊢ |G ↑a - 8388608 * F a| ≤ ↑(U.THR (U.OF m + (↑a / 16 - U.LO m))) + ↑U.df
    have o := cn (U.THR (U.OF m + (a / 16 - U.LO m)))
    --> o : 0 ≤ ↑(U.THR (U.OF m + (↑a / 16 - U.LO m)))
    replace S := S a
    --> S : |U.X i U.ff ↑a - 8388608 * F a| ≤ ↑U.df
    simp only [G]; split; /-> h✝ : U.LO m + p ≤ ↑a / 16 ∧ ↑a / 16 < U.LO m + p + n  ⊢ |U.X i U.ff ↑a - 8388608 * F a| ≤ ↑(U.THR (U.OF m + (↑a / 16 - U.LO m))) + ↑U.df -/ linarith only [S, o]
    --> h✝ : ¬(U.LO m + p ≤ ↑a / 16 ∧ ↑a / 16 < U.LO m + p + n)
    --> ⊢ |0 - 8388608 * F a| ≤ ↑(U.THR (U.OF m + (↑a / 16 - U.LO m))) + ↑U.df
    rw [unitE.X] at S; split at S; swap; /-> h✝ : ¬(U.LO i ≤ ↑a / 16 ∧ ↑a / 16 < U.LO i + U.LE i);  S : |0 - 8388608 * F a| ≤ ↑U.df -/ linarith only [S, o]
    --> h✝ : U.LO i ≤ ↑a / 16 ∧ ↑a / 16 < U.LO i + U.LE i
    --> S : |U.ff (U.OF i + (↑a / 16 - U.LO i)) (↑a % 16) - 8388608 * F a| ≤ ↑U.df
    replace b3 := b3 (a / 16 - U.LO m) (by omega)
    --> b3 : p ≤ ↑a / 16 - U.LO m ∧ ↑a / 16 - U.LO m < p + n ∨ U.LO m + (↑a / 16 - U.LO m) < U.LO i ∨ U.LO i + U.LE i ≤ U.LO m + (↑a / 16 - U.LO m) ∨ U.FM (U.OF i + (U.LO m + (↑a / 16 - U.LO m) - U.LO i)) ≤ U.THR (U.OF m + (↑a / 16 - U.LO m))
    rw [Nat.add_sub_of_le (by omega)] at b3
    --> b3 : … ∨ ↑a / 16 < U.LO i ∨ U.LO i + U.LE i ≤ ↑a / 16 ∨ U.FM (U.OF i + (↑a / 16 - U.LO i)) ≤ U.THR (U.OF m + (↑a / 16 - U.LO m))
    abl [S, (FM_ok (U := U) _ ⟨a % 16, by omega⟩).trans (cl (((b3.resolve_left (by omega)).resolve_left (by omega)).resolve_left (by omega)))]
  --> g : |∑ i, U.X m (U.aa ↑j) ↑i * G ↑i - ∑ i, 8388608 * (U.X m (U.aa ↑j) ↑i * F i)| ≤ ∑ i, U.X m (fun t u => |U.aa (↑j) t u| * (↑(U.THR t) + ↑U.df)) ↑i
  rw [c.X_sum ok (U.X m _), tile (o := U.LO m + p) (n := n) (by omega) (fun a => U.X m _ a * G a) fun a h => by simp [G, h], ← mul_sum] at g
  --> g : |∑ t, ∑ u, U.X m (U.aa ↑j) ((U.LO m + p + ↑t) * 16 + ↑u) * G ((U.LO m + p + ↑t) * 16 + ↑u) - 8388608 * ∑ i, U.X m (U.aa ↑j) ↑i * F i| ≤ ∑ t, ∑ u, U.X m … ((U.LO m + ↑t) * 16 + ↑u)
  have q (t : Fin n) (u : Fin 16) : U.X m (U.aa j) ((U.LO m + p + t) * 16 + u) * G ((U.LO m + p + t) * 16 + u) =
      U.aa j (U.OF m + p + t) u * U.ff (U.OF i + (U.LO m + p - U.LO i) + t) u := by
    simp (disch := omega) only [G, unitE.X, div_fin, mod_lo u.2, if_pos]; /-> ⊢ U.aa (↑j) (U.OF m + (U.LO m + p + ↑t - U.LO m)) ↑u * U.ff (U.OF i + (U.LO m + p + ↑t - U.LO i)) ↑u = … -/ congr 2 <;> omega
  simp only [q, X_in, sum_add_distrib, ← sum_div, sum_range, Fin.sum_const, nsmul_eq_mul] at f g
  --> f : |↑D - (↑n * (3 * 144115188075855872) + (∑ i_1, ∑ u, U.aa (↑j) (U.OF m + p + ↑i_1) ↑u * U.ff (U.OF i + (U.LO m + p - U.LO i) + ↑i_1) ↑u) / 32)| ≤ ↑n * 1
  --> g : |∑ x, ∑ x_1, U.aa (↑j) (U.OF m + p + ↑x) ↑x_1 * U.ff (U.OF i + (U.LO m + p - U.LO i) + ↑x) ↑x_1 - …| ≤ ∑ x, ∑ x_1, |U.aa (↑j) (U.OF m + ↑x) ↑x_1| * (↑(U.THR (U.OF m + ↑x)) + ↑U.df)
  abl [f, g, hz, fl z 2^^26, cl (om n ≤ 32)]

theorem consumer {m} (hm : m < U.M) (ok : U.oku m = 1) : U.gain m ≤ fid (SIG U.R U.c1 zc dc (cand U.c1 (U.SI m))) (sup Fin.val (KA k) (emp (fun m => SUP m) U.N)) := by
  obtain n | n := U.N.eq_zero_or_pos
  --> n : U.N = 0
  · grw [← fid_nn]; simp [U.gain_, n]; /-> ⊢ 0 ≤ (2 * ↑U.ec + 260 * ↑U.K + 7000) * 74 / 1099511627776 -/ positivity
  --> n : U.N > 0
  obtain ⟨a1, a2, a3, -⟩ := chk U.oku_ ok
  --> a1 : U.okm m (xof U.c1 (cand U.c1 (U.SI m)) zc) = 1
  --> a2 : U.okf (U.MF m) U.c1 (cand U.c1 (U.SI m) / PX U.c1) = 1;  a3 : U.okv m = 1
  obtain ⟨b1, b2, b3⟩ := chk U.okv_ a3
  --> b1 : ∀ c < U.r, U.okc m c = 1
  --> b2 : ∀ e < U.PE m, U.oke m (U.PO m + e) = 1 ∧ (e = 0 ∨ U.PJ (U.PO m + (e - 1)) < U.PJ (U.PO m + e))
  --> b3 : ∀ n < U.ns + 1, ∀ j < U.r, 0 < U.TT m n j j
  have hR := c.hR; have c1 := U.c1_
  --> hR : 0 < U.R ∧ U.R ≤ 512 ∧ U.R = U.nT * 16 ∧ U.K = (k / 6 + 1) * 6 ∧ U.K ≤ NL * 6 ∧ U.K ≤ 192 ∧ U.l = k / 6
  --> c1 : U.c1 = U.l * 2 + 1
  have p := c.posterior a1 a2 (by omega) (if_pos hm)
  --> p : ∑ a, |↑(U.EE m ↑a) - 2 ^ 40 * sm 1 (fieldv (pts k b U.R) k θ U.c1 (cand U.c1 (U.SI m) / PX U.c1) (ξ (if U.c1 % 2 = 1 then dc else ds)) + dr (Lam (pts k b U.R) k θ) (Fin.ofNat U.R (xof U.c1 (cand U.c1 (U.SI m)) 0 + zc))) a| ≤ 2 * ↑U.ec + 260 * ↑U.K + 7000
  rw [if_pos (by omega)] at p
  --> p : ∑ a, |↑(U.EE m ↑a) - 2 ^ 40 * sm 1 (fieldv (pts k b U.R) k θ U.c1 (cand U.c1 (U.SI m) / PX U.c1) (ξ dc) + …) a| ≤ 2 * ↑U.ec + 260 * ↑U.K + 7000
  have a0 (k h : _) := (c.F.2.2.2.2.1 k (mem_range.1 h)).2.2.1
  --> a0 : ∀ k ∈ range (NL * 6), 0 ≤ KA k
  have k1 := (single_le_sum a0 (mem_range.2 c.hk)).trans c.F.2.1.2.2.2.2.1
  --> k1 : KA k ≤ 1
  have col (j : Fin U.r) := c.column j a1 (b1 j j.2)
  --> col : ∀ (j : Fin U.r), ∑ a, |↑(U.sc (m * U.r + ↑j)) * U.X m (U.aa ↑j) ↑a - 4294967296 * ((DC (Cz (pts k b U.R) k) fun x => ↑(U.EE m ↑x) / 1099511627776) *ᵥ Om U m j) a| ≤ ↑(U.sc (m * U.r + ↑j)) * 210
  let E j := U.sc (m * U.r + j) * ((∑ t : Fin (U.LE m), ∑ u : Fin 16, |U.aa j (U.OF m + t) u| * (U.THR (U.OF m + t) + U.df)) / 2^^31 + 12)
  have E0 (j : _) : U.sc (m * U.r + j) * 12 ≤ E j := mul_le_mul_of_nonneg_left (le_add_of_nonneg_left (by clear * -; positivity)) (cn _)
  have rg : U.reg m = (∑ j : Fin U.r, E j / √(U.GG (m * U.r + j)) * √(U.PE m + U.N / 128)) / U.r / 4 := by
    simp [U.reg_, sum_mul, E, U.WS_, adist, ↓dist_ok, sum_range, unitE.aa, div_mul_eq_mul_div]
  have mono := strictMonoOn_of_lt_add_one (s := .Iio (U.PE m)) (f := fun e => U.PJ (U.PO m + e)) Set.ordConnected_Iio fun e _ _ h => (b2 _ h).2.resolve_left (by simp)
  --> mono : StrictMonoOn (fun e => U.PJ (U.PO m + e)) (Set.Iio (U.PE m))
  obtain ⟨A, F, h1, h2, h3, h4⟩ := value_le n (DC (Cz PZ k) (U.EE m · / 2^^40))
    ⟨fun e : Fin (U.PE m) => ⟨_, (chk U.oke_ (b2 e e.2).1).2.1⟩, fun x y h => Fin.ext (mono.injOn x.2 y.2 (Fin.mk.inj h))⟩ (fun m => SUP m) (Om U m)
    (fun j e => U.sc (m * U.r + j) * (U.PSI ((U.PO m + e) * U.r + j) - 2^^28)) (g := fun j => U.GG (m * U.r + j)) (e := (E ·)) (ρ := U.reg m)
    (u := fun j => U.sc (m * U.r + j) * ((U.mom m j 0 - U.mom m j 1) / U.R) / 256) (a0 k (mem_range.2 c.hk)) k1
    (by grw [rg, ← E0]; clear * -; positivity) (by simp [U.GG_]) (fun j => by
      --> j : Fin U.r  ⊢ ∑ e, |Om U m j ⬝ᵥ Om U m e| ≤ U.GG (m * U.r + ↑j)
      rw [U.GG_, div_fin, mod_lo j.2, sum_range]
      --> ⊢ ∑ e, |Om U m j ⬝ᵥ Om U m e| ≤ max 2251799813685248 (∑ i, |U.go m ↑j ↑i|)
      refine le_max_of_le_right (sum_le_sum fun e _ => le_of_eq (congrArg _ ?_))
      --> e : Fin U.r;  x✝ : e ∈ univ  ⊢ Om U m j ⬝ᵥ Om U m e = U.go m ↑j ↑e
      rw [U.go_, gram_ok (n := U.d) (B := 2^^26) (fun j i => U.O ((m * U.r + j) * U.d + i)) fun _ _ => by simp only [U.DO_, div_fin, mod_lo (Fin.is_lt _)]; simp only [add_mul, mul_one]]
      --> ⊢ Om U m j ⬝ᵥ Om U m e = ∑ j_1, (↑(U.O ((m * U.r + ↑j) * U.d + ↑j_1)) - ↑67108864) * (↑(U.O ((m * U.r + ↑e) * U.d + ↑j_1)) - ↑67108864)
      have : U.d ≤ 256 := U.d_ ▸ (c.F.2.2.2.2.1 _ (by omega)).1
      exact (Fintype.sum_of_injective _ (Fin.castLE_injective this) _ _ (by simp [Om]; omega) (by simp [Om])).symm)
    (fun j e => by
      --> j : Fin U.r;  e : Fin (U.PE m)  ⊢ (long)
      have := adot (col j) (c.sup_le (U.PJ (U.PO m + e)))
      simp only [sub_mul, sum_sub_distrib, mul_assoc, ← mul_sum, E, Embedding.coeFn_mk, dotProduct] at this ⊢
      abl [this, cn (U.sc (m * U.r + j)), am (an (U.sc (m * U.r + j)) le_rfl) (c.pair j a1 (b2 e e.2).1)])
    fun j => by
      --> j : Fin U.r
      --> ⊢ |↑(U.sc (m * U.r + ↑j)) * ((↑(U.mom m (↑j) 0) - ↑(U.mom m (↑j) 1)) / ↑U.R) / 256 - 16777216 * (DC (Cz (pts k b U.R) k) fun x => ↑(U.EE m ↑x) / 1099511627776) *ᵥ Om U m j ⬝ᵥ (Sm Fin.val)ᵀ *ᵥ fun x => (↑U.R)⁻¹| ≤ E ↑j / 12
      have R0 := hR.1
      --> R0 : 0 < U.R
      have : (Sm Fin.val)ᵀ *ᵥ (fun _ => (U.R : ℝ)⁻¹) = fun a : Fin U.R => (2 * a + 1 - U.R : ℝ) / U.R := by
        ext a; simp only [mulVec, dotProduct, ← sum_mul, transpose_apply, Sm, of_apply, div_eq_mul_inv]
        --> a : Fin U.R  ⊢ (∑ i, sg ↑i ↑a) * (↑U.R)⁻¹ = (2 * ↑↑a + 1 - ↑U.R) * (↑U.R)⁻¹
        rw [← sum_range (sg · a), ← sum_range_add_sum_Ico _ a.2, sum_Ico_eq_sum_range, sum_range_succ]
        --> ⊢ (∑ x ∈ range ↑a, sg x ↑a + sg ↑a ↑a + ∑ k_1 ∈ range (U.R - (↑a).succ), sg ((↑a).succ + k_1) ↑a) * (↑U.R)⁻¹ = (2 * ↑↑a + 1 - ↑U.R) * (↑U.R)⁻¹
        simp (disch := omega) [sum_range, sg, if_neg, if_pos]; left; /-> ⊢ ↑↑a + (↑↑a + 1 - ↑U.R) = 2 * ↑↑a + 1 - ↑U.R -/ ring
      --> this : ((Sm Fin.val)ᵀ *ᵥ fun x => (↑U.R)⁻¹) = fun a => (2 * ↑↑a + 1 - ↑U.R) / ↑U.R
      have x := adot (col j) fun a => show |(2 * a + 1 - U.R : ℝ) / U.R| ≤ 1 by
        rw [abs_div, Nat.abs_cast, div_le_one (by simpa)]; /-> ⊢ |2 * ↑↑a + 1 - ↑U.R| ≤ ↑U.R -/ abl [cl a.2, cn a]
      --> x : |∑ i, (↑(U.sc (m * U.r + ↑j)) * U.X m (U.aa ↑j) ↑i - 4294967296 * ((DC (Cz (pts k b U.R) k) fun x => ↑(U.EE m ↑x) / 1099511627776) *ᵥ Om U m j) i) * ((2 * ↑↑i + 1 - ↑U.R) / ↑U.R)| ≤ ↑(U.sc (m * U.r + ↑j)) * 210 * 1
      simp only [this, sub_mul, sum_sub_distrib, mul_assoc, ← mul_sum, dotProduct] at x ⊢
      --> x : |↑(U.sc (m * U.r + ↑j)) * ∑ i, U.X m (U.aa ↑j) ↑i * ((2 * ↑↑i + 1 - ↑U.R) / ↑U.R) - 4294967296 * ∑ i, … * ((2 * ↑↑i + 1 - ↑U.R) / ↑U.R)| ≤ ↑(U.sc (m * U.r + ↑j)) * (210 * 1)
      --> ⊢ |… - 16777216 * ∑ x, (… *ᵥ Om U m j) x * ((2 * ↑↑x + 1 - ↑U.R) / ↑U.R)| ≤ E ↑j / 12
      rw [c.X_sum a1 fun a => U.X m _ a * ((2 * a + 1 - U.R : ℝ) / U.R), show ∑ t, ∑ u : Fin 16, _ = (U.mom m j 0 - U.mom m j 1 : ℝ) / U.R from ?_] at x
      --> x : |↑(U.sc (m * U.r + ↑j)) * ((↑(U.mom m (↑j) 0) - ↑(U.mom m (↑j) 1)) / ↑U.R) - …| ≤ ↑(U.sc (m * U.r + ↑j)) * (210 * 1)
      · abl [x, cn (U.sc (m * U.r + j)), E0 j]
      --> x : |↑(U.sc (m * U.r + ↑j)) * ∑ t, ∑ u, U.X m (U.aa ↑j) ((U.LO m + ↑t) * 16 + ↑u) * ((2 * ↑((U.LO m + ↑t) * 16 + ↑u) + 1 - ↑U.R) / ↑U.R) - …| ≤ ↑(U.sc (m * U.r + ↑j)) * (210 * 1)
      --> ⊢ ∑ t, ∑ u, U.X m (U.aa ↑j) ((U.LO m + ↑t) * 16 + ↑u) * ((2 * ↑((U.LO m + ↑t) * 16 + ↑u) + 1 - ↑U.R) / ↑U.R) = … / ↑U.R
      push_cast [U.mom_, sum_range, ← sum_sub_distrib, sum_div]; scongr t ht; scongr u hu; simp [unitE.aa]; /-> t : Fin (U.LE m);  ht : t ∈ univ;  u : Fin 16;  hu : u ∈ univ  ⊢ (↑(U.A (((U.OF m + ↑t) * U.r + ↑j) * 16 + ↑u)) - 2147483648) * ((2 * ((↑(U.LO m) + ↑↑t) * 16 + ↑↑u) + 1 - ↑U.R) / ↑U.R) = (↑(U.A (((U.OF m + ↑t) * U.r + ↑j) * 16 + ↑u)) * (2 * ((↑(U.LO m) + ↑↑t) * 16 + ↑↑u) + 1) + 2147483648 * ↑U.R - (↑(U.A (((U.OF m + ↑t) * U.r + ↑j) * 16 + ↑u)) * ↑U.R + 2147483648 * (2 * ((↑(U.LO m) + ↑↑t) * 16 + ↑↑u) + 1))) / ↑U.R -/ ring
  --> A : Mat (Fin U.r) (Fin U.r);  F : Mat (Fin U.R) (Fin 256);  h1 : PosSemidef A
  --> h3 : F * Fᵀ ≤ sup Fin.val (KA k) (emp (fun m => lsig (Cz (pts k b U.R) k) (Lam (pts k b U.R) k θ) (xof (k / 6 * 2) (g0 * (PF (k / 6 * 2) * PX (k / 6 * 2)) + m) 0 + zs) (fieldv (pts k b U.R) k θ (k / 6 * 2) ((g0 * (PF (k / 6 * 2) * PX (k / 6 * 2)) + m) / PX (k / 6 * 2)) (ξ ds)) *ᵥ hv (g0 * (PF (k / 6 * 2) * PX (k / 6 * 2)) + m) sh) U.N)
  --> h4 : trace (rt A) ≤ 16777216 * √↑U.N * ((DC (Cz (pts k b U.R) k) fun x => ↑(U.EE m ↑x) / 1099511627776)ᵀ * F).trace + ∑ c, E ↑c / √(U.GG (m * U.r + ↑c)) * √(↑(Fintype.card (Fin (U.PE m))) + ↑U.N / 128) + U.reg m * ↑(Fintype.card (Fin U.r))
  have l := lr (U.TT_ m) b3 h1 fun j i => by
    --> j i : Fin U.r
    --> ⊢ A j i = U.WS (m * U.r + ↑j) * U.WS (m * U.r + ↑i) * (U.gn m ↑j ↑i + U.PU (m * U.r + ↑j) * U.PU (m * U.r + ↑i)) + if ↑j = ↑i then U.reg m ^ 2 else 0
    rw [h2, U.gn_, gram_ok (n := U.PE m) (B := 2^^28) (fun j e => U.PSI ((U.PO m + e) * U.r + j)) fun _ _ => by
      --> ⊢ U.DN ((m * U.r + ↑x✝¹) * U.r + ↑x✝) = if ↑x✝¹ < ↑x✝ then 0 else ∑ j ∈ range (U.PE m), have y := if ↑x✝ < ↑x✝¹ then U.PSI ((U.PO m + j) * U.r + ↑x✝) else 268435456; U.PSI ((U.PO m + j) * U.r + ↑x✝¹) * U.PSI ((U.PO m + j) * U.r + ↑x✝¹) + y * y - 2 * U.PSI ((U.PO m + j) * U.r + ↑x✝¹) * y
      simp only [U.DN_, div_fin, mod_lo (Fin.is_lt _)]; simp only [add_mul, mul_one, add_right_comm _ (Fin.val _)]]
    simp only [U.WS_, U.PU_, div_fin, mod_lo (Fin.is_lt _), dotProduct, mul_mul_mul_comm (U.sc _ : ℝ) (_ - _), ← mul_sum, Fin.val_inj]
    congr 1; split_ifs with h <;> simp [h] <;> ring
  --> l : ∑ j ∈ range U.r, U.TT m U.ns j j ≤ trace (rt A)
  have q := quad (wt_one.pv _) (U.EE m ·.1 / 2^^40) (le_of_eq_of_le (by rw [sum_div]; scongr a ha; rw [← abs_of_pos (show (0 : ℝ) < 2^^40 by simp), ← abs_div]; norm_num [sub_div]; /-> a : Fin U.R;  ha : a ∈ univ  ⊢ |↑(U.EE m ↑a) / 1099511627776 - sm 1 ?m.3211 a| = |↑(U.EE m ↑a) / 1099511627776 - sm 1 (fieldv (pts k b U.R) k θ U.c1 (cand U.c1 (U.SI m) / PX U.c1) (ξ dc) + dr (Lam (pts k b U.R) k θ) ↑…) a| -/ rfl)
    (div_le_div_of_nonneg_right p (c := 2^^40) (by simp))) (by abl [cl (le_of_max_le_right (OK).2.2.2.2), cl (om U.K ≤ 192)]) (C := Cz PZ k)
    (fun a => by have := (crow_ok c.F c.hk (PZ a)).2.1; simp only [dotProduct, Cz, of_apply, div_mul_div_comm, ← sum_div] at this ⊢; abl [this]) h3
    (diag_le (a0 k (mem_range.2 c.hk)) k1 c.sup_le U.N)
  have r : ∑ j : Fin U.r, E j / √(U.GG (m * U.r + j)) * √(U.PE m + U.N / 128) = U.reg m * U.r * 4 := by
    rw [rg, div_right_comm, div_mul_cancel_of_imp fun h => by rw [sum_eq_zero fun j _ => absurd j.2 (by simp [Nat.cast_eq_zero.1 h])]; simp]; /-> ⊢ … = (∑ j, E ↑j / √(U.GG (m * U.r + ↑j)) * √(↑(U.PE m) + ↑U.N / 128)) / 4 * 4 -/ ring
  simp only [Fintype.card_fin, r] at h4
  --> h4 : trace (rt A) ≤ … + U.reg m * ↑U.r * 4 + U.reg m * ↑U.r
  simp only [lsig, sigm, post_zero] at q ⊢
  --> ⊢ U.gain m ≤ fid (DC (Cz (pts k b U.R) k) (sm 1 (fieldv (pts k b U.R) k θ U.c1 (cand U.c1 (U.SI m) / PX U.c1) (ξ dc) + dr (Lam (pts k b U.R) k θ) (Fin.ofNat U.R …)))) (sup Fin.val (KA k) (emp (fun m => DC (Cz (pts k b U.R) k) (sm 1 (fieldv (pts k b U.R) k θ (k / 6 * 2) … (ξ ds) + dr (Lam (pts k b U.R) k θ) (Fin.ofNat U.R (xof (k / 6 * 2) … 0 + zs)))) *ᵥ hv (g0 * (PF (k / 6 * 2) * PX (k / 6 * 2)) + m) sh) U.N))
  generalize fid (κ := Fin U.R) (ι := Fin 256) _ _ = V at q ⊢
  --> V : ℝ
  --> q : ((DC (Cz (pts k b U.R) k) fun x => ↑(U.EE m ↑x) / 1099511627776)ᵀ * F).trace ≤ V + 74 * ((2 * ↑U.ec + 260 * ↑U.K + 7000) / 1099511627776)
  --> ⊢ U.gain m ≤ V
  grw [U.gain_, l, h4, q]
  --> ⊢ (16777216 * √↑U.N * (V + 74 * ((2 * ↑U.ec + 260 * ↑U.K + 7000) / 1099511627776)) + U.reg m * ↑U.r * 4 + U.reg m * ↑U.r - U.reg m * ↑U.r * 5) / 16777216 / √↑U.N - ↑((2 * U.ec + 260 * U.K + 7000) * 74) / 1099511627776 ≤ V
  apply le_of_eq; push_cast; field_simp; /-> ⊢ 16777216 * √↑U.N * (V * 1099511627776 + 74 * (2 * ↑U.ec + 260 * ↑U.K + 7000)) + 1099511627776 * U.reg m * ↑U.r * 4 + 1099511627776 * U.reg m * ↑U.r - 1099511627776 * U.reg m * ↑U.r * 5 - 16777216 * √↑U.N * 74 * (2 * ↑U.ec + 260 * ↑U.K + 7000) = 16777216 * √↑U.N * V * 1099511627776 -/ ring_nf

theorem bound : (∑ m ∈ range U.M, max 0 (U.gain m) / (U.CS (U.SI m + 1) - U.CS (U.SI m) : ℕ)) * 2^^24 / U.nc ≤
    mfid Fin.val (fun m => SIG U.R U.c1 zc dc (cand U.c1 m)) (pickw U.CS U.M U.nc 2^^24 us) U.nc (KA k) (emp (fun m => SUP m) U.N) := by
  simp only [mfid, pickw, sum_div, sum_mul, NNReal.coe_sum, NNReal.coe_mul, NNReal.coe_div, NNReal.coe_natCast]
  rw [sum_comm]; gcongr with m h
  --> m : ℕ;  h : m ∈ range U.M
  --> ⊢ … * 16777216 / ↑U.nc ≤ ∑ x ∈ range U.nc, ↑(if m * 16777216 + us ∈ Ico (U.CS x) (U.CS (x + 1)) then 1 else 0) / ↑(U.CS (x + 1) - U.CS x) * (↑16777216 / ↑U.nc) * fid (lsig (Cz (pts k b U.R) k) (Lam (pts k b U.R) k θ) (xof U.c1 (cand U.c1 x) 0 + zc) (fieldv (pts k b U.R) k θ U.c1 (cand U.c1 x / PX U.c1) (ξ dc))) (sup Fin.val (KA k) …)
  have o := (OK).2.2.2.1 m (mem_range.1 h)
  --> o : U.oku m = 1
  obtain ⟨-, -, -, x, y⟩ := chk U.oku_ o
  --> x : U.SI m < U.nc;  y : U.CS (U.SI m) ≤ m * 16777216 + us ∧ m * 16777216 + us < U.CS (U.SI m + 1)
  refine le_trans ?_ (single_le_sum (fun _ _ => mul_nonneg (by positivity) (fid_nn ..)) (mem_range.2 x))
  --> ⊢ … ≤ ↑(if m * 16777216 + us ∈ Ico (U.CS (U.SI m)) (U.CS (U.SI m + 1)) then 1 else 0) / ↑(U.CS (U.SI m + 1) - U.CS (U.SI m)) * (↑16777216 / ↑U.nc) * fid (lsig (Cz (pts k b U.R) k) (Lam (pts k b U.R) k θ) (xof U.c1 (cand U.c1 (U.SI m)) 0 + zc) (fieldv (pts k b U.R) k θ U.c1 (cand U.c1 (U.SI m) / PX U.c1) (ξ dc))) …
  grw [if_pos (mem_Ico.2 y), max_le (fid_nn ..) (c.consumer (mem_range.1 h) o)]
  apply le_of_eq; push_cast; ring

end Ctx
end T
end
end

section -- L.Main

hdr
open Chance Numerics
theorem unit_congr {a b c d} (h : gau a = gau b) (k : gau c = gau d) (p q r s t u v) : unit p q r s a t u v c = unit p q r s b t u v d := by
  delta unit; rw [h, k]

def est' (k t : ℕ) (x : ℕ → Draw) := est k t fun p => x p.1.headI (p.1.tail, p.2)
theorem part_mk (x : ℕ → Draw) (i) : part (fun p => x p.1.headI (p.1.tail, p.2)) i = x i := rfl
theorem est_eq (k t d) : est k t d = est' k t (part d) := by simp only [est', est, part_mk]
theorem est_nn (k t d) : 0 ≤ est k t d := by
  simp only [est]; split; rw [(unit_ ..).some.ret]; /-> h✝ : t = 0  ⊢ 0 ≤ if ⋯.some.ok = 1 then (∑ m ∈ range ⋯.some.M, max 0 (⋯.some.gain m) / ↑(⋯.some.CS (⋯.some.SI m + 1) - ⋯.some.CS (⋯.some.SI m))) * 16777216 / ↑⋯.some.nc else 0 -/ all_goals split <;> positivity
theorem sum_mod (f : ℕ → ℝ) (n) : ∑ b ∈ range n, f (b % 16) = ∑ j ∈ range 16, ((n + 15 - j) / 16 : ℕ) * f j := by
  induction n with
  --> ⊢ ∑ b ∈ range 0, f (b % 16) = ∑ j ∈ range 16, ↑((0 + 15 - j) / 16) * f j
  | zero => simp [sum_range_succ]
  | succ n ih =>
    --> ih : ∑ b ∈ range n, f (b % 16) = ∑ j ∈ range 16, ↑((n + 15 - j) / 16) * f j
    --> ⊢ ∑ b ∈ range (n + 1), f (b % 16) = ∑ j ∈ range 16, ↑((n + 1 + 15 - j) / 16) * f j
    rw [sum_range_succ _ n, ih, ← sum_ite_eq_of_mem _ _ f (mem_range.2 (om n % 16 < 16)), ← sum_add_distrib]; scongr j h; rw [mem_range] at h
    --> j : ℕ;  h : j < 16
    --> ⊢ (↑((n + 15 - j) / 16) * f j + if n % 16 = j then f j else 0) = ↑((n + 1 + 15 - j) / 16) * f j
    split; rw [om (n + 1 + 15 - j) / 16 = (n + 15 - j) / 16 + 1]; push_cast; /-> h✝ : n % 16 = j  ⊢ ↑((n + 15 - j) / 16) * f j + f j = (↑((n + 15 - j) / 16) + 1) * f j -/ ring
    --> h✝ : ¬n % 16 = j  ⊢ ↑((n + 15 - j) / 16) * f j + 0 = ↑((n + 1 + 15 - j) / 16) * f j
    rw [add_zero]; congr 2; /-> ⊢ (n + 15 - j) / 16 = (n + 1 + 15 - j) / 16 -/ omega
def fr (d : Draw) : UI := if uniform d 0 < 1 then d ([], 0) else 0
theorem mp_fr : MP fr law volume := ⟨.ite (measurableSet_lt (measurable_uniform 0) measurable_const) (mp_uni 0).1 measurable_const,
  (Measure.map_congr (((mp_uni 0).quasiMeasurePreserving.ae ae_lt_one).mono fun _ h => if_pos h)).trans (mp_uni 0).2⟩
theorem fr_ok (d) : randint d 0 2^^63 ≤ 2^^63 * (fr d).1 ∧ 2^^63 * (fr d).1 ≤ randint d 0 2^^63 + 1 ∧ (fr d).1 ≤ 1 := by
  unfold fr; split_ifs with h
  --> h : uniform d 0 < 1
  · rw [uniform] at h; abl [h, (qn_eq (n := 2^^63) (by simp) h (randint d 0 2^^63)).1 (by rw [randint, qn, uniform])]
  --> h : ¬uniform d 0 < 1
  --> ⊢ ↑(randint d 0 9223372036854775808) ≤ 9223372036854775808 * ↑0 ∧ 9223372036854775808 * ↑0 ≤ … ∧ ↑0 ≤ 1
  · simp [randint, (uniform_mem d 0).2.antisymm (not_lt.1 h)]
def bsize (k : ℕ) := if k < NL * 6 then LR (k / 6) * LQ (k / 6) else 1
def pval (k : ℕ) (θ : UI) := val (fun x : Fin (LR 0 * LQ 0) => x / bsize k) (Cz Fin.val k) Fin.val (Lam Fin.val k θ) (KA k)

variable (hF : Facts) {k : ℕ}
include hF
theorem dis_est (hk : k < NL * 6) : Dis fun x t => est' k t x := by
  have L := lev hF hk
  --> L : Lev (k / 6)
  have p {α : Type} {f : Draw → α} (h : Dis f) (i : ℕ) := h.comp (measurable_pi_apply (X := fun _ => Draw) i)
  --> p : ∀ {α : Type} {f : Draw → α}, Dis f → ∀ (i : ℕ), Dis fun d => f (d i)
  simp only [est', est, part_mk]
  dis [p dis_gau 3, p dis_gau 7, p (dis_ri 0 2^^63) 0, p (dis_ri 0 _ L.B) 1, p (dis_ri 0 _ L.R) 2, p (dis_ri 0 2^^24) 4, p (dis_ri 0 256) 5, p (dis_ri 0 _ L.R) 6,
    p (dis_ri 0 _ (mul_pos L.T L.S)) 8, p (dis_ri 0 _ L.T) 9]
  --> d✝ e✝ : ℕ → Draw  ⊢ (long)
  rename_i h; simp only [unit_congr h.1 h.2.1]

theorem est_le [NeZero (LR 0 * LQ 0)] (hk : k < NL * 6) : ∫ d, est k 0 d + est k 1 d + est k 2 d ∂law ≤ (∫ θ, pval k θ) * √(LB (k / 6)) := by
  have D := (dis_est hF hk).map fun f => f 0 + f 1 + f 2
  --> D : Dis fun d => est' k 0 d + est' k 1 d + est' k 2 d
  have L := lev hF hk
  --> L : Lev (k / 6)
  obtain ⟨-, -, a0, a1⟩ := hF.2.2.2.2.1 k hk
  --> a0 : 0 ≤ KA k;  a1 : KA k = 0 ∨ LB (k / 6) = 1
  obtain ⟨ξ, m, hξ⟩ := exists_xi hF
  --> ξ : Draw → ℕ → ℝ;  m : MeasurePreserving ξ law (γ ℕ)
  --> hξ : ∀ (d : Draw) (j : ℕ), GOK (gau d j) (ξ d (j % 2 ^ 32))
  have := NeZero.of_pos L.B; have := NeZero.of_pos L.R; have := NeZero.of_pos L.Q
  --> this✝¹ : NeZero (LB (k / 6));  this✝ : NeZero (LR (k / 6));  this : NeZero (LQ (k / 6))
  have k1 : k < 192 := by have := hF.2.1.2.1; /-> this : NL ≤ 32 -/ omega
  have c : Continuous (pval k) := by
    convert (cont_gval (fun x : Fin (LR 0 * LQ 0) => x / bsize k) (Cz Fin.val k) Fin.val
      (posSemidef_sum (range k) fun i _ => psd_gram (Cz Fin.val i)) a0).comp (f := fun θ => (θ, θ, 0)) (by fun_prop) using 1
    --> ⊢ pval k = (fun τ => gval Fin.val (∑ i ∈ range k, Cz Fin.val i * (Cz Fin.val i)ᵀ + ↑τ.1 • (Cz Fin.val k * (Cz Fin.val k)ᵀ)) (∑ i ∈ range k, Cz Fin.val i * (Cz Fin.val i)ᵀ + ↑τ.2.1 • (Cz Fin.val k * (Cz Fin.val k)ᵀ)) (sigE (fun x => ↑x / bsize k) (Cz Fin.val k) ↑τ.2.2) (KA k)) ∘ fun θ => (θ, θ, 0)
    ext; /-> x✝ : UI  ⊢ pval k x✝ = (… ∘ fun θ => (θ, θ, 0)) x✝ -/ simp [sigE_zero, pval, val, Lam]
  have i := (cpt_all _).int (P := law) mp_fr.1 _ c
  --> i : Integrable (fun x => pval k (fr x)) law
  simp only [est_eq]; rw [mp_parts.int _ D.int.1]
  --> ⊢ ∫ (y : ℕ → Draw), est' k 0 y + est' k 1 y + est' k 2 y ∂iid ℕ law ≤ (∫ (θ : UI), pval k θ) * √↑(LB (k / 6))
  refine D.peel 0 (fun d => pval k (fr d) * √(LB (k / 6))) (fun d D => ?_) (by ilin; /-> ⊢ (∫ (a : Draw), pval k (fr a) ∂law) * √↑(LB (k / 6)) ≤ (∫ (θ : UI), pval k θ) * √↑(LB (k / 6)) -/ rw [mp_fr.int _])
  --> d : Draw
  --> D : Dis fun x => est' k 0 (update x 0 d) + est' k 1 (update x 0 d) + est' k 2 (update x 0 d)
  --> ⊢ ∫ (x : ℕ → Draw), est' k 0 (update x 0 d) + est' k 1 (update x 0 d) + est' k 2 (update x 0 d) ∂iid ℕ law ≤ pval k (fr d) * √↑(LB (k / 6))
  let g b := val 0 (Cz (pts k b (LR (k / 6))) k) Fin.val (Lam (pts k b _) k (fr d)) (KA k)
  refine D.peel 1 _ (fun b D => ?_) ?_ ((dis_ri 0 _ L.B).map g).int
  --> b : Draw
  --> D : Dis fun x => est' k 0 (update (update x 1 b) 0 d) + est' k 1 (update (update x 1 b) 0 d) + est' k 2 (update (update x 1 b) 0 d)
  --> ⊢ ∫ (x : ℕ → Draw), est' k 0 (update (update x 1 b) 0 d) + est' k 1 (update (update x 1 b) 0 d) + est' k 2 (update (update x 1 b) 0 d) ∂iid ℕ law ≤ g (randint b 0 (LB (k / 6)))
  · have G (n f : _) := ((isG_field (pts k (randint b 0 (LB (k / 6))) (LR (k / 6))) k1 (fr d).2.1 n (f / PX n)).comp m).mp
    --> G : ∀ (n f : ℕ), MeasurePreserving (fun ω => fieldv (pts k (randint b 0 (LB (k / 6))) (LR (k / 6))) k (↑(fr d)) n (f / PX n) (ξ ω)) law (gam (Lam (pts k (randint b 0 (LB (k / 6))) (LR (k / 6))) k ↑(fr d)))
    let n := k / 6 * 2 + 1
    refine sample (fun m => G n (cand n m)) (G (k / 6 * 2)) (hv_emp hF) (xc := fun m => xof n (cand n m) 0) (xs := (xof (k / 6 * 2) · 0))
      (u := unit k (randint b 0 (LB (k / 6))) (randint d 0 2^^63)) (mul_pos L.F L.X) L.S L.T (by simp) a0 _
      (fun z dc => pickw_le (cum k (randint b 0 (LB (k / 6))) (randint d 0 2^^63) z dc) (PM n) (PF n * PX n) 2^^24)
      (fun zc dc us sh zs ds s g0 ng _ _ => ?_) D fun x => by simp only [est', est, part_mk]; /-> x : ℕ → Draw  ⊢ (long) -/ upd
    --> zc : ℕ;  dc : Draw;  us sh zs : ℕ;  ds : Draw;  s g0 ng : ℕ;  x✝¹ : 0 < ng;  x✝ : us < 16777216
    --> ⊢ (long)
    obtain ⟨U⟩ := unit_ k (randint b 0 (LB (k / 6))) (randint d 0 2^^63) zc dc us sh zs ds s g0 ng
    --> U : unitE k (randint b 0 (LB (k / 6))) (randint d 0 9223372036854775808) zc dc us sh zs ds s g0 ng
    --> ⊢ (long)
    rw [U.ret]; split_ifs with o
    swap; /-> o : ¬U.ok = 1  ⊢ (long) -/ exact sum_nonneg fun _ _ => mul_nonneg (by simp) (fid_nn ..)
    --> o : U.ok = 1  ⊢ (long)
    have e := U.l_ ▸ U.R_
    --> e : U.R = LR (k / 6)  ⊢ (long)
    clear g G D
    --> D : Dis fun x => est' k 0 (update x 0 d) + est' k 1 (update x 0 d) + est' k 2 (update x 0 d)
    --> ⊢ (long)
    generalize LR (k / 6) = R at *; subst e
    --> this : NeZero U.R  ⊢ (long)
    simpa only [U.N_, U.M_, U.nc_, U.c0_, U.c1_, U.l_, U.CS_] using! Ctx.bound ⟨hF, hk, hξ, fr_ok d, o⟩
  --> ⊢ ∫ (a : Draw), g (randint a 0 (LB (k / 6))) ∂law ≤ pval k (fr d) * √↑(LB (k / 6))
  have := L.B
  --> this : 0 < LB (k / 6)
  rw [int_ri L.B, sum_range, ← div_le_iff₀ (by positivity)]
  --> ⊢ (∑ i, g ↑i) / ↑(LB (k / 6)) / √↑(LB (k / 6)) ≤ pval k (fr d)
  obtain ⟨e, he⟩ : ∃ e : Fin (LB (k / 6)) × Fin (LR (k / 6)) × Fin (LQ (k / 6)) ≃ Fin (LR 0 * LQ 0), ∀ x, (e x).1 = (x.1 * LR (k / 6) + x.2.1) * LQ (k / 6) + x.2.2 :=
    ⟨((Equiv.prodCongr (.refl _) finProdFinEquiv).trans finProdFinEquiv).trans (finCongr (by rw [← L.e, mul_assoc])), fun _ => by simp; /-> x✝ : Fin (LB (k / 6)) × Fin (LR (k / 6)) × Fin (LQ (k / 6))  ⊢ ↑x✝.2.2 + LQ (k / 6) * ↑x✝.2.1 + LR (k / 6) * LQ (k / 6) * ↑x✝.1 = (↑x✝.1 * LR (k / 6) + ↑x✝.2.1) * LQ (k / 6) + ↑x✝.2.2 -/ ring⟩
  have r (j : _) (h : j / 6 ≤ k / 6) (x) : crow j (e x) = crow j (pts k x.1 _ x.2.1) := by
    obtain ⟨q, h⟩ := (L.dv _ h).1
    --> q : ℕ;  h : LQ (j / 6) = LQ (k / 6) * q
    simp [crow, he, pts, h, ← Nat.div_div_eq_div_mul, L.Q]
  --> r : ∀ (j : ℕ), j / 6 ≤ k / 6 → ∀ (x : Fin (LB (k / 6)) × Fin (LR (k / 6)) × Fin (LQ (k / 6))), crow j ↑(e x) = crow j (pts k (↑x.1) (LR (k / 6)) x.2.1)
  refine block _ _ _ e _ _ (isG_field _ k1 (fr d).2.1 0 0).psd (by simp [bsize, hk, he, mul_comm (LR _), ← Nat.div_div_eq_div_mul, Fin.val_inj])
    (fun _ => by ext; simp [Cz, r]) (fun _ _ _ => ?_) he a0 a1
  --> x✝² : Fin (LB (k / 6));  x✝¹ x✝ : Fin (LR (k / 6)) × Fin (LQ (k / 6))
  --> ⊢ Lam Fin.val k (↑(fr d)) (e (x✝², x✝¹)) (e (x✝², x✝)) = Lam (pts k (↑x✝²) (LR (k / 6))) k (↑(fr d)) x✝¹.1 x✝.1
  rw [Lam_eq, Lam_eq]; scongr j hj; /-> j : ℕ;  hj : j ∈ range ((k / 6 + 1) * 6)  ⊢ wt j k ↑(fr d) * (cc (crow j ↑(e (x✝², x✝¹))) ⬝ᵥ cc (crow j ↑(e (x✝², x✝))) / 16777216) = wt j k ↑(fr d) * (cc (crow j (pts k (↑x✝²) (LR (k / 6)) x✝¹.1)) ⬝ᵥ cc (crow j (pts k (↑x✝²) (LR (k / 6)) x✝.1)) / 16777216) -/ simp only [r j (by rw [mem_range] at hj; /-> hj : j < (k / 6 + 1) * 6  ⊢ j / 6 ≤ k / 6 -/ omega)]

theorem final {L} (h4 : L ≤ 4) (h : ∀ d, Passes d → L ≤ ∑ s ∈ range (NL * 18), guess s + log (wealth d / 1000000000) / LAM) : Lower L := by
  obtain ⟨n, -, b, l, a, -⟩ := hF.2.1
  --> n : 0 < NL;  b : LB 0 = 1;  l : 0 < LAM;  a : ∑ k ∈ range (NL * 6), KA k ≤ 1
  have L0 := lev hF (k := 0) (by omega)
  --> L0 : Lev (0 / 6)
  have := NeZero.of_pos (mul_pos L0.R L0.Q)
  --> this : NeZero (LR (0 / 6) * LQ (0 / 6))
  have D {k} (hk : k < NL * 6) (t) : Dis (est k t) := funext (est_eq k t) ▸ ((dis_est hF hk).map (· t)).comp mp_parts.1
  have R := (dis_ri 0 256).part 0
  --> R : Dis fun d => randint (part d 0) 0 256
  have B {k} (hk : k < NL * 6) := (dis_ri 0 _ (lev hF hk).B).part 1
  --> B : ∀ {k : ℕ}, k < NL * 6 → Dis fun d => randint (part d 1) 0 (LB (k / 6))
  obtain ⟨J, S⟩ := hF.2.2.2.2.2.1
  --> J : ∀ i < NS, job i < NL * 18
  --> S : ∀ s < NL * 18, (KN s = ∑ i ∈ range NS, if job i = s then 1 else 0) ∧ (KN s = 0 ∨ ∀ i < 256, ∀ j < 16, rate s * (KY s i + KZ s j) < 1)
  obtain ⟨d, p, e⟩ := evalue hF.2.2.2.2.2.2.1 (f := fun i d => if i < NS then bet (job i) d else 1)
    (fun i => by
      --> i : ℕ  ⊢ Dis fun d => if i < NS then bet (job i) d else 1
      split; swap; /-> h✝ : ¬i < NS  ⊢ Dis fun d => 1 -/ exact dis_const _
      --> h✝ : i < NS  ⊢ Dis fun d => bet (job i) d
      have := J i ‹_›; have := om job i / 3 < NL * 6
      --> this✝ : job i < NL * 18;  this : job i / 3 < NL * 6
      unfold bet; dis [R, B this, D this (job i % 3)]) NS fun d i _ => by
      --> d : Draw;  i : ℕ;  x✝ : i ∈ range NS  ⊢ 0 < if i < NS then bet (job i) d else 1
      unfold bet; split_ifs with s <;> try simp
      --> s : i < NS
      --> ⊢ 0 < 1 + rate (job i) * (est (job i / 3) (job i % 3) d - KY (job i) (randint (part d 0) 0 256) - KZ (job i) (randint (part d 1) 0 (LB (job i / 3 / 6)) % 16))
      have r : 0 ≤ rate (job i) := by unfold rate; /-> ⊢ 0 ≤ LAM / √↑(LB (job i / 3 / 6)) / ↑(KN (job i)) -/ positivity
      have j := J i s
      --> j : job i < NL * 18
      linarith [mul_nonneg r (est_nn (job i / 3) (job i % 3) d), (S _ j).2.resolve_left (by simp [(S _ j).1]; use i) _ (randint_lt (part d 0) 0 (by simp))
        (randint (part d 1) 0 (LB (job i / 3 / 6)) % 16) (by omega)]
  --> d : Draw;  p : d ∈ {d | Passes d}
  --> e : log ((∏ i ∈ range NS, if i < NS then bet (job i) (part d i) else 1) / 1000000000) ≤ ∑ i ∈ range NS, (∫ (d : Draw), if i < NS then bet (job i) d else 1 ∂law - 1)
  refine lower_of h4 ((planted Fin.val (fun k (x : Fin (LR 0 * LQ 0)) => x / bsize k) (Cz Fin.val) (fun k => max (KA k) 0) (NL * 6)
    (by simp [bsize, n]) (fun x y i j ij e => ?_) (by simp [bsize, Fin.val_injective]) (by simp) ?_).mono ?_)
  --> x y : Fin (LR 0 * LQ 0);  i j : ℕ;  ij : i ≤ j;  e : (fun k => ↑x / bsize k = ↑y / bsize k) j
  --> ⊢ (fun k => ↑x / bsize k = ↑y / bsize k) i
  · obtain ⟨q, h⟩ : bsize j ∣ bsize i := by
      unfold bsize; split; swap; /-> h✝ : ¬j < NL * 6  ⊢ 1 ∣ if i < NL * 6 then LR (i / 6) * LQ (i / 6) else 1 -/ simp
      --> h✝ : j < NL * 6  ⊢ LR (j / 6) * LQ (j / 6) ∣ if i < NL * 6 then LR (i / 6) * LQ (i / 6) else 1
      rw [if_pos (by omega)]; /-> ⊢ LR (j / 6) * LQ (j / 6) ∣ LR (i / 6) * LQ (i / 6) -/ exact ((lev hF ‹_›).dv _ (by omega)).2
    --> ⊢ ↑x / bsize i = ↑y / bsize i
    simp only [h, ← Nat.div_div_eq_div_mul, e]
  --> ⊢ ∑ k ∈ range (NL * 6), max (KA k) 0 ≤ 1
  · rwa [sum_congr rfl fun k h => max_eq_left (hF.2.2.2.2.1 k (mem_range.1 h)).2.2.1]
  --> ⊢ L ≤ ∑ k ∈ range (NL * 6), ∫ (θ : UI), val (fun x => ↑x / bsize k) (Cz Fin.val k) Fin.val (∑ i ∈ range k, Cz Fin.val i * (Cz Fin.val i)ᵀ + ↑θ • (Cz Fin.val k * (Cz Fin.val k)ᵀ)) (max (KA k) 0)
  rw [prod_congr rfl fun i h => if_pos (mem_range.1 h), ← sum_fiberwise_of_maps_to (g := job) (t := range (NL * 18)) (by simpa)] at e
  --> e : log ((∏ i ∈ range NS, bet (job i) (part d i)) / 1000000000) ≤ ∑ j ∈ range (NL * 18), ∑ i ∈ range NS with job i = j, …
  grw [h d p]; simp only [wealth]; grw [e, sum_div, ← sum_add_distrib, om NL * 18 = NL * 6 * 3, sum_range_mul]
  --> ⊢ ∑ k ∈ range (NL * 6), ∑ j ∈ range 3, (guess (k * 3 + j) + (∑ i ∈ range NS with job i = k * 3 + j, (∫ (d : Draw), if i < NS then bet (job i) d else 1 ∂law - 1)) / LAM) ≤ …
  gcongr with k hk
  --> k : ℕ;  hk : k ∈ range (NL * 6)
  --> ⊢ ∑ j ∈ range 3, (guess (k * 3 + j) + (∑ i ∈ range NS with job i = k * 3 + j, (∫ (d : Draw), if i < NS then bet (job i) d else 1 ∂law - 1)) / LAM) ≤ ∫ (θ : UI), val (fun x => ↑x / bsize k) (Cz Fin.val k) Fin.val (∑ i ∈ range k, Cz Fin.val i * (Cz Fin.val i)ᵀ + ↑θ • (Cz Fin.val k * (Cz Fin.val k)ᵀ)) (max (KA k) 0)
  rw [mem_range] at hk
  --> hk : k < NL * 6
  have i := fun t => (D hk t).int (P := law)
  --> i : ∀ (t : ℕ), Integrable (est k t) law
  have j := fun s => (R.map (KY s)).int (P := law)
  --> j : ∀ (s : ℕ), Integrable (fun d => KY s (randint (part d 0) 0 256)) law
  have z := fun s => ((B hk).map fun b => KZ s (b % 16)).int (P := law)
  --> z : ∀ (s : ℕ), Integrable (fun d => KZ s (randint (part d 1) 0 (LB (k / 6)) % 16)) law
  have x := est_le hF hk; have b := (lev hF hk).B
  --> x : ∫ (d : Draw), est k 0 d + est k 1 d + est k 2 d ∂law ≤ (∫ (θ : UI), pval k θ) * √↑(LB (k / 6))
  --> b : 0 < LB (k / 6)
  ilin at x
  --> x : ∫ (a : Draw), est k 0 a ∂law + ∫ (a : Draw), est k 1 a ∂law + ∫ (a : Draw), est k 2 a ∂law ≤ …
  rw [max_eq_left (hF.2.2.2.2.1 k hk).2.2.1]
  --> ⊢ … ≤ ∫ (θ : UI), val (fun x => ↑x / bsize k) (Cz Fin.val k) Fin.val … (KA k)
  refine (sum_le_sum (g := fun t => (∫ d, est k t d ∂law) / √(LB (k / 6))) fun t ht => ?_).trans ?_
  swap
  --> ⊢ ∑ i ∈ range 3, (∫ (d : Draw), est k i d ∂law) / √↑(LB (k / 6)) ≤ …
  · rw [← sum_div, div_le_iff₀ (by positivity)]
    --> ⊢ ∑ i ∈ range 3, ∫ (d : Draw), est k i d ∂law ≤ (∫ (θ : UI), …) * √↑(LB (k / 6))
    simp only [pval, Lam, sum_range_succ _ 1, sum_range_succ _ 2, sum_range_one] at x ⊢; /-> x : … ≤ (∫ (θ : UI), val (fun x => ↑x / bsize k) (Cz Fin.val k) Fin.val (∑ i ∈ range k, Cz Fin.val i * (Cz Fin.val i)ᵀ + ↑θ • (Cz Fin.val k * (Cz Fin.val k)ᵀ)) (KA k)) * √↑(LB (k / 6))  ⊢ ∫ (d : Draw), est k 0 d ∂law + ∫ (d : Draw), est k 1 d ∂law + ∫ (d : Draw), est k 2 d ∂law ≤ … -/ exact x
  --> t : ℕ;  ht : t ∈ range 3
  --> ⊢ guess (k * 3 + t) + (∑ i ∈ range NS with job i = k * 3 + t, …) / LAM ≤ (∫ (d : Draw), est k t d ∂law) / √↑(LB (k / 6))
  rw [mem_range] at ht
  --> ht : t < 3
  rw [sum_eq_card_nsmul (b := ∫ d, bet (k * 3 + t) d ∂law - 1) (by simp +contextual), card_filter, ← (S _ (by omega)).1, guess]
  --> ⊢ (if KN (k * 3 + t) = 0 then 0 else ((∑ i ∈ range 256, KY (k * 3 + t) i) / 256 + (∑ j ∈ range 16, ↑((LB ((k * 3 + t) / 3 / 6) + 15 - j) / 16) * KZ (k * 3 + t) j) / ↑(LB ((k * 3 + t) / 3 / 6))) / √↑(LB ((k * 3 + t) / 3 / 6))) + KN (k * 3 + t) • (∫ (d : Draw), bet (k * 3 + t) d ∂law - 1) / LAM ≤ …
  split_ifs with o; simp [o]; /-> o : KN (k * 3 + t) = 0  ⊢ 0 ≤ (∫ (d : Draw), est k t d ∂law) / √↑(LB (k / 6)) -/ exact div_nonneg (integral_nonneg (est_nn _ _)) (by simp)
  --> o : ¬KN (k * 3 + t) = 0
  --> ⊢ ((∑ i ∈ range 256, KY (k * 3 + t) i) / 256 + (∑ j ∈ range 16, ↑((LB ((k * 3 + t) / 3 / 6) + 15 - j) / 16) * KZ (k * 3 + t) j) / ↑(LB ((k * 3 + t) / 3 / 6))) / √↑(LB ((k * 3 + t) / 3 / 6)) + KN (k * 3 + t) • (∫ (d : Draw), bet (k * 3 + t) d ∂law - 1) / LAM ≤ (∫ (d : Draw), est k t d ∂law) / √↑(LB (k / 6))
  simp only [bet, rate, div_lo ht, mod_lo ht]
  --> ⊢ (… + (∑ x ∈ range 16, ↑((LB (k / 6) + 15 - x) / 16) * KZ (k * 3 + t) x) / ↑(LB (k / 6))) / √↑(LB (k / 6)) + KN (k * 3 + t) • (∫ (d : Draw), 1 + LAM / √↑(LB (k / 6)) / ↑(KN (k * 3 + t)) * (est k t d - KY (k * 3 + t) (randint (part d 0) 0 256) - KZ (k * 3 + t) (randint (part d 1) 0 (LB (k / 6)) % 16)) ∂law - 1) / LAM ≤ …
  ilin
  --> ⊢ … + KN (k * 3 + t) • (1 + … * (∫ (a : Draw), est k t a ∂law - ∫ (a : Draw), KY (k * 3 + t) (randint (part a 0) 0 256) ∂law - ∫ (a : Draw), KZ (k * 3 + t) (randint (part a 1) 0 (LB (k / 6)) % 16) ∂law) - 1) / LAM ≤ (∫ (a : Draw), est k t a ∂law) / √↑(LB (k / 6))
  rw [(law_part 0).int _ ((dis_ri 0 256).map (KY _)).int.1, int_ri (by simp),
    (law_part 1).int _ ((dis_ri 0 _ b).map fun b => KZ _ (b % 16)).int.1, int_ri b 0 fun b => KZ _ (b % 16), sum_mod]
  --> ⊢ … + KN (k * 3 + t) • (1 + … * (∫ (a : Draw), est k t a ∂law - (∑ k_1 ∈ range 256, KY (k * 3 + t) k_1) / ↑256 - (∑ j ∈ range 16, ↑((LB (k / 6) + 15 - j) / 16) * KZ (k * 3 + t) j) / ↑(LB (k / 6))) - 1) / LAM ≤ …
  rw [nsmul_eq_mul]; field_simp; linarith
end T

theorem main : Facts → Lower (1.4392) :=
  fun h => T.final h (by norm_num) fun _ p => le_trans (by norm_num) p.1
```

## Numerical facts for the upper bound

The proof assumes some finite numerical facts, as the proposition `Facts`, with their definitions in the namespace `Numerics`. They were checked in ball arithmetic by a generated program, which isn't shown.

Some assertions are random. `Passes d` says that those hold for a draw `d` of independent uniform numbers, whose law is `Chance.law`. Of them, `Facts` says only that they hold with probability above 10⁻⁹.

## Proof for the upper bound

What is the same as in the lower bound's proof, or nearly so, is left out.

```lean
-- Left out here: 213 repetitive declarations (_aux_Proof___macroRules_commandHdr_1, termMP___, termProb_, …, cdf_taylor).
section
namespace T

macro "unfast" "[" t:Lean.Parser.Tactic.simpLemma,* "]" : tactic => `(tactic| simp -implicitDefEqProofs (maxSteps := 9999999) only [↓dead, ite_one, Nat.reduceAdd, ← Nat.add_assoc, ← max_assoc, $t,*])

macro "unfast" : tactic => `(tactic| unfast [])

abbrev Run := ℕ → ℕ → ℕ → ℕ → (ℕ → ℕ) → Chance.Draw → ℕ

noncomputable def Run0 : Run := fun c r a b z d => Numerics.run0 c r a b (z 0) d

noncomputable def Run1 : Run := fun c r a b z d => Numerics.run1 c r a b (z 0) (z 1) (z 2) (z 3) (z 4) (z 5) (z 6) (z 7) (z 8) (z 9) (z 10) (z 11) (z 12) (z 13) d

noncomputable def Run2 : Run := fun c r a b z d => Numerics.run2 c r a b (z 0) (z 1) (z 2) (z 3) (z 4) (z 5) (z 6) (z 7) (z 8) (z 9) (z 10) (z 11) (z 12) (z 13) (z 14) (z 15) (z 16) (z 17) (z 18) (z 19) (z 20) (z 21) (z 22) (z 23) (z 24) (z 25) d

noncomputable def Run3 : Run := fun c r a b z d => Numerics.run3 c r a b (z 0) (z 1) (z 2) (z 3) (z 4) (z 5) (z 6) (z 7) (z 8) (z 9) (z 10) (z 11) (z 12) (z 13) (z 14) (z 15) (z 16) (z 17) (z 18) (z 19) (z 20) (z 21) (z 22) (z 23) (z 24) (z 25) d

noncomputable def Run4 : Run := fun c r a b z d => Numerics.run4 c r a b (z 0) (z 1) (z 2) (z 3) (z 4) (z 5) (z 6) (z 7) (z 8) (z 9) (z 10) (z 11) (z 12) (z 13) (z 14) (z 15) (z 16) (z 17) (z 18) (z 19) (z 20) (z 21) (z 22) (z 23) (z 24) (z 25) d

noncomputable def Run5 : Run := fun c r a b z d => Numerics.run5 c r a b (z 0) (z 1) (z 2) (z 3) (z 4) (z 5) (z 6) (z 7) (z 8) (z 9) (z 10) (z 11) (z 12) (z 13) (z 14) (z 15) (z 16) (z 17) (z 18) (z 19) (z 20) (z 21) (z 22) (z 23) (z 24) (z 25) d

noncomputable def Run6 : Run := fun c r a b z d => Numerics.run6 c r a b (z 0) (z 1) (z 2) (z 3) (z 4) (z 5) (z 6) (z 7) (z 8) (z 9) (z 10) (z 11) (z 12) (z 13) (z 14) (z 15) (z 16) (z 17) (z 18) (z 19) (z 20) (z 21) (z 22) (z 23) (z 24) (z 25) (z 26) (z 27) (z 28) (z 29) (z 30) (z 31) (z 32) (z 33) (z 34) (z 35) (z 36) (z 37) (z 38) (z 39) (z 40) (z 41) (z 42) (z 43) (z 44) (z 45) (z 46) (z 47) (z 48) (z 49) d

noncomputable def Run7 : Run := fun c r a b z d => Numerics.run7 c r a b (z 0) (z 1) (z 2) (z 3) (z 4) (z 5) (z 6) (z 7) (z 8) (z 9) (z 10) (z 11) (z 12) (z 13) (z 14) (z 15) (z 16) (z 17) (z 18) (z 19) (z 20) (z 21) (z 22) (z 23) (z 24) (z 25) (z 26) (z 27) (z 28) (z 29) (z 30) (z 31) (z 32) (z 33) (z 34) (z 35) (z 36) (z 37) (z 38) (z 39) (z 40) (z 41) (z 42) (z 43) (z 44) (z 45) (z 46) (z 47) (z 48) (z 49) d

noncomputable def Run8 : Run := fun c r a b z d => Numerics.run8 c r a b (z 0) (z 1) (z 2) (z 3) (z 4) (z 5) (z 6) (z 7) (z 8) (z 9) (z 10) (z 11) (z 12) (z 13) (z 14) (z 15) (z 16) (z 17) (z 18) (z 19) (z 20) (z 21) (z 22) (z 23) (z 24) (z 25) (z 26) (z 27) (z 28) (z 29) (z 30) (z 31) (z 32) (z 33) (z 34) (z 35) (z 36) (z 37) (z 38) (z 39) (z 40) (z 41) (z 42) (z 43) (z 44) (z 45) (z 46) (z 47) (z 48) (z 49) d

noncomputable def Run9 : Run := fun c r a b z d => Numerics.run9 c r a b (z 0) (z 1) (z 2) (z 3) (z 4) (z 5) (z 6) (z 7) (z 8) (z 9) (z 10) (z 11) (z 12) (z 13) (z 14) (z 15) (z 16) (z 17) (z 18) (z 19) (z 20) (z 21) (z 22) (z 23) (z 24) (z 25) (z 26) (z 27) (z 28) (z 29) (z 30) (z 31) (z 32) (z 33) (z 34) (z 35) (z 36) (z 37) (z 38) (z 39) (z 40) (z 41) (z 42) (z 43) (z 44) (z 45) (z 46) (z 47) (z 48) (z 49) d

noncomputable def Run10 : Run := fun c r a b z d => Numerics.run10 c r a b (z 0) (z 1) (z 2) (z 3) (z 4) (z 5) (z 6) (z 7) (z 8) (z 9) (z 10) (z 11) (z 12) (z 13) (z 14) (z 15) (z 16) (z 17) (z 18) (z 19) (z 20) (z 21) (z 22) (z 23) (z 24) (z 25) (z 26) (z 27) (z 28) (z 29) (z 30) (z 31) (z 32) (z 33) (z 34) (z 35) (z 36) (z 37) (z 38) (z 39) (z 40) (z 41) (z 42) (z 43) (z 44) (z 45) (z 46) (z 47) (z 48) (z 49) (z 50) (z 51) (z 52) (z 53) (z 54) (z 55) (z 56) (z 57) (z 58) (z 59) (z 60) (z 61) (z 62) (z 63) (z 64) (z 65) (z 66) (z 67) (z 68) (z 69) (z 70) (z 71) (z 72) (z 73) (z 74) (z 75) (z 76) (z 77) (z 78) (z 79) (z 80) (z 81) (z 82) (z 83) (z 84) (z 85) (z 86) (z 87) (z 88) (z 89) (z 90) (z 91) (z 92) (z 93) (z 94) (z 95) (z 96) (z 97) d

noncomputable def Run11 : Run := fun c r a b z d => Numerics.run11 c r a b (z 0) (z 1) (z 2) (z 3) (z 4) (z 5) (z 6) (z 7) (z 8) (z 9) (z 10) (z 11) (z 12) (z 13) (z 14) (z 15) (z 16) (z 17) (z 18) (z 19) (z 20) (z 21) (z 22) (z 23) (z 24) (z 25) (z 26) (z 27) (z 28) (z 29) (z 30) (z 31) (z 32) (z 33) (z 34) (z 35) (z 36) (z 37) (z 38) (z 39) (z 40) (z 41) (z 42) (z 43) (z 44) (z 45) (z 46) (z 47) (z 48) (z 49) (z 50) (z 51) (z 52) (z 53) (z 54) (z 55) (z 56) (z 57) (z 58) (z 59) (z 60) (z 61) (z 62) (z 63) (z 64) (z 65) (z 66) (z 67) (z 68) (z 69) (z 70) (z 71) (z 72) (z 73) (z 74) (z 75) (z 76) (z 77) (z 78) (z 79) (z 80) (z 81) (z 82) (z 83) (z 84) (z 85) (z 86) (z 87) (z 88) (z 89) (z 90) (z 91) (z 92) (z 93) (z 94) (z 95) (z 96) (z 97) d

noncomputable def Run12 : Run := fun c r a b z d => Numerics.run12 c r a b (z 0) (z 1) (z 2) (z 3) (z 4) (z 5) (z 6) (z 7) (z 8) (z 9) (z 10) (z 11) (z 12) (z 13) (z 14) (z 15) (z 16) (z 17) (z 18) (z 19) (z 20) (z 21) (z 22) (z 23) (z 24) (z 25) (z 26) (z 27) (z 28) (z 29) (z 30) (z 31) (z 32) (z 33) (z 34) (z 35) (z 36) (z 37) (z 38) (z 39) (z 40) (z 41) (z 42) (z 43) (z 44) (z 45) (z 46) (z 47) (z 48) (z 49) (z 50) (z 51) (z 52) (z 53) (z 54) (z 55) (z 56) (z 57) (z 58) (z 59) (z 60) (z 61) (z 62) (z 63) (z 64) (z 65) (z 66) (z 67) (z 68) (z 69) (z 70) (z 71) (z 72) (z 73) (z 74) (z 75) (z 76) (z 77) (z 78) (z 79) (z 80) (z 81) (z 82) (z 83) (z 84) (z 85) (z 86) (z 87) (z 88) (z 89) (z 90) (z 91) (z 92) (z 93) (z 94) (z 95) (z 96) (z 97) d

noncomputable def Run13 : Run := fun c r a b z d => Numerics.run13 c r a b (z 0) (z 1) (z 2) (z 3) (z 4) (z 5) (z 6) (z 7) (z 8) (z 9) (z 10) (z 11) (z 12) (z 13) (z 14) (z 15) (z 16) (z 17) (z 18) (z 19) (z 20) (z 21) (z 22) (z 23) (z 24) (z 25) (z 26) (z 27) (z 28) (z 29) (z 30) (z 31) (z 32) (z 33) (z 34) (z 35) (z 36) (z 37) (z 38) (z 39) (z 40) (z 41) (z 42) (z 43) (z 44) (z 45) (z 46) (z 47) (z 48) (z 49) (z 50) (z 51) (z 52) (z 53) (z 54) (z 55) (z 56) (z 57) (z 58) (z 59) (z 60) (z 61) (z 62) (z 63) (z 64) (z 65) (z 66) (z 67) (z 68) (z 69) (z 70) (z 71) (z 72) (z 73) (z 74) (z 75) (z 76) (z 77) (z 78) (z 79) (z 80) (z 81) (z 82) (z 83) (z 84) (z 85) (z 86) (z 87) (z 88) (z 89) (z 90) (z 91) (z 92) (z 93) (z 94) (z 95) (z 96) (z 97) d

noncomputable def Run14 : Run := fun c r a b z d => Numerics.run14 c r a b (z 0) (z 1) (z 2) (z 3) (z 4) (z 5) (z 6) (z 7) (z 8) (z 9) (z 10) (z 11) (z 12) (z 13) (z 14) (z 15) (z 16) (z 17) (z 18) (z 19) (z 20) (z 21) (z 22) (z 23) (z 24) (z 25) (z 26) (z 27) (z 28) (z 29) (z 30) (z 31) (z 32) (z 33) (z 34) (z 35) (z 36) (z 37) (z 38) (z 39) (z 40) (z 41) (z 42) (z 43) (z 44) (z 45) (z 46) (z 47) (z 48) (z 49) (z 50) (z 51) (z 52) (z 53) (z 54) (z 55) (z 56) (z 57) (z 58) (z 59) (z 60) (z 61) (z 62) (z 63) (z 64) (z 65) (z 66) (z 67) (z 68) (z 69) (z 70) (z 71) (z 72) (z 73) (z 74) (z 75) (z 76) (z 77) (z 78) (z 79) (z 80) (z 81) (z 82) (z 83) (z 84) (z 85) (z 86) (z 87) (z 88) (z 89) (z 90) (z 91) (z 92) (z 93) (z 94) (z 95) (z 96) (z 97) (z 98) (z 99) (z 100) (z 101) (z 102) (z 103) (z 104) (z 105) (z 106) (z 107) (z 108) (z 109) (z 110) (z 111) (z 112) (z 113) (z 114) (z 115) (z 116) (z 117) (z 118) (z 119) (z 120) (z 121) (z 122) (z 123) (z 124) (z 125) (z 126) (z 127) (z 128) (z 129) (z 130) (z 131) (z 132) (z 133) (z 134) (z 135) (z 136) (z 137) (z 138) (z 139) (z 140) (z 141) (z 142) (z 143) (z 144) (z 145) (z 146) (z 147) (z 148) (z 149) (z 150) (z 151) (z 152) (z 153) (z 154) (z 155) (z 156) (z 157) (z 158) (z 159) (z 160) (z 161) (z 162) (z 163) (z 164) (z 165) (z 166) (z 167) (z 168) (z 169) (z 170) (z 171) (z 172) (z 173) (z 174) (z 175) (z 176) (z 177) (z 178) (z 179) (z 180) (z 181) (z 182) (z 183) (z 184) (z 185) (z 186) (z 187) (z 188) (z 189) (z 190) (z 191) (z 192) (z 193) d

-- Left out here: 9 repetitive declarations (Run15, Run16, Run17, …, runE).
inductive Chain : ℕ → Run → Prop
  | zero : Chain 0 Run0
  | succ {J sub me} : Chain J sub → (∀ c r a b z, Nonempty (runE J sub me c r a b z)) → Chain (J + 1) me
alias chain0 := Chain.zero

theorem chain1 : Chain 1 Run1 := …  -- left out, as it's much like another proof

theorem chain2 : Chain 2 Run2 := …  -- left out, as it's much like another proof

theorem chain3 : Chain 3 Run3 := …  -- left out, as it's much like another proof

theorem chain4 : Chain 4 Run4 := …  -- left out, as it's much like another proof

theorem chain5 : Chain 5 Run5 := …  -- left out, as it's much like another proof

theorem chain6 : Chain 6 Run6 := …  -- left out, as it's much like another proof

theorem chain7 : Chain 7 Run7 := …  -- left out, as it's much like another proof

theorem chain8 : Chain 8 Run8 := …  -- left out, as it's much like another proof

theorem chain9 : Chain 9 Run9 := …  -- left out, as it's much like another proof

theorem chain10 : Chain 10 Run10 := …  -- left out, as it's much like another proof

theorem chain11 : Chain 11 Run11 := …  -- left out, as it's much like another proof

theorem chain12 : Chain 12 Run12 := …  -- left out, as it's much like another proof

theorem chain13 : Chain 13 Run13 := …  -- left out, as it's much like another proof

theorem chain14 : Chain 14 Run14 := chain13.succ fun c r a b z => by
  --> ⊢ Nonempty (runE 13 Run13 Run14 c r a b z)
  open_def Numerics.«run14» c r a b (z 0) (z 1) (z 2) (z 3) (z 4) (z 5) (z 6) (z 7) (z 8) (z 9) (z 10) (z 11) (z 12) (z 13) (z 14) (z 15) (z 16) (z 17) (z 18) (z 19) (z 20) (z 21) (z 22) (z 23) (z 24) (z 25) (z 26) (z 27) (z 28) (z 29) (z 30) (z 31) (z 32) (z 33) (z 34) (z 35) (z 36) (z 37) (z 38) (z 39) (z 40) (z 41) (z 42) (z 43) (z 44) (z 45) (z 46) (z 47) (z 48) (z 49) (z 50) (z 51) (z 52) (z 53) (z 54) (z 55) (z 56) (z 57) (z 58) (z 59) (z 60) (z 61) (z 62) (z 63) (z 64) (z 65) (z 66) (z 67) (z 68) (z 69) (z 70) (z 71) (z 72) (z 73) (z 74) (z 75) (z 76) (z 77) (z 78) (z 79) (z 80) (z 81) (z 82) (z 83) (z 84) (z 85) (z 86) (z 87) (z 88) (z 89) (z 90) (z 91) (z 92) (z 93) (z 94) (z 95) (z 96) (z 97) (z 98) (z 99) (z 100) (z 101) (z 102) (z 103) (z 104) (z 105) (z 106) (z 107) (z 108) (z 109) (z 110) (z 111) (z 112) (z 113) (z 114) (z 115) (z 116) (z 117) (z 118) (z 119) (z 120) (z 121) (z 122) (z 123) (z 124) (z 125) (z 126) (z 127) (z 128) (z 129) (z 130) (z 131) (z 132) (z 133) (z 134) (z 135) (z 136) (z 137) (z 138) (z 139) (z 140) (z 141) (z 142) (z 143) (z 144) (z 145) (z 146) (z 147) (z 148) (z 149) (z 150) (z 151) (z 152) (z 153) (z 154) (z 155) (z 156) (z 157) (z 158) (z 159) (z 160) (z 161) (z 162) (z 163) (z 164) (z 165) (z 166) (z 167) (z 168) (z 169) (z 170) (z 171) (z 172) (z 173) (z 174) (z 175) (z 176) (z 177) (z 178) (z 179) (z 180) (z 181) (z 182) (z 183) (z 184) (z 185) (z 186) (z 187) (z 188) (z 189) (z 190) (z 191) (z 192) (z 193)
  --> k : ℕ;  k_ : k = 13;  U : ℕ;  U_ : U = Numerics.LU k;  N : ℕ;  N_ : N = Numerics.LN k;  M : ℕ
  --> M_ : M = Numerics.LM k * N;  s : ℕ;  s_ : s = Numerics.LO k;  N1 : ℕ;  N1_ : N1 = Numerics.LN (k + 1)
  --> E : ℕ;  E_ : E = Numerics.LE k;  mz mw : ℕ;  mw_ : mw = mz + (562949953421312 + 281474976710656 / U)
  --> Z W ew ez : ℕ → ℕ;  cz : ℕ;  cz_ : cz = ∑ i ∈ Finset.range N1, ez i;  tot : ℕ
  --> tot_ : tot = Numerics.hi (Numerics.run14.CW ew M) E;  find : ℕ → ℕ
  --> trial : ℕ → Chance.Draw → Chance.Draw → ℕ;  pick : ℕ → Chance.Draw → ℕ
  --> pick_ : pick = fun x d => have o := find x; if o < M ∧ Numerics.run14.CW ew o ≤ x ∧ x + ew o / E + 4096 < Numerics.run14.CW ew o + ew o then trial o (Chance.part d 0) (Chance.part d 1) else 0
  --> once : ℕ → Chance.Draw → ℕ
  --> once_ : once = fun t d => have x := Chance.randint (Chance.part d 0) 0 4503599627370496; have g := if t = 0 ∧ 0 < a then Numerics.accept x a U (Numerics.lo (Numerics.run14.CW ew M) E) tot (Numerics.lo cz E) (Numerics.hi cz E) else Numerics.retry x (a * 281474976710656 / (U * t)); have e := Chance.part d 1; if g = 2 then Numerics.mark t (pick (Chance.randint (Chance.part e 0) 0 (tot + 1)) (Chance.part e 1)) else g
  --> loop : ℕ → Chance.Draw → ℕ;  loop_ : loop = fun n d => Numerics.run14.RES once d n
  --> more : ℕ → ℕ → Chance.Draw → ℕ;  more_ : more = fun x n d => if x = 2 then loop n d else x  ⊢ (long)
  intro ret
  exact ⟨⟨«k»,
    by as_aux_lemma => intros; /-> ⊢ k = 13 -/ rw [k_] <;> unfast,
    «U»,
    by as_aux_lemma => intros; rw [U_] <;> unfast,
    «N»,
    by as_aux_lemma => intros; rw [N_] <;> unfast,
    «M»,
    by as_aux_lemma => intros; rw [M_] <;> unfast,
    «s»,
    by as_aux_lemma => intros; rw [s_] <;> unfast,
    «N1»,
    by as_aux_lemma => intros; rw [N1_] <;> unfast,
    «E»,
    by as_aux_lemma => intros; rw [E_] <;> unfast,
    «mz»,
    mz_,
    «mw»,
    by as_aux_lemma => intros; rw [mw_] <;> unfast,
    «Z»,
    by rw [Z_]; rfl,
    «W»,
    by as_aux_lemma => intros; rw [W_] <;> unfast,
    «ew»,
    by as_aux_lemma => intros; rw [ew_] <;> unfast,
    «ez»,
    by as_aux_lemma => intros; rw [ez_] <;> unfast,
    Numerics.«run14».CW ew,
    by as_aux_lemma => intros; /-> ⊢ Numerics.run14.CW ew i✝ = if i✝ = 0 then 0 else Numerics.run14.CW ew (i✝ - 1) + ew (i✝ - 1) -/ rw [Numerics.«run14».«CW»] <;> unfast <;> simp +contextual -implicitDefEqProofs only [↓add_zero_mul, Nat.sub_one_lt, ne_eq, not_false_eq_true, if_true],
    «cz»,
    by as_aux_lemma => intros; rw [cz_] <;> unfast,
    «tot»,
    by as_aux_lemma => intros; /-> ⊢ tot = Numerics.hi (Numerics.run14.CW ew M) E -/ rw [tot_] <;> unfast,
    «find»,
    «trial»,
    by as_aux_lemma => intros; rw [trial_] <;> unfast [Run13],
    «pick»,
    by as_aux_lemma => intros; /-> d✝ : Chance.Draw  ⊢ pick x✝ d✝ = let o := find x✝; if o < M ∧ Numerics.run14.CW ew o ≤ x✝ ∧ x✝ + ew o / E + 4096 < Numerics.run14.CW ew o + ew o then trial o (Chance.part d✝ 0) (Chance.part d✝ 1) else 0 -/ rw [pick_] <;> unfast,
    «once»,
    by as_aux_lemma => intros; rw [once_] <;> unfast,
    «loop»,
    fun n d => ⟨Numerics.«run14».RES once d, by rw [loop_], fun _ => by rw [Numerics.«run14».RES]; unfast; /-> n : ℕ;  d : Chance.Draw  ⊢ (if x✝ = 0 then 2 else if (if x✝ - 1 < x✝ then Numerics.run14.RES once d (x✝ - 1) else 0) = 2 then once (x✝ - 1) (Chance.part d (x✝ - 1)) else if x✝ - 1 < x✝ then Numerics.run14.RES once d (x✝ - 1) else 0) = if x✝ = 0 then 2 else if Numerics.run14.RES once d (x✝ - 1) = 2 then once (x✝ - 1) (Chance.part d (x✝ - 1)) else Numerics.run14.RES once d (x✝ - 1) -/ simp +contextual only [Nat.sub_one_lt, ne_eq, not_false_eq_true, if_true]⟩,
    «more»,
    by as_aux_lemma => intros; rw [more_] <;> unfast, congrFun ret⟩⟩

theorem chain15 : Chain 15 Run15 := …  -- left out, as it's much like another proof

theorem chain16 : Chain 16 Run16 := …  -- left out, as it's much like another proof

theorem chain17 : Chain 17 Run17 := …  -- left out, as it's much like another proof

theorem chain18 : Chain 18 Run18 := …  -- left out, as it's much like another proof

theorem chain19 : Chain 19 Run19 := …  -- left out, as it's much like another proof

noncomputable def RunTop := Run19
theorem chain : Chain Numerics.NL RunTop := chain19

theorem root_ («r» : ℕ) («e» : Chance.Draw) («d» : Chance.Draw) : Numerics.«root» «r» «e» «d» = (let «G» («i_67» : ℕ) : ℕ := ((Numerics.«gau» «e» «i_67»)); let «grp» («q» : ℕ) : ℕ := (let «x0» : ℕ := (Numerics.«ent» ((«q» * (4 : ℕ)) + (0 : ℕ))); let «x1» : ℕ := (Numerics.«ent» ((«q» * (4 : ℕ)) + (1 … (the rest restates the numerics in Lean)

theorem room_ («e» : Chance.Draw) : Numerics.«room» «e» = (let «G» («i_70» : ℕ) : ℕ := ((Numerics.«gau» «e» «i_70»)); let «grp» («q» : ℕ) : ℕ := (let «x0» : ℕ := (Numerics.«ent» ((«q» * (4 : ℕ)) + (0 : ℕ))); let «x1» : ℕ := (Numerics.«ent» ((«q» * (4 : ℕ)) + (1 : ℕ))); let «x2» : ℕ := … (the rest restates the numerics in Lean)

structure testE («U» : ℝ) («d» : Chance.Draw) where
  «S0» («i» : ℕ) : ℕ
  S0_ («i» : ℕ) : «S0» «i» = ((Numerics.«samp» (Chance.part (Chance.part «d» («i» / Numerics.«NP»)) («i» % Numerics.«NP»))))
  «S1» («i» : ℕ) : ℕ
  S1_ («i» : ℕ) : «S1» «i» = ((Numerics.«code» (Numerics.«rlev» (Chance.part … (the rest restates the numerics in Lean)

theorem test_ («U» : ℝ) («d» : Chance.Draw) : Nonempty (testE «U» «d») := …  -- left out, as it's much like another proof

end T
end

section -- U.Common

/-! The Gaussian generator and the exponential (copied from C/Common.inc). -/
hdr
open Chance Numerics
theorem Phi_eq (x) : Phi x = cdf γ1 x := …  -- left out, as it's much like another proof

theorem gerr_ok {a b : ℕ} {u w t z : ℝ} (h : gerr a b u w < 0) (ab : a ≤ b) (ht : |t| ≤ 1 / 2)
    (hz : |cdf γ1 z - u - w / 2 - w * t| ≤ w / 2 ^ 27) : |(a + b) / 2 + (b - a) * t - 2 ^ 43 - 2 ^ 40 * z| ≤ 2 := …  -- left out, as it's much like another proof

@[fun_prop] theorem meas_below (j i) : Measurable (below · j i) := …  -- left out, as it's much like another proof
theorem dis_bis (j n) : ∀ i, Dis (bis · j i n) := …  -- left out, as it's much like another proof
theorem meas_gslow (j) : Measurable (gslow · j) := …  -- left out, as it's much like another proof
theorem rnd_lt (d j) : rnd d j < 2^^63 := by rw [rnd]; exact randint_lt _ _ (by simp)
theorem dis_rnd : Dis rnd := dis_pi (dis_ri · 2^^63) 2^^32 fun _ _ h => funext fun _ => by rw [rnd, rnd, h _ (by omega)]
theorem gau_mod (d j) : gau d (j % 2 ^ 32) = gau d j := by simp [gau, rnd]
theorem dis_gau : Dis gau := …  -- left out, as it's much like another proof
theorem Dis.pt {α : Type} {f : Draw → α} (h : Dis f) : Dis fun d i => f (Chance.part d (i % 2^^32)) := dis_pi h.part (2 ^ 32) fun _ _ h => funext fun _ => h _ (by omega)

theorem piece_ok {x0 x1 f : ℕ} {u w} {P : ℝ → Prop} (k : x0 ≤ x1 ∧ x1 ≤ 2^^43 ∧ gerr x0 x1 u w < 0) (l : f ≤ 2^^30)
    (h : ∀ z, P z → |cdf γ1 z - u - w * f / 2 ^ 30| ≤ w / 2 ^ 27) : x0 + (x1 - x0) * f / 2^^30 ≤ 2 ^ 43 ∧
    ∀ z, P z → |(x0 + (x1 - x0) * f / 2^^30 : ℕ) - 2 ^ 43 - 2 ^ 40 * z| ≤ 3 := …  -- left out, as it's much like another proof

variable (hF : Facts)
include hF
theorem ghalf_ok {h} (l : 2 ^ 46 ≤ h) (u : h < 2 ^ 62) : ghalf h ≤ 2 ^ 43 ∧
    ∀ z, h ≤ 2 ^ 63 * cdf γ1 z ∧ 2 ^ 63 * cdf γ1 z ≤ h + 1 → |ghalf h - 2 ^ 43 - 2 ^ 40 * z| ≤ 3 := …  -- left out, as it's much like another proof

theorem gau_le (d j) : gau d j ≤ 2 ^ 44 := …  -- left out, as it's much like another proof

def GOK (g : ℕ) (z : ℝ) := g ≠ 0 ∨ |z| < 8 → |g - 2 ^ 43 - 2 ^ 40 * z| ≤ 3

theorem gau_ok {d j z} (h : cdf γ1 z = uniform d (j % 4294967296)) : GOK (gau d j) z := …  -- left out, as it's much like another proof

theorem exists_xi : ∃ ξ : Draw → ℕ → ℝ, MP ξ law (γ ℕ) ∧ ∀ d j, GOK (gau d j) (ξ d (j % 2 ^ 32)) := …  -- left out, as it's much like another proof

theorem ex_ok (z) : |ex z - 2 ^ 52 * exp (-(z / 2 ^ 40))| ≤ 2 ^ 20 * exp (-(z / 2 ^ 40)) + 2 ^ 11 := …  -- left out, as it's much like another proof

end T
end
end

section -- U.Smooth

/-! The algebra of smooth functions of `(θ, y)` of exponential growth, with the derivations `∂/∂y` and `∂/∂t`, where `t = sin² θ`. -/
hdr
variable {X Y κ E G : Type} [Fintype X] [DecidableEq X] [Fintype Y] [DecidableEq Y] [Fintype κ] [DecidableEq κ] [NormedAddCommGroup E] [NormedAddCommGroup G]

def LG (f : E → ℝ) := ∃ c ≥ 0, ∀ p, |f p| ≤ c * (1 + ‖p‖)
def EB (f : E → ℝ) := ∃ c ≥ 0, ∀ p, |f p| ≤ exp (c * (1 + ‖p‖))
section
variable {f g : E → ℝ}
theorem LG.eb : LG f → EB f := fun ⟨c, p, h⟩ => ⟨c, p, fun _ => (h _).trans (le_exp' _)⟩
theorem LG.mul (a) : LG f → LG fun p => a * f p := fun ⟨c, p, h⟩ => ⟨|a| * c, by positivity, fun _ => by grw [abs_mul, h, mul_assoc]⟩
theorem LG.exp : LG f → EB fun p => exp (f p) := fun ⟨c, p, h⟩ => ⟨c, p, fun _ => by simpa using le_of_abs_le (h _)⟩
theorem eb_bdd (c) (h : ∀ p, |f p| ≤ c) : EB f := LG.eb ⟨|c|, by simp, fun p => by grw [h, ← norm_nonneg, ← le_abs_self]; /-> ⊢ c ≤ c * (1 + 0) -/ simp⟩
theorem eb_const (c) : EB fun _ : E => c := eb_bdd _ fun _ => le_rfl
theorem EB.mul : EB f → EB g → EB fun p => f p * g p := fun ⟨a, _, h⟩ ⟨b, _, k⟩ => ⟨a + b, by positivity, fun _ => by grw [abs_mul, h, k, add_mul, exp_add]⟩
theorem EB.mono : EB f → (∀ p, |g p| ≤ |f p|) → EB g := fun ⟨a, p, h⟩ k => ⟨a, p, fun _ => (k _).trans (h _)⟩
theorem EB.add : EB f → EB g → EB fun p => f p + g p := fun ⟨a, _, h⟩ ⟨b, _, k⟩ =>
  ((eb_const 2).mul ⟨max a b, by positivity, fun _ => (abs_exp _).le⟩).mono fun _ => by
    --> ⊢ |f x✝ + g x✝| ≤ |2 * rexp (max a b * (1 + ‖x✝‖))|
    grw [abs_add_le, h, k, ← le_abs_self, two_mul]; /-> ⊢ rexp (a * (1 + ‖x✝‖)) + rexp (b * (1 + ‖x✝‖)) ≤ rexp (max a b * (1 + ‖x✝‖)) + rexp (max a b * (1 + ‖x✝‖)) -/ gcongr <;> simp
theorem EB.comp {φ : G → E} : EB f → LG (‖φ ·‖) → EB fun p => f (φ p) := fun ⟨a, _, h⟩ ⟨b, _, k⟩ => ⟨a * (1 + b), by positivity, fun p => by
  --> ⊢ |(fun p => f (φ p)) p| ≤ rexp (a * (1 + b) * (1 + ‖p‖))
  grw [h, mul_assoc]; gcongr; /-> ⊢ 1 + ‖φ p‖ ≤ (1 + b) * (1 + ‖p‖) -/ abl [k p, norm_nonneg p]⟩
theorem eb_sum {ι : Type} {s : Finset ι} {f : ι → E → ℝ} (h : ∀ i, EB (f i)) : EB fun p => ∑ i ∈ s, f i p := by
  simpa [sum_fn] using sum_induction (s := s) f EB (fun _ _ => .add) (eb_const 0) fun i _ => h i
theorem EB.int [MeasurableSpace E] [BorelSpace E] {μ : Measure E} [Mom μ] : EB f → Measurable f → Integrable f μ := fun ⟨a, _, h⟩ c =>
  dom_int ((Mom.int a).const_mul (exp a)) fun _ => by grw [h, mul_one_add, exp_add]
theorem EB.right {f : E × G → ℝ} (h : EB f) (p) : EB fun g => f (p, g) := h.comp ⟨1 + ‖p‖, by positivity, fun g => by
  --> ⊢ |(fun x => ‖(p, x)‖) g| ≤ (1 + ‖p‖) * (1 + ‖g‖)
  rw [abs_norm]; /-> ⊢ ‖(p, g)‖ ≤ (1 + ‖p‖) * (1 + ‖g‖) -/ apply max_le <;> nlinarith [norm_nonneg p, norm_nonneg g]⟩

theorem int_fderiv [NormedSpace ℝ E] [FiniteDimensional ℝ E] {f : E → (κ → ℝ) → ℝ} (c : ContDiff ℝ 1 (uncurry f)) (b : EB (uncurry f))
    (h : ∀ v, EB fun q : E × _ => fderiv ℝ (f · q.2) q.1 v) (p) : DifferentiableAt ℝ (fun p => ∫ g, f p g ∂γ κ) p ∧
    ∀ v, fderiv ℝ (fun p => ∫ g, f p g ∂γ κ) p v = ∫ g, fderiv ℝ (f · g) p v ∂γ κ := by
  let e := Module.finBasis ℝ E
  obtain ⟨C, -, k⟩ := e.exists_opNorm_le (F := ℝ)
  --> C : ℝ
  --> k : ∀ {u : E →L[ℝ] ℝ} {M : ℝ}, 0 ≤ M → (∀ (i : Fin (Module.finrank ℝ E)), ‖u (e i)‖ ≤ M) → ‖u‖ ≤ C * M
  have ⟨a, a0, B⟩ : EB fun q : E × _ => ‖fderiv ℝ (f · q.2) q.1‖ :=
    ((eb_const C).mul (eb_sum (s := univ) fun i => (h (e i)).mono fun _ => (abs_abs _).le)).mono fun q => by
      --> q : E × (κ → ℝ)
      --> ⊢ |‖fderiv ℝ (fun x => f x q.2) q.1‖| ≤ |C * ∑ i, |(fderiv ℝ (fun x => f x q.2) q.1) (e i)||
      grw [abs_norm, ← le_abs_self (C * _)]; /-> ⊢ ‖fderiv ℝ (fun x => f x q.2) q.1‖ ≤ C * ∑ i, |(fderiv ℝ (fun x => f x q.2) q.1) (e i)| -/ exact k (by positivity) fun i => (single_le_sum (fun _ _ => abs_nonneg _) (mem_univ i)).trans' (by rfl)
  --> a : ℝ;  a0 : a ≥ 0
  --> B : ∀ (p : E × (κ → ℝ)), |(fun q => ‖fderiv ℝ (fun x => f x q.2) q.1‖) p| ≤ rexp (a * (1 + ‖p‖))
  have m : Continuous fun g => fderiv ℝ (f · g) p := .fderiv (c.comp (contDiff_snd.prodMk contDiff_fst)) continuous_const le_rfl
  have i := (Mom.int (μ := γ κ) a).const_mul (exp (a * (2 + ‖p‖)))
  --> i : Integrable (fun x => rexp (a * (2 + ‖p‖)) * rexp (a * ‖x‖)) (γ κ)
  have l (g x : _) (h : x ∈ Metric.ball p 1) : ‖fderiv ℝ (f · g) x‖ ≤ exp (a * (2 + ‖p‖)) * exp (a * ‖g‖) := by
    refine (le_of_abs_le (B (x, g))).trans ?_
    --> ⊢ rexp (a * (1 + ‖(x, g)‖)) ≤ rexp (a * (2 + ‖p‖)) * rexp (a * ‖g‖)
    grw [← exp_add, Prod.norm_mk, max_le_add_of_nonneg (by simp) (by simp), norm_lt_of_mem_ball h, exp_le_exp]; /-> ⊢ a * (1 + (‖p‖ + 1 + ‖g‖)) ≤ a * (2 + ‖p‖) + a * ‖g‖ -/ linarith
  have d := hasFDerivAt_integral_of_dominated_of_fderiv_le (Metric.ball_mem_nhds p one_pos) (.of_forall fun x => (c.continuous.uncurry_left x).aestronglyMeasurable)
    ((b.right p).int (c.continuous.uncurry_left p).measurable) m.aestronglyMeasurable (.of_forall l) i
    (.of_forall fun g x _ => ((c.comp (contDiff_prodMk_left g)).differentiable_one x).hasFDerivAt)
  --> d : HasFDerivAt (fun x => ∫ (a : κ → ℝ), f x a ∂γ κ) (∫ (a : κ → ℝ), fderiv ℝ (fun x => f x a) p ∂γ κ) p
  exact ⟨d.differentiableAt, d.fderiv ▸ ContinuousLinearMap.integral_apply (i.mono' m.aestronglyMeasurable (.of_forall fun g => l g p (by simp)))⟩
end

abbrev Pt (X : Type) := ℝ × (X → ℝ)
@[simp] def dir : Option (X → ℝ) → Pt X | none => (1, 0) | some v => (0, v)
@[simp] def omg (θ : ℝ) : Option (X → ℝ) → ℝ | none => 2 * sin θ * cos θ | some _ => 1
def Sn : ℕ → (Pt X → ℝ) → Prop
  | 0, f => EB f ∧ Continuous f
  | n + 1, f => EB f ∧ Differentiable ℝ f ∧ ∀ i, ∃ g, Sn n g ∧ ∀ p, fderiv ℝ f p (dir i) = omg p.1 i * g p

section
variable {f g : Pt X → ℝ} {n : ℕ}
theorem Sn.pred (h : Sn (n + 1) f) : Sn n f := by
  induction n generalizing f with
  --> h : Sn (0 + 1) f  ⊢ Sn 0 f
  | zero => exact ⟨h.1, h.2.1.continuous⟩
  --> ih : ∀ {f : Pt X → ℝ}, Sn (n + 1) f → Sn n f;  h : Sn (n + 1 + 1) f  ⊢ Sn (n + 1) f
  | succ n ih => exact ⟨h.1, h.2.1, fun i => (h.2.2 i).imp fun _ => .imp_left ih⟩
theorem sn_const (c) : Sn n fun _ : Pt X => c := by
  induction n generalizing c with refine ⟨eb_const c, ?_⟩ | zero => fun_prop | succ n ih => exact ⟨by simp, fun i => ⟨_, ih 0, by simp⟩⟩
theorem Sn.add (h : Sn n f) (k : Sn n g) : Sn n (f + g) := by
  induction n generalizing f g with refine ⟨h.1.add k.1, ?_⟩ | zero => exact h.2.add k.2 | succ n ih =>
  --> ih : ∀ {f g : Pt X → ℝ}, Sn n f → Sn n g → Sn n (f + g);  h : Sn (n + 1) f;  k : Sn (n + 1) g
  --> ⊢ Differentiable ℝ (f + g) ∧ ∀ (i : Option (X → ℝ)), ∃ g_1, Sn n g_1 ∧ ∀ (p : Pt X), (fderiv ℝ (f + g) p) (dir i) = omg p.1 i * g_1 p
  choose _ a b using h.2.2; choose _ c d using k.2.2
  --> g✝¹ : Option (X → ℝ) → Pt X → ℝ;  a : ∀ (i : Option (X → ℝ)), Sn n (g✝¹ i)
  --> b : ∀ (i : Option (X → ℝ)) (p : Pt X), (fderiv ℝ f p) (dir i) = omg p.1 i * g✝¹ i p
  --> g✝ : Option (X → ℝ) → Pt X → ℝ;  c : ∀ (i : Option (X → ℝ)), Sn n (g✝ i)
  --> d : ∀ (i : Option (X → ℝ)) (p : Pt X), (fderiv ℝ g p) (dir i) = omg p.1 i * g✝ i p
  exact ⟨h.2.1.add k.2.1, fun i => ⟨_, ih (a i) (c i), fun p => by simp [-dir, -omg, fderiv_add (h.2.1 p) (k.2.1 p), b, d, mul_add]⟩⟩
theorem Sn.mul (h : Sn n f) (k : Sn n g) : Sn n (f * g) := by
  induction n generalizing f g with refine ⟨h.1.mul k.1, ?_⟩ | zero => exact h.2.mul k.2 | succ n ih =>
  --> ih : ∀ {f g : Pt X → ℝ}, Sn n f → Sn n g → Sn n (f * g);  h : Sn (n + 1) f;  k : Sn (n + 1) g
  --> ⊢ Differentiable ℝ (f * g) ∧ ∀ (i : Option (X → ℝ)), ∃ g_1, Sn n g_1 ∧ ∀ (p : Pt X), (fderiv ℝ (f * g) p) (dir i) = omg p.1 i * g_1 p
  choose _ a b using h.2.2; choose _ c d using k.2.2
  --> g✝¹ : Option (X → ℝ) → Pt X → ℝ;  a : ∀ (i : Option (X → ℝ)), Sn n (g✝¹ i)
  --> b : ∀ (i : Option (X → ℝ)) (p : Pt X), (fderiv ℝ f p) (dir i) = omg p.1 i * g✝¹ i p
  --> g✝ : Option (X → ℝ) → Pt X → ℝ;  c : ∀ (i : Option (X → ℝ)), Sn n (g✝ i)
  --> d : ∀ (i : Option (X → ℝ)) (p : Pt X), (fderiv ℝ g p) (dir i) = omg p.1 i * g✝ i p
  exact ⟨h.2.1.mul k.2.1, fun i => ⟨_, (ih h.pred (c i)).add (ih k.pred (a i)), fun p => by simp [-dir, -omg, fderiv_mul (h.2.1 p) (k.2.1 p), b, d]; /-> i : Option (X → ℝ);  p : Pt X  ⊢ f p * (omg p.1 i * g✝ i p) + g p * (omg p.1 i * g✝¹ i p) = omg p.1 i * (f p * g✝ i p + g p * g✝¹ i p) -/ ring⟩⟩
theorem dir_split (L : Pt X →L[ℝ] ℝ) (v) : L v = v.1 * L (dir none) + L (dir (some v.2)) := by rw [← smul_eq_mul, ← map_smul, ← map_add]; /-> ⊢ L v = L (v.1 • dir none + dir (some v.2)) -/ simp
theorem Sn.cd (h : Sn n f) : ContDiff ℝ n f := by
  induction n generalizing f with | zero => simpa using h.2 | succ n ih =>
  --> ih : ∀ {f : Pt X → ℝ}, Sn n f → ContDiff ℝ (↑n) f;  h : Sn (n + 1) f  ⊢ ContDiff ℝ (↑(n + 1)) f
  choose _ a b using h.2.2
  --> g✝ : Option (X → ℝ) → Pt X → ℝ;  a : ∀ (i : Option (X → ℝ)), Sn n (g✝ i)
  --> b : ∀ (i : Option (X → ℝ)) (p : Pt X), (fderiv ℝ f p) (dir i) = omg p.1 i * g✝ i p
  refine (contDiff_succ_iff_fderiv_apply (n := n)).2 ⟨h.2.1, by simp, fun v => ?_⟩
  --> v : Pt X  ⊢ ContDiff ℝ ↑n fun x => (fderiv ℝ f x) v
  have := fun i => ih (a i)
  --> this : ∀ (i : Option (X → ℝ)), ContDiff ℝ (↑n) (g✝ i)
  simp only [dir_split _ v, b, omg]; /-> ⊢ ContDiff ℝ ↑n fun x => v.1 * (2 * sin x.1 * cos x.1 * g✝ none x) + 1 * g✝ (some v.2) x -/ fun_prop
theorem cancel (i : Option (X → ℝ)) (h : Continuous f) (k : Continuous g) (e : ∀ p, omg p.1 i * f p = omg p.1 i * g p) : f = g := by
  refine h.ext_on (((Set.countable_range fun n : ℤ => n * π / 2).dense_compl ℝ).prod dense_univ) k fun p x => mul_left_cancel₀ (fun z => x.1 ?_) (e p)
  --> p : ℝ × (X → ℝ);  x : p ∈ (Set.range fun n => ↑n * π / 2)ᶜ ×ˢ Set.univ;  z : omg p.1 i = 0
  --> ⊢ p.1 ∈ Set.range fun n => ↑n * π / 2
  cases i; swap; /-> val✝ : X → ℝ;  e : ∀ (p : Pt X), omg p.1 (some val✝) * f p = omg p.1 (some val✝) * g p;  z : omg p.1 (some val✝) = 0 -/ simp at z
  --> e : ∀ (p : Pt X), omg p.1 none * f p = omg p.1 none * g p;  z : omg p.1 none = 0
  rw [omg, ← sin_two_mul, sin_eq_zero_iff] at z
  --> z : ∃ n, ↑n * π = 2 * p.1
  exact z.imp fun _ z => by simp [z]
end

variable (X) in
def smooth : Subalgebra ℝ (Pt X → ℝ) where
  carrier := {f | ∀ n, Sn n f}
  add_mem' h k n := (h n).add (k n)
  mul_mem' h k n := (h n).mul (k n)
  algebraMap_mem' c _ := sn_const c
variable (X) in
def Fn : Type := smooth X deriving CommRing, Algebra ℝ
def ev (p : Pt X) : Fn X →ₐ[ℝ] ℝ := (Pi.evalAlgHom _ _ p).comp (smooth X).val
variable (f : Fn X)
@[ext] theorem Fn.ext {f g : Fn X} (h : ∀ p, ev p f = ev p g) : f = g := Subtype.ext (funext h)
theorem Fn.sn (n) : Sn n (ev · f) := f.2 n
theorem mk_fn {f : Pt X → ℝ} (h : ∀ n, Sn n f) : ∃ F, ∀ p, ev p F = f p := ⟨⟨f, h⟩, fun _ => rfl⟩
attribute [irreducible] ev
theorem Fn.eb : EB (ev · f) := (f.sn 0).1
@[fun_prop] theorem Fn.cont : Continuous (ev · f) := (f.sn 0).2
@[fun_prop] theorem Fn.meas : Measurable (ev · f) := f.cont.measurable
theorem Fn.diff : Differentiable ℝ (ev · f) := (f.sn 1).2.1

theorem exists_D (i) : ∃ D : Derivation ℝ (Fn X) (Fn X), ∀ f p, fderiv ℝ (ev · f) p (dir i) = omg p.1 i * ev p (D f) := by
  choose g a b using fun (f : Fn X) n => (f.sn (n + 1)).2.2 i
  --> g : Fn X → ℕ → Pt X → ℝ;  a : ∀ (f : Fn X) (n : ℕ), Sn n (g f n)
  --> b : ∀ (f : Fn X) (n : ℕ) (p : Pt X), (fderiv ℝ (fun x => (ev x) f) p) (dir i) = omg p.1 i * g f n p
  choose D h using fun f => mk_fn (f := g f 0) fun n => cancel i (a f n).cd.continuous (a f 0).2 (by simp only [← b]; simp) ▸ a f n
  --> D : Fn X → Fn X;  h : ∀ (f : Fn X) (p : Pt X), (ev p) (D f) = g f 0 p
  replace b := (b · 0)
  --> b : ∀ (x : Fn X) (p : Pt X), (fderiv ℝ (fun x_1 => (ev x_1) x) p) (dir i) = omg p.1 i * g x 0 p
  simp only [← h] at b
  --> b : ∀ (x : Fn X) (p : Pt X), (fderiv ℝ (fun x_1 => (ev x_1) x) p) (dir i) = omg p.1 i * (ev p) (D x)
  have c {f g : Fn X} (e) : f = g := Fn.ext (congrFun (cancel i f.cont g.cont e))
  refine ⟨.mk' ⟨⟨D, fun f g => ?_⟩, fun r g => ?_⟩ fun f g => ?_, b⟩ <;> refine c fun p => (b _ p).symm.trans ?_
  --> a : ∀ (f : Fn X) (n : ℕ), Sn n (g✝ f n);  h : ∀ (f : Fn X) (p : Pt X), (ev p) (D f) = g✝ f 0 p
  --> f g : Fn X;  p : Pt X
  --> ⊢ (fderiv ℝ (fun x => (ev x) (f + g)) p) (dir i) = omg p.1 i * (ev p) (D f + D g)
  all_goals simp [-dir, -omg, fderiv_fun_add, fderiv_fun_mul, Fn.diff _ p, b]; ring
def DD (i : Option (X → ℝ)) := (exists_D i).choose
theorem DD_eq (i p) : fderiv ℝ (ev · f) p (dir i) = omg p.1 i * ev p (DD i f) := (exists_D i).choose_spec f p
theorem DD_some (v p) : ev p (DD (some v) f) = fderiv ℝ (ev · f) p (0, v) := by simpa using (DD_eq f (some v) p).symm
def Dt := DD (X := X) none
def D : (X → ℝ) →ₗ[ℝ] Derivation ℝ (Fn X) (Fn X) := ⟨⟨fun v => DD (some v), fun _ _ => by
  --> ⊢ DD (some (x✝¹ + x✝)) = DD (some x✝¹) + DD (some x✝)
  ext; rw [Derivation.add_apply, map_add]; simp [DD_some, ← ContinuousLinearMap.map_add]⟩, fun _ _ => by ext; /-> p✝ : Pt X  ⊢ (ev p✝) (({ toFun := fun v => DD (some v), map_add' := ⋯ }.toFun (x✝¹ • x✝)) a✝) = (ev p✝) (((RingHom.id ℝ) x✝¹ • { toFun := fun v => DD (some v), map_add' := ⋯ }.toFun x✝) a✝) -/ simp [DD_some, ← smul_eq_mul, -smul_eq_mul, ← ContinuousLinearMap.map_smul]⟩
theorem fderiv_ev (p v) : fderiv ℝ (ev · f) p v = v.1 * (2 * sin p.1 * cos p.1 * ev p (Dt f)) + ev p (D v.2 f) := by
  rw [dir_split, DD_eq, DD_eq]; /-> ⊢ v.1 * (omg p.1 none * (ev p) ((DD none) f)) + omg p.1 (some v.2) * (ev p) ((DD (some v.2)) f) = … -/ simp [D, Dt]
theorem Fn.curve {c : ℝ → Pt X} {v s} (h : HasDerivAt c v s) :
    HasDerivAt (fun s => ev (c s) f) (v.1 * (2 * sin (c s).1 * cos (c s).1 * ev (c s) (Dt f)) + ev (c s) (D v.2 f)) s :=
  fderiv_ev f _ v ▸ ((f.diff _).hasFDerivAt.comp_hasDerivAt s h :)

theorem DD_comm (v i) : D v (DD i f) = DD i (D v f) := Fn.ext <| congrFun <| cancel i (Fn.cont _) (Fn.cont _) fun p => by
  --> ⊢ omg p.1 i * (ev p) ((D v) ((DD i) f)) = omg p.1 i * (ev p) ((DD i) ((D v) f))
  have c := (f.sn 2).cd
  --> c : ContDiff ℝ ↑2 fun x => (ev x) f
  have k (v w : _) : fderiv ℝ (fderiv ℝ (ev · f)) p v w = fderiv ℝ (fderiv ℝ (ev · f) · w) p v := by
    rw [fderiv_clm_apply ((c.fderiv_right le_rfl).differentiable_one p)] <;> simp
  have e := c.contDiffAt.isSymmSndFDerivAt (x := p) (by simp) (0, v) (dir i)
  --> e : ((fderiv ℝ (fderiv ℝ fun x => (ev x) f) p) (0, v)) (dir i) = ((fderiv ℝ (fderiv ℝ fun x => (ev x) f) p) (dir i)) (0, v)
  simp only [k, ← DD_some, DD_eq] at e
  --> e : (fderiv ℝ (fun x => omg x.1 i * (ev x) ((DD i) f)) p) (0, v) = omg p.1 i * (ev p) ((DD i) ((DD (some v)) f))
  refine .trans ?_ e
  --> ⊢ omg p.1 i * (ev p) ((D v) ((DD i) f)) = (fderiv ℝ (fun x => omg x.1 i * (ev x) ((DD i) f)) p) (0, v)
  cases i; swap; /-> e : (fderiv ℝ (fun x => omg x.1 (some val✝) * (ev x) ((DD (some val✝)) f)) p) (0, v) = omg p.1 (some val✝) * (ev p) ((DD (some val✝)) ((DD (some v)) f))  ⊢ omg p.1 (some val✝) * (ev p) ((D v) ((DD (some val✝)) f)) = (fderiv ℝ (fun x => omg x.1 (some val✝) * (ev x) ((DD (some val✝)) f)) p) (0, v) -/ simp [← DD_some, D]
  --> e : (fderiv ℝ (fun x => omg x.1 none * (ev x) ((DD none) f)) p) (0, v) = omg p.1 none * (ev p) ((DD none) ((DD (some v)) f))
  --> ⊢ omg p.1 none * (ev p) ((D v) ((DD none) f)) = (fderiv ℝ (fun x => omg x.1 none * (ev x) ((DD none) f)) p) (0, v)
  simp [(((hasFDerivAt_fst.sin.const_mul 2).fun_mul hasFDerivAt_fst.cos).fun_mul ((DD none f).diff p).hasFDerivAt).fderiv, fderiv_ev]
theorem D_comm (v w) : D v (D w f) = D w (D v f) := DD_comm ..
theorem Dt_comm (v) : Dt (D v f) = D v (Dt f) := (DD_comm ..).symm
attribute [irreducible] D Dt

@[simp] theorem der_sum {ι : Type} (s : Finset ι) (d : ι → Derivation ℝ (Fn X) (Fn X)) : (∑ i ∈ s, d i) f = ∑ i ∈ s, d i f := by
  induction s using Finset.cons_induction <;> simp [*]
theorem D_of {a : Fn X} {b : (X → ℝ) → Fn X} (h : ∀ p i, fderiv ℝ (ev · f) p (dir i) = omg p.1 i * ev p (i.elim a b)) : Dt f = a ∧ ∀ v, D v f = b v := by
  have (i : _) : DD i f = i.elim a b := Fn.ext <| congrFun <| cancel i (Fn.cont _) (Fn.cont _) fun p => by rw [← h, DD_eq]
  unfold D Dt; /-> ⊢ (DD none) f = a ∧ ∀ (v : X → ℝ), ({ toFun := fun v => DD (some v), map_add' := ⋯, map_smul' := ⋯ } v) f = b v -/ exact ⟨this _, fun _ => this _⟩

theorem mk_fn' {f : Pt X → ℝ} (e : EB f) (d : Differentiable ℝ f) (a : Fn X) (b : (X → ℝ) → Fn X)
    (h : ∀ p i, fderiv ℝ f p (dir i) = omg p.1 i * ev p (i.elim a b)) : ∃ F, (∀ p, ev p F = f p) ∧ Dt F = a ∧ ∀ v, D v F = b v :=
  (mk_fn fun _ => .pred ⟨e, d, fun i => ⟨_, Fn.sn .., (h · i)⟩⟩).imp fun F k => ⟨k, D_of F (by simpa only [k])⟩

theorem sn_comp {α : Type} (φ : α → ℝ → ℝ) (b : ∀ a, EB fun p => φ a (ev p f)) (d : ∀ a, ∃ b c, ∀ p, HasDerivAt (φ a) (c * φ b (ev p f)) (ev p f)) (a) :
    ∃ F, ∀ p, ev p F = φ a (ev p f) := mk_fn fun n => by
  --> ⊢ Sn n fun p => φ a ((ev p) f)
  choose e c d using d
  --> e : α → α;  c : α → ℝ
  --> d : ∀ (a : α) (p : Pt X), HasDerivAt (φ a) (c a * φ (e a) ((ev p) f)) ((ev p) f)
  replace d := fun a p => (d a p).comp_hasFDerivAt p (f.diff p).hasFDerivAt
  --> d : ∀ (a : α) (p : Pt X), HasFDerivAt (φ a ∘ fun x => (ev x) f) ((c a * φ (e a) ((ev p) f)) • fderiv ℝ (fun x => (ev x) f) p) p
  have k (a : _) : Differentiable ℝ _ := fun p => (d a p).differentiableAt
  --> k : ∀ (a : α), Differentiable ℝ (φ a ∘ fun x => (ev x) f)
  induction n generalizing a with refine ⟨b a, ?_⟩ | zero => exact (k a).continuous | succ n ih =>
  --> ih : ∀ (a : α), Sn n fun p => φ a ((ev p) f)
  --> ⊢ (Differentiable ℝ fun p => φ a ((ev p) f)) ∧ ∀ (i : Option (X → ℝ)), ∃ g, Sn n g ∧ ∀ (p : Pt X), (fderiv ℝ (fun p => φ a ((ev p) f)) p) (dir i) = omg p.1 i * g p
  refine ⟨k a, fun i => ⟨_, ((sn_const (c a)).mul (ih (e a))).mul ((DD i f).sn n), fun p => ?_⟩⟩
  --> i : Option (X → ℝ);  p : Pt X
  --> ⊢ … = omg p.1 i * (((fun x => c a) * fun p => φ (e a) ((ev p) f)) * fun x => (ev x) ((DD i) f)) p
  erw [(d a p).fderiv]; simp [-dir, -omg, DD_eq]; /-> ⊢ c a * φ (e a) ((ev p) f) * (omg p.1 i * (ev p) ((DD i) f)) = omg p.1 i * (c a * φ (e a) ((ev p) f) * (ev p) ((DD i) f)) -/ ring

theorem exists_exp (h : LG (ev · f)) (u) : ∃ F, ∀ p, ev p F = exp (u * ev p f) :=
  sn_comp f (fun u x => exp (u * x)) (fun u => (h.mul u).exp) (fun u => ⟨u, u, fun _ => (hasDerivAt_const_mul u).exp.congr_deriv (mul_comm ..)⟩) u

theorem exists_log (z : ∀ p, 0 < ev p f) (h : LG fun p => log (ev p f)) : ∃ F, ∀ p, ev p F = log (ev p f) := by
  refine sn_comp f (Option.elim · log fun a x => exp (a * log x)) (Option.rec h.eb fun a => (h.mul a).exp) ?_ none
  --> ⊢ ∀ (a : Option ℝ), ∃ b c, ∀ (p : Pt X), HasDerivAt (a.elim log fun a x => rexp (a * log x)) (c * b.elim log (fun a x => rexp (a * log x)) ((ev p) f)) ((ev p) f)
  have d := fun p => hasDerivAt_log (z p).ne'
  --> d : ∀ (p : Pt X), HasDerivAt log ((ev p) f)⁻¹ ((ev p) f)
  rintro (_ | a)
  --> ⊢ ∃ b c, ∀ (p : Pt X), HasDerivAt (none.elim log fun a x => rexp (a * log x)) … ((ev p) f)
  · exact ⟨some (-1), 1, fun p => (d p).congr_deriv (by simp [exp_neg, exp_log, z])⟩
  --> a : ℝ  ⊢ ∃ b c, ∀ (p : Pt X), HasDerivAt ((some a).elim log fun a x => rexp (a * log x)) … ((ev p) f)
  · exact ⟨some (a - 1), a, fun p => ((d p).const_mul a).exp.congr_deriv (by simp [sub_mul, exp_sub, exp_log, z]; /-> p : Pt X  ⊢ rexp (a * log ((ev p) f)) * (a * ((ev p) f)⁻¹) = a * (rexp (a * log ((ev p) f)) / (ev p) f) -/ ring)⟩

theorem D_exp {f F : Fn X} {u} (h : ∀ p, ev p F = exp (u * ev p f)) : Dt F = F * u • Dt f ∧ ∀ v, D v F = F * u • D v f := D_of F fun p i => by
  --> ⊢ (fderiv ℝ (fun x => (ev x) F) p) (dir i) = omg p.1 i * (ev p) (i.elim (F * u • Dt f) fun v => F * u • (D v) f)
  simp only [h]; rw [((f.diff p).hasFDerivAt.const_mul u).exp.fderiv]
  --> ⊢ (rexp (u * (ev p) f) • u • fderiv ℝ (fun x => (ev x) f) p) (dir i) = …
  cases i <;> simp [fderiv_ev, h] <;> ring

theorem lg_lin [NormedSpace ℝ E] [FiniteDimensional ℝ E] (L : E →ₗ[ℝ] ℝ) : LG L :=
  ⟨‖L.toContinuousLinearMap‖, by simp, fun p => (L.toContinuousLinearMap.le_opNorm p).trans (by gcongr; /-> ⊢ ‖p‖ ≤ 1 + ‖p‖ -/ simp)⟩

theorem exists_lin (w : X → ℝ) : ∃ F : Fn X, (∀ p, ev p F = w ⬝ᵥ p.2) ∧ Dt F = 0 ∧ ∀ v, D v F = algebraMap _ _ (w ⬝ᵥ v) :=
  let L : Pt X →L[ℝ] ℝ := ⟨⟨⟨(w ⬝ᵥ ·.2), by simp⟩, by simp⟩, by dsimp; /-> ⊢ Continuous fun x => w ⬝ᵥ x.2 -/ fun_prop⟩
  mk_fn' (lg_lin L.1).eb L.differentiable _ _ fun p i => by erw [L.fderiv]; /-> ⊢ L (dir i) = omg p.1 i * (ev p) (i.elim 0 fun v => (algebraMap ℝ (Fn X)) (w ⬝ᵥ v)) -/ cases i <;> simp [L]

theorem exists_time : ∃ F : Fn X, (∀ p, ev p F = sin p.1 ^ 2) ∧ Dt F = 1 ∧ ∀ v, D v F = 0 :=
  mk_fn' (eb_bdd 1 (by simp [abs_sin_le_one])) (by fun_prop) _ _ fun p i => by rw [(hasFDerivAt_fst.sin.pow 2).fderiv]; /-> ⊢ ((2 • sin p.1 ^ (2 - 1)) • cos p.1 • ContinuousLinearMap.fst ℝ ℝ (X → ℝ)) (dir i) = omg p.1 i * (ev p) (i.elim 1 fun v => 0) -/ cases i <;> simp

/-- `σ² = const + 2εt`. -/
structure Sig where
  σ : ℝ → ℝ
  ε : ℝ
  cd : ContDiff ℝ 1 σ
  h : ∀ θ, |σ θ| ≤ 1 ∧ |deriv σ θ| ≤ 1 ∧ σ θ * deriv σ θ = 2 * sin θ * cos θ * ε
def sOne : Sig := ⟨fun _ => 1, 0, by fun_prop, by simp⟩
def sSin : Sig := ⟨sin, 2⁻¹, by fun_prop, fun _ => by simp [abs_sin_le_one, abs_cos_le_one]; /-> ⊢ sin x✝ * cos x✝ = 2 * sin x✝ * cos x✝ * 2⁻¹ -/ ring⟩
def sCos : Sig := ⟨cos, -2⁻¹, by fun_prop, fun _ => by simp [abs_sin_le_one, abs_cos_le_one]; /-> ⊢ cos x✝ * sin x✝ = 2 * sin x✝ * cos x✝ * 2⁻¹ -/ ring⟩
variable (S : Sig) (ι : X → Y) (C : Mat X κ)
def sh (p : Pt Y) (g : κ → ℝ) : Pt X := (p.1, (fun x => p.2 (ι x)) + S.σ p.1 • C *ᵥ g)

theorem cd_sh : ContDiff ℝ 1 fun q : _ × _ => sh S ι C q.1 q.2 := by have := S.cd; unfold sh mulVec dotProduct; /-> this : ContDiff ℝ 1 S.σ  ⊢ ContDiff ℝ 1 fun q => (q.1.1, (fun x => q.1.2 (ι x)) + S.σ q.1.1 • fun x => have i := x; ∑ i_1, (fun j => C i j) i_1 * q.2 i_1) -/ fun_prop
@[fun_prop] theorem cont_sh (p) : Continuous (sh S ι C p) := by unfold sh; /-> ⊢ Continuous fun g => (p.1, (fun x => p.2 (ι x)) + S.σ p.1 • C *ᵥ g) -/ fun_prop
theorem norm_sh : LG fun q : _ × _ => ‖sh S ι C q.1 q.2‖ := by
  obtain ⟨c, p, h⟩ := mv_bound C
  --> c : ℝ;  p : c > 0;  h : ∀ (g : κ → ℝ), ‖C *ᵥ g‖ ≤ c * ‖g‖
  refine ⟨1 + c, by positivity, fun q => ?_⟩
  --> q : Pt Y × (κ → ℝ)  ⊢ |(fun q => ‖sh S ι C q.1 q.2‖) q| ≤ (1 + c) * (1 + ‖q‖)
  have a := norm_fst_le q; have := norm_nonneg q
  --> a : ‖q.1‖ ≤ ‖q‖;  this : 0 ≤ ‖q‖
  rw [abs_norm, sh, Prod.norm_mk]; apply max_le
  --> ⊢ ‖q.1.1‖ ≤ (1 + c) * (1 + ‖q‖)
  · nlinarith [norm_fst_le q.1]
  --> ⊢ ‖(fun x => q.1.2 (ι x)) + S.σ q.1.1 • C *ᵥ q.2‖ ≤ (1 + c) * (1 + ‖q‖)
  · grw [norm_add_le, norm_smul, norm_eq_abs, (S.h _).1, h, norm_snd_le q, show ‖fun x => q.1.2 (ι x)‖ ≤ _ from pi_norm_comp_le q.1.2 ι, norm_snd_le]; /-> ⊢ ‖q.1‖ + 1 * (c * ‖q‖) ≤ (1 + c) * (1 + ‖q‖) -/ nlinarith
theorem eb_sh : EB fun q : _ × _ => ev (sh S ι C q.1 q.2) f := f.eb.comp (norm_sh S ι C)
theorem int_sh (p) : Integrable (fun g => ev (sh S ι C p g) f) (γ κ) := ((eb_sh f S ι C).right p).int (f.cont.comp (cont_sh ..)).measurable

theorem exists_cv : ∃ cv : Fn X →ₗ[ℝ] Fn Y, ∀ f, (∀ p, ev p (cv f) = ∫ g, ev (sh S ι C p g) f ∂γ κ) ∧
    Dt (cv f) = cv (Dt f + S.ε • ∑ k, D (Cᵀ k) (D (Cᵀ k) f)) ∧ ∀ v, D v (cv f) = cv (D (fun x => v (ι x)) f) := by
  have e (f : Fn X) (p g v) : fderiv ℝ (fun p => ev (sh S ι C p g) f) p v = v.1 * (2 * sin p.1 * cos p.1 * ev (sh S ι C p g) (Dt f) +
      deriv S.σ p.1 * ∑ k, g k * ev (sh S ι C p g) (D (Cᵀ k) f)) + ev (sh S ι C p g) (D (fun x => v.2 (ι x)) f) := by
    have a := (hasDerivAt_mul_const (x := 0) v.1).const_add p.1
    --> a : HasDerivAt (fun x => p.1 + x * v.1) v.1 0
    rw [← DifferentiableAt.lineDeriv_eq_fderiv (f := fun p => ev (sh S ι C p g) f) (f.diff.fun_comp ((cd_sh S ι C).comp (contDiff_prodMk_left g)).differentiable_one p)]
    --> ⊢ lineDeriv ℝ (fun p => (ev (sh S ι C p g)) f) p v = …
    refine (f.curve (a.prodMk ((((hasDerivAt_id' (0 : ℝ)).smul_const fun x => v.2 (ι x)).const_add fun x => p.2 (ι x)).fun_add
      (((S.cd.differentiable_one _).hasDerivAt.comp 0 a).smul_const (C *ᵥ g))))).deriv.trans ?_
    have (p : _) : ev p (D (C *ᵥ g) f) = ∑ k, g k * ev p (D (Cᵀ k) f) := by simp [mulVec_eq_sum]
    simp [sh, this]; ring
  have b (k : κ) : EB fun q : Pt Y × (κ → ℝ) => q.2 k := (lg_lin (LinearMap.proj k ∘ₗ .snd ℝ (Pt Y) (κ → ℝ))).eb
  have d (f : Fn X) := int_fderiv (f := fun p g => ev (sh S ι C p g) f) ((f.sn 1).cd.comp (cd_sh ..)) (eb_sh ..) fun v => by
    --> f : Fn X;  v : Pt Y  ⊢ EB fun q => (fderiv ℝ (fun x => (ev (sh S ι C x q.2)) f) q.1) v
    simp only [e]
    --> ⊢ EB fun q => v.1 * (2 * sin q.1.1 * cos q.1.1 * (ev (sh S ι C q.1 q.2)) (Dt f) + deriv S.σ q.1.1 * ∑ k, q.2 k * (ev (sh S ι C q.1 q.2)) ((D (Cᵀ k)) f)) + (ev (sh S ι C q.1 q.2)) ((D fun x => v.2 (ι x)) f)
    exact ((eb_const _).mul (((((eb_const _).mul (eb_bdd 1 fun _ => abs_sin_le_one _)).mul (eb_bdd 1 fun _ => abs_cos_le_one _)).mul (eb_sh ..)).add
      ((eb_bdd 1 fun _ => (S.h _).2.1).mul (eb_sum fun k => (b k).mul (eb_sh ..))))).add (eb_sh ..)
  --> d : ∀ (f : Fn X) (p : Pt Y), DifferentiableAt ℝ (fun p => ∫ (g : κ → ℝ), (ev (sh S ι C p g)) f ∂γ κ) p ∧ ∀ (v : Pt Y), (fderiv ℝ (fun p => ∫ (g : κ → ℝ), (ev (sh S ι C p g)) f ∂γ κ) p) v = ∫ (g : κ → ℝ), (fderiv ℝ (fun x => (ev (sh S ι C x g)) f) p) v ∂γ κ
  have k (f : Fn X) (p i) : fderiv ℝ (fun p => ∫ g, ev (sh S ι C p g) f ∂γ κ) p (dir i) =
      omg p.1 i * ∫ g, ev (sh S ι C p g) (i.elim (Dt f + S.ε • ∑ k, D (Cᵀ k) (D (Cᵀ k) f)) fun v => D (fun x => v (ι x)) f) ∂γ κ := by
    simp only [(d f p).2, e]
    --> ⊢ ∫ (g : κ → ℝ), (dir i).1 * (2 * sin p.1 * cos p.1 * (ev (sh S ι C p g)) (Dt f) + deriv S.σ p.1 * ∑ k, g k * (ev (sh S ι C p g)) ((D (Cᵀ k)) f)) + (ev (sh S ι C p g)) ((D fun x => (dir i).2 (ι x)) f) ∂γ κ = …
    cases i; swap; /-> val✝ : Y → ℝ  ⊢ ∫ (g : κ → ℝ), (dir (some val✝)).1 * … + (ev (sh S ι C p g)) ((D fun x => (dir (some val✝)).2 (ι x)) f) ∂γ κ = omg p.1 (some val✝) * ∫ (g : κ → ℝ), (ev (sh S ι C p g)) ((some val✝).elim … fun v => (D fun x => v (ι x)) f) ∂γ κ -/ simp
    --> ⊢ ∫ (g : κ → ℝ), (dir none).1 * … + (ev (sh S ι C p g)) ((D fun x => (dir none).2 (ι x)) f) ∂γ κ = omg p.1 none * ∫ (g : κ → ℝ), (ev (sh S ι C p g)) (none.elim … fun v => (D fun x => v (ι x)) f) ∂γ κ
    have i := (int_sh · S ι C p)
    --> i : ∀ (x : Fn X), Integrable (fun g => (ev (sh S ι C p g)) x) (γ κ)
    have j (f k : _) : Integrable (fun g => g k * ev (sh S ι C p g) f) (γ κ) := (((b k).mul (eb_sh f S ι C)).right p).int (by dsimp; /-> k : κ  ⊢ Measurable fun g => g k * (ev (sh S ι C p g)) f -/ fun_prop)
    have s (f k : _) := stein (f' := fun g => S.σ p.1 * ev (sh S ι C p g) (D (Cᵀ k) f)) k (fun g =>
      (Fn.curve f (((hasDerivAt_id' (0 : ℝ)).smul_const (0, S.σ p.1 • Cᵀ k)).const_add (sh S ι C p g))).cg
        (fun _ => by congr 2; ext <;> simp [sh, mulVec_add, mulVec_smul]; ring) (by simp)) (i f) (by intg) (j f k)
    --> s : ∀ (f : Fn X) (k : κ), ∫ (g : κ → ℝ), g k * (ev (sh S ι C p g)) f ∂γ κ = ∫ (g : κ → ℝ), S.σ p.1 * (ev (sh S ι C p g)) ((D (Cᵀ k)) f) ∂γ κ
    simp [← Pi.zero_def]; ilin; simp only [s]; ilin; rw [← mul_sum, mul_left_comm, ← mul_assoc, (S.h _).2.2]; /-> ⊢ 2 * sin p.1 * cos p.1 * ∫ (a : κ → ℝ), (ev (sh S ι C p a)) (Dt f) ∂γ κ + 2 * sin p.1 * cos p.1 * S.ε * ∑ i, ∫ (a : κ → ℝ), (ev (sh S ι C p a)) ((D (Cᵀ i)) ((D (Cᵀ i)) f)) ∂γ κ = 2 * sin p.1 * cos p.1 * (∫ (a : κ → ℝ), (ev (sh S ι C p a)) (Dt f) ∂γ κ + S.ε * ∑ i, ∫ (x : κ → ℝ), (ev (sh S ι C p x)) ((D (Cᵀ i)) ((D (Cᵀ i)) f)) ∂γ κ) -/ ring
  choose cv h using fun f => mk_fn (f := fun p => ∫ g, ev (sh S ι C p g) f ∂γ κ) fun n => by
    --> f : Fn X;  n : ℕ  ⊢ Sn n fun p => ∫ (g : κ → ℝ), (ev (sh S ι C p g)) f ∂γ κ
    have b (f : _) : EB fun p => ∫ g, ev (sh S ι C p g) f ∂γ κ := by
      obtain ⟨c, p, h⟩ := eb_sh f S ι C
      --> c : ℝ;  p : c ≥ 0
      --> h : ∀ (p : Pt Y × (κ → ℝ)), |(fun q => (ev (sh S ι C q.1 q.2)) f) p| ≤ rexp (c * (1 + ‖p‖))
      refine (EB.mul ⟨c, p, fun _ => (abs_exp _).le⟩ (eb_const (∫ g, exp (c * ‖g‖) ∂γ κ))).mono fun _ => le_abs.2 (.inl ?_)
      --> x✝ : Pt Y
      --> ⊢ |∫ (g : κ → ℝ), (ev (sh S ι C x✝ g)) f ∂γ κ| ≤ rexp (c * (1 + ‖x✝‖)) * ∫ (g : κ → ℝ), rexp (c * ‖g‖) ∂γ κ
      rw [← integral_const_mul]
      --> ⊢ |∫ (g : κ → ℝ), (ev (sh S ι C x✝ g)) f ∂γ κ| ≤ ∫ (a : κ → ℝ), rexp (c * (1 + ‖x✝‖)) * rexp (c * ‖a‖) ∂γ κ
      exact abs_int_le ((Mom.int c).const_mul _) fun g => by grw [h (_, g), ← exp_add, Prod.norm_mk, max_le_add_of_nonneg (by simp) (by simp), ← mul_add, add_assoc]
    induction n generalizing f with refine ⟨b f, ?_⟩
    --> ⊢ Continuous fun p => ∫ (g : κ → ℝ), (ev (sh S ι C p g)) f ∂γ κ
    | zero => exact Differentiable.continuous fun p => (d f p).1
    --> ih : ∀ (f : Fn X), Sn n fun p => ∫ (g : κ → ℝ), (ev (sh S ι C p g)) f ∂γ κ
    --> ⊢ (Differentiable ℝ …) ∧ ∀ (i : Option (Y → ℝ)), ∃ g, Sn n g ∧ ∀ (p : Pt Y), (fderiv ℝ (fun p => ∫ (g : κ → ℝ), (ev (sh S ι C p g)) f ∂γ κ) p) (dir i) = omg p.1 i * g p
    | succ n ih => exact ⟨fun p => (d f p).1, fun i => ⟨_, ih _, (k f · i)⟩⟩
  --> cv : Fn X → Fn Y
  --> h : ∀ (f : Fn X) (p : Pt Y), (ev p) (cv f) = ∫ (g : κ → ℝ), (ev (sh S ι C p g)) f ∂γ κ
  refine ⟨⟨⟨cv, fun _ _ => ?_⟩, fun _ _ => ?_⟩, fun f => ⟨h f, D_of (cv f) fun p i => ?_⟩⟩
  --> x✝¹ x✝ : Fn X  ⊢ cv (x✝¹ + x✝) = cv x✝¹ + cv x✝
  · ext; /-> p✝ : Pt Y  ⊢ (ev p✝) (cv (x✝¹ + x✝)) = (ev p✝) (cv x✝¹ + cv x✝) -/ simp [h, integral_add, int_sh]
  --> x✝¹ : ℝ;  x✝ : Fn X
  --> ⊢ { toFun := cv, map_add' := ⋯ }.toFun (x✝¹ • x✝) = (RingHom.id ℝ) x✝¹ • { toFun := cv, map_add' := ⋯ }.toFun x✝
  · ext; /-> p✝ : Pt Y  ⊢ (ev p✝) (… (x✝¹ • x✝)) = (ev p✝) ((RingHom.id ℝ) x✝¹ • …) -/ simp [h, integral_const_mul]
  --> f : Fn X;  p : Pt Y;  i : Option (Y → ℝ)
  --> ⊢ (fderiv ℝ (fun x => (ev x) (cv f)) p) (dir i) = omg p.1 i * (ev p) (i.elim ({ toFun := cv, map_add' := ⋯, map_smul' := ⋯ } …) fun v => { toFun := cv, map_add' := ⋯, map_smul' := ⋯ } ((D fun x => v (ι x)) f))
  · simp only [h, k]; /-> ⊢ omg p.1 i * ∫ (g : κ → ℝ), (ev (sh S ι C p g)) (i.elim … fun v => (D fun x => v (ι x)) f) ∂γ κ = omg p.1 i * (ev p) (i.elim (… (Dt f + S.ε • ∑ k, (D (Cᵀ k)) ((D (Cᵀ k)) f))) fun v => { toFun := cv, map_add' := ⋯, map_smul' := ⋯ } ((D fun x => v (ι x)) f)) -/ cases i <;> exact congrArg _ (h ..).symm

end T
end
end

section -- U.Avg

/-! Convex functions whose minimum is concave along every heat flow, and their Gaussian averages. -/
hdr
variable {X Y Z κ : Type} [Fintype X] [DecidableEq X] [Fintype Y] [DecidableEq Y] [Fintype Z] [Fintype κ] [DecidableEq κ]

structure Op (X : Type) where
  A : Type
  [fin : Fintype A]
  c : A → ℝ
  v : A → X → ℝ
attribute [instance] Op.fin
def TT (P : Op X) (χ : X → ℝ) : Fn X →ₗ[ℝ] Fn X := Dt.1 + ∑ a, P.c a • (D (P.v a)).1 ∘ₗ (D (P.v a)).1 + (D χ).1
variable (P : Op X) (f : Fn X) (χ w : X → ℝ)
theorem TT_eq : TT P χ f = Dt f + ∑ a, P.c a • D (P.v a) (D (P.v a) f) + D χ f := by simp [TT]
attribute [irreducible] TT
theorem TT_D : TT P χ (D w f) = D w (TT P χ f) := by simp [TT_eq, Dt_comm, D_comm _ _ w]
theorem TT_add : TT P (χ + w) f = TT P χ f + D w f := by simp [TT_eq, add_assoc]
theorem Op.more : ∃ Q : Op X, ∀ v f, TT Q v f = TT P v f + D χ (D w f) :=
  ⟨⟨P.A ⊕ Fin 2, Sum.elim P.c ![1 / 4, -1 / 4], Sum.elim P.v ![χ + w, χ - w]⟩, fun _ _ => by simp [TT_eq, D_comm _ w χ]; /-> ⊢ Dt x✝ + (∑ x, P.c x • (D (P.v x)) ((D (P.v x)) x✝) + (4⁻¹ • (D χ) ((D χ) x✝) + 4⁻¹ • (D χ) ((D w) x✝) + (4⁻¹ • (D χ) ((D w) x✝) + 4⁻¹ • (D w) ((D w) x✝)) + (-1 / 4) • ((D χ) ((D χ) x✝) - (D χ) ((D w) x✝) - ((D χ) ((D w) x✝) - (D w) ((D w) x✝))))) + (D x✝¹) x✝ = Dt x✝ + ∑ x, P.c x • (D (P.v x)) ((D (P.v x)) x✝) + (D x✝¹) x✝ + (D χ) ((D w) x✝) -/ module⟩
def Ng := ∀ (P : Op X) p, ∃ χ, ev p (TT P χ (TT P χ f)) ≤ 0
def Ps (l : Fn X → ℝ) := ∀ v ≠ 0, 0 < l (D v (D v f))
def Cvx := ∀ p, Ps f (ev p)
theorem Cvx.nn {f : Fn X} (h : Cvx f) (p v) : 0 ≤ ev p (D v (D v f)) := by
  by_cases e : v = 0; simp [e]; /-> e : ¬v = 0 -/ exact (h p v e).le
theorem D_sum : D w f = ∑ i, w i • D (Pi.single i 1) f := by
  conv_lhs => rw [pi_eq_sum_univ' w]
  --> ⊢ (D (∑ i, w i • Pi.single i 1)) f = ∑ i, w i • (D (Pi.single i 1)) f
  simp

def grad (l : Fn X → ℝ) (i : X) := l (D (Pi.single i 1) f)
def hess (l : Fn X → ℝ) : Mat X X := of fun i => grad (D (Pi.single i 1) f) l
theorem dot_grad {l} (h : IsLinearMap ℝ l) : w ⬝ᵥ grad f l = l (D w f) := by
  rw [D_sum, ← h.mk'_apply, map_sum]; simp only [map_smul]; /-> ⊢ w ⬝ᵥ grad f l = ∑ x, w x • (IsLinearMap.mk' l h) ((D (Pi.single x 1)) f) -/ rfl
theorem Ps.sol {f : Fn X} {l} (p : Ps f l) (h : IsLinearMap ℝ l) : (hess f l).det ≠ 0 ∧ ∀ b v, l (D ((hess f l)⁻¹ *ᵥ b) (D v f)) = v ⬝ᵥ b := by
  have e (v w : _) : l (D w (D v f)) = v ⬝ᵥ hess f l *ᵥ w := by
    rw [D_comm, ← dot_grad _ _ h]; congr 1; ext i; rw [grad, D_comm, ← dot_grad _ _ h, dotProduct_comm]; /-> i : X  ⊢ grad ((D (Pi.single i 1)) f) l ⬝ᵥ w = (hess f l *ᵥ w) i -/ rfl
  refine (and_iff_left_of_imp fun d => by simp [e, d]).2 fun d => ?_
  --> d : det (hess f l) = 0  ⊢ False
  obtain ⟨v, a, b⟩ := exists_mulVec_eq_zero_iff.2 d
  --> v : X → ℝ;  a : v ≠ 0;  b : hess f l *ᵥ v = 0
  simpa [e, b] using p v a

theorem diff_inv {A : ℝ → Mat X X} (h : ∀ i j, Differentiable ℝ (A · i j)) (d : ∀ s, (A s).det ≠ 0) (i j) : Differentiable ℝ fun s => (A s)⁻¹ i j := by
  have k {A : ℝ → Mat X X} (h : ∀ i j, Differentiable ℝ (A · i j)) : Differentiable ℝ fun s => (A s).det := by
    simp only [det_apply']; /-> ⊢ Differentiable ℝ fun s => ∑ σ, ↑↑(Equiv.Perm.sign σ) * ∏ i, A s (σ i) i -/ exact .fun_sum fun _ _ => .const_mul (.fun_finsetProd fun _ _ => h _ _) _
  simp only [Matrix.inv_def, Ring.inverse_eq_inv, Matrix.smul_apply, adjugate_apply]
  --> ⊢ Differentiable ℝ fun s => (det (A s))⁻¹ • (updateRow (A s) j (Pi.single i 1)).det
  exact ((k h).inv d).mul (k fun a b => by simp only [updateRow_apply]; /-> a b : X  ⊢ Differentiable ℝ fun x => if a = j then Pi.single i 1 b else A x a b -/ split <;> simp [h])

variable (p : Pt X)
def line (s : ℝ) : Pt X := (p.1, p.2 + s • w)
theorem line_der (s) : HasDerivAt (fun s => ev (line w p s) f) (ev (line w p s) (D w f)) s :=
  (f.curve ((hasDerivAt_const s p.1).prodMk (((hasDerivAt_id' s).smul_const w).const_add p.2))).congr_deriv (by simp [line])
theorem line_cont : Continuous fun s => pdf1 s * ev (line w p s) f := cont_pdf.mul (f.cont.comp (by unfold line; /-> ⊢ Continuous fun s => (p.1, p.2 + s • w) -/ fun_prop))
theorem line_sh (g) : sh sOne id (replicateCol Unit w) p g = line w p (g ()) := by ext <;> simp [sh, line, sOne, mulVec, dotProduct, mul_comm]
theorem line_int : Integrable (fun s => ev (line w p s) f) γ1 :=
  ((iid_eval γ1 ()).integrable_comp (by unfold line; meas)).1 (by simpa only [line_sh, comp_def] using int_sh f sOne id (replicateCol Unit w) p)

theorem der_D {c : ℝ → Pt X} {g : ℝ → Fn X} {g' U U' s} (u : HasDerivAt U U' s) (h : ∀ v, HasDerivAt (fun s => ev (c s) (D v (g s))) (ev (c s) (D v g')) s) :
    HasDerivAt (fun s => ev (c s) (D (U s) (g s))) (ev (c s) (D U' (g s) + D (U s) g')) s :=
  (HasDerivAt.fun_sum (u := univ) fun i _ => (hasDerivAt_pi.1 u i).fun_mul (h (Pi.single i 1))).cg (fun _ => by rw [D_sum]; /-> ⊢ (ev (c x✝)) (∑ i, U x✝ i • (D (Pi.single i 1)) (g x✝)) = ∑ i, U x✝ i * (ev (c x✝)) ((D (Pi.single i 1)) (g x✝)) -/ simp)
    (by rw [D_sum, D_sum g']; /-> ⊢ (ev (c s)) (∑ i, U' i • (D (Pi.single i 1)) (g s) + ∑ i, U s i • (D (Pi.single i 1)) g') = ∑ i, (U' i * (ev (c s)) ((D (Pi.single i 1)) (g s)) + U s i * (ev (c s)) ((D (Pi.single i 1)) g')) -/ simp [sum_add_distrib])

variable {f}
theorem avg_core (n : Ng f) (c : Cvx f) {U : ℝ → X → ℝ} (u : Differentiable ℝ U) {a b} (ab : a ≤ b) (ua : U a = 0) (ub : U b = 0)
    (h : ∀ v s, HasDerivAt (fun s => pdf1 s * ev (line w p s) (D (U s) (D v f))) (pdf1 s * ev (line w p s) (D v (TT P χ f))) s) :
    ∫ s in a..b, pdf1 s * ev (line w p s) (TT P χ (TT P χ f)) ≤ 0 := by
  have d (f s : _) := der_D (u s).hasDerivAt (g := fun _ => f) fun v => D_comm f w v ▸ line_der _ w p s
  --> d : ∀ (f : Fn X) (s : ℝ), HasDerivAt (fun s => (ev (line w p s)) ((D (U s)) f)) ((ev (line w p s)) ((D (deriv U s)) f + (D (U s)) ((D w) f))) s
  have e (f s : _) := der_D (u s).hasDerivAt (c := line w p) (g := fun s => D (U s) f) (g' := D (deriv U s) f + D (U s) (D w f))
    fun v => (d (D v f) s).cg (fun _ => by rw [D_comm]) (by simp only [map_add, D_comm _ v])
  --> e : ∀ (f : Fn X) (s : ℝ), HasDerivAt (fun s => (ev (line w p s)) ((D (U s)) ((D (U s)) f))) ((ev (line w p s)) ((D (deriv U s)) ((D (U s)) f) + (D (U s)) ((D (deriv U s)) f + (D (U s)) ((D w) f)))) s
  have g := fun s => (pdf_deriv s).fun_mul ((((d (TT P χ f) s).const_mul 2).fun_sub (e (D w f) s)).fun_add ((hasDerivAt_id' s).fun_mul (e f s)))
  refine (intervalIntegral.integral_le_sub_of_hasDeriv_right_of_le ab (HasDerivAt.continuousOn fun s _ => g s) (fun s _ => (g s).hasDerivWithinAt)
    (line_cont ..).integrableOn_Icc fun s _ => ?_).trans ?_
  swap; /-> ⊢ gaussianPDFReal 0 1 b * (2 * (ev (line w p b)) ((D (U b)) ((TT P χ) f)) - (ev (line w p b)) ((D (U b)) ((D (U b)) ((D w) f))) + b * (ev (line w p b)) ((D (U b)) ((D (U b)) f))) - gaussianPDFReal 0 1 a * (2 * (ev (line w p a)) ((D (U a)) ((TT P χ) f)) - (ev (line w p a)) ((D (U a)) ((D (U a)) ((D w) f))) + a * (ev (line w p a)) ((D (U a)) ((D (U a)) f))) ≤ 0 -/ simp [ua, ub]
  --> s : ℝ;  x✝ : s ∈ Set.Ioo a b  ⊢ (long)
  have k (v : _) := (h v s).unique ((pdf_deriv s).fun_mul (d _ s))
  --> k : ∀ (v : X → ℝ), pdf1 s * (ev (line w p s)) ((D v) ((TT P χ) f)) = -s * gaussianPDFReal 0 1 s * (ev (line w p s)) ((D (U s)) ((D v) f)) + gaussianPDFReal 0 1 s * (ev (line w p s)) ((D (deriv U s)) ((D v) f) + (D (U s)) ((D w) ((D v) f)))
  --> ⊢ (long)
  generalize deriv U s = V, U s = U, line w p s = q at k ⊢
  --> u : Differentiable ℝ U✝;  ua : U✝ a = 0;  ub : U✝ b = 0
  --> h : ∀ (v : X → ℝ) (s : ℝ), HasDerivAt (fun s => pdf1 s * (ev (line w p s)) ((D (U✝ s)) ((D v) f))) … s
  --> d : ∀ (f : Fn X) (s : ℝ), HasDerivAt (fun s => (ev (line w p s)) ((D (U✝ s)) f)) ((ev (line w p s)) ((D (deriv U✝ s)) f + (D (U✝ s)) ((D w) f))) s
  --> e : ∀ (f : Fn X) (s : ℝ), HasDerivAt (fun s => (ev (line w p s)) ((D (U✝ s)) ((D (U✝ s)) f))) ((ev (line w p s)) ((D (deriv U✝ s)) ((D (U✝ s)) f) + (D (U✝ s)) ((D (deriv U✝ s)) f + (D (U✝ s)) ((D w) f)))) s
  --> V U : X → ℝ;  q : Pt X
  --> k : ∀ (v : X → ℝ), pdf1 s * (ev q) ((D v) ((TT P χ) f)) = -s * gaussianPDFReal 0 1 s * (ev q) ((D U) ((D v) f)) + gaussianPDFReal 0 1 s * (ev q) ((D V) ((D v) f) + (D U) ((D w) ((D v) f)))
  --> ⊢ (long)
  obtain ⟨Q, hQ⟩ := P.more (-U) w
  --> Q : Op X;  hQ : ∀ (v : X → ℝ) (f : Fn X), (TT Q v) f = (TT P v) f + (D (-U)) ((D w) f)  ⊢ (long)
  obtain ⟨x, hx⟩ := n Q q
  --> x : X → ℝ;  hx : (ev q) ((TT Q x) ((TT Q x) f)) ≤ 0  ⊢ (long)
  obtain ⟨x, rfl⟩ := add_left_surjective χ x
  --> hx : (ev q) ((TT Q ((fun x => χ + x) x)) ((TT Q ((fun x => χ + x) x)) f)) ≤ 0  ⊢ (long)
  have k1 := mul_le_mul_of_nonneg_left (hx.trans (add_nonneg (c.nn q U) (add_nonneg (c.nn q V) (c.nn q (x + V - s • U))))) (pdf_pos s).le
  --> k1 : pdf1 s * (ev q) ((TT Q ((fun x => χ + x) x)) ((TT Q ((fun x => χ + x) x)) f)) ≤ pdf1 s * ((ev q) ((D U) ((D U) f)) + ((ev q) ((D V) ((D V) f)) + (ev q) ((D (x + V - s • U)) ((D (x + V - s • U)) f))))
  --> ⊢ (long)
  have k2 := k (x + V - s • U)
  --> k2 : pdf1 s * (ev q) ((D (x + V - s • U)) ((TT P χ) f)) = -s * gaussianPDFReal 0 1 s * (ev q) ((D U) ((D (x + V - s • U)) f)) + gaussianPDFReal 0 1 s * (ev q) ((D V) ((D (x + V - s • U)) f) + (D U) ((D w) ((D (x + V - s • U)) f)))
  --> ⊢ (long)
  rw [← pdf1] at k2 ⊢
  --> k2 : … = -s * pdf1 s * … + pdf1 s * …
  --> ⊢ pdf1 s * (ev q) ((TT P χ) ((TT P χ) f)) ≤ -s * pdf1 s * (2 * (ev q) ((D U) ((TT P χ) f)) - (ev q) ((D U) ((D U) ((D w) f))) + s * (ev q) ((D U) ((D U) f))) + pdf1 s * (2 * (ev q) ((D V) ((TT P χ) f) + (D U) ((D w) ((TT P χ) f))) - (ev q) ((D V) ((D U) ((D w) f)) + (D U) ((D V) ((D w) f) + (D U) ((D w) ((D w) f)))) + (1 * (ev q) ((D U) ((D U) f)) + s * (ev q) ((D V) ((D U) f) + (D U) ((D V) f + (D U) ((D w) f)))))
  simp [hQ, TT_add, TT_D, D_comm _ w U, D_comm _ w V, D_comm _ w x, D_comm _ U V, D_comm _ U x, D_comm _ V x] at k1 k2 ⊢
  --> k2 : pdf1 s * ((ev q) ((D x) ((TT P χ) f)) + (ev q) ((D V) ((TT P χ) f)) - s * (ev q) ((D U) ((TT P χ) f))) = -(s * pdf1 s * ((ev q) ((D x) ((D U) f)) + (ev q) ((D V) ((D U) f)) - s * (ev q) ((D U) ((D U) f)))) + pdf1 s * ((ev q) ((D x) ((D V) f)) + (ev q) ((D V) ((D V) f)) - s * (ev q) ((D V) ((D U) f)) + ((ev q) ((D x) ((D U) ((D w) f))) + (ev q) ((D V) ((D U) ((D w) f))) - s * (ev q) ((D U) ((D U) ((D w) f)))))
  --> ⊢ s * pdf1 s * … + pdf1 s * (ev q) ((TT P χ) ((TT P χ) f)) ≤ pdf1 s * (2 * ((ev q) ((D V) ((TT P χ) f)) + (ev q) ((D U) ((D w) ((TT P χ) f)))) - ((ev q) ((D V) ((D U) ((D w) f))) + ((ev q) ((D V) ((D U) ((D w) f))) + (ev q) ((D U) ((D U) ((D w) ((D w) f)))))) + ((ev q) ((D U) ((D U) f)) + s * ((ev q) ((D V) ((D U) f)) + ((ev q) ((D V) ((D U) f)) + (ev q) ((D U) ((D U) ((D w) f)))))))
  linear_combination k1 - 2 * k2

theorem avg1 (n : Ng f) (c : Cvx f) : ∃ χ, ∫ s, ev (line w p s) (TT P χ (TT P χ f)) ∂γ1 ≤ 0 := by
  let I (S : Set ℝ) (f : Fn X) := ∫ s in S, pdf1 s * ev (line w p s) f
  have i (f : _) : Integrable fun s => pdf1 s * ev (line w p s) f := int_pdf (line_int ..)
  have l (S : _) : IsLinearMap ℝ (I S) := ⟨by simp [I, mul_add, integral_add, (i _).restrict], by simp [I, mul_left_comm, integral_const_mul]⟩
  have s (S : Set ℝ) (h : 0 < volume S) := Ps.sol (f := f) (fun v z => by
    --> S : Set ℝ;  h : 0 < ℙ S;  v : X → ℝ;  z : v ≠ 0  ⊢ 0 < I S ((D v) ((D v) f))
    have := fun s => mul_pos (pdf_pos s) (c (line w p s) v z)
    --> this : ∀ (s : ℝ), 0 < pdf1 s * (ev (line w p s)) ((D v) ((D v) f))
    exact (integral_pos_iff_support_of_nonneg (fun s => (this s).le) (i _).restrict).2 (by simpa [support_eq_univ fun s => (this s).ne'])) (l S)
  --> s : ∀ (S : Set ℝ), 0 < ℙ S → det (hess f (I S)) ≠ 0 ∧ ∀ (b v : X → ℝ), I S ((D ((hess f (I S))⁻¹ *ᵥ b)) ((D v) f)) = v ⬝ᵥ b
  let χ l := -((hess f l)⁻¹ *ᵥ grad (TT P 0 f) l)
  have z (S : Set ℝ) (h : 0 < volume S) (v) : I S (D v (TT P (0 + χ (I S)) f)) = 0 := by
    rw [TT_add, map_add, D_comm]; /-> ⊢ I S ((D v) ((TT P 0) f) + (D (χ (I S))) ((D v) f)) = 0 -/ simp [χ, (l S).1, (l S).map_neg, (s S h).2, dot_grad, l]
  let V (l : Fn X → ℝ) := l (TT P 0 (TT P 0 f)) + χ l ⬝ᵥ grad (TT P 0 f) l
  have v (S : Set ℝ) (h : 0 < volume S) : I S (TT P (0 + χ (I S)) (TT P (0 + χ (I S)) f)) = V (I S) := by
    rw [TT_add, (l S).1, z S h, TT_add]; /-> ⊢ I S ((TT P 0) ((TT P 0) f + (D (χ (I S))) f)) + 0 = V (I S) -/ simp [V, TT_D, (l S).1, dot_grad, l]
  have t : ContinuousAt V (I .univ) := by
    have : ContinuousAt (fun l => (hess f l)⁻¹) (I .univ) := (continuousAt_matrix_inv _ (by
      --> ⊢ ContinuousAt Ring.inverse (det (hess f (I Set.univ)))
      simpa using (s .univ (by simp)).1)).comp (continuous_matrix (f := hess f) fun _ _ => by exact continuous_apply (D _ _)).continuousAt
    exact ContinuousAt.comp₂ (f := fun q : Mat X X × (Fn X → ℝ) => q.2 (TT P 0 (TT P 0 f)) + -(q.1 *ᵥ grad (TT P 0 f) q.2) ⬝ᵥ grad (TT P 0 f) q.2)
      (Continuous.continuousAt (by unfold grad; fun_prop)) this continuousAt_id
  refine ⟨0 + χ (I .univ), ?_⟩
  --> ⊢ ∫ (s : ℝ), (ev (line w p s)) ((TT P (0 + χ (I Set.univ))) ((TT P (0 + χ (I Set.univ))) f)) ∂γ1 ≤ 0
  rw [int_γ1, ← setIntegral_univ]
  --> ⊢ ∫ (x : ℝ) in Set.univ, gaussianPDFReal 0 1 x * (ev (line w p x)) … ≤ 0
  refine (v _ (by simp)).trans_le (le_of_tendsto (x := atTop) (t.tendsto.comp (f := fun M => I (.Ioc (-M) M)) (tendsto_pi_nhds.2 fun f =>
    by simpa [I] using (aecover_Ioc Filter.tendsto_neg_atTop_atBot Filter.tendsto_id).integral_tendsto_of_countably_generated (i f))) ?_)
  --> ⊢ ∀ᶠ (c : ℝ) in atTop, (V ∘ fun M => I (Set.Ioc (-M) M)) c ≤ 0
  filter_upwards [Filter.eventually_gt_atTop 0] with M h
  --> M : ℝ;  h : 0 < M  ⊢ (V ∘ fun M => I (Set.Ioc (-M) M)) M ≤ 0
  specialize z (.Ioc (-M) M) (by simpa)
  --> z : ∀ (v : X → ℝ), I (Set.Ioc (-M) M) ((D v) ((TT P (0 + χ (I (Set.Ioc (-M) M)))) f)) = 0
  rw [comp, ← v _ (by simpa)]
  --> ⊢ I (Set.Ioc (-M) M) ((TT P (0 + χ (I (Set.Ioc (-M) M)))) ((TT P (0 + χ (I (Set.Ioc (-M) M)))) f)) ≤ 0
  generalize 0 + χ _ = x at z
  --> x : X → ℝ;  z : ∀ (v : X → ℝ), I (Set.Ioc (-M) M) ((D v) ((TT P x) f)) = 0
  --> ⊢ I (Set.Ioc (-M) M) ((TT P x) ((TT P x) f)) ≤ 0
  have e (f : _) : I _ f = _ := (intervalIntegral.integral_of_le (neg_le_self h.le)).symm
  --> e : ∀ (f : Fn X), I (Set.Ioc (-M) M) f = ∫ (x : ℝ) in -M..M, pdf1 x * (ev (line w p x)) f
  simp only [e] at z ⊢
  --> z : ∀ (v : X → ℝ), ∫ (x_1 : ℝ) in -M..M, pdf1 x_1 * (ev (line w p x_1)) ((D v) ((TT P x) f)) = 0
  --> ⊢ ∫ (x_1 : ℝ) in -M..M, pdf1 x_1 * (ev (line w p x_1)) ((TT P x) ((TT P x) f)) ≤ 0
  let J t f := ∫ s in -M..t, pdf1 s * ev (line w p s) f
  have d (f t : _) : HasDerivAt (J · f) _ t := ((line_cont f w p).integral_hasStrictDerivAt _ t).hasDerivAt
  --> d : ∀ (f : Fn X) (t : ℝ), HasDerivAt (fun x => J x f) (pdf1 t * (ev (line w p t)) f) t
  have s (t : _) := (c (line w p t)).sol ⟨by simp, by simp⟩
  --> s : ∀ (t : ℝ), det (hess f ⇑(ev (line w p t))) ≠ 0 ∧ ∀ (b v : X → ℝ), (ev (line w p t)) ((D ((hess f ⇑(ev (line w p t)))⁻¹ *ᵥ b)) ((D v) f)) = v ⬝ᵥ b
  refine avg_core P x w p n c (U := fun t => (pdf1 t)⁻¹ • (hess f (ev (line w p t)))⁻¹ *ᵥ grad (TT P x f) (J t)) ?_ (neg_le_self h.le) ?_ ?_
    fun v t => (d _ t).cg (fun t => ?_) rfl
  --> ⊢ Differentiable ℝ fun t => (pdf1 t)⁻¹ • (hess f ⇑(ev (line w p t)))⁻¹ *ᵥ grad ((TT P x) f) (J t)
  · exact .fun_smul (.fun_inv (fun t => (pdf_deriv t).differentiableAt) fun t => (pdf_pos t).ne') (differentiable_pi.2 fun i => .fun_sum fun j _ =>
      (diff_inv (fun _ _ t => (line_der ..).differentiableAt) (fun t => (s t).1) i j).mul fun t => (d _ t).differentiableAt)
  --> ⊢ (pdf1 (-M))⁻¹ • (hess f ⇑(ev (line w p (-M))))⁻¹ *ᵥ grad ((TT P x) f) (J (-M)) = 0
  iterate 2 ext; simp [mulVec, dotProduct, grad, J, z]
  --> v : X → ℝ;  t : ℝ
  --> ⊢ pdf1 t * (ev (line w p t)) ((D ((pdf1 t)⁻¹ • (hess f ⇑(ev (line w p t)))⁻¹ *ᵥ grad ((TT P x) f) (J t))) ((D v) f)) = J t ((D v) ((TT P x) f))
  simp [(pdf_pos t).ne', (s t).2]
  --> ⊢ v ⬝ᵥ grad ((TT P x) f) (J t) = J t ((D v) ((TT P x) f))
  exact dot_grad _ _ ((l _).mk' _ - (l _).mk' _).isLinear

variable (S : Sig) (ι : X → Y) (C : Mat X κ)
def cv := (exists_cv S ι C).choose
theorem ev_cv (f p) : ev p (cv S ι C f) = ∫ g, ev (sh S ι C p g) f ∂γ κ := ((exists_cv S ι C).choose_spec f).1 p
theorem Dt_cv (f) : Dt (cv S ι C f) = cv S ι C (Dt f + S.ε • ∑ k, D (Cᵀ k) (D (Cᵀ k) f)) := ((exists_cv S ι C).choose_spec f).2.1
@[simp] theorem D_cv (f v) : D v (cv S ι C f) = cv S ι C (D (fun x => v (ι x)) f) := ((exists_cv S ι C).choose_spec f).2.2 v
attribute [irreducible] cv
theorem TT_cv (P : Op Y) : ∃ Q : Op X, ∀ χ f, TT P χ (cv S ι C f) = cv S ι C (TT Q (fun x => χ (ι x)) f) :=
  ⟨⟨κ ⊕ P.A, Sum.elim (fun _ => S.ε) P.c, Sum.elim Cᵀ fun a x => P.v a (ι x)⟩, by simp [TT_eq, Dt_cv, smul_sum, add_assoc]⟩
variable {S ι C}
theorem cv_nn {p} (h : ∀ p, 0 ≤ ev p f) : 0 ≤ ev p (cv S ι C f) := (integral_nonneg fun _ => h _).trans (ev_cv ..).ge
theorem cv_pos {p} (h : ∀ p, 0 < ev p f) : 0 < ev p (cv S ι C f) := by
  rw [ev_cv, integral_pos_iff_support_of_nonneg (fun _ => (h _).le) (int_sh ..), support_eq_univ fun _ => (h _).ne']; /-> ⊢ 0 < (γ κ) Set.univ -/ simp

theorem sum_cv {ι : Z → X → Y} (b : Bijective (uncurry ι)) {C : Z → Mat X κ} {f : Z → Fn X} (c : ∀ z, Cvx (f z))
    (h : ∀ z P p, ∃ χ, ev p (cv S (ι z) (C z) (TT P χ (TT P χ (f z)))) ≤ 0) : Ng (∑ z, cv S (ι z) (C z) (f z)) ∧ Cvx (∑ z, cv S (ι z) (C z) (f z)) := by
  refine ⟨fun P p => ?_, fun p v e => ?_⟩
  --> P : Op Y;  p : Pt Y  ⊢ ∃ χ, (ev p) ((TT P χ) ((TT P χ) (∑ z, (cv S (ι z) (C z)) (f z)))) ≤ 0
  · choose Q q using fun z => TT_cv S (ι z) (C z) P
    --> Q : Z → Op X
    --> q : ∀ (z : Z) (χ : Y → ℝ) (f : Fn X), (TT P χ) ((cv S (ι z) (C z)) f) = (cv S (ι z) (C z)) ((TT (Q z) fun x => χ (ι z x)) f)
    choose χ h using fun z => h z (Q z) p
    --> χ : Z → X → ℝ
    --> h : ∀ (z : Z), (ev p) ((cv S (ι z) (C z)) ((TT (Q z) (χ z)) ((TT (Q z) (χ z)) (f z)))) ≤ 0
    obtain ⟨x, e⟩ := b.1.surjective_comp_right (uncurry χ)
    --> x : Y → ℝ;  e : (fun g => g ∘ uncurry ι) x = uncurry χ
    have (z i : _) : x (ι z i) = χ z i := congrFun e (z, i)
    exact ⟨x, by simpa [q, this] using sum_nonpos fun z _ => h z⟩
  --> p : Pt Y;  v : Y → ℝ;  e : v ≠ 0  ⊢ 0 < (ev p) ((D v) ((D v) (∑ z, (cv S (ι z) (C z)) (f z))))
  obtain ⟨i, e⟩ := b.2.exists.1 (ne_iff.1 e)
  --> i : Z × X;  e : v (uncurry ι i) ≠ 0 (uncurry ι i)
  simp only [map_sum, D_cv]
  --> ⊢ 0 < ∑ x, (ev p) ((cv S (ι x) (C x)) ((D fun x_1 => v (ι x x_1)) ((D fun x_1 => v (ι x x_1)) (f x))))
  exact sum_pos' (fun z _ => cv_nn ((c z).nn · _)) ⟨i.1, by simp, cv_pos fun _ => c _ _ _ (ne_iff.2 ⟨i.2, e⟩)⟩

theorem avg (n : Ng f) (c : Cvx f) (P p) : ∃ χ, ev p (cv S ι C (TT P χ (TT P χ f))) ≤ 0 := by
  suffices ∀ s : Finset κ, ∃ χ, ev p (cv S ι (of fun x k => if k ∈ s then C x k else 0) (TT P χ (TT P χ f))) ≤ 0 by
    --> this : ∀ (s : Finset κ), ∃ χ, (ev p) ((cv S ι (of fun x k => if k ∈ s then C x k else 0)) ((TT P χ) ((TT P χ) f))) ≤ 0
    convert this univ; ext; /-> x✝ : X → ℝ;  i✝ : X;  j✝ : κ  ⊢ C i✝ j✝ = of (fun x k => if k ∈ univ then C x k else 0) i✝ j✝ -/ simp
  intro s
  --> s : Finset κ
  simp only [ev_cv]
  --> ⊢ ∃ χ, ∫ (g : κ → ℝ), (ev (sh S ι … p g)) ((TT P χ) ((TT P χ) f)) ∂γ κ ≤ 0
  induction s using Finset.induction generalizing f with
  --> ⊢ ∃ χ, ∫ (g : κ → ℝ), (ev (sh S ι (of fun x k => if k ∈ ∅ then C x k else 0) p g)) ((TT P χ) ((TT P χ) f)) ∂γ κ ≤ 0
  | empty => simpa [sh, show of (fun _ _ => 0) = (0 : Mat X κ) from rfl] using n P _
  | insert k s hk ih =>
  --> k : κ;  hk : k ∉ s
  --> ih : ∀ {f : Fn X}, Ng f → Cvx f → ∃ χ, ∫ (g : κ → ℝ), (ev (sh S ι (of fun x k => if k ∈ s then C x k else 0) p g)) ((TT P χ) ((TT P χ) f)) ∂γ κ ≤ 0
  --> ⊢ ∃ χ, ∫ (g : κ → ℝ), (ev (sh S ι (of fun x k_1 => if k_1 ∈ insert k s then C x k_1 else 0) p g)) ((TT P χ) ((TT P χ) f)) ∂γ κ ≤ 0
  let w := S.σ p.1 • Cᵀ k
  have e (f q : _) : ev q (cv sOne id (replicateCol Unit w) f) = ∫ s, ev (line w q s) f ∂γ1 := by
    simp only [ev_cv, line_sh]; /-> ⊢ ∫ (g : Unit → ℝ), (ev (line w q (g ()))) f ∂γ Unit = ∫ (s : ℝ), (ev (line w q s)) f ∂γ1 -/ exact (iid_eval γ1 ()).int _ (line_int ..).1
  have := sum_cv (ι := fun _ : Unit => id) (Equiv.punitProd X).bijective (fun _ => c) fun _ P q => (avg1 P w q n c).imp fun _ => (e ..).trans_le
  --> this : Ng (∑ z, (cv sOne id (replicateCol Unit w)) f) ∧ Cvx (∑ z, (cv sOne id (replicateCol Unit w)) f)
  rw [Fintype.sum_unique] at this
  --> this : Ng ((cv sOne id (replicateCol Unit w)) f) ∧ Cvx ((cv sOne id (replicateCol Unit w)) f)
  refine (ih this.1 this.2).imp fun χ => Eq.trans_le ?_
  --> χ : X → ℝ
  --> ⊢ … = ∫ (g : κ → ℝ), (ev (sh S ι (of fun x k => if k ∈ s then C x k else 0) p g)) ((TT P χ) ((TT P χ) ((cv sOne id (replicateCol Unit w)) f))) ∂γ κ
  have t (f : _) : TT P χ (cv sOne id (replicateCol Unit w) f) = cv sOne id (replicateCol Unit w) (TT P χ f) := by simp [TT_eq, Dt_cv, sOne]
  rw [(iid_update γ1 k).int2 (int_sh ..), t, t]
  --> ⊢ ∫ (x : κ → ℝ), ∫ (y : ℝ), (ev (sh S ι … p (update (x, y).1 k (x, y).2))) ((TT P χ) ((TT P χ) f)) ∂γ1 ∂iid κ γ1 = ∫ (g : κ → ℝ), … ((cv sOne id (replicateCol Unit w)) ((TT P χ) ((TT P χ) f))) ∂γ κ
  icongr g; rw [e]; icongr a; congr 2
  --> g : κ → ℝ;  a : ℝ  ⊢ sh S ι … p (update g k a) = line w … a
  refine Prod.ext rfl (funext fun x => ?_)
  --> x : X  ⊢ (sh S ι … p (update g k a)).2 x = (line w … a).2 x
  simp only [sh, line, w, Pi.add_apply, Pi.smul_apply, mulVec, dotProduct, ← add_sum_erase _ _ (mem_univ k)]
  --> ⊢ p.2 (ι x) + S.σ p.1 • (of (fun x k_1 => …) x k * update g k a k + ∑ x_1 ∈ univ.erase k, of (fun x k_1 => if k_1 ∈ insert k s then C x k_1 else 0) x x_1 * update g k a x_1) = p.2 (ι x) + S.σ p.1 • (of (fun x k => if k ∈ s then C x k else 0) x k * g k + ∑ x_1 ∈ univ.erase k, of (fun x k => if k ∈ s then C x k else 0) x x_1 * g x_1) + a • S.σ p.1 • Cᵀ k x
  simp +contextual only [sum_congr rfl fun j (h : j ∈ univ.erase k) => show of (fun x j => if j ∈ insert k s then C x j else 0) x j * update g k a j = (if j ∈ s then C x j else 0) * g j by simp [ne_of_mem_erase h]]
  --> ⊢ p.2 (ι x) + S.σ p.1 • (… + ∑ j ∈ univ.erase k, (if j ∈ s then C x j else 0) * g j) = …
  simp [hk]; /-> ⊢ p.2 (ι x) + S.σ p.1 * (C x k * a + ∑ x_1 ∈ s, C x x_1 * g x_1) = p.2 (ι x) + S.σ p.1 * ∑ x_1 ∈ s, C x x_1 * g x_1 + a * (S.σ p.1 * C x k) -/ ring

end T
end
end

section -- U.Good

/-! One step of Parisi's recursion keeps the constrained free energy concave in time. -/
hdr
variable {X Y Z κ E : Type} [Fintype X] [DecidableEq X] [Fintype Y] [DecidableEq Y] [Fintype Z] [Fintype κ] [DecidableEq κ]
  [MeasurableSpace Z] [MeasurableSingletonClass Z] [Nonempty Z] [NormedAddCommGroup E] {F G : Fn X} {u : ℝ}

theorem LG.mono {f g : E → ℝ} : LG f → (∀ p, |g p| ≤ |f p|) → LG g := fun ⟨a, p, h⟩ k => ⟨a, p, fun _ => (k _).trans (h _)⟩
theorem LG.add {f g : E → ℝ} : LG f → LG g → LG fun p => f p + g p := fun ⟨a, _, h⟩ ⟨b, _, k⟩ => ⟨a + b, by positivity, fun _ => by grw [abs_add_le, h, k, add_mul]⟩
theorem lg_const (c) : LG fun _ : E => c := ⟨|c|, by simp, fun _ => by grw [← norm_nonneg]; /-> ⊢ |(fun x => c) x✝| ≤ |c| * (1 + 0) -/ simp⟩
theorem lg_sum {ι : Type} {s : Finset ι} {f : ι → E → ℝ} (h : ∀ i, LG (f i)) : LG fun p => ∑ i ∈ s, f i p := by
  simpa [sum_fn] using sum_induction (s := s) f LG (fun _ _ => .add) (lg_const 0) fun i _ => h i

abbrev bm (Z κ : Type) [MeasurableSpace Z] := (unif Z).prod (γ κ)
def tl (u : ℝ) (f : Z × (κ → ℝ) → ℝ) := (bm Z κ).tilted fun ω => u * f ω
instance {f : Z × (κ → ℝ) → ℝ} : IsZeroOrProbabilityMeasure (tl u f) := by unfold tl; /-> ⊢ IsZeroOrProbabilityMeasure ((bm Z κ).tilted fun ω => u * f ω) -/ infer_instance
def ce (u : ℝ) (f : Z × (κ → ℝ) → ℝ) := if u = 0 then ∫ ω, f ω ∂bm Z κ else log (Fintype.card Z * ∫ ω, exp (u * f ω) ∂bm Z κ) / u
theorem int_tl (f g : Z × (κ → ℝ) → ℝ) : ∫ ω, g ω ∂tl u f = (∫ ω, exp (u * f ω) * g ω ∂bm Z κ) / ∫ ω, exp (u * f ω) ∂bm Z κ := by
  simp [tl, integral_tilted, div_mul_eq_mul_div, integral_div]
theorem int_bm {f : Z × (κ → ℝ) → ℝ} (m : ∀ z, Measurable fun g => f (z, g)) (h : ∀ z, Integrable (fun g => f (z, g)) (γ κ)) : Integrable f (bm Z κ) :=
  (integrable_prod_iff (measurable_from_prod_countable_right m).aestronglyMeasurable).2 ⟨.of_forall h, .of_finite⟩
theorem sum_bm {f : Z × (κ → ℝ) → ℝ} (h : Integrable f (bm Z κ)) : ∫ ω, f ω ∂bm Z κ = (∑ z, ∫ g, f (z, g) ∂γ κ) / Fintype.card Z := by
  rw [integral_prod _ h, int_unif]

theorem lg_ce {f : E → Z × (κ → ℝ) → ℝ} (u) (m : ∀ p z, Measurable fun g => f p (z, g)) (h : ∀ z, LG fun q : E × _ => f q.1 (z, q.2)) : LG fun p => ce u (f p) := by
  have m := fun p => measurable_from_prod_countable_right (m p)
  --> m : ∀ (p : E), Measurable (f p)
  have b (u : _) : ∃ a ≥ 0, ∀ p ω, |u * f p ω| ≤ a * (1 + ‖p‖) + a * ‖ω.2‖ := (lg_sum (s := univ) fun z => ((h z).mul u).mono fun _ => (abs_abs _).le).imp
    fun a ⟨z, h⟩ => ⟨z, fun p ω => (le_trans (single_le_sum (fun z _ => abs_nonneg (u * f p (z, _))) (mem_univ ω.1)) (le_of_abs_le (h (p, ω.2)))).trans (by
      --> a : ℝ;  x✝ : a ≥ 0 ∧ ∀ (p : E × (κ → ℝ)), |(fun p => ∑ i, |u * f p.1 (i, p.2)|) p| ≤ a * (1 + ‖p‖)
      --> z : a ≥ 0;  h : ∀ (p : E × (κ → ℝ)), |(fun p => ∑ i, |u * f p.1 (i, p.2)|) p| ≤ a * (1 + ‖p‖);  p : E
      --> ω : Z × (κ → ℝ)  ⊢ a * (1 + ‖(p, ω.2)‖) ≤ a * (1 + ‖p‖) + a * ‖ω.2‖
      grw [Prod.norm_mk, max_le_add_of_nonneg (by simp) (by simp)]; /-> ⊢ a * (1 + (‖p‖ + ‖ω.2‖)) ≤ a * (1 + ‖p‖) + a * ‖ω.2‖ -/ linarith)⟩
  have i (b a : _) : Integrable (fun ω => exp (b + a * ‖ω.2‖)) (bm Z κ) := by simp only [exp_add]; /-> ⊢ Integrable (fun ω => rexp b * rexp (a * ‖ω.2‖)) (bm Z κ) -/ exact ((Mom.int a).comp_snd _).const_mul _
  have l {a} (z : a ≥ 0) (c) {g : E → ℝ} (h : ∀ p, |g p| ≤ a * (1 + ‖p‖) + c) : LG g :=
    (LG.add ⟨a, z, fun _ => (abs_of_nonneg (by positivity)).le⟩ (lg_const c)).mono fun p => (h p).trans (le_abs_self _)
  let I a := ∫ ω, exp (a * ‖ω.2‖) ∂bm Z κ
  have j := i 0; simp only [zero_add] at j
  --> j : ∀ (a : ℝ), Integrable (fun ω => rexp (a * ‖ω.2‖)) (bm Z κ)
  unfold ce; split
  --> h✝ : u = 0  ⊢ LG fun p => ∫ (ω : Z × (κ → ℝ)), f p ω ∂bm Z κ
  · obtain ⟨a, z, h⟩ := b 1
    --> a : ℝ;  z : a ≥ 0;  h : ∀ (p : E) (ω : Z × (κ → ℝ)), |1 * f p ω| ≤ a * (1 + ‖p‖) + a * ‖ω.2‖
    exact l z (I a) fun p => (abs_int_le (g := fun ω => a * (1 + ‖p‖) + exp (a * ‖ω.2‖)) (by intg) fun _ => by grw [← le_exp', ← h, one_mul]).trans (by ilin; /-> p : E  ⊢ a * (1 + ‖p‖) + ∫ (a_1 : Z × (κ → ℝ)), rexp (a * ‖a_1.2‖) ∂bm Z κ ≤ a * (1 + ‖p‖) + I a -/ rfl)
  --> h✝ : ¬u = 0
  --> ⊢ LG fun p => log (↑(Fintype.card Z) * ∫ (ω : Z × (κ → ℝ)), rexp (u * f p ω) ∂bm Z κ) / u
  obtain ⟨a, z, h⟩ := b u
  --> a : ℝ;  z : a ≥ 0;  h : ∀ (p : E) (ω : Z × (κ → ℝ)), |u * f p ω| ≤ a * (1 + ‖p‖) + a * ‖ω.2‖
  simp only [div_eq_inv_mul]
  --> ⊢ LG fun p => u⁻¹ * log (↑(Fintype.card Z) * ∫ (ω : Z × (κ → ℝ)), rexp (u * f p ω) ∂bm Z κ)
  refine .mul _ (l z (|log (Fintype.card Z)| + max (log (I a)) (-log (I (-a)))) fun p => ?_)
  --> p : E  ⊢ |…| ≤ a * (1 + ‖p‖) + (|log ↑(Fintype.card Z)| + max (log (I a)) (-log (I (-a))))
  have k : Integrable (fun ω => exp (u * f p ω)) _ := dom_int (i ..) fun _ => by grw [abs_exp, le_of_abs_le (h ..)]
  --> k : Integrable (fun ω => rexp (u * f p ω)) (bm Z κ)
  have x := log_le_log (integral_exp_pos k) (integral_mono k (i ..) fun _ => exp_le_exp.2 (le_of_abs_le (h ..)))
  --> x : log (∫ (x : Z × (κ → ℝ)), rexp (u * f p x) ∂bm Z κ) ≤ log (∫ (x : Z × (κ → ℝ)), rexp (a * (1 + ‖p‖) + a * ‖x.2‖) ∂bm Z κ)
  have y := log_le_log (integral_exp_pos (i ..)) (integral_mono (i (-a * (1 + ‖p‖)) (-a)) k fun ω => exp_le_exp.2 (by abl [h p ω]))
  --> y : log (∫ (x : Z × (κ → ℝ)), rexp (-a * (1 + ‖p‖) + -a * ‖x.2‖) ∂bm Z κ) ≤ log (∫ (x : Z × (κ → ℝ)), rexp (u * f p x) ∂bm Z κ)
  simp only [exp_add, integral_const_mul, log_mul (exp_ne_zero _) (integral_exp_pos (j _)).ne', log_exp] at x y
  --> x : … ≤ a * (1 + ‖p‖) + log (∫ (a_1 : Z × (κ → ℝ)), rexp (a * ‖a_1.2‖) ∂bm Z κ)
  --> y : -a * (1 + ‖p‖) + log (∫ (a_1 : Z × (κ → ℝ)), rexp (-a * ‖a_1.2‖) ∂bm Z κ) ≤ …
  rw [log_mul (by simp) (integral_exp_pos k).ne']; simp only [I]; clear * - x y; /-> ⊢ |log ↑(Fintype.card Z) + log (∫ (x : Z × (κ → ℝ)), rexp (u * f p x) ∂bm Z κ)| ≤ a * (1 + ‖p‖) + (|log ↑(Fintype.card Z)| + max (log (∫ (ω : Z × (κ → ℝ)), rexp (a * ‖ω.2‖) ∂bm Z κ)) (-log (∫ (ω : Z × (κ → ℝ)), rexp (-a * ‖ω.2‖) ∂bm Z κ))) -/ grind

structure Bas (F : Fn X) : Prop where
  lg : LG (ev · F)
  ge : ∀ p i, p.2 i ≤ ev p F
  one : D 1 F = 1
  pos : ∀ p, ∀ v > 0, 0 < ev p (D v F)
  cvx : ∀ p v, (∀ c : ℝ, v ≠ c • 1) → 0 < ev p (D v (D v F))
  ng : Ng F
def IsE (G F : Fn X) (u : ℝ) := ∀ p, ev p G = exp (u * ev p F)
def Good (F : Fn X) (u : ℝ) := Bas F ∧ ∀ v G, 0 < v → v ≤ u → IsE G F v → Ng G
def H2 (u : ℝ) (v w : X → ℝ) (F : Fn X) := D v (D w F) + u • (D v F * D w F)
theorem IsE.dd (h : IsE G F u) (v w) : D v (D w G) = G * u • H2 u v w F := by ext; simp [D_exp h, H2]; /-> p✝ : Pt X  ⊢ u * ((ev p✝) G * (ev p✝) ((D v) ((D w) F))) + u * (u * ((ev p✝) ((D w) F) * ((ev p✝) G * (ev p✝) ((D v) F)))) = (ev p✝) G * (u * (ev p✝) ((D v) ((D w) F)) + u * (u * ((ev p✝) ((D v) F) * (ev p✝) ((D w) F)))) -/ ring
theorem D_one (h : D 1 F = 1) (v) : D 1 (D v F) = 0 := by simp [D_comm _ 1 v, h]
theorem TT_one (h : D 1 F = 1) (P χ) (c : ℝ) : TT P (χ + c • 1) (TT P (χ + c • 1) F) = TT P χ (TT P χ F) := by simp [TT_add, ← TT_D, h, TT_eq _ 1]

theorem cvx_nn (h : D 1 F = 1) {p} (k : ∀ v, (∀ c : ℝ, v ≠ c • 1) → 0 < ev p (D v (D v F))) (v) : 0 ≤ ev p (D v (D v F)) := by
  by_contra x; /-> x : ¬0 ≤ (ev p) ((D v) ((D v) F))  ⊢ False -/ exact x (k v fun c e => x (by simp [e, h])).le

theorem key (h : D 1 F = 1) (P) {p} (c : ∀ v, 0 ≤ ev p (D v (D v F))) : ∃ τ ≥ 0, ∀ u G, 0 < u → IsE G F u →
    ((∃ χ, ev p (TT P χ (TT P χ G)) ≤ 0) ↔ ∃ χ, ev p (TT P χ (TT P χ F)) + u * τ ≤ 0) := by
  let Γ f g := ∑ a, P.c a • (D (P.v a) f * D (P.v a) g)
  have m (f g χ : _) : TT P χ (f * g) = f * TT P χ g + g * TT P χ f + Γ f g + Γ f g := by
    have (a : _) : P.c a • D (P.v a) (D (P.v a) (f * g)) = f * P.c a • D (P.v a) (D (P.v a) g) + g * P.c a • D (P.v a) (D (P.v a) f) + 2 * P.c a • (D (P.v a) f * D (P.v a) g) := by
      ext; simp [two_mul]; ring
    simp only [TT_eq, this, sum_add_distrib, ← mul_sum, Γ]; simp; ring
  obtain ⟨b, hb⟩ : ∃ b, ∀ g, ev p (Γ F g) = ev p (D b g) := ⟨∑ a, (P.c a * ev p (D (P.v a) F)) • P.v a, by simp [Γ, mul_assoc]⟩
  let M : Mat P.A P.A := of fun a b => ev p (D (P.v b) (D (P.v a) F))
  have s : M.PosSemidef := psd_iff.2 ⟨by ext; simp [M, D_comm], fun x => by
    --> x : P.A → ℝ  ⊢ 0 ≤ x ⬝ᵥ M *ᵥ x
    simpa [M, mulVec, dotProduct, mul_comm] using c (∑ a, x a • P.v a)⟩
  obtain ⟨τ, z, t⟩ : ∃ τ ≥ 0, ∀ x, ev p (TT P x (Γ F F)) = 2 * ev p (Γ F (TT P x F)) + τ := ⟨_, mul_nonneg zero_le_two ((s.hadamard s).q P.c), fun x => by
    --> x : X → ℝ  ⊢ (ev p) ((TT P x) (Γ F F)) = 2 * (ev p) (Γ F ((TT P x) F)) + 2 * P.c ⬝ᵥ M ⊙ M *ᵥ P.c
    rw [map_sum, map_sum, map_sum, dotProduct, mul_sum, mul_sum, ← sum_add_distrib]; scongr a ha
    --> a : P.A;  ha : a ∈ univ
    --> ⊢ (ev p) ((TT P x) (P.c a • ((D (P.v a)) F * (D (P.v a)) F))) = 2 * (ev p) (P.c a • ((D (P.v a)) F * (D (P.v a)) ((TT P x) F))) + 2 * (P.c a * (M ⊙ M *ᵥ P.c) a)
    simp [m, TT_D, Γ, M, mulVec, dotProduct, mul_comm _ (P.c _)]; ring⟩
  refine ⟨τ, z, fun u G z e => ?_⟩
  --> u : ℝ;  G : Fn X;  z : 0 < u;  e : IsE G F u
  --> ⊢ (∃ χ, (ev p) ((TT P χ) ((TT P χ) G)) ≤ 0) ↔ ∃ χ, (ev p) ((TT P χ) ((TT P χ) F)) + u * τ ≤ 0
  have a (χ : _) : TT P χ G = G * u • (TT P χ F + u • Γ F F) := by
    have (a : _) : P.c a • D (P.v a) (D (P.v a) G) = G * u • (P.c a • D (P.v a) (D (P.v a) F) + u • P.c a • (D (P.v a) F * D (P.v a) F)) := by
      ext; simp [e.dd, H2]; /-> ⊢ P.c a * ((ev p✝) G * (u * (ev p✝) ((D (P.v a)) ((D (P.v a)) F)) + u * (u * ((ev p✝) ((D (P.v a)) F) * (ev p✝) ((D (P.v a)) F))))) = (ev p✝) G * (u * (P.c a * (ev p✝) ((D (P.v a)) ((D (P.v a)) F))) + u * (u * (P.c a * ((ev p✝) ((D (P.v a)) F) * (ev p✝) ((D (P.v a)) F))))) -/ ring
    simp only [TT_eq, this, ← mul_sum, ← smul_sum, sum_add_distrib]; simp only [D_exp e, Γ, smul_add]; /-> ⊢ G * u • Dt F + G * (u • ∑ x, P.c x • (D (P.v x)) ((D (P.v x)) F) + u • u • ∑ x, P.c x • ((D (P.v x)) F * (D (P.v x)) F)) + G * u • (D χ) F = G * (u • Dt F + u • ∑ x, P.c x • (D (P.v x)) ((D (P.v x)) F) + u • (D χ) F + u • u • ∑ x, P.c x • ((D (P.v x)) F * (D (P.v x)) F)) -/ ring
  have g (g : _) : Γ G g = G * u • Γ F g := by simp only [Γ, smul_sum, mul_sum, D_exp e]; scongr a ha; ext; simp; /-> a : P.A;  ha : a ∈ univ  ⊢ P.c a * (u * ((ev p✝) G * (ev p✝) ((D (P.v a)) F) * (ev p✝) ((D (P.v a)) g))) = u * (P.c a * ((ev p✝) G * ((ev p✝) ((D (P.v a)) F) * (ev p✝) ((D (P.v a)) g)))) -/ ring
  have k (χ : _) : ev p (TT P χ (TT P χ G)) = ev p G * u * (ev p (TT P (χ + (2 * u) • b) (TT P (χ + (2 * u) • b) F)) + u * τ +
      u * (ev p (TT P χ F) + u * ev p (D b F)) ^ 2) := by
    rw [a, m, a, g]; simp only [map_add (ev p), map_mul, map_smul (ev p), hb]
    --> ⊢ (ev p) G * (ev p) ((TT P χ) (u • ((TT P χ) F + u • Γ F F))) + u • ((ev p) ((TT P χ) F) + u • (ev p) ((D b) F)) * ((ev p) G * u • ((ev p) ((TT P χ) F) + u • (ev p) ((D b) F))) + (ev p) G * u • (ev p) ((D b) (u • ((TT P χ) F + u • Γ F F))) + (ev p) G * u • (ev p) ((D b) (u • ((TT P χ) F + u • Γ F F))) = …
    have : D b (Γ F F) = Γ F (D b F) + Γ F (D b F) := by simp [Γ, D_comm _ b, sum_add_distrib]
    simp [TT_add, TT_D, t, this, hb]; ring
  have o (x : ℝ) : ev p G * u * x ≤ 0 ↔ x ≤ 0 := by rw [e, ← le_div_iff₀' (by positivity), zero_div]
  simp only [k, o]
  --> ⊢ (∃ χ, (ev p) ((TT P (χ + (2 * u) • b)) ((TT P (χ + (2 * u) • b)) F)) + u * τ + u * ((ev p) ((TT P χ) F) + u * (ev p) ((D b) F)) ^ 2 ≤ 0) ↔ …
  refine ⟨fun ⟨χ, h⟩ => ⟨_, le_of_add_le_of_nonneg_left h (by positivity)⟩, fun ⟨χ, l⟩ => ?_⟩
  --> x✝ : ∃ χ, (ev p) ((TT P χ) ((TT P χ) F)) + u * τ ≤ 0;  χ : X → ℝ
  --> l : (ev p) ((TT P χ) ((TT P χ) F)) + u * τ ≤ 0
  --> ⊢ ∃ χ, (ev p) ((TT P (χ + (2 * u) • b)) ((TT P (χ + (2 * u) • b)) F)) + u * τ + u * ((ev p) ((TT P χ) F) + u * (ev p) ((D b) F)) ^ 2 ≤ 0
  obtain ⟨χ, rfl⟩ := add_right_surjective ((2 * u) • b) χ
  --> l : (ev p) ((TT P ((fun x => x + (2 * u) • b) χ)) ((TT P ((fun x => x + (2 * u) • b) χ)) F)) + u * τ ≤ 0
  refine ⟨χ + (-(ev p (TT P χ F) + u * ev p (D b F))) • 1, ?_⟩
  --> ⊢ (ev p) ((TT P (χ + -… • 1 + (2 * u) • b)) ((TT P (χ + -((ev p) ((TT P χ) F) + u * (ev p) ((D b) F)) • 1 + (2 * u) • b)) F)) + u * τ + u * ((ev p) ((TT P (χ + -((ev p) ((TT P χ) F) + u * (ev p) ((D b) F)) • 1)) F) + u * (ev p) ((D b) F)) ^ 2 ≤ 0
  rw [add_right_comm χ, TT_one h]; refine Eq.trans_le ?_ l; /-> ⊢ (ev p) ((TT P (χ + (2 * u) • b)) ((TT P (χ + (2 * u) • b)) F)) + u * τ + … = (ev p) ((TT P ((fun x => x + (2 * u) • b) χ)) ((TT P ((fun x => x + (2 * u) • b) χ)) F)) + u * τ -/ simp [TT_add, h]

theorem IsE.good (e : IsE G F u) (z : 0 < u) (l : LG (ev · F)) (g : ∀ p i, p.2 i ≤ ev p F) (o : D 1 G = u • G)
    (d : ∀ p, ∀ v > 0, 0 < ev p (D v G)) (n : Ng G ∧ Cvx G) : Good F u := by
  have h : D 1 F = 1 := by ext p; /-> p : Pt X  ⊢ (ev p) ((D 1) F) = (ev p) 1 -/ simpa [D_exp e, z.ne', e p] using congrArg (ev p) o
  have c (p v : _) (x : ∀ c : ℝ, v ≠ c • 1) : 0 < ev p (D v (D v F)) := by
    have := n.2 p _ (sub_ne_zero.2 (x (ev p (D v F))))
    --> this : 0 < (ev p) ((D (v - (ev p) ((D v) F) • 1)) ((D (v - (ev p) ((D v) F) • 1)) G))
    rw [e.dd] at this; /-> this : 0 < (ev p) (G * u • H2 u (v - (ev p) ((D v) F) • 1) (v - (ev p) ((D v) F) • 1) F) -/ simpa [H2, D_one, h, e p, z, exp_pos] using this
  choose τ t k using fun P p => key h P (cvx_nn h (c p))
  --> τ : Op X → Pt X → ℝ;  t : ∀ (P : Op X) (p : Pt X), τ P p ≥ 0
  --> k : ∀ (P : Op X) (p : Pt X) (u : ℝ) (G : Fn X), 0 < u → IsE G F u → ((∃ χ, (ev p) ((TT P χ) ((TT P χ) G)) ≤ 0) ↔ ∃ χ, (ev p) ((TT P χ) ((TT P χ) F)) + u * τ P p ≤ 0)
  have m {v} (l : v ≤ u) (P p) : ∃ χ, ev p (TT P χ (TT P χ F)) + v * τ P p ≤ 0 := ((k P p u G z e).1 (n.1 P p)).imp fun _ => le_trans (by grw [l]; /-> v : ℝ;  l : v ≤ u;  P : Op X;  p : Pt X;  x✝ : X → ℝ  ⊢ 0 ≤ τ P p -/ exact t ..)
  exact ⟨⟨l, g, h, fun p => by simpa [D_exp e, e p, z, exp_pos] using d p, c, by simpa [Ng] using m z.le⟩, fun v G z l e P p => (k P p v G z e).2 (m l P p)⟩

theorem good_base [Unique X] (z : 0 < u) : ∃ F : Fn X, Good F u ∧ (∀ p, ev p F = p.2 default) ∧ Dt F = 0 ∧ ∀ v, D v F = algebraMap _ _ (v default) := by
  obtain ⟨F, h⟩ := exists_lin (X := X) 1
  --> F : Fn X
  --> h : (∀ (p : Pt X), (ev p) F = 1 ⬝ᵥ p.2) ∧ Dt F = 0 ∧ ∀ (v : X → ℝ), (D v) F = (algebraMap ℝ (Fn X)) (1 ⬝ᵥ v)
  simp only [one_dotProduct, Fintype.sum_unique] at h
  --> h : (∀ (p : Pt X), (ev p) F = p.2 default) ∧ Dt F = 0 ∧ ∀ (v : X → ℝ), (D v) F = (algebraMap ℝ (Fn X)) (v default)
  have l : LG (ev · F) := by simp only [h]; /-> ⊢ LG fun x => x.2 default -/ exact lg_lin (LinearMap.proj default ∘ₗ .snd ℝ ℝ (X → ℝ))
  obtain ⟨G, e⟩ := exists_exp F l u
  --> G : Fn X;  e : ∀ (p : Pt X), (ev p) G = rexp (u * (ev p) F)
  have d (v : _) : D v G = (u * v default) • G := by ext; simp [D_exp e, h]; /-> p✝ : Pt X  ⊢ u * ((ev p✝) G * v default) = u * v default * (ev p✝) G -/ ring
  refine ⟨F, IsE.good e z l (by simp [h, Unique.forall_iff]) (by simp [d]) (fun p v x => ?_) ⟨fun P p => ⟨fun _ => -∑ a, P.c a * u * P.v a default ^ 2, ?_⟩, fun p v x => ?_⟩, h⟩
  --> p : Pt X;  v : X → ℝ;  x : v > 0  ⊢ 0 < (ev p) ((D v) G)
  · simpa [d, e, z, exp_pos, Unique.exists_iff] using (Pi.lt_def.1 x).2
  --> P : Op X;  p : Pt X
  --> ⊢ (ev p) ((TT P fun x => -∑ a, P.c a * u * P.v a default ^ 2) ((TT P fun x => -∑ a, P.c a * u * P.v a default ^ 2) G)) ≤ 0
  · rw [show TT P _ G = 0 by
      ext; simp [TT_eq, d, (D_exp e).1, h, mul_sum, sum_mul, add_neg_eq_zero]; scongr a ha; ring]; /-> ⊢ (ev p) ((TT P fun x => -∑ a, P.c a * u * P.v a default ^ 2) 0) ≤ 0 -/ simp
  --> p : Pt X;  v : X → ℝ;  x : v ≠ 0  ⊢ 0 < (ev p) ((D v) ((D v) G))
  have : v default ≠ 0 := by simpa [funext_iff, Unique.forall_iff] using x
  simp [d, e, ← mul_assoc _ _ (exp _), exp_pos, z.ne', this]

section
variable {S : Sig} {ι : X → Y} {C : Mat X κ}
theorem cv_one : cv S ι C 1 = 1 := by ext; /-> p✝ : Pt Y  ⊢ (ev p✝) ((cv S ι C) 1) = (ev p✝) 1 -/ simp [ev_cv]
theorem le_cv {i p} (a b) (h : ∀ p, a + b * p.2 i ≤ ev p F) : a + b * p.2 (ι i) ≤ ev p (cv S ι C F) := by
  have := (int_mv C (Mom.l1 (γ κ))).eval i
  --> this : Integrable (fun x => (C *ᵥ x) i) (γ κ)
  rw [ev_cv]
  --> ⊢ a + b * p.2 (ι i) ≤ ∫ (g : κ → ℝ), (ev (sh S ι C p g)) F ∂γ κ
  refine Eq.trans_le ?_ (integral_mono (f := fun g => a + b * (p.2 (ι i) + S.σ p.1 * (C *ᵥ g) i)) (by intg) (int_sh ..) fun g => h (sh S ι C p g))
  --> ⊢ a + b * p.2 (ι i) = ∫ (x : κ → ℝ), a + b * (p.2 (ι i) + S.σ p.1 * (C *ᵥ x) i) ∂γ κ
  ilin; /-> ⊢ a + b * p.2 (ι i) = a + b * (p.2 (ι i) + S.σ p.1 * ∫ (a : κ → ℝ), (C *ᵥ a) i ∂γ κ) -/ simp [(isG_mv C).mean]
theorem lg_sh : LG (ev · F) → LG fun q : _ × _ => ev (sh S ι C q.1 q.2) F := fun ⟨a, _, h⟩ =>
  have ⟨b, _, k⟩ := norm_sh S ι C
  ⟨a * (1 + b), by positivity, fun p => by dsimp only at h ⊢; grw [h, mul_assoc]; gcongr; /-> h : ∀ (p : Pt X), |(ev p) F| ≤ a * (1 + ‖p‖)  ⊢ 1 + ‖sh S ι C p.1 p.2‖ ≤ (1 + b) * (1 + ‖p‖) -/ abl [k p, norm_nonneg p]⟩

theorem Bas.cv [Nonempty X] (h : Bas F) (b : Bijective ι) : Bas (cv S ι C F) := by
  refine ⟨?_, fun p => b.2.forall.2 fun i => by simpa using le_cv 0 1 fun p => by simpa using h.ge p i, by simp [← Pi.one_def, h.one, cv_one],
    fun p v x => ?_, fun p v x => ?_, fun P p => ?_⟩
  --> ⊢ LG fun x => (ev x) ((T.cv S ι C) F)
  · convert lg_ce (Z := Unit) (f := fun p ω => ev (sh S ι C p ω.2) F) 0 (by dsimp; fun_prop) fun _ => lg_sh h.lg using 2 with p
    --> p : Pt Y  ⊢ (ev p) ((T.cv S ι C) F) = ce 0 fun ω => (ev (sh S ι C p ω.2)) F
    simp [ce, ev_cv, integral_fun_snd fun g => ev (sh S ι C p g) F]
  --> p : Pt Y;  v : Y → ℝ;  x : v > 0  ⊢ 0 < (ev p) ((D v) ((T.cv S ι C) F))
  · rw [D_cv]; /-> ⊢ 0 < (ev p) ((T.cv S ι C) ((D fun x => v (ι x)) F)) -/ exact cv_pos fun p => h.pos p _ (Pi.lt_def.2 ⟨fun _ => x.le _, b.2.exists.1 (Pi.lt_def.1 x).2⟩)
  --> p : Pt Y;  v : Y → ℝ;  x : ∀ (c : ℝ), v ≠ c • 1  ⊢ 0 < (ev p) ((D v) ((D v) ((T.cv S ι C) F)))
  · rw [D_cv, D_cv]; /-> ⊢ 0 < (ev p) ((T.cv S ι C) ((D fun x => v (ι x)) ((D fun x => v (ι x)) F))) -/ exact cv_pos fun p => h.cvx p _ fun c e => x c (b.2.injective_comp_right e)
  --> P : Op Y;  p : Pt Y  ⊢ ∃ χ, (ev p) ((TT P χ) ((TT P χ) ((T.cv S ι C) F))) ≤ 0
  obtain ⟨Q, e⟩ := TT_cv S ι C P
  --> Q : Op X
  --> e : ∀ (χ : Y → ℝ) (f : Fn X), (TT P χ) ((T.cv S ι C) f) = (T.cv S ι C) ((TT Q fun x => χ (ι x)) f)
  obtain ⟨i⟩ := ‹Nonempty X›
  --> i : X
  obtain ⟨y, -, d⟩ := exists_lin (Pi.single i 1)
  --> y : Fn X;  d : Dt y = 0 ∧ ∀ (v : X → ℝ), (D v) y = (algebraMap ℝ (Fn X)) (Pi.single i 1 ⬝ᵥ v)
  have t (P χ p : _) : ev p (TT P χ (TT P χ (y * y))) = 2 * χ i ^ 2 := by simp [TT_eq, d]; /-> ⊢ χ i * χ i + χ i * χ i = 2 * χ i ^ 2 -/ ring
  obtain ⟨χ, k⟩ := avg (S := S) (ι := ι) (C := C) (f := F + y * y) (fun P p => (h.ng P p).elim fun χ k => ⟨χ + (-χ i) • 1, by
    --> e : ∀ (χ : Y → ℝ) (f : Fn X), (TT P✝ χ) ((T.cv S ι C) f) = (T.cv S ι C) ((TT Q fun x => χ (ι x)) f)
    --> P : Op X;  p : Pt X;  χ : X → ℝ;  k : (ev p) ((TT P χ) ((TT P χ) F)) ≤ 0
    --> ⊢ (ev p) ((TT P (χ + -χ i • 1)) ((TT P (χ + -χ i • 1)) (F + y * y))) ≤ 0
    simp only [map_add, TT_one h.one, t]; simpa⟩) (fun p v x => by
    --> p : Pt X;  v : X → ℝ;  x : v ≠ 0  ⊢ 0 < (ev p) ((D v) ((D v) (F + y * y)))
    by_cases! e : ∀ c : ℝ, v ≠ c • 1
    --> e : ∀ (c : ℝ), v ≠ c • 1
    · have := h.cvx p v e; simp [d]; /-> this : 0 < (ev p) ((D v) ((D v) F))  ⊢ 0 < (ev p) ((D v) ((D v) F)) + (v i * v i + v i * v i) -/ nlinarith
    --> e : ∃ c, v = c • 1
    obtain ⟨c, rfl⟩ := e; simpa [d, h.one] using x) Q p
  --> χ : X → ℝ;  k : (ev p) ((T.cv S ι C) ((TT Q χ) ((TT Q χ) (F + y * y)))) ≤ 0
  obtain ⟨χ, rfl⟩ := b.1.surjective_comp_right χ
  --> χ : Y → ℝ
  --> k : (ev p) ((T.cv S ι C) ((TT Q ((fun g => g ∘ ι) χ)) ((TT Q ((fun g => g ∘ ι) χ)) (F + y * y)))) ≤ 0
  simp only [e, map_add] at k ⊢
  --> k : (ev p) ((T.cv S ι C) ((TT Q (χ ∘ ι)) ((TT Q (χ ∘ ι)) F))) + (ev p) ((T.cv S ι C) ((TT Q (χ ∘ ι)) ((TT Q (χ ∘ ι)) (y * y)))) ≤ 0
  --> ⊢ ∃ χ, (ev p) ((T.cv S ι C) ((TT Q fun x => χ (ι x)) ((TT Q fun x => χ (ι x)) F))) ≤ 0
  exact ⟨χ, le_of_add_le_of_nonneg_left k (cv_nn fun _ => by rw [t]; /-> x✝ : Pt X  ⊢ 0 ≤ 2 * (χ ∘ ι) i ^ 2 -/ positivity)⟩
end

section
variable (u) (ι : Z → X → Y) (C : Z → Mat X κ) (F : Z → Fn X)
def lift (p : Pt Y) (ω : Z × (κ → ℝ)) := ev (sh sCos (ι ω.1) (C ω.1) p ω.2) (F ω.1)
def IsAv (f : Z → Fn X) (g : Fn Y) := ∀ p, ev p g = ∫ ω, lift ι C f p ω ∂tl u (lift ι C F p)
variable {u ι F}
theorem step [Nonempty X] (b : Bijective (uncurry ι)) (h : ∀ z, Good (F z) u) (z : 0 < u ∨ u = 0 ∧ Subsingleton Z) : ∃ G, Good G u ∧
    (∀ p, ev p G = ce u (lift ι C F p)) ∧ (∀ v, IsAv u ι C F (fun z => D (v ∘ ι z) (F z)) (D v G)) ∧
    (∀ v w, IsAv u ι C F (fun z => H2 u (v ∘ ι z) (w ∘ ι z) (F z)) (H2 u v w G)) ∧
    IsAv u ι C F (fun z => Dt (F z) + sCos.ε • ∑ k, H2 u ((C z)ᵀ k) ((C z)ᵀ k) (F z)) (Dt G) := by
  have m (f p z : _) : Measurable fun g => lift ι C f p (z, g) := by dsimp [lift]; /-> ⊢ Measurable fun g => (ev (sh sCos (ι z) (C z) p g)) (f z) -/ fun_prop
  have i (f p : _) : ∫ ω, lift ι C f p ω ∂bm Z κ = ev p (∑ z, cv sCos (ι z) (C z) (f z)) / Fintype.card Z := by
    rw [sum_bm (int_bm (m f p) fun z => int_sh (f z) _ (ι z) (C z) p)]; /-> ⊢ (∑ z, ∫ (g : κ → ℝ), lift ι C f p (z, g) ∂γ κ) / ↑(Fintype.card Z) = … -/ simp [ev_cv, lift]
  obtain z | ⟨rfl, z⟩ := z; swap
  --> z : Subsingleton Z;  h : ∀ (z : Z), Good (F z) 0
  --> ⊢ ∃ G, Good G 0 ∧ (∀ (p : Pt Y), (ev p) G = ce 0 (lift ι C F p)) ∧ (∀ (v : Y → ℝ), IsAv 0 ι C F (fun z => (D (v ∘ ι z)) (F z)) ((D v) G)) ∧ (∀ (v w : Y → ℝ), IsAv 0 ι C F (fun z => H2 0 (v ∘ ι z) (w ∘ ι z) (F z)) (H2 0 v w G)) ∧ IsAv 0 ι C F (fun z => Dt (F z) + sCos.ε • ∑ k, H2 0 ((C z)ᵀ k) ((C z)ᵀ k) (F z)) (Dt G)
  · obtain ⟨z⟩ := nonempty_unique Z
    --> z : Unique Z
    refine ⟨cv sCos (ι default) (C default) _, ⟨(h default).1.cv (b.comp (Equiv.uniqueProd X Z).symm.bijective), by grind⟩, ?_⟩
    --> ⊢ (∀ (p : Pt Y), (ev p) ((cv sCos (ι default) (C default)) (F default)) = ce 0 (lift ι C F p)) ∧ (∀ (v : Y → ℝ), IsAv 0 ι C F (fun z => (D (v ∘ ι z)) (F z)) ((D v) ((cv sCos (ι default) (C default)) (F default)))) ∧ (∀ (v w : Y → ℝ), IsAv 0 ι C F … (H2 0 v w ((cv sCos (ι default) (C default)) (F default)))) ∧ IsAv 0 ι C F … (Dt ((cv sCos (ι default) (C default)) (F default)))
    simp [IsAv, ce, tl, i, H2, Dt_cv, comp_def]
  --> z : 0 < u
  choose E e using fun z => exists_exp _ (h z).1.lg u
  --> E : Z → Fn X;  e : ∀ (z : Z) (p : Pt X), (ev p) (E z) = rexp (u * (ev p) (F z))
  have e' (z : _) : IsE (E z) _ u := e z
  --> e' : ∀ (z : Z), IsE (E z) (F z) u
  have n := @sum_cv X Y Z κ _ _ _ _ _ _ _ sCos ι b C E
  --> n : (∀ (z : Z), Cvx (E z)) → (∀ (z : Z) (P : Op X) (p : Pt Y), ∃ χ, (ev p) ((cv sCos (ι z) (C z)) ((TT P χ) ((TT P χ) (E z)))) ≤ 0) → Ng (∑ z, (cv sCos (ι z) (C z)) (E z)) ∧ Cvx (∑ z, (cv sCos (ι z) (C z)) (E z))
  generalize eK : ∑ z, cv sCos (ι z) (C z) (E z) = K at n
  --> K : Fn Y;  eK : ∑ z, (cv sCos (ι z) (C z)) (E z) = K;  n : (∀ (z : Z), Cvx (E z)) → … → Ng K ∧ Cvx K
  have k (p : _) : 0 < ev p K := by rw [← eK, map_sum]; /-> ⊢ 0 < ∑ x, (ev p) ((cv sCos (ι x) (C x)) (E x)) -/ exact sum_pos (fun _ _ => cv_pos (by simp [e, exp_pos])) univ_nonempty
  have x (p ω : _) : exp (u * lift ι C F p ω) = lift ι C E p ω := (e ..).symm
  have v (p : _) : log (ev p K) = u * ce u (lift ι C F p) := by simp only [ce, if_neg z.ne', x, i, eK]; /-> ⊢ log ((ev p) K) = u * (log (↑(Fintype.card Z) * ((ev p) K / ↑(Fintype.card Z))) / u) -/ field_simp
  have l := lg_ce u (m F) fun z => lg_sh (S := sCos) (ι := ι z) (C := C z) (h z).1.lg
  --> l : LG fun p => ce u (lift ι C F p)
  obtain ⟨G, g⟩ : ∃ G, ∀ p, ev p G = ce u (lift ι C F p) :=
    (exists_log K k (by simpa only [v] using l.mul u)).elim fun G g => ⟨u⁻¹ • G, by simp [g, v, z.ne']⟩
  have w : IsE K G u := fun p => by rw [g, ← v, exp_log (k p)]
  have a {f g} (h : K * u • g = ∑ z, cv sCos (ι z) (C z) (E z * u • f z)) : IsAv u ι C F f g := fun p => by
    --> f : Z → Fn X;  g : Fn Y;  h : K * u • g = ∑ z, (cv sCos (ι z) (C z)) (E z * u • f z);  p : Pt Y
    --> ⊢ (ev p) g = ∫ (ω : Z × (κ → ℝ)), lift ι C f p ω ∂tl u (lift ι C F p)
    have (ω : _) : lift ι C E p ω * lift ι C f p ω = lift ι C (fun z => E z * u • f z) p ω / u := by simp [lift, z.ne']
    simp only [int_tl, x, this, integral_div, i, ← h, eK]
    --> ⊢ (ev p) g = (ev p) (K * u • g) / ↑(Fintype.card Z) / u / ((ev p) K / ↑(Fintype.card Z))
    have := k p; simp; /-> this : 0 < (ev p) K  ⊢ (ev p) g = u * ((ev p) K * (ev p) g) / ↑(Fintype.card Z) / u / ((ev p) K / ↑(Fintype.card Z)) -/ field_simp
  have c (a : _) : Cvx (E a) := fun p v x => by
    --> a : Z;  p : Pt X;  v : X → ℝ;  x : v ≠ 0  ⊢ 0 < (ev p) ((D v) ((D v) (E a)))
    have h := (h a).1
    --> h : Bas (F a)
    suffices 0 < ev p (H2 u v v (F a)) by simpa [(e' a).dd, e, z, exp_pos]
    by_cases! e : ∀ c : ℝ, v ≠ c • 1
    --> e : ∀ (c : ℝ), v ≠ c • 1
    · have := h.cvx p v e; simp [H2, ← sq]; /-> this : 0 < (ev p) ((D v) ((D v) (F a)))  ⊢ 0 < (ev p) ((D v) ((D v) (F a))) + u * (ev p) ((D v) (F a)) ^ 2 -/ positivity
    --> e : ∃ c, v = c • 1
    obtain ⟨c, rfl⟩ := e; /-> e : ∀ (z : Z) (p : Pt X), (ev p) (E z) = rexp (u * (ev p) (F z));  v : ∀ (p : Pt Y), log ((ev p) K) = u * ce u (lift ι C F p);  c : ℝ;  x : c • 1 ≠ 0  ⊢ 0 < (ev p) (H2 u (c • 1) (c • 1) (F a)) -/ simpa [H2, h.one, z] using x
  subst eK
  --> n : (∀ (z : Z), Cvx (E z)) → … → Ng (∑ z, (cv sCos (ι z) (C z)) (E z)) ∧ Cvx (∑ z, (cv sCos (ι z) (C z)) (E z))
  --> k : ∀ (p : Pt Y), 0 < (ev p) (∑ z, (cv sCos (ι z) (C z)) (E z))
  --> v : ∀ (p : Pt Y), log ((ev p) (∑ z, (cv sCos (ι z) (C z)) (E z))) = u * ce u (lift ι C F p)
  --> w : IsE (∑ z, (cv sCos (ι z) (C z)) (E z)) G u
  --> a : ∀ {f : Z → Fn X} {g : Fn Y}, (∑ z, (cv sCos (ι z) (C z)) (E z)) * u • g = … → IsAv u ι C F f g
  refine ⟨G, w.good z (by simpa only [g]) (fun p => b.2.forall.2 fun (a, i) => ?_) (by simp [← Pi.one_def, D_exp (e _), (h _).1.one, smul_sum]) (fun p v x => ?_)
    (n c fun a => avg ((h a).2 u _ z le_rfl (e a)) (c a)), g, fun v => a ?_, fun v v' => a ?_, a ?_⟩
  --> p : Pt Y;  x✝ : Z × X;  a : Z;  i : X  ⊢ p.2 (uncurry ι (a, i)) ≤ (ev p) G
  · rw [← mul_le_mul_iff_right₀ z, ← exp_le_exp, ← w, map_sum, uncurry]
    --> ⊢ rexp (u * p.2 (ι (a, i).1 (a, i).2)) ≤ ∑ x, (ev p) ((cv sCos (ι x) (C x)) (E x))
    refine le_trans ?_ (single_le_sum (fun _ _ => cv_nn (by simp [e, exp_nonneg])) (mem_univ a))
    --> ⊢ rexp (u * p.2 (ι (a, i).1 (a, i).2)) ≤ (ev p) ((cv sCos (ι a) (C a)) (E a))
    generalize t : u * _ = y
    --> y : ℝ;  t : u * p.2 (ι (a, i).1 (a, i).2) = y  ⊢ rexp y ≤ (ev p) ((cv sCos (ι a) (C a)) (E a))
    refine Eq.trans_le (by rw [← t]; ring) (le_cv (i := i) (exp y * (1 - y)) (exp y * u) fun q => ?_)
    --> q : Pt X  ⊢ rexp y * (1 - y) + rexp y * u * q.2 i ≤ (ev q) (E a)
    grw [e, ← (h a).1.ge q i, ← add_sub_cancel y (u * _), exp_add, ← add_one_le_exp (_ - y)]; /-> ⊢ rexp y * (1 - y) + rexp y * u * q.2 i ≤ rexp y * (u * q.2 i - y + 1) -/ linarith
  --> p : Pt Y;  v : Y → ℝ;  x : v > 0  ⊢ 0 < (ev p) ((D v) (∑ z, (cv sCos (ι z) (C z)) (E z)))
  · have q (a : _) (x : 0 < fun i => v (ι a i)) : 0 < ev p (D v (cv sCos (ι a) (C a) (E a))) := by
      rw [D_cv]; /-> ⊢ 0 < (ev p) ((cv sCos (ι a) (C a)) ((D fun x => v (ι a x)) (E a))) -/ exact cv_pos fun p => by simpa [D_exp (e a), e, z, exp_pos] using (h a).1.pos p _ x
    have l (a : _) : 0 ≤ fun i => v (ι a i) := fun _ => x.le _
    obtain ⟨i, x⟩ := b.2.exists.1 (Pi.lt_def.1 x).2
    --> i : Z × X;  x : 0 (uncurry ι i) < v (uncurry ι i)
    rw [map_sum, map_sum]
    --> ⊢ 0 < ∑ x, (ev p) ((D v) ((cv sCos (ι x) (C x)) (E x)))
    exact sum_pos' (fun a _ => (l a).eq_or_lt.elim (by simp [← ·]) (q a · |>.le)) ⟨i.1, by simp, q _ (Pi.lt_def.2 ⟨l _, i.2, x⟩)⟩
  --> v : Y → ℝ
  --> ⊢ (∑ z, (cv sCos (ι z) (C z)) (E z)) * u • (D v) G = ∑ z, (cv sCos (ι z) (C z)) (E z * u • (D (v ∘ ι z)) (F z))
  · rw [← (D_exp w).2]; /-> ⊢ (D v) (∑ z, (cv sCos (ι z) (C z)) (E z)) = ∑ z, (cv sCos (ι z) (C z)) (E z * u • (D (v ∘ ι z)) (F z)) -/ simp [D_exp (e _), comp_def]
  --> v v' : Y → ℝ
  --> ⊢ (∑ z, (cv sCos (ι z) (C z)) (E z)) * u • H2 u v v' G = ∑ z, (cv sCos (ι z) (C z)) (E z * u • H2 u (v ∘ ι z) (v' ∘ ι z) (F z))
  · rw [← w.dd]; /-> ⊢ (D v) ((D v') (∑ z, (cv sCos (ι z) (C z)) (E z))) = … -/ simp [(e' _).dd, comp_def]
  --> ⊢ (∑ z, (cv sCos (ι z) (C z)) (E z)) * u • Dt G = ∑ z, (cv sCos (ι z) (C z)) (E z * u • (Dt (F z) + …))
  · rw [← (D_exp w).1]; /-> ⊢ Dt (∑ z, (cv sCos (ι z) (C z)) (E z)) = … -/ simp [Dt_cv, (D_exp (e _)).1, (e' _).dd, mul_add, mul_sum, smul_sum, smul_comm u]
end

def crv (p : Pt X) (χ : X → ℝ) (s : ℝ) : Pt X := (s, p.2 + (sin s ^ 2 - sin p.1 ^ 2) • χ)
@[simp] theorem crv_self (p : Pt X) (χ) : crv p χ p.1 = p := by simp [crv]
theorem crv_der (F : Fn X) (p χ s) : HasDerivAt (fun s => ev (crv p χ s) F) (sin (2 * s) * ev (crv p χ s) (Dt F + D χ F)) s :=
  (F.curve ((hasDerivAt_id' s).prodMk (((((hasDerivAt_sin s).fun_pow 2).sub_const _).smul_const χ).const_add _))).congr_deriv (by simp [crv, sin_two_mul, mul_add])

theorem descend {χ} {p : Pt X} (h : 0 ≤ p.1) (l : p.1 < π / 2) (k : ∀ᶠ s in 𝓝[>] p.1, ev (crv p χ s) (Dt F + D χ F) < 0) :
    ∀ᶠ s in 𝓝[>] p.1, ev (crv p χ s) F < ev p F := by
  obtain ⟨b, c, k⟩ := mem_nhdsGT_iff_exists_Ioo_subset.1 k
  --> b : ℝ;  c : b ∈ Set.Ioi p.1
  --> k : Set.Ioo p.1 b ⊆ {x | (fun s => (ev (crv p χ s)) (Dt F + (D χ) F) < 0) x}
  filter_upwards [Ioo_mem_nhdsGT c, Ioo_mem_nhdsGT l] with s a b
  --> c : b✝ ∈ Set.Ioi p.1;  k : Set.Ioo p.1 b✝ ⊆ {x | (fun s => (ev (crv p χ s)) (Dt F + (D χ) F) < 0) x}
  --> s : ℝ;  a : s ∈ Set.Ioo p.1 b✝;  b : s ∈ Set.Ioo p.1 (π / 2)
  obtain ⟨t, x, e⟩ := exists_hasDerivAt_eq_slope _ _ a.1 (HasDerivAt.continuousOn fun s _ => crv_der F p χ s) fun _ _ => crv_der ..
  --> t : ℝ;  x : t ∈ Set.Ioo p.1 s
  --> e : sin (2 * t) * (ev (crv p χ t)) (Dt F + (D χ) F) = ((ev (crv p χ s)) F - (ev (crv p χ p.1)) F) / (s - p.1)
  have := mul_neg_of_pos_of_neg (sin_pos_of_pos_of_lt_pi (x := 2 * t) (by grind) (by grind)) (k ⟨x.1, x.2.trans a.2⟩)
  --> this : sin (2 * t) * (ev (crv p χ t)) (Dt F + (D χ) F) < 0
  simpa [e, -map_add, div_lt_iff₀, a.1] using this

theorem Bas.tangent (h : Bas F) (p v) : ev p F + ev p (D v F) ≤ ev (p.1, p.2 + v) F := by
  obtain ⟨t, x, e⟩ := exists_hasDerivAt_eq_slope _ _ one_pos (HasDerivAt.continuousOn fun s _ => line_der F v p s) fun _ _ => line_der ..
  --> t : ℝ;  x : t ∈ Set.Ioo 0 1
  --> e : (ev (line v p t)) ((D v) F) = ((ev (line v p 1)) F - (ev (line v p 0)) F) / (1 - 0)
  simpa [line, le_sub_iff_add_le'] using (monotone_of_hasDerivAt_nonneg (line_der (D v F) v p) (fun _ => cvx_nn h.one (h.cvx _) v) x.1.le).trans_eq e
theorem Bas.mono (h : Bas F) (p) {v w} (k : v ≤ w) : ev p (D v F) ≤ ev p (D w F) :=
  k.eq_or_lt.elim (by simp [·]) fun k => by simpa using (h.pos p _ (sub_pos.2 k)).le

theorem Bas.concave (h : Bas F) (y) {b} (k : ∀ v, b + ev (0, y) (D v F) ≤ ev (π / 2, v) F) : b ≤ ev (0, y) (F - D y F + Dt F) := by
  by_contra! x
  --> x : (ev (0, y)) (F - (D y) F + Dt F) < b  ⊢ False
  obtain ⟨ε, z, rfl⟩ : ∃ ε > 0, b = ev (0, y) (F - D y F + Dt F) + 2 * ε := ⟨_, half_pos (sub_pos.2 x), by ring⟩
  obtain ⟨τ, t⟩ := exists_time (X := X)
  --> τ : Fn X;  t : (∀ (p : Pt X), (ev p) τ = sin p.1 ^ 2) ∧ Dt τ = 1 ∧ ∀ (v : X → ℝ), (D v) τ = 0
  set d := ev (0, y) (Dt F) + ε
  let G := F - d • τ - ε • (τ * τ)
  let S := {p : Pt X | 0 ≤ p.1 ∧ p.1 ≤ π / 2 ∧ ev (0, y) (D p.2 F) = ev (0, y) (D y F)}
  have s : (0, y) ∈ S := ⟨le_rfl, pi_div_two_pos.le, rfl⟩
  have c : IsClosed S := (isClosed_le continuous_const continuous_fst).inter <| (isClosed_le continuous_fst continuous_const).inter <|
    isClosed_eq (LinearMap.continuous_on_pi (R := ℝ) ⟨⟨fun v => ev (0, y) (D v F), by simp⟩, by simp⟩).snd' continuous_const
  obtain ⟨p, a, m⟩ := G.cont.continuousOn.exists_isMinOn' c s (by
    --> ⊢ ∀ᶠ (x : Pt X) in Filter.cocompact (Pt X) ⊓ Filter.principal S, (ev (0, y)) G ≤ (ev x) G
    let B := ev (0, y) G + |d| + ε
    refine Filter.eventually_inf_principal.2 (Filter.mem_of_superset (isCompact_Icc (b := (π / 2, fun _ => B))
      (a := (0, fun i => B - (B - ev (0, y) (D y F)) / ev (0, y) (D (Pi.single i 1) F)))).compl_mem_cocompact fun p n s => le_of_not_gt fun x => n ?_)
    --> p : Pt X
    --> n : p ∈ (Set.Icc (0, fun i => B - (B - (ev (0, y)) ((D y) F)) / (ev (0, y)) ((D (Pi.single i 1)) F)) (π / 2, fun x => B))ᶜ
    --> s : p ∈ S;  x : (ev p) G < (ev (0, y)) G
    --> ⊢ p ∈ Set.Icc (0, fun i => B - (B - (ev (0, y)) ((D y) F)) / (ev (0, y)) ((D (Pi.single i 1)) F)) (π / 2, fun x => B)
    have l (i : _) : p.2 i ≤ B := by
      have : |sin p.1 ^ 2| ≤ 1 := by simp [abs_sin_le_one]
      unfold B; grw [← x]; simp [G, t]; /-> ⊢ p.2 i ≤ (ev p) F - d * sin p.1 ^ 2 - ε * (sin p.1 ^ 2 * sin p.1 ^ 2) + |d| + ε -/ abl [h.ge p i, am (le_refl |d|) this, am (abs_of_pos z).le (am this this)]
    refine ⟨⟨s.1, fun i => sub_le_comm.1 ((le_div_iff₀ (h.pos _ _ (by simp))).2 ?_)⟩, s.2.1, l⟩
    --> i : X  ⊢ (B - p.2 i) * (ev (0, y)) ((D (Pi.single i 1)) F) ≤ B - (ev (0, y)) ((D y) F)
    simpa [h.one, s.2.2] using h.mono (0, y) (v := (B - p.2 i) • (Pi.single i 1 : X → ℝ)) (w := B • 1 - p.2) fun j => by by_cases e : j = i <;> simp [e, l])
  --> p : Pt X;  a : p ∈ S;  m : IsMinOn (fun x => (ev x) G) S p
  have n {p χ} (a : p ∈ S) (m : IsMinOn (ev · G) S p) (l : p.1 < π / 2) (e : ev (0, y) (D χ F) = 0) (k) : False :=
    have ⟨s, x, i⟩ := ((descend (χ := χ) a.1 l k).and (Ioo_mem_nhdsGT l)).exists
    x.not_ge (m ⟨a.1.trans i.1.le, i.2.le, by simp [crv, e, a.2.2]⟩)
  have c {F p} (χ) (h : ev p F < 0) : ∀ᶠ s in 𝓝[>] p.1, ev (crv (X := X) p χ s) F < 0 :=
    (crv_der ..).continuousAt.continuousWithinAt.eventually_lt_const (by simpa)
  have l : ev p G < ev (0, y) G := lt_of_not_ge fun x => n s (fun _ h => x.trans (m h)) pi_div_two_pos (by simp) (c 0 (by simpa [G, t, d]))
  have p0 : 0 < p.1 := a.1.lt_of_ne' fun e => l.not_ge (by
    --> e : p.1 = 0  ⊢ (ev (0, y)) G ≤ (ev p) G
    rw [← p.eta, e]; /-> ⊢ (ev (0, y)) G ≤ (ev (0, p.2)) G -/ simpa [G, t, a.2.2] using h.tangent (0, y) (p.2 - y))
  have p1 : p.1 < π / 2 := a.2.1.lt_of_ne fun e => l.not_ge (by
    --> e : p.1 = π / 2  ⊢ (ev (0, y)) G ≤ (ev p) G
    rw [← p.eta, e]; specialize k p.2; simp [G, t, a.2.2, d] at k ⊢; /-> k : (ev (0, y)) F - (ev (0, y)) ((D y) F) + (ev (0, y)) (Dt F) + 2 * ε + (ev (0, y)) ((D y) F) ≤ (ev (π / 2, p.2)) F  ⊢ (ev (0, y)) F ≤ (ev (π / 2, p.2)) F - ((ev (0, y)) (Dt F) + ε) - ε -/ linarith)
  obtain ⟨χ, e, k⟩ : ∃ χ, ev (0, y) (D χ F) = 0 ∧ ev p (TT ⟨Empty, 0, 0⟩ χ (TT ⟨Empty, 0, 0⟩ χ F)) ≤ 0 :=
    (h.ng ⟨Empty, 0, 0⟩ p).elim fun χ _ => ⟨χ + (-ev (0, y) (D χ F)) • 1, by simp [h.one], by rwa [TT_one h.one]⟩
  have f := IsLocalMin.hasDerivAt_eq_zero (Filter.mem_of_superset (Icc_mem_nhds p0 p1) fun s i => by
    --> s : ℝ;  i : s ∈ Set.Icc 0 (π / 2)  ⊢ s ∈ {x | (fun x => (ev (crv p χ p.1)) G ≤ (ev (crv p χ x)) G) x}
    simpa using m (a := crv p χ s) ⟨i.1, i.2, by simp [crv, e, a.2.2]⟩) (crv_der G p χ _)
  --> f : sin (2 * p.1) * (ev (crv p χ p.1)) (Dt G + (D χ) G) = 0
  rw [mul_eq_zero_iff_left (sin_pos_of_pos_of_lt_pi (by linarith) (by linarith)).ne', crv_self] at f
  --> f : (ev p) (Dt G + (D χ) G) = 0
  refine n a m p1 e (f ▸ descend a.1 p1 (c χ ?_))
  --> ⊢ (ev p) (Dt (Dt G + (D χ) G) + (D χ) (Dt G + (D χ) G)) < 0
  simp [G, t, TT_eq] at k ⊢; /-> k : (ev p) (Dt (Dt F)) + (ev p) (Dt ((D χ) F)) + ((ev p) ((D χ) (Dt F)) + (ev p) ((D χ) ((D χ) F))) ≤ 0  ⊢ (ev p) (Dt (Dt F)) - (ε + ε) + (ev p) (Dt ((D χ) F)) + ((ev p) ((D χ) (Dt F)) + (ev p) ((D χ) ((D χ) F))) < 0 -/ linarith

end T
end
end

section -- U.Model

/-! The one-player cascade, and the laws of its replicas. -/
hdr
variable {α β κ Ω : Type} [Fintype κ] [DecidableEq κ] [DecidableEq α] [DecidableEq β] [MeasurableSpace Ω]

structure Law (S : Set α) (Q : (α → ℝ) → ℝ) : Prop where
  fin : S.Finite
  add : ∀ f g : α → ℝ, Q (fun a => f a + g a) = Q f + Q g
  mul : ∀ c (f : α → ℝ), Q (fun a => c * f a) = c * Q f
  le : ∀ {f c}, (∀ a ∈ S, f a ≤ c) → Q f ≤ c
namespace Law
variable {S : Set α} {Q : (α → ℝ) → ℝ} (h : Law S Q) {f g : α → ℝ}
include h
theorem neg (f : α → ℝ) : Q (fun a => -f a) = -Q f := by simpa using h.mul (-1) f
theorem sub (f g : α → ℝ) : Q (fun a => f a - g a) = Q f - Q g := by simp [sub_eq_add_neg, h.add, h.neg]
theorem ge {c} (k : ∀ a ∈ S, c ≤ f a) : c ≤ Q f := by rw [← neg_le_neg_iff, ← h.neg]; /-> ⊢ (Q fun a => -f a) ≤ -c -/ exact h.le (by simpa)
theorem const (c) : Q (fun _ => c) = c := (h.le (by simp)).antisymm (h.ge (by simp))
theorem mono (k : ∀ a ∈ S, f a ≤ g a) : Q f ≤ Q g := by rw [← sub_nonpos, ← h.sub]; /-> ⊢ (Q fun a => f a - g a) ≤ 0 -/ exact h.le (by simpa)
theorem congr (k : ∀ a ∈ S, f a = g a) : Q f = Q g := (h.mono (k · · |>.le)).antisymm (h.mono (k · · |>.ge))
theorem sum (s : Finset β) (f : β → α → ℝ) : Q (fun a => ∑ i ∈ s, f i a) = ∑ i ∈ s, Q (f i) := by
  induction s using Finset.cons_induction <;> simp [*, h.const, h.add]
theorem rep {s : Finset α} (k : S ⊆ s) (f) : Q f = ∑ a ∈ s, f a * Q fun x => ind (x = a) := by
  simp only [← h.mul, ← h.sum]; /-> ⊢ Q f = Q fun a => ∑ i ∈ s, f i * ind (a = i) -/ exact h.congr fun a x => by simp [ind, mem_coe.1 (k x)]
theorem prod {S' : Set β} {Q'} (k : Law S' Q') : Law (S ×ˢ S') fun f => Q fun a => Q' fun b => f (a, b) :=
  ⟨h.1.prod k.1, by simp [h.add, k.add], by simp [h.mul, k.mul], fun x => h.le fun _ a => k.le fun _ b => x _ ⟨a, b⟩⟩
theorem up {S'} (k : S ⊆ S') (f : S'.Finite) : Law S' Q := ⟨f, h.2, h.3, fun x => h.le fun a y => x a (k y)⟩
end Law

abbrev St := ℕ × (ℕ → ℝ)
def Fam (S : ℕ → Set α) (Q : St → (α → ℝ) → ℝ) := (∀ s, Law (S s.1) (Q s)) ∧ ∀ f, Measurable (Q · f)
theorem Fam.meas {S Q} (h : Fam S Q) {f : St → α → ℝ} (m : ∀ a, Measurable (f · a)) : Measurable fun s => Q s (f s) :=
  measurable_from_prod_countable_right fun b => by
    --> ⊢ Measurable fun y => Q (b, y) (f (b, y))
    rw [funext fun y => (h.1 (b, y)).rep (h.1 (b, 0)).1.coe_toFinset.ge (f (b, y))]
    --> ⊢ Measurable fun y => ∑ a ∈ ⋯.toFinset, f (b, y) a * Q (b, y) fun x => ind (x = a)
    exact Finset.measurable_sum _ fun a _ => ((m a).mul (h.2 _)).comp measurable_prodMk_left

structure Mdl (κ : Type) where
  u : ℕ → ℝ
  m : ℕ → ℕ
  C : ℕ → ℕ → κ → ℝ
  pos : ∀ l, NeZero (m l)
attribute [instance] Mdl.pos
namespace Mdl
variable (M : Mdl κ) (r l : ℕ) (s : St)
def sz := ∏ j ∈ range l, M.m j
theorem sz_pos : 0 < M.sz l := prod_pos fun _ _ => NeZero.pos _
instance : NeZero (M.sz l) := .of_pos (M.sz_pos l)
@[simp] theorem sz_zero : M.sz 0 = 1 := rfl
theorem sz_succ : M.sz (l + 1) = M.sz l * M.m l := prod_range_succ ..
def nx (ω : Fin (M.m l) × (κ → ℝ)) : St := (s.1 * M.m l + ω.1, fun x => s.2 x + M.C l x ⬝ᵥ ω.2)
@[fun_prop] theorem meas_nx : Measurable fun q : _ × _ => M.nx l q.1 q.2 := by unfold nx; /-> ⊢ Measurable fun q => (q.1.1 * M.m l + ↑q.2.1, fun x => q.1.2 x + M.C l x ⬝ᵥ q.2.2) -/ fun_prop
def F : ℕ → St → ℝ
  | 0, s => s.2 s.1
  | l + 1, s => ce (M.u l) fun ω => F l (M.nx l s ω)
@[fun_prop] theorem meas_F : Measurable (M.F l) := by
  induction l with | zero => exact measurable_from_prod_countable_right measurable_pi_apply | succ l ih =>
  --> ih : Measurable (M.F l)  ⊢ Measurable (M.F (l + 1))
  change Measurable fun _ => ite ..
  --> ⊢ Measurable fun x => if M.u l = 0 then ∫ (ω : Fin (M.m l) × (κ → ℝ)), (fun ω => M.F l (M.nx l x ω)) ω ∂bm (Fin (M.m l)) κ else log (↑(Fintype.card (Fin (M.m l))) * ∫ (ω : Fin (M.m l) × (κ → ℝ)), rexp (M.u l * (fun ω => M.F l (M.nx l x ω)) ω) ∂bm (Fin (M.m l)) κ) / M.u l
  split <;> fun_prop
theorem lg_F {E : Type} [NormedAddCommGroup E] (b) {y : E → ℕ → ℝ} (h : ∀ x, LG (y · x)) : LG fun p => M.F l (b, y p) := by
  induction l generalizing E b with | zero => exact h b | succ l ih =>
  --> ih : ∀ {E : Type} [inst : NormedAddCommGroup E] (b : ℕ) {y : E → ℕ → ℝ}, (∀ (x : ℕ), LG fun x_1 => y x_1 x) → LG fun p => M.F l (b, y p)
  --> ⊢ LG fun p => M.F (l + 1) (b, y p)
  refine lg_ce _ (by fun_prop) fun c => ih (b * M.m l + c) fun x => .add ((h x).imp fun a h => ⟨h.1, fun p => ?_⟩)
    ((lg_lin (dotProductBilin ℝ ℝ (M.C l x))).imp fun a h => ⟨h.1, fun p => ?_⟩)
  --> c : Fin (M.m l);  x : ℕ;  a : ℝ;  h : a ≥ 0 ∧ ∀ (p : E), |(fun x_1 => y x_1 x) p| ≤ a * (1 + ‖p‖)
  --> p : E × (κ → ℝ)  ⊢ |(fun x_1 => (b, y x_1.1).2 x) p| ≤ a * (1 + ‖p‖)
  all_goals have := h.1; apply (h.2 _).trans; gcongr
  --> this : a ≥ 0  ⊢ ‖p.1‖ ≤ ‖p‖
  exacts [norm_fst_le p, norm_snd_le p]
abbrev ν := tl (M.u l) fun ω => M.F l (M.nx l s ω)
theorem lg_nx (c) : LG fun g => M.F l (M.nx l s (c, g)) := M.lg_F l (s.1 * M.m l + c) fun x => (lg_const _).add (lg_lin (dotProductBilin ℝ ℝ (M.C l x)))
theorem int_exp : Integrable (fun ω => exp (M.u l * M.F l (M.nx l s ω))) (bm _ κ) := int_bm (by fun_prop) fun _ => ((M.lg_nx ..).mul _).exp.int (by fun_prop)
instance : Prob (M.ν l s) := isProbabilityMeasure_tilted (M.int_exp l s)

theorem fam_bd {S} {Q : St → (α → ℝ) → ℝ} (h : Fam S Q) (f) : ∃ c, ∀ ω, |Q (M.nx l s ω) f| ≤ c :=
  ((Set.finite_iUnion fun c => (h.1 (M.nx l s (c, 0))).1).image (|f ·|)).bddAbove.imp fun _ k ω =>
    have (a x : _) := abs_le.1 (k ⟨a, Set.mem_iUnion.2 ⟨ω.1, x⟩, rfl⟩)
    abs_le.2 ⟨(h.1 _).ge (this · · |>.1), (h.1 _).le (this · · |>.2)⟩
theorem fam_int {S} {Q : St → (α → ℝ) → ℝ} (h : Fam S Q) (f) : Integrable (fun ω => Q (M.nx l s ω) f) (M.ν l s) :=
  (M.fam_bd l s h f).elim fun c b => have := h.2 f; bdd_int c b
theorem fam_step {S S' : ℕ → Set α} {Q} (h : Fam S Q) (f : ∀ b, (S' b).Finite) (k : ∀ b, ∀ c < M.m l, S (b * M.m l + c) ⊆ S' b) :
    Fam S' fun s f => ∫ ω, Q (M.nx l s ω) f ∂M.ν l s := by
  refine ⟨fun s => ?_, fun f => by have := h.2 f; simp only [int_tl]; /-> f : α → ℝ;  this : Measurable fun x => Q x f  ⊢ Measurable fun x => (∫ (ω : Fin (M.m l) × (κ → ℝ)), rexp (M.u l * M.F l (M.nx l x ω)) * Q (M.nx l x ω) f ∂bm (Fin (M.m l)) κ) / ∫ (ω : Fin (M.m l) × (κ → ℝ)), rexp (M.u l * M.F l (M.nx l x ω)) ∂bm (Fin (M.m l)) κ -/ fun_prop⟩
  --> s : St  ⊢ Law (S' s.1) ((fun s f => ∫ (ω : Fin (M.m l) × (κ → ℝ)), Q (M.nx l s ω) f ∂M.ν l s) s)
  have := M.fam_int l s h
  --> this : ∀ (f : α → ℝ), Integrable (fun ω => Q (M.nx l s ω) f) (M.ν l s)
  exact ⟨f _, by simp [(h.1 _).add, integral_add, this], by simp [(h.1 _).mul, integral_const_mul],
    fun x => (integral_mono (this _) (integrable_const _) fun ω => (h.1 _).le fun a y => x a (k _ _ ω.1.2 y)).trans (by simp)⟩

def μ : ℕ → St → (ℕ → ℝ) → ℝ
  | 0, s, f => f s.1
  | l + 1, s, f => ∫ ω, μ l (M.nx l s ω) f ∂M.ν l s
def Q : ℕ → St → (ℕ × ℕ → ℝ) → ℝ
  | 0, s, f => f (s.1, s.1)
  | l + 1, s, f => ∫ ω, if r = l then M.μ l (M.nx l s ω) fun x => M.μ l (M.nx l s ω) fun y => f (x, y) else Q l (M.nx l s ω) f ∂M.ν l s
def Q' (f : ℕ × ℕ → ℝ) := if r = l then M.μ l s fun x => M.μ l s fun y => f (x, y) else M.Q r l s f
theorem Q_succ (f) : M.Q r (l + 1) s f = ∫ ω, M.Q' r l (M.nx l s ω) f ∂M.ν l s := rfl
def blk (b : ℕ) := {x | x / M.sz l = b}
def blk2 (b : ℕ) := M.blk l b ×ˢ M.blk l b ∩ {a | a.1 / M.sz r = a.2 / M.sz r}
theorem blk_fin (b) : (M.blk l b).Finite := (Set.finite_Iio (M.sz l * (b + 1))).subset fun x h => h ▸ Nat.lt_mul_div_succ x (M.sz_pos l)
theorem blk2_fin (b) : (M.blk2 r l b).Finite := ((M.blk_fin ..).prod (M.blk_fin ..)).inter_of_left _
theorem blk_sub (b c) (h : c < M.m l) : M.blk l (b * M.m l + c) ⊆ M.blk (l + 1) b := by simp +contextual [blk, sz_succ, ← Nat.div_div_eq_div_mul, div_lo h]
theorem fam_μ : Fam (M.blk l) (M.μ l) := by
  induction l with
  --> ⊢ Fam (M.blk 0) (M.μ 0)
  | zero => exact ⟨fun s => ⟨M.blk_fin .., by simp [μ], by simp [μ], by simp [μ, blk]⟩, fun f => (measurable_from_nat (f := f)).comp measurable_fst⟩
  --> ih : Fam (M.blk l) (M.μ l)  ⊢ Fam (M.blk (l + 1)) (M.μ (l + 1))
  | succ l ih => exact M.fam_step l ih (M.blk_fin _) (M.blk_sub l)
theorem fam_Q : Fam (M.blk2 r l) (M.Q r l) ∧ Fam (M.blk2 r l) (M.Q' r l) := by
  have k (l : _) (h : Fam (M.blk2 r l) (M.Q r l)) : Fam (M.blk2 r l) (M.Q' r l) := by
    have m := M.fam_μ l
    --> m : Fam (M.blk l) (M.μ l)
    unfold Q'; split; swap; /-> h✝ : ¬r = l  ⊢ Fam (M.blk2 r l) fun s f => M.Q r l s f -/ exact h
    --> h✝ : r = l  ⊢ Fam (M.blk2 r l) fun s f => M.μ l s fun x => M.μ l s fun y => f (x, y)
    subst r
    --> h : Fam (M.blk2 l l) (M.Q l l)
    --> ⊢ Fam (M.blk2 l l) fun s f => M.μ l s fun x => M.μ l s fun y => f (x, y)
    exact ⟨fun s => ((m.1 s).prod (m.1 s)).up (fun a h => ⟨h, h.1.trans h.2.symm⟩) (M.blk2_fin ..), fun f => m.meas fun _ => m.2 _⟩
  induction l with rw [and_iff_left_of_imp (k _)]
  --> ⊢ Fam (M.blk2 r 0) (M.Q r 0)
  | zero => exact ⟨fun s => ⟨M.blk2_fin .., by simp [Q], by simp [Q], fun h => h _ (by simp [blk2, blk])⟩, fun f => (M.fam_μ 0).2 fun x => f (x, x)⟩
  --> ih : Fam (M.blk2 r l) (M.Q r l) ∧ Fam (M.blk2 r l) (M.Q' r l)
  --> ⊢ Fam (M.blk2 r (l + 1)) (M.Q r (l + 1))
  | succ l ih => exact M.fam_step l ih.2 (M.blk2_fin _ _) fun b c h => by unfold blk2; /-> b c : ℕ;  h : c < M.m l  ⊢ M.blk l (b * M.m l + c) ×ˢ M.blk l (b * M.m l + c) ∩ {a | a.1 / M.sz r = a.2 / M.sz r} ⊆ M.blk (l + 1) b ×ˢ M.blk (l + 1) b ∩ {a | a.1 / M.sz r = a.2 / M.sz r} -/ grw [M.blk_sub l b c h]
theorem marg (f : ℕ → ℝ) : M.Q r l s (f ·.1) = M.μ l s f ∧ M.Q r l s (f ·.2) = M.μ l s f := by
  induction l generalizing s with | zero => simp [Q, μ] | succ l ih => simp [Q, μ, ih, ((M.fam_μ l).1 _).const]
theorem diag (f) : M.Q 0 l s f = M.μ l s fun x => f (x, x) :=
  .trans (((M.fam_Q 0 l).1.1 s).congr (by simp +contextual [blk2])) (M.marg 0 ..).1

def w : ℕ → ℝ | 0 => M.u 0 | r + 1 => M.u (r + 1) - M.u r
theorem sum_w : ∑ r ∈ range (l + 1), M.w r = M.u l := by simp [sum_range_succ', w, -sum_sub_distrib, sum_range_sub]
end Mdl

end T
end
end

section -- U.Tab


/-! The cascade that the data describes. -/
hdr
open Chance Numerics
def uu (l : ℕ) : ℝ := LU l / 16
def Sp (l x : ℕ) (z : ℕ → ℝ) := (∑ t ∈ range 3, BW l x t * z (min (BI l x + t) (LN l - 1))) / (4 ^ l : ℕ)
def rw' (l c i : ℕ) := LO l + (c * LN l + i)
def Ex (l x : ℕ) (f : ℕ → ℝ) := Sp l x fun i => f (rw' l (x / SZ l % LM l) i)
def TR (z : ℕ → ℝ) (p : ℕ) := z (p / 4) * (1 - (p % 4 : ℕ) / 4) + z ((p + 3) / 4) * ((p % 4 : ℕ) / 4)
def cc (a : ℕ) (k : Fin 256) := CC a k
instance {l} : NeZero (LM l) := ⟨by simp [LM]⟩
abbrev MD : Mdl (Fin 256) := ⟨uu, LM, fun l x k => Ex l x (cc · k), fun _ => inferInstance⟩
theorem GA_eq (a b) : GA a b = cc a ⬝ᵥ cc b := by
  simp only [dotProduct, cc]; rw [← sum_range fun k => CC a k * CC b k, GA]; generalize CC b = f
  --> f : ℕ → ℝ
  --> ⊢ ∑ e_4 ∈ range (ptr (a + 1) - ptr a), ∑ u_5 ∈ range 4, ↑(ent ((ptr a + e_4) * 4 + u_5) / 256) * (-1) ^ u_5 / 16384 * f (ent ((ptr a + e_4) * 4 + u_5) % 256) = ∑ i ∈ range 256, CC a i * f i
  simp [CC, sum_mul, sum_comm (s := range 256), Nat.mod_lt]
theorem Ex_dot (l x g) : MD.C l x ⬝ᵥ g = Ex l x (cc · ⬝ᵥ g) := by
  simp only [Ex, Sp, dotProduct, sum_div, sum_mul, mul_sum]; rw [sum_comm]; congr! 2; /-> a✝¹ : x✝¹ ∈ range 3;  x✝ : Fin 256;  a✝ : x✝ ∈ univ  ⊢ ↑(BW l x x✝¹) * cc (rw' l (x / SZ l % LM l) (min (BI l x + x✝¹) (LN l - 1))) x✝ / ↑(4 ^ l) * g x✝ = ↑(BW l x x✝¹) * (cc (rw' l (x / SZ l % LM l) (min (BI l x + x✝¹) (LN l - 1))) x✝ * g x✝) / ↑(4 ^ l) -/ ring
theorem cov_eq (l x y) : cov l x y = MD.C l x ⬝ᵥ MD.C l y := by
  have (a : _) : cc a ⬝ᵥ MD.C l y = Ex l y (GA a) := by rw [dotProduct_comm, Ex_dot]; /-> ⊢ (Ex l y fun x => cc x ⬝ᵥ cc a) = Ex l y (GA a) -/ simp only [funext (GA_eq a), dotProduct_comm]
  simp only [Ex_dot l x, this]; /-> ⊢ cov l x y = Ex l x fun x => Ex l y (GA x) -/ rfl
def lam (l x : ℕ) := ∑ j ∈ range l, Ex j x (DR j)
def Rep (l : ℕ) (s : St) (f : ℕ → ℝ) := ∀ x ∈ MD.blk l s.1, s.2 x = f x + lam l x
def nz (l) (v : ℕ → ℝ) (ω : Fin (LM l) × (Fin 256 → ℝ)) (i) := v (rw' l ω.1 i) + DR l (rw' l ω.1 i) + cc (rw' l ω.1 i) ⬝ᵥ ω.2
theorem Rep.step {l s v} (h : Rep (l + 1) s (Ex l · v)) (ω) : Rep l (MD.nx l s ω) (Sp l · (nz l v ω)) := fun x e => by
  --> ⊢ (MD.nx l s ω).2 x = (fun x => Sp l x (nz l v ω)) x + lam l x
  simp only [Mdl.nx]; rw [h x (MD.blk_sub _ _ _ ω.1.2 e), Ex_dot, lam, sum_range_succ, ← lam]
  --> ⊢ ((fun x => Ex l x v) x + (lam l x + Ex l x (DR l)) + Ex l x fun x => cc x ⬝ᵥ ω.2) = Sp l x (nz l v ω) + lam l x
  simp only [Ex, show x / SZ l = _ from e, Mdl.nx, mod_lo ω.1.2, Sp, nz, mul_add, sum_add_distrib]; ring

def SE (u : ℝ) (n : ℕ) (z : ℕ → ℝ) := ∑ i ∈ range n, exp (u * z i)
def ls (u n z) := log (SE u n z) / u
theorem SE_pos {n} (h : 0 < n) (u z) : 0 < SE u n z := sum_pos (fun _ _ => exp_pos _) (by simp; /-> ⊢ ¬n = 0 -/ omega)
theorem exp_ls {u n} (h : 0 < n) (k : 0 < u) (z) : exp (u * ls u n z) = SE u n z := by rw [ls, mul_div_cancel₀ _ k.ne', exp_log (SE_pos h ..)]
def ww (l) (v : ℕ → ℝ) (o) := v (LO l + o) + HR (LO l + o)
def MV (e : Draw) (a : ℕ) := ∑ j ∈ range (ptr (a + 1) - ptr a),
  let x u := ent ((ptr a + j) * 4 + u); let g u := gau e (x u % 256); x 0 / 256 * g 0 + x 1 / 256 * (2^^44 - g 1) + x 2 / 256 * g 2 + x 3 / 256 * (2^^44 - g 3)
theorem rel_err {x E : ℕ} {s k : ℝ} (e : 8 ≤ E) (p : 2 ≤ k) (h : |x - s| ≤ s / (E + 2) + k) : |x - s| ≤ (x / E : ℕ) + 2 * k := by
  suffices s / (E + 2) ≤ x / E + k / 2 by abl [this, h, p, fl x E]
  obtain ⟨t, rfl⟩ : (E + 2 : ℝ) ∣ s := (Ne.isUnit (by positivity)).dvd
  --> ⊢ (↑E + 2) * t / (↑E + 2) ≤ ↑x / ↑E + k / 2
  rw [mul_div_cancel_left₀ _ (by positivity)] at h ⊢
  --> h : |↑x - (↑E + 2) * t| ≤ t + k  ⊢ t ≤ ↑x / ↑E + k / 2
  field_simp; rcases le_total t 0 with q | q; /-> q : t ≤ 0  ⊢ t * ↑E * 2 ≤ ↑x * 2 + ↑E * k -/ nlinarith [cn E, cn x]
  --> q : 0 ≤ t  ⊢ t * ↑E * 2 ≤ ↑x * 2 + ↑E * k
  abl [q, h, p, mul_le_mul_of_nonneg_right (cl e) (zero_le_two.trans p)]

variable (hF : Facts) {l : ℕ}
include hF
theorem LN_ok (l) (h : l < NL + 1 := by omega) : 0 < LN l ∧ LN l ≤ 256 ∧ 0 < LM l * LN l ∧ LM l * LN l ≤ 512 :=
  have h := hF.2.2.2.1 l h; ⟨h.1, h.2.1, mul_pos (NeZero.pos _) h.1, h.2.2.1⟩
theorem uu_pos (l) (h : l < NL := by omega) : 0 < uu l := by simpa [uu] using (hF.2.2.1 l h).1

theorem form_eq (h : l < NL + 1) (x y) : form l x (BI l x) (BW l x 0) (BW l x 1) (BW l x 2) y (BI l y) (BW l y 0) (BW l y 1) (BW l y 2) = cov l x y := by
  have n := (LN_ok hF l).1
  --> n : 0 < LN l
  have b (x i : _) := lt_mul_lo ((x / SZ l).mod_lt (NeZero.pos (LM l))) (om min i (LN l - 1) < LN l)
  --> b : ∀ (x i : ℕ), x / SZ l % LM l * LN l + min i (LN l - 1) < LM l * LN l
  have e (x i y j : _) := (hF.2.2.2.2.1 l h _ (b x i)).2.2.1 _ (b y j)
  --> e : ∀ (x i y j : ℕ), ↑(GI ((LO l + (x / SZ l % LM l * LN l + min i (LN l - 1))) * 512 + (LO l + (y / SZ l % LM l * LN l + min j (LN l - 1))))) = 268435456 * (GA (LO l + (x / SZ l % LM l * LN l + min i (LN l - 1))) (LO l + (y / SZ l % LM l * LN l + min j (LN l - 1))) + 2)
  simp only [form, cov, blk, rix, sum_range_succ, sum_range_zero]; push_cast only [Nat.cast_add, Nat.cast_mul, e, ite_self]; push_cast; ring

theorem Sp_succ (h : l < NL) (x z) : Sp (l + 1) x z = Ex l x fun a => TR z (PO a) := by
  obtain ⟨-, -, a, b, -⟩ := hF.2.2.1 l h
  --> a : ∀ o < LM l * LN l, PO (LO l + o) + 4 ≤ 4 * LN (l + 1) ∧ HW (LO l + o) ≤ 562949953421312 + 281474976710656 / LU l
  --> b : ∀ c < LM l, ∀ i < LN l, ∀ j < LN l, PO (LO l + (c * LN l + i)) / 4 * 4 ≤ PO (LO l + (c * LN l + j)) ∧ PO (LO l + (c * LN l + j)) ≤ PO (LO l + (c * LN l + i)) / 4 * 4 + 8 ∨ j < i ∨ i + 2 < j
  have n := (LN_ok hF l).1
  --> n : 0 < LN l
  have c := (x / SZ l).mod_lt (NeZero.pos (LM l))
  --> c : x / SZ l % LM l < LM l
  simp only [Ex, Sp, BW.eq_1 (l + 1), BI.eq_1 (l + 1), l.succ_ne_zero, if_false, Nat.add_one_sub_one, rix, blk, rw']
  push_cast [sum_mul]; rw [sum_comm, sum_div, sum_div]; scongr s hs
  --> s : ℕ;  hs : s ∈ range 3
  --> ⊢ (∑ x_1 ∈ range 3, ↑(BW l x s) * ↑(hat (PO (LO l + (x / SZ l % LM l * LN l + min (BI l x + s) (LN l - 1)))) (PO (LO l + (x / SZ l % LM l * LN l + min (BI l x) (LN l - 1))) / 4 + x_1)) * z (min (PO (LO l + (x / SZ l % LM l * LN l + min (BI l x) (LN l - 1))) / 4 + x_1) (LN (l + 1) - 1))) / 4 ^ (l + 1) = ↑(BW l x s) * TR z (PO (LO l + (x / SZ l % LM l * LN l + min (BI l x + s) (LN l - 1)))) / 4 ^ l
  replace a := (a _ (lt_mul_lo c (om min (BI l x + s) (LN l - 1) < LN l))).1
  --> a : PO (LO l + (x / SZ l % LM l * LN l + min (BI l x + s) (LN l - 1))) + 4 ≤ 4 * LN (l + 1)
  replace b := (b _ c (min (BI l x) (LN l - 1)) (by omega) (min (BI l x + s) (LN l - 1)) (by omega)).resolve_right (by rw [mem_range] at hs; /-> hs : s < 3  ⊢ ¬(min (BI l x + s) (LN l - 1) < min (BI l x) (LN l - 1) ∨ min (BI l x) (LN l - 1) + 2 < min (BI l x + s) (LN l - 1)) -/ omega)
  --> b : PO (LO l + (x / SZ l % LM l * LN l + min (BI l x) (LN l - 1))) / 4 * 4 ≤ PO (LO l + (x / SZ l % LM l * LN l + min (BI l x + s) (LN l - 1))) ∧ PO (LO l + (x / SZ l % LM l * LN l + min (BI l x + s) (LN l - 1))) ≤ PO (LO l + (x / SZ l % LM l * LN l + min (BI l x) (LN l - 1))) / 4 * 4 + 8
  generalize PO _ / 4 = B at b ⊢
  --> B : ℕ;  b : B * 4 ≤ … ∧ … ≤ B * 4 + 8
  --> ⊢ (∑ x_1 ∈ range 3, ↑(BW l x s) * ↑(hat … (B + x_1)) * z (min (B + x_1) (LN (l + 1) - 1))) / 4 ^ (l + 1) = …
  obtain ⟨d, e⟩ := exists_add_of_le b.1
  --> d : ℕ;  e : PO (LO l + (x / SZ l % LM l * LN l + min (BI l x + s) (LN l - 1))) = B * 4 + d
  rw [e] at a b ⊢
  --> b : B * 4 ≤ B * 4 + d ∧ B * 4 + d ≤ B * 4 + 8;  a : B * 4 + d + 4 ≤ 4 * LN (l + 1)
  --> ⊢ (∑ x_1 ∈ range 3, ↑(BW l x s) * ↑(hat (B * 4 + d) (B + x_1)) * z (min (B + x_1) (LN (l + 1) - 1))) / 4 ^ (l + 1) = ↑(BW l x s) * TR z (B * 4 + d) / 4 ^ l
  simp only [fun t => show hat (B * 4 + d) (B + t) = hat d t by unfold hat; omega, TR, om (B * 4 + d) % 4 = d % 4,
    om (B * 4 + d) / 4 = min (B + d / 4) (LN (l + 1) - 1), om (B * 4 + d + 3) / 4 = min (B + (d + 3) / 4) (LN (l + 1) - 1)]
  --> ⊢ (∑ x_1 ∈ range 3, ↑(BW l x s) * ↑(hat d x_1) * z (min (B + x_1) (LN (l + 1) - 1))) / 4 ^ (l + 1) = ↑(BW l x s) * (z (min (B + d / 4) (LN (l + 1) - 1)) * (1 - ↑(d % 4) / 4) + z (min (B + (d + 3) / 4) (LN (l + 1) - 1)) * (↑(d % 4) / 4)) / 4 ^ l
  have := om d ≤ 8
  --> this : d ≤ 8
  interval_cases d <;> simp [sum_range_succ, hat] <;> ring

theorem Sp_const (h : l < NL + 1) (x c) : Sp l x (fun _ => c) = c := by
  induction l with | zero => simp [Sp, BW, sum_range_succ] | succ l ih => simpa [Sp_succ hF (om l < NL), Ex, TR, ← mul_add] using ih (by omega)
theorem law_Sp (h : l < NL + 1) (x) : Law (Set.Iio 3) fun f => (∑ t ∈ range 3, BW l x t * f t) / (4 ^ l : ℕ) :=
  ⟨Set.finite_Iio 3, by simp [mul_add, sum_add_distrib, add_div], by simp [mul_div, mul_sum, mul_left_comm], fun {f c} k => by
    --> ⊢ (∑ t ∈ range 3, ↑(BW l x t) * f t) / ↑(4 ^ l) ≤ c
    rw [← Sp_const hF h x c, Sp]; gcongr; /-> t : ℕ;  a✝ : t ∈ range 3  ⊢ f t ≤ c -/ exact k _ (mem_range.1 ‹_›)⟩
theorem lin_le (x) : lin x ≤ LMAX := sum_le_sum fun l h => by
  --> ⊢ ↑(ctl l x) / 8388608 - (∑ t_8 ∈ range 3, ↑(BW l x t_8) * DR l (rix l x (BI l x + t_8))) / ↑(4 ^ l) - ↑(LU l) / 32 * cov l x x ≤ LX l
  rw [mem_range] at h
  --> h : l < NL + 1
  have : RM l / 2^^23 - LX l ≤ Ex l x (DR l) := (Sp_const hF h x _).ge.trans <| by
    --> ⊢ (Sp l x fun x => ↑(RM l) / 8388608 - LX l) ≤ Ex l x (DR l)
    have n := (LN_ok hF l).1
    --> n : 0 < LN l
    unfold Ex Sp; gcongr; /-> t : ℕ;  a✝ : t ∈ range 3  ⊢ (fun x => ↑(RM l) / 8388608 - LX l) (min (BI l x + t) (LN l - 1)) ≤ (fun i => DR l (rw' l (x / SZ l % LM l) i)) (min (BI l x + t) (LN l - 1)) -/ exact hF.2.2.2.2.2.1.1 l h _ (lt_mul_lo (Nat.mod_lt _ (NeZero.pos _)) (by omega))
  refine (sub_le_self _ (mul_nonneg (by positivity) (cov_eq .. ▸ dot_self _))).trans ?_
  --> ⊢ ↑(ctl l x) / 8388608 - (∑ t_8 ∈ range 3, ↑(BW l x t_8) * DR l (rix l x (BI l x + t_8))) / ↑(4 ^ l) ≤ LX l
  change _ - Ex l x (DR l) ≤ _; /-> ⊢ ↑(ctl l x) / 8388608 - Ex l x (DR l) ≤ LX l -/ abl [this, cl (show ctl l x ≤ _ from min_le_left ..)]

theorem anneal (h : l + 1 < NL) (z) : ls (uu l) (LM l * LN l) (ww l fun a => TR z (PO a)) ≤ ls (uu (l + 1)) (LN (l + 1)) z := by
  have u := uu_pos hF l; have v := uu_pos hF _ h; have n := (LN_ok hF (l + 1)).1
  --> u : 0 < uu l;  v : 0 < uu (l + 1);  n : 0 < LN (l + 1)
  have d := hF.2.2.2.2.2.2.1 l (by omega)
  --> d : ∀ k < 256, DA l 0 255 0 ≤ DP l 0 255 ∧ DP l (LN (l + 1) - 1) k ≤ 1 ∧ ∀ i < LN (l + 1) - 1, ∀ j < 256, DC l j * DP l i k + ∑ t ∈ range 4, DA l (i + 1) j t * DB l k t ≤ DP l (i + 1) j
  let S i := ls (uu (l + 1)) (i + 1) z
  suffices ∀ i < LN (l + 1), ∃ k < 256, z i ≤ S i + lgq l k ∧
      ∑ o ∈ range (LM l * LN l), (if PO (LO l + o) ≤ 4 * i then exp (uu l * (ww l (fun a => TR z (PO a)) o - S i)) else 0) ≤ DP l i k by
    --> this : ∀ i < LN (l + 1), ∃ k < 256, z i ≤ S i + lgq l k ∧ (∑ o ∈ range (LM l * LN l), if PO (LO l + o) ≤ 4 * i then rexp (uu l * (ww l (fun a => TR z (PO a)) o - S i)) else 0) ≤ DP l i k
    obtain ⟨k, a, -, b⟩ := this (LN (l + 1) - 1) (by omega)
    --> k : ℕ;  a : k < 256
    --> b : (∑ o ∈ range (LM l * LN l), if PO (LO l + o) ≤ 4 * (LN (l + 1) - 1) then rexp (uu l * (ww l (fun a => TR z (PO a)) o - S (LN (l + 1) - 1))) else 0) ≤ DP l (LN (l + 1) - 1) k
    grw [(d k a).2.1, sum_ite_of_true fun o x => by have := (hF.2.2.1 l (by omega)).2.2.1 o (mem_range.1 x) |>.1; omega] at b
    --> b : ∑ x ∈ range (LM l * LN l), rexp (uu l * (ww l (fun a => TR z (PO a)) x - S (LN (l + 1) - 1))) ≤ 1
    rw [← mul_le_mul_iff_right₀ u, ← exp_le_exp, exp_ls (LN_ok hF l).2.2.1 u, ← div_le_one (exp_pos _), SE]
    --> ⊢ (∑ i ∈ range (LM l * LN l), rexp (uu l * ww l (fun a => TR z (PO a)) i)) / rexp (uu l * ls (uu (l + 1)) (LN (l + 1)) z) ≤ 1
    simpa only [mul_sub, exp_sub, sum_div, S, Nat.sub_add_cancel n] using b
  intro i hi
  --> i : ℕ;  hi : i < LN (l + 1)
  induction i with
  | zero =>
    --> hi : 0 < LN (l + 1)
    --> ⊢ ∃ k < 256, z 0 ≤ S 0 + lgq l k ∧ (∑ o ∈ range (LM l * LN l), if PO (LO l + o) ≤ 4 * 0 then rexp (uu l * (ww l (fun a => TR z (PO a)) o - S 0)) else 0) ≤ DP l 0 k
    have : S 0 = z 0 := by simp [S, ls, SE, v.ne']
    exact ⟨255, by simp, by simp [this, lgq], Eq.trans_le (by simp +contextual [DA, DH, this, lgq, ww, TR, uu]) (d 0 (by simp)).1⟩
  | succ i ih =>
  --> ih : i < LN (l + 1) → ∃ k < 256, z i ≤ S i + lgq l k ∧ (∑ o ∈ range (LM l * LN l), if PO (LO l + o) ≤ 4 * i then rexp (uu l * (ww l (fun a => TR z (PO a)) o - S i)) else 0) ≤ DP l i k
  --> hi : i + 1 < LN (l + 1)
  --> ⊢ ∃ k < 256, z (i + 1) ≤ S (i + 1) + lgq l k ∧ (∑ o ∈ range (LM l * LN l), if PO (LO l + o) ≤ 4 * (i + 1) then rexp (uu l * (ww l (fun a => TR z (PO a)) o - S (i + 1))) else 0) ≤ DP l (i + 1) k
  obtain ⟨k, a, b, c⟩ := ih (by omega)
  --> k : ℕ;  a : k < 256;  b : z i ≤ S i + lgq l k
  --> c : (∑ o ∈ range (LM l * LN l), if PO (LO l + o) ≤ 4 * i then rexp (uu l * (ww l (fun a => TR z (PO a)) o - S i)) else 0) ≤ DP l i k
  obtain ⟨j, x, y, w⟩ : ∃ j < 256, z (i + 1) - S (i + 1) ≤ lgq l j ∧ S i - S (i + 1) ≤ lgp l j := by
    simp (disch := positivity) only [ lgq, lgp, ← uu.eq_1, le_div_iff₀' v, le_log_iff_exp_le, mul_sub, exp_sub, S, exp_ls]
    --> ⊢ ∃ j < 256, rexp (uu (l + 1) * z (i + 1)) / SE (uu (l + 1)) (i + 1 + 1) z ≤ (↑(j + 1) / 256) ^ 2 ∧ uu (l + 1) * ls (uu (l + 1)) (i + 1) z - uu (l + 1) * ls (uu (l + 1)) (i + 1 + 1) z ≤ log (1 - (↑j / 256) ^ 2)
    rw [SE, sum_range_succ, ← SE]
    --> ⊢ ∃ j < 256, rexp (uu (l + 1) * z (i + 1)) / (SE (uu (l + 1)) (i + 1) z + rexp (uu (l + 1) * z (i + 1))) ≤ (↑(j + 1) / 256) ^ 2 ∧ …
    have p := SE_pos i.succ_pos (uu (l + 1)) z
    --> p : 0 < SE (uu (l + 1)) i.succ z
    generalize e : exp _ / _ = q
    --> q : ℝ
    --> e : rexp (uu (l + 1) * z (i + 1)) / (SE (uu (l + 1)) (i + 1) z + rexp (uu (l + 1) * z (i + 1))) = q
    --> ⊢ ∃ j < 256, q ≤ (↑(j + 1) / 256) ^ 2 ∧ …
    have p : 0 < q ∧ q < 1 := e ▸ ⟨by positivity, (div_lt_one (by positivity)).2 (by simpa)⟩
    have a := Nat.floor_le (a := 256 * √q) (by positivity); have b := Nat.lt_floor_add_one (256 * √q)
    --> a : ↑⌊256 * √q⌋₊ ≤ 256 * √q;  b : 256 * √q < ↑⌊256 * √q⌋₊ + 1
    have c : (⌊256 * √q⌋₊ / 256 : ℝ) ^ 2 ≤ q := by grw [a]; /-> ⊢ (256 * √q / 256) ^ 2 ≤ q -/ simp [p.1.le]
    refine ⟨⌊256 * √q⌋₊, (Nat.floor_lt' (by simp)).2 (by simp [sqrt_lt', p]), (sqrt_le_iff.1 (by abl [b])).2, (le_log_iff_exp_le (by abl [c, p])).2 ?_⟩
    --> ⊢ rexp (… - …) ≤ 1 - (↑⌊256 * √q⌋₊ / 256) ^ 2
    simp (disch := positivity) only [exp_sub, exp_ls]
    --> ⊢ SE (uu (l + 1)) (i + 1) z / SE (uu (l + 1)) (i + 1 + 1) z ≤ 1 - (↑⌊256 * √q⌋₊ / 256) ^ 2
    grw [c, ← e, show SE _ (i + 1 + 1) z = SE _ (i + 1) z + _ from sum_range_succ ..]; field_simp; /-> ⊢ SE (uu (l + 1)) (i + 1) z ≤ SE (uu (l + 1)) (i + 1) z + rexp (uu (l + 1) * z (i + 1)) - rexp (uu (l + 1) * z (i + 1)) -/ simp
  refine ⟨j, x, by linarith, le_trans ?_ ((d k a).2.2 i (by omega) j x)⟩
  --> ⊢ … ≤ DC l j * DP l i k + ∑ t ∈ range 4, DA l (i + 1) j t * DB l k t
  simp only [DA, DB, DC, DH, mul_sum, sum_mul, mul_ite, mul_zero, ← exp_add, ← mul_add, ← uu.eq_1]
  --> ⊢ … ≤ rexp (uu l * lgp l j) * DP l i k + ∑ x ∈ range 4, ∑ i_1 ∈ range (LM l * LN l), (if PO (LO l + i_1) + x = 4 * (i + 1) then rexp (uu l * (↑x / 4 * lgp l j + (1 - ↑x / 4) * lgq l j + HR (LO l + i_1))) else 0) * rexp (uu l * (↑x / 4 * lgq l k))
  grw [← c, sum_comm, mul_sum, ← sum_add_distrib]; gcongr 1 with o
  --> o : ℕ;  a✝ : o ∈ range (LM l * LN l)
  --> ⊢ (if PO (LO l + o) ≤ 4 * (i + 1) then … else 0) ≤ (rexp (uu l * lgp l j) * if PO (LO l + o) ≤ 4 * i then rexp (uu l * (ww l (fun a => TR z (PO a)) o - S i)) else 0) + ∑ x ∈ range 4, (if PO (LO l + o) + x = 4 * (i + 1) then rexp (uu l * (… + HR (LO l + o))) else 0) * rexp (uu l * (↑x / 4 * lgq l k))
  simp only [ww]; generalize PO _ = p
  --> p : ℕ
  --> ⊢ (if p ≤ 4 * (i + 1) then rexp (uu l * (TR z p + HR (LO l + o) - S (i + 1))) else 0) ≤ (rexp (uu l * lgp l j) * if p ≤ 4 * i then rexp (uu l * (TR z p + HR (LO l + o) - S i)) else 0) + ∑ x ∈ range 4, (if p + x = 4 * (i + 1) then … else 0) * rexp (uu l * (↑x / 4 * lgq l k))
  split_ifs with e f; rotate_right 2; positivity; /-> e : ¬p ≤ 4 * (i + 1);  h✝ : ¬p ≤ 4 * i  ⊢ 0 ≤ rexp (uu l * lgp l j) * 0 + … -/ positivity
  --> e : p ≤ 4 * (i + 1);  f : p ≤ 4 * i  ⊢ … ≤ rexp (uu l * lgp l j) * … + …
  · refine le_add_of_le_of_nonneg ?_ (by positivity)
    --> ⊢ rexp (uu l * (TR z p + HR (LO l + o) - S (i + 1))) ≤ rexp (uu l * lgp l j) * rexp (uu l * (TR z p + HR (LO l + o) - S i))
    rw [← exp_add, ← mul_add]; gcongr 2; /-> ⊢ TR z p + HR (LO l + o) - S (i + 1) ≤ lgp l j + (TR z p + HR (LO l + o) - S i) -/ abl [w]
  --> e : p ≤ 4 * (i + 1);  f : ¬p ≤ 4 * i  ⊢ … ≤ rexp (uu l * lgp l j) * 0 + …
  refine le_add_of_nonneg_of_le (by simp) (le_trans ?_ (single_le_sum (fun _ _ => by positivity) (mem_range.2 (om 4 * i + 4 - p < 4))))
  --> ⊢ … ≤ (if p + (4 * i + 4 - p) = 4 * (i + 1) then rexp (uu l * (↑(4 * i + 4 - p) / 4 * lgp l j + (1 - ↑(4 * i + 4 - p) / 4) * lgq l j + HR (LO l + o))) else 0) * rexp (uu l * (↑(4 * i + 4 - p) / 4 * lgq l k))
  rw [if_pos (by omega), ← exp_add, ← mul_add]; gcongr 2
  --> ⊢ TR z p + HR (LO l + o) - S (i + 1) ≤ … + HR (LO l + o) + ↑(4 * i + 4 - p) / 4 * lgq l k
  obtain rfl | rfl | rfl | rfl := om p = 4 * i + 1 ∨ p = 4 * i + 2 ∨ p = 4 * i + 3 ∨ p = 4 * i + 4 <;>
    simp [TR, add_assoc, Nat.mul_add_div] <;> linarith only [b, y, w]

theorem ex_near {m W U E : ℕ} {y e : ℝ} (l : W ≤ m) (h : |U * (m - W : ℝ) + 2^^48 * y| ≤ e) (k : (e + 2^^17) * (E + 3) ≤ 2^^48) :
    |ex ((m - W) * U / 256) - 2^^52 * exp y| ≤ 2^^52 * exp y / (E + 2) + 2048 := by
  have a := ex_ok hF ((m - W) * U / 256); have b := fl ((m - W) * U) 256
  --> a : |↑(ex ((m - W) * U / 256)) - 2 ^ 52 * rexp (-(↑((m - W) * U / 256) / 2 ^ 40))| ≤ 2 ^ 20 * rexp (-(↑((m - W) * U / 256) / 2 ^ 40)) + 2 ^ 11
  --> b : |↑((m - W) * U / 256) - ↑((m - W) * U) / ↑256| ≤ 1
  push_cast [l] at b
  --> b : |↑((m - W) * U / 256) - (↑m - ↑W) * ↑U / 256| ≤ 1
  generalize hx : -(_ / 2 ^ 40 : ℝ) = x at a
  --> x : ℝ;  hx : -(↑((m - W) * U / 256) / 2 ^ 40) = x
  --> a : |↑(ex ((m - W) * U / 256)) - 2 ^ 52 * rexp x| ≤ 2 ^ 20 * rexp x + 2 ^ 11
  have d := mul_le_mul_of_nonneg_right (show |x - y| ≤ (e + 256) / 2^^48 by abl [b, h, hx]) (cn (E + 3))
  --> d : |x - y| * ↑(E + 3) ≤ (e + 256) / 281474976710656 * ↑(E + 3)
  have t (x y : ℝ) : (1 - |x - y|) * exp x ≤ exp y := by grw [← le_abs_self, one_sub_le_exp_neg, ← exp_add]; /-> ⊢ rexp (-(x - y) + x) ≤ rexp y -/ simp
  have u := t x y; have v := t y x; rw [abs_sub_comm] at v
  --> u : (1 - |x - y|) * rexp x ≤ rexp y;  v : (1 - |x - y|) * rexp y ≤ rexp x
  have q : (E + 2) / (E + 3) + 1 / 2^^32 ≤ 1 - |x - y| := by field_simp; /-> ⊢ (↑E + 2) * 4294967296 + (↑E + 3) ≤ (↑E + 3) * 4294967296 * (1 - |x - y|) -/ abl [d, k, cn E]
  grw [← q] at u v
  --> u : ((↑E + 2) / (↑E + 3) + 1 / 4294967296) * rexp x ≤ rexp y
  --> v : ((↑E + 2) / (↑E + 3) + 1 / 4294967296) * rexp y ≤ rexp x
  replace a := am a (an (E + 2) le_rfl)
  --> a : |(↑(ex ((m - W) * U / 256)) - 2 ^ 52 * rexp x) * ↑(E + 2)| ≤ (2 ^ 20 * rexp x + 2 ^ 11) * ↑(E + 2)
  have p := exp_pos x; have p' := exp_pos y
  --> p : 0 < rexp x;  p' : 0 < rexp y
  clear * - a u v p p'
  rw [abs_le] at a ⊢; push_cast at a; field_simp at u v ⊢; constructor <;> nlinarith [cn E, mul_nonneg (cn E) p.le, mul_nonneg (cn E) p'.le]
def Iv (x E : ℕ) (y : ℝ) := lo x E ≤ 2^^52 * exp y ∧ 2^^52 * exp y ≤ hi x E
theorem lse_ok {f : ℕ → ℕ} {n E : ℕ} {u c} {w : ℕ → ℝ} (hn : 0 < n ∧ n ≤ 512) (e : 8 ≤ E) (p : 0 < u)
    (h : ∀ i < n, |f i - 2^^52 * exp (u * w i - c)| ≤ 2^^52 * exp (u * w i - c) / (E + 2 : ℝ) + 2048) : Iv (∑ i ∈ range n, f i) E (u * ls u n w - c) := by
  have := asub fun i x => h i (mem_range.1 x)
  --> this : |∑ i ∈ range n, ↑(f i) - ∑ i ∈ range n, 4503599627370496 * rexp (u * w i - c)| ≤ ∑ i ∈ range n, (4503599627370496 * rexp (u * w i - c) / (↑E + 2) + 2048)
  simp only [sum_add_distrib, exp_sub, ← sum_div, ← mul_sum, ← SE.eq_1, ← Nat.cast_sum] at this
  --> this : |↑(∑ x ∈ range n, f x) - 4503599627370496 * (SE u n w / rexp c)| ≤ 4503599627370496 * (SE u n w / rexp c) / (↑E + 2) + ∑ x ∈ range n, 2048
  generalize ∑ i ∈ _, f i = x at this ⊢
  --> x : ℕ;  this : |↑x - …| ≤ …  ⊢ Iv x E (u * ls u n w - c)
  rw [sum_const, card_range, nsmul_eq_mul] at this
  --> this : |↑x - 4503599627370496 * (SE u n w / rexp c)| ≤ 4503599627370496 * (SE u n w / rexp c) / (↑E + 2) + ↑n * 2048
  replace := rel_err (k := 2^^20) e (by norm_num) (this.trans (by abl [cl hn.2]))
  --> this : |↑x - 4503599627370496 * (SE u n w / rexp c)| ≤ ↑(x / E) + 2 * 1048576
  rw [Iv, exp_sub, exp_ls hn.1 p]; delta lo hi; norm_num at this
  --> this : |↑x - 4503599627370496 * (SE u n w / rexp c)| ≤ ↑(x / E) + 2097152
  --> ⊢ ↑(x - (x / E + 2097152)) ≤ 4503599627370496 * (SE u n w / rexp c) ∧ 4503599627370496 * (SE u n w / rexp c) ≤ ↑(x + (x / E + 2097152))
  have s := SE_pos hn.1 u w
  --> s : 0 < SE u n w
  refine ⟨?_, by abl [this]⟩
  --> ⊢ ↑(x - (x / E + 2097152)) ≤ 4503599627370496 * (SE u n w / rexp c)
  generalize q : x / E + _ = y; replace q := cl q.le
  --> y : ℕ;  q : ↑(x / E + 2097152) ≤ ↑y  ⊢ ↑(x - y) ≤ 4503599627370496 * (SE u n w / rexp c)
  rcases le_total x y with k | k
  --> k : x ≤ y
  simp [Nat.sub_eq_zero_of_le k]; positivity; rw [Nat.cast_sub k]; simp only [mul_div] at this ⊢; /-> k : y ≤ x;  this : |↑x - 4503599627370496 * SE u n w / rexp c| ≤ ↑(x / E) + 2097152  ⊢ ↑x - ↑y ≤ 4503599627370496 * SE u n w / rexp c -/ abl [this, q]

theorem exists_noise : ∃ ξ, MP ξ law (γ (Fin 256)) ∧ ∀ l < NL + 1, ∀ e, ∑ i ∈ range (NG l), (1 - gau e i) = 0 → ∀ c : Fin (LM l), ∀ o < LN l, ∀ i < LN l, ∀ v (W : ℕ) x,
    |W - 2^^44 * ww l v (c.1 * LN l + i) - x| ≤ ER (l + 1) + 1 →
    |(W + DT (rw' l c o * 256 + i) + MV e (rw' l c i) / 1024 : ℕ) - 2^^44 * nz l v (c, ξ e + uu l • cc (rw' l c o)) i - (x + 3 * 2^^49)| ≤ ER l := by
  obtain ⟨ξ, m, h⟩ := exists_xi hF
  --> ξ : Draw → ℕ → ℝ;  m : MeasurePreserving ξ law (γ ℕ)
  --> h : ∀ (d : Draw) (j : ℕ), GOK (gau d j) (ξ d (j % 2 ^ 32))
  refine ⟨fun e k => ξ e k, (iid_inj _ Fin.val_injective).comp m, fun l hl e z c o ho i hi v W x w => ?_⟩
  --> l : ℕ;  hl : l < NL + 1;  e : Draw;  z : ∑ i ∈ range (NG l), (1 - gau e i) = 0;  c : Fin (LM l)
  --> o : ℕ;  ho : o < LN l;  i : ℕ;  hi : i < LN l;  v : ℕ → ℝ;  W : ℕ;  x : ℝ
  --> w : |↑W - 17592186044416 * ww l v (↑c * LN l + i) - x| ≤ ↑(ER (l + 1)) + 1
  --> ⊢ |… - 17592186044416 * nz l v (c, (fun e k => ξ e ↑k) e + uu l • cc (rw' l (↑c) o)) i - (x + 3 * 562949953421312)| ≤ ↑(ER l)
  have F := fun {i} h => hF.2.2.2.2.1 l hl _ (lt_mul_lo (j := i) c.2 h)
  obtain ⟨a, b, -⟩ := F hi
  --> a : 1024 * (ER (l + 1) + 3) + 3 * cabs (LO l + (↑c * LN l + i)) ≤ 1024 * ER l
  --> b : ∑ e_74 ∈ range (ptr (LO l + (↑c * LN l + i) + 1) - ptr (LO l + (↑c * LN l + i))), ∑ u_75 ∈ range 4, (ent ((ptr (LO l + (↑c * LN l + i)) + e_74) * 4 + u_75) % 256 + 1 - NG l) = 0
  have d := (F ho).2.2.2 i hi
  --> d : |↑(DT ((LO l + (↑c * LN l + o)) * 256 + i) + 8589934592 * cabs (LO l + (↑c * LN l + o) / LN l * LN l + i)) - 1688849860263936 - ↑(1099511627776 * LU l) * (GA (LO l + (↑c * LN l + o) / LN l * LN l + i) (LO l + (↑c * LN l + o)) - GA (LO l + (↑c * LN l + o) / LN l * LN l + i) (LO l + (↑c * LN l + o) / LN l * LN l + i) / 2)| ≤ 1
  simp only [div_lo ho, add_assoc, ← rw'.eq_1, ww] at a b d w
  --> a : 1024 * (ER (l + 1) + 3) + 3 * cabs (rw' l (↑c) i) ≤ 1024 * ER l
  --> b : ∑ x ∈ range (ptr (rw' l (↑c) i + 1) - ptr (rw' l (↑c) i)), ∑ x_1 ∈ range 4, (ent ((ptr (rw' l (↑c) i) + x) * 4 + x_1) % 256 + 1 - NG l) = 0
  --> d : |↑(DT (rw' l (↑c) o * 256 + i) + 8589934592 * cabs (rw' l (↑c) i)) - 1688849860263936 - ↑(1099511627776 * LU l) * (GA (rw' l (↑c) i) (rw' l (↑c) o) - GA (rw' l (↑c) i) (rw' l (↑c) i) / 2)| ≤ 1
  --> w : |↑W - 17592186044416 * (v (rw' l (↑c) i) + HR (rw' l (↑c) i)) - x| ≤ ↑(ER (l + 1)) + 1
  simp only [nz, DR, dotProduct_add, dotProduct_smul, ← GA_eq, smul_eq_mul, uu]
  --> ⊢ |… - 17592186044416 * (v (rw' l (↑c) i) + (HR (rw' l (↑c) i) - ↑(LU l) / 32 * GA (rw' l (↑c) i) (rw' l (↑c) i)) + ((cc (rw' l (↑c) i) ⬝ᵥ fun k => ξ e ↑k) + ↑(LU l) / 16 * GA (rw' l (↑c) i) (rw' l (↑c) o))) - (x + 3 * 562949953421312)| ≤ ↑(ER l)
  generalize rw' l c i = r at *
  --> r : ℕ;  a : 1024 * (ER (l + 1) + 3) + 3 * cabs r ≤ 1024 * ER l
  --> b : ∑ x ∈ range (ptr (r + 1) - ptr r), ∑ x_1 ∈ range 4, (ent ((ptr r + x) * 4 + x_1) % 256 + 1 - NG l) = 0
  --> d : |↑(DT (rw' l (↑c) o * 256 + i) + 8589934592 * cabs r) - 1688849860263936 - ↑(1099511627776 * LU l) * (GA r (rw' l (↑c) o) - GA r r / 2)| ≤ 1
  --> w : |↑W - 17592186044416 * (v r + HR r) - x| ≤ ↑(ER (l + 1)) + 1
  --> ⊢ |↑(W + DT (rw' l (↑c) o * 256 + i) + MV e r / 1024) - 17592186044416 * (v r + (HR r - ↑(LU l) / 32 * GA r r) + ((cc r ⬝ᵥ fun k => ξ e ↑k) + ↑(LU l) / 16 * GA r (rw' l (↑c) o))) - (x + 3 * 562949953421312)| ≤ ↑(ER l)
  suffices |MV e r - (2^^43 * cabs r + 2^^54 * cc r ⬝ᵥ fun k => ξ e k)| ≤ cabs r * 3 by abl [this, cl a, d, w, fl (MV e r) 1024]
  simp only [dotProduct, cc, CC, cabs, MV, Nat.cast_sum, sum_mul, mul_sum, sum_comm (s := univ), ← sum_add_distrib]
  refine asub fun j hj => ?_
  --> j : ℕ;  hj : j ∈ range (ptr (r + 1) - ptr r)  ⊢ (long)
  refine le_of_eq_of_le (congrArg (|· - _|) (by simp [sum_range_succ])) (asub (f := fun u => let x := ent ((ptr r + j) * 4 + u);
    (x / 256 * if u % 2 = 0 then gau e (x % 256) else 2^^44 - gau e (x % 256) : ℕ)) fun u hu => ?_)
  --> u : ℕ;  hu : u ∈ range 4
  --> ⊢ |(let x := ent ((ptr r + j) * 4 + u); ↑(x / 256 * if u % 2 = 0 then gau e (x % 256) else 17592186044416 - gau e (x % 256))) - (8796093022208 * ↑(ent ((ptr r + j) * 4 + u) / 256) + ∑ i, 18014398509481984 * ((if ent ((ptr r + j) * 4 + u) % 256 = ↑i then ↑(ent ((ptr r + j) * 4 + u) / 256) * (-1) ^ u / 16384 else 0) * ξ e ↑i))| ≤ ↑(ent ((ptr r + j) * 4 + u) / 256) * 3
  replace b := sum_eq_zero_iff.1 (sum_eq_zero_iff.1 b j hj) u hu
  --> b : ent ((ptr r + j) * 4 + u) % 256 + 1 - NG l = 0
  generalize ent _ = y at b ⊢
  --> y : ℕ;  b : y % 256 + 1 - NG l = 0
  --> ⊢ |(let x := y; …) - (8796093022208 * ↑(y / 256) + ∑ i, 18014398509481984 * ((if y % 256 = ↑i then ↑(y / 256) * (-1) ^ u / 16384 else 0) * ξ e ↑i))| ≤ ↑(y / 256) * 3
  have n := (LN_ok hF l).2.1
  --> n : LN l ≤ 256
  replace z := sum_eq_zero_iff.1 z (y % 256) (mem_range.2 (by omega))
  --> z : 1 - gau e (y % 256) = 0
  have := am (an (y / 256) le_rfl) (h e (y % 256) (.inl (by omega)))
  --> this : |↑(y / 256) * (↑(gau e (y % 256)) - 2 ^ 43 - 2 ^ 40 * ξ e (y % 256 % 2 ^ 32))| ≤ ↑(y / 256) * 3
  rw [om y % 256 % 2 ^ 32 = y % 256] at this
  --> this : |↑(y / 256) * (↑(gau e (y % 256)) - 2 ^ 43 - 2 ^ 40 * ξ e (y % 256))| ≤ ↑(y / 256) * 3
  rw [Fintype.sum_eq_single ⟨y % 256, by omega⟩ (by simp +contextual [Fin.ext_iff, eq_comm]), neg_one_pow_eq_pow_mod_two]
  --> ⊢ |… - (8796093022208 * ↑(y / 256) + 18014398509481984 * ((if y % 256 = ↑⟨y % 256, ⋯⟩ then ↑(y / 256) * (-1) ^ (u % 2) / 16384 else 0) * ξ e ↑⟨y % 256, ⋯⟩))| ≤ ↑(y / 256) * 3
  rcases u.mod_two_eq_zero_or_one with x | x <;> simp [x, show ∀ i, gau e i ≤ 2^^44 from gau_le hF e] <;> abl [this]

end T
end
end

section -- U.Rand

/-! Upper bounds on the mean payoff of a randomised program. -/
hdr
open Chance
def Bd (X : Draw → ℕ) (G : ℕ → ℝ) (v : ℝ) := Dis X ∧ ∫ d, G (X d) ∂law ≤ v
variable {X : Draw → ℕ} {G H : ℕ → ℝ} {v w : ℝ} {α β ι Ω : Type} [MeasurableSpace Ω] [Fintype ι]
theorem Bd.mono (h : Bd X G v) (k : H ≤ G) (l : v ≤ w) : Bd X H w := ⟨h.1, (integral_mono (h.1.map H).int (h.1.map G).int fun _ => k _).trans (h.2.trans l)⟩
theorem bd_const {n} (h : G n ≤ v) : Bd (fun _ => n) G v := ⟨dis_const _, by simpa⟩
theorem Dis.bind {f : Ω → α} {g : α → Ω → β} (h : Dis f) (k : ∀ d, Dis (g (f d))) [Nonempty Ω] : Dis fun d => g (f d) d := by
  obtain ⟨o, n, m, b, h⟩ := h
  --> o : Ω → ℕ;  n : ℕ;  m : Measurable o;  b : ∀ (d : Ω), o d < n;  h : ∀ (d e : Ω), o d = o e → f d = f e
  have (d : _) : f (invFun o (o d)) = f d := h _ _ apply_invFun_apply
  exact dis_pi (fun i => (dis_nat m b).pair (k (invFun o i))) n fun d e x => by have := x _ (b d); /-> d e : Ω;  x : ∀ i < n, (o d, g (f (invFun o i)) d) = (o e, g (f (invFun o i)) e);  this : (o d, g (f (invFun o (o d))) d) = (o e, g (f (invFun o (o d))) e)  ⊢ g (f d) d = g (f e) e -/ grind
theorem bind_le {K : Draw → Draw → ℝ} {g} (D : Dis K) (h : ∀ e, Dis (K e) ∧ ∫ d, K e d ∂law ≤ g e) (i : Integrable g law) :
    ∫ d, K (part d 0) (part d 1) ∂law ≤ ∫ e, g e ∂law := by
  have := ((D.comp measurable_fst).bind (g := fun f p => f p.2) fun p => (h p.1).1.comp measurable_snd).int (P := law.prod law)
  --> this : Integrable (fun d => K d.1 d.2) (law.prod law)
  exact (((iid_pair law zero_ne_one).comp mp_parts).int _ this.1).trans_le (int2_le this i (h · |>.2))
theorem Dis.seq {K : Draw → Draw → α} (D : Dis K) (h : ∀ e, Dis (K e)) : Dis fun d => K (Chance.part d 0) (Chance.part d 1) :=
  (D.part 0).bind (g := fun f d => f (Chance.part d 1)) fun _ => (h _).part 1
theorem Bd.bind {K : Draw → Draw → ℕ} {g} (D : Dis K) (h : ∀ e, Bd (K e) G (g e)) (i : Integrable g law) (k : ∫ e, g e ∂law ≤ v) :
    Bd (fun d => K (part d 0) (part d 1)) G v := ⟨D.seq (h · |>.1), (bind_le (D.map (G ∘ ·)) (fun e => ⟨(h e).1.map G, (h e).2⟩) i).trans k⟩

theorem count_le (n : ℕ) (a : ℝ) (h : 0 ≤ w) : ∑ x ∈ range n, ind (a ≤ x ∧ x + 1 ≤ a + w) ≤ min w (max 0 (n - a)) := by
  induction n with | zero => simpa | succ n ih => rw [sum_range_succ, ind]; push_cast; /-> ih : ∑ x ∈ range n, ind (a ≤ ↑x ∧ ↑x + 1 ≤ a + w) ≤ min w (max 0 (↑n - a))  ⊢ (… + if a ≤ ↑n ∧ ↑n + 1 ≤ a + w then 1 else 0) ≤ min w (max 0 (↑n + 1 - a)) -/ grind

theorem Bd.choice (K : ℕ → Draw → ℕ) {X : ι → _} {v : ι → ℝ} (b : ∀ i, Bd (X i) G (v i)) (g : 0 ≤ G) (z : G 0 = 0) {n} (hn : 0 < n) (a p : ι → ℝ) (hp : 0 ≤ p)
    (h : ∀ x < n, K x = 0 ∨ ∃ i, K x = X i ∧ a i ≤ x ∧ x + 1 ≤ a i + n * p i) (k : ∑ i, p i * v i ≤ w) : Bd (fun d => K (randint (part d 0) 0 n) (part d 1)) G w := by
  have v0 (i : _) := (integral_nonneg fun d => g (X i d)).trans (b i).2
  --> v0 : ∀ (i : ι), 0 ≤ v i
  have D := dis_ri 0 n
  --> D : Dis fun x => randint x 0 n
  let f (x : ℕ) := ∑ i, ind (a i ≤ x ∧ x + 1 ≤ a i + n * p i) * v i
  refine .bind (D.map K) (fun e => ?_) (D.map f).int ?_
  --> e : Draw  ⊢ Bd (K (randint e 0 n)) G (f (randint e 0 n))
  · obtain e | ⟨i, e, h⟩ := h _ (randint_lt e 0 hn) <;> rw [e]
    --> e : K (randint e✝ 0 n) = 0  ⊢ Bd 0 G (f (randint e✝ 0 n))
    · exact bd_const (z.trans_le (sum_nonneg fun i _ => mul_nonneg (ind_nn _) (v0 i)))
    --> i : ι;  e : K (randint e✝ 0 n) = X i
    --> h : a i ≤ ↑(randint e✝ 0 n) ∧ ↑(randint e✝ 0 n) + 1 ≤ a i + ↑n * p i
    --> ⊢ Bd (X i) G (f (randint e✝ 0 n))
    exact (b i).mono le_rfl (Eq.trans_le (by simp [ind, h]) (single_le_sum (fun i _ => mul_nonneg (ind_nn _) (v0 i)) (mem_univ i)))
  --> ⊢ ∫ (e : Draw), f (randint e 0 n) ∂law ≤ w
  grw [int_ri hn, sum_comm, sum_div, ← k]; gcongr 1 with i
  --> i : ι;  a✝ : i ∈ univ
  --> ⊢ (∑ x ∈ range n, ind (a i ≤ ↑x ∧ ↑x + 1 ≤ a i + ↑n * p i) * v i) / ↑n ≤ p i * v i
  have := v0 i
  --> this : 0 ≤ v i
  grw [← sum_mul, count_le _ _ (mul_nonneg (cn n) (hp i)), min_le_left] <;> try assumption
  --> ⊢ ↑n * p i * v i / ↑n ≤ p i * v i
  field_simp; /-> ⊢ p i * v i ≤ p i * v i -/ rfl

def iter (f : ℕ → Draw → ℕ) (x : ℕ → Draw) : ℕ → ℕ | 0 => 2 | n + 1 => if iter f x n = 2 then f n (x n) else iter f x n
theorem iter_stop {f x m n} (h : iter f x m ≠ 2) (l : m ≤ n) : iter f x n = iter f x m := by induction l <;> simp [iter, *]
theorem Bd.iter {f} {V : ℕ → ℝ} (h : ∀ t, Bd (f t) (update G 2 (V (t + 1))) (V t)) (n) : Bd (fun d => iter f (part d) n) (update G 2 (V n)) (V 0) := by
  have D (n : _) : Dis (T.iter f · n) := by
    induction n with | zero => exact dis_const 2 | succ n ih => simp only [T.iter]; /-> ih : Dis fun x => T.iter f x n  ⊢ Dis fun x => if T.iter f x n = 2 then f n (x n) else T.iter f x n -/ dis [ih, (h n).1.comp (measurable_pi_apply (X := fun _ => Draw) n)]
  refine ⟨(D n).comp mp_parts.1, (mp_parts.int _ ((D n).map _).int.1).trans_le ?_⟩
  --> ⊢ ∫ (y : ℕ → Draw), update G 2 (V n) (T.iter f y n) ∂iid ℕ law ≤ V 0
  induction n with | zero => simp [T.iter] | succ n ih =>
  --> ih : ∫ (y : ℕ → Draw), update G 2 (V n) (T.iter f y n) ∂iid ℕ law ≤ V 0
  --> ⊢ ∫ (y : ℕ → Draw), update G 2 (V (n + 1)) (T.iter f y (n + 1)) ∂iid ℕ law ≤ V 0
  have u := iid_update law n
  --> u : MeasurePreserving (fun p => update p.1 n p.2) ((iid ℕ law).prod law) (iid ℕ law)
  have (x a m : _) (l : m ≤ n) : T.iter f (update x n a) m = T.iter f x m := by
    induction m with | zero => rfl | succ m ih => simp [T.iter, ih (by omega), om m ≠ n]
  rw [← u.int _ ((D _).map _).int.1]
  --> ⊢ ∫ (x : (ℕ → Draw) × Draw), update G 2 (V (n + 1)) (T.iter f (update x.1 n x.2) (n + 1)) ∂(iid ℕ law).prod law ≤ V 0
  refine (int2_le (((D _).map _).comp u.1).int ((D n).map _).int fun x => ?_).trans ih
  --> x : ℕ → Draw
  --> ⊢ ∫ (y : Draw), update G 2 (V (n + 1)) (T.iter f (update (x, y).1 n (x, y).2) (n + 1)) ∂law ≤ update G 2 (V n) (T.iter f x n)
  by_cases e : T.iter f x n = 2 <;> simp [T.iter, this, e, (h n).2]

theorem sibuya {a L : ℝ} (a0 : 0 ≤ a) (l : L ≤ 0) : ∃ J : ℕ → ℝ, a * J 0 = 1 - exp (a * L) ∧ (a = 0 → J 0 = -L) ∧
    ∀ t, 0 ≤ J t ∧ J t ≤ J 0 ∧ J t = (1 - exp L) * (1 / (t + 1) + (1 - a / (t + 1)) * J (t + 1)) := by
  obtain rfl | z := l.eq_or_lt; /-> l : 0 ≤ 0  ⊢ ∃ J, a * J 0 = 1 - rexp (a * 0) ∧ (a = 0 → J 0 = -0) ∧ ∀ (t : ℕ), 0 ≤ J t ∧ J t ≤ J 0 ∧ J t = (1 - rexp 0) * … -/ exact ⟨0, by simp⟩
  --> z : L < 0
  have y : 0 < 1 - exp L := by simpa
  let K (t : ℕ) := ∫ x in L..0, (1 - exp (L - x)) ^ t * exp (a * x)
  have k (t : ℕ) : t * K (t - 1) + (a - t) * K t = (1 - exp L) ^ t - 0 ^ t * exp (a * L) := by
    simp only [K, ← intervalIntegral.integral_const_mul]
    --> ⊢ (∫ (x : ℝ) in L..0, ↑t * ((1 - rexp (L - x)) ^ (t - 1) * rexp (a * x))) + ∫ (x : ℝ) in L..0, (a - ↑t) * ((1 - rexp (L - x)) ^ t * rexp (a * x)) = …
    rw [← intervalIntegral.integral_add, intervalIntegral.integral_eq_sub_of_hasDerivAt fun x _ =>
      (((((hasDerivAt_id' x).const_sub L).exp.const_sub 1).fun_pow t).fun_mul (hasDerivAt_const_mul a).exp).congr_deriv (by cases t <;> simp <;> ring)]
    --> ⊢ (1 - rexp (L - 0)) ^ t * rexp (a * 0) - (1 - rexp (L - L)) ^ t * rexp (a * L) = …
    simp
    --> ⊢ IntervalIntegrable (fun x => … + …) ℙ L 0
    all_goals exact Continuous.intervalIntegrable (by fun_prop) ..
  refine ⟨fun t => K t / (1 - exp L) ^ t, by simpa using k 0, by simp +contextual [K], fun t => ⟨?_, ?_, ?_⟩⟩
  --> t : ℕ  ⊢ 0 ≤ (fun t => K t / (1 - rexp L) ^ t) t
  · exact div_nonneg (intervalIntegral.integral_nonneg l fun x h => by simp [exp_pos, pow_nonneg, h.1]) (by positivity)
  --> t : ℕ  ⊢ (fun t => K t / (1 - rexp L) ^ t) t ≤ (fun t => K t / (1 - rexp L) ^ t) 0
  · simp only [K, ← intervalIntegral.integral_div]
    --> ⊢ ∫ (x : ℝ) in L..0, (1 - rexp (L - x)) ^ t * rexp (a * x) / (1 - rexp L) ^ t ≤ ∫ (x : ℝ) in L..0, (1 - rexp (L - x)) ^ 0 * rexp (a * x) / (1 - rexp L) ^ 0
    refine intervalIntegral.integral_mono_on l (Continuous.intervalIntegrable (by fun_prop) ..) (Continuous.intervalIntegrable (by fun_prop) ..) fun x h => ?_
    --> x : ℝ;  h : x ∈ Set.Icc L 0
    --> ⊢ (1 - rexp (L - x)) ^ t * rexp (a * x) / (1 - rexp L) ^ t ≤ (1 - rexp (L - x)) ^ 0 * rexp (a * x) / (1 - rexp L) ^ 0
    field_simp; /-> ⊢ (1 - rexp (L - x)) ^ t ≤ (1 - rexp L) ^ t -/ gcongr <;> simp [h.1, h.2]
  --> t : ℕ
  --> ⊢ (fun t => K t / (1 - rexp L) ^ t) t = (1 - rexp L) * (1 / (↑t + 1) + (1 - a / (↑t + 1)) * (fun t => K t / (1 - rexp L) ^ t) (t + 1))
  have := k (t + 1); simp at this
  --> this : (↑t + 1) * K t + (a - (↑t + 1)) * K (t + 1) = (1 - rexp L) ^ (t + 1)
  push_cast; field_simp; /-> ⊢ K t * (↑t + 1) * (1 - rexp L) ^ (t + 1) = (1 - rexp L) * (1 - rexp L) ^ t * ((1 - rexp L) ^ (t + 1) + (↑t + 1 - a) * K (t + 1)) -/ linear_combination (1 - exp L) ^ (t + 1) * this

def Hn (t : ℕ) := ∑ i ∈ range t, (1 / (i + 1 : ℕ) : ℝ)
theorem Hn_nn (t) : 0 ≤ Hn t := by unfold Hn; /-> ⊢ 0 ≤ ∑ i ∈ range t, 1 / ↑(i + 1) -/ positivity
theorem Bd.loop {f} {a L q A : ℝ} (a0 : 0 ≤ a) (a1 : a ≤ 1) (A0 : 0 ≤ A) (A1 : A ≤ 1) (l : L ≤ 0) (q0 : 0 ≤ q) (w0 : 0 ≤ w) (g : 0 ≤ G 1) (z : G 2 = 0) (e : a = 0 ∨ w = 0)
    (h : ∀ t : ℕ, ∀ p ≥ 0, p ≤ 1 → p = (if t = 0 then A else 1 - a / t) → ∀ v ≥ 0, Bd (f t) (update G 2 v) (G 1 + p * (v + exp L * (q + w * Hn t - v) - G 1))) (n) :
    Bd (fun d => T.iter f (part d) n) G (G 1 + A * exp (a * L) * (q - G 1) - w * L) := by
  obtain ⟨J, j0, j1, j⟩ := sibuya a0 l
  --> J : ℕ → ℝ;  j0 : a * J 0 = 1 - rexp (a * L);  j1 : a = 0 → J 0 = -L
  --> j : ∀ (t : ℕ), 0 ≤ J t ∧ J t ≤ J 0 ∧ J t = (1 - rexp L) * (1 / (↑t + 1) + (1 - a / (↑t + 1)) * J (t + 1))
  let p (t : ℕ) := if t = 0 then A else 1 - a / t
  have b (t : _) : 0 ≤ p t ∧ p t ≤ 1 := by
    unfold p; split; /-> h✝ : t = 0  ⊢ 0 ≤ A ∧ A ≤ 1 -/ tauto
    --> h✝ : ¬t = 0  ⊢ 0 ≤ 1 - a / ↑t ∧ 1 - a / ↑t ≤ 1
    exact ⟨sub_nonneg.2 (div_le_one_of_le₀ (a1.trans (by simp; omega)) (cn t)), sub_le_self _ (by positivity)⟩
  let V t := (1 - p t) * G 1 + p t * (q * (1 - a * J t) + w * Hn t + (a * G 1 + w) * J t)
  have v (t : _) : 0 ≤ V t := by
    have := (b t).1; have := sub_nonneg.2 (b t).2; have := (j t).1; have := Hn_nn t
    --> this✝² : 0 ≤ p t;  this✝¹ : 0 ≤ 1 - p t;  this✝ : 0 ≤ J t;  this : 0 ≤ Hn t
    have : 0 ≤ 1 - a * J t := by grw [(j t).2.1, j0]; /-> ⊢ 0 ≤ 1 - (1 - rexp (a * L)) -/ simp [exp_nonneg]
    positivity
  refine (Bd.iter (V := V) (fun t => (h t _ (b t).1 (b t).2 rfl _ (v _)).mono le_rfl (le_of_eq ?_)) n).mono (by simp [z, v]) ?_
  --> t : ℕ  ⊢ G 1 + p t * (V (t + 1) + rexp L * (q + w * Hn t - V (t + 1)) - G 1) = V t
  · simp only [V]; rw [(j t).2.2]; generalize p t = x
    --> x : ℝ  ⊢ (long)
    simp [p, Hn, sum_range_succ]; rcases e with rfl | rfl <;> ring
  --> ⊢ V 0 ≤ G 1 + A * rexp (a * L) * (q - G 1) - w * L
  simp [V, p, Hn]
  --> ⊢ (1 - A) * G 1 + A * (q * (1 - a * J 0) + (a * G 1 + w) * J 0) ≤ G 1 + A * rexp (a * L) * (q - G 1) - w * L
  rcases e with rfl | rfl
  --> a0 : 0 ≤ 0;  a1 : 0 ≤ 1;  h : ∀ (t : ℕ), ∀ p ≥ 0, p ≤ 1 → (p = if t = 0 then A else 1 - 0 / ↑t) → …
  --> j0 : 0 * J 0 = 1 - rexp (0 * L);  j1 : 0 = 0 → J 0 = -L
  --> j : ∀ (t : ℕ), 0 ≤ J t ∧ J t ≤ J 0 ∧ J t = (1 - rexp L) * (1 / (↑t + 1) + (1 - 0 / (↑t + 1)) * J (t + 1))
  --> ⊢ (1 - A) * G 1 + A * (q * (1 - 0 * J 0) + (0 * G 1 + w) * J 0) ≤ G 1 + A * rexp (0 * L) * (q - G 1) - w * L
  · simp [j1]; /-> ⊢ (1 - A) * G 1 + A * (q + -(w * L)) ≤ G 1 + A * (q - G 1) - w * L -/ nlinarith only [mul_nonpos_of_nonneg_of_nonpos w0 l, A1]
  --> w0 : 0 ≤ 0
  --> h : ∀ (t : ℕ), ∀ p ≥ 0, p ≤ 1 → … → ∀ v ≥ 0, Bd (f t) (update G 2 v) (G 1 + p * (v + rexp L * (q + 0 * Hn t - v) - G 1))
  --> ⊢ (1 - A) * G 1 + A * (q * (1 - a * J 0) + (a * G 1 + 0) * J 0) ≤ G 1 + A * rexp (a * L) * (q - G 1) - 0 * L
  · linear_combination A * (G 1 - q) * j0

end T
end
end

section -- U.Run


/-! The sampler is exact, but for aborts, which pay nothing. -/
hdr
open Chance Numerics
structure Gain (G : ℕ → ℝ) (c : ℕ) (f : ℕ × ℕ → ℝ) (w : ℝ) : Prop where
  nn : 0 ≤ G
  z : G 0 = 0 ∧ G 2 = 0
  f0 : 0 ≤ f
  w0 : 0 ≤ w
  le : ∀ t x y, G (enc t (fx c x) y) ≤ f (x, y) + w * Hn t
def Lg : ℕ → St → (ℕ → ℝ) → ℝ
  | 0, _, _ => 0
  | l + 1, s, z => uu l * (MD.F (l + 1) s - ls (uu l) (LM l * LN l) (ww l fun a => TR z (PO a)))
def ra (a l s z) := exp (a * (MD.F l s - ls a (LN l) z))
def Exact (l) (R : Run) (Q : ℕ → ℕ → St → (ℕ × ℕ → ℝ) → ℝ) := ∀ r {c a s z x G f w} {Z : ℕ → ℕ}, Rep l s (Sp l · z) → (∀ i < LN l, |Z i - 2^^44 * z i - x| ≤ ER l) →
  Gain G c f w → a = 0 ∨ a = LU l ∧ w = 0 → Bd (R c r a s.1 Z) G (G 1 + ra (a / 16) l s z * (Q r l s f - G 1) - w * Lg l s z)
def both (l : ℕ) (R : Run) : Run := fun c r a b Z d => let e := R c r a b Z (part d 0); if 2 < e ∧ r = l then R e r 0 b Z (part d 1) else e
theorem enc_ok (t x y) : 2 < enc t x y ∧ ∀ s, mark s (enc t x y) = enc s x y ∧ ∀ a b, enc s (fx (enc t x y) a) b = enc s x b := by
  have h (t c : _) : 2 < tag t c := by unfold tag; /-> ⊢ 2 < (t + 1) * 1125899906842624 + c % 1125899906842624 -/ grind
  simp only [enc, mark, fx, h, if_neg (not_lt.2 (Nat.succ_le_of_lt (h _ _))), if_neg (h _ _).ne_bot]
  --> ⊢ True ∧ ∀ (s : ℕ), tag s (tag t (x * 33554432 + y % 33554432)) = tag s (x * 33554432 + y % 33554432) ∧ ∀ (a b : ℕ), tag s ((if tag t (x * 33554432 + y % 33554432) = 0 then a else tag t (x * 33554432 + y % 33554432) / 33554432) * 33554432 + b % 33554432) = tag s (x * 33554432 + b % 33554432)
  clear h; unfold tag; grind

theorem sum_fin2 (m n) (f : ℕ → ℝ) : ∑ i ∈ range (m * n), f i = ∑ o : Fin m × Fin n, f (o.1 * n + o.2) := by
  rw [sum_range_mul]; /-> ⊢ ∑ k ∈ range m, ∑ j ∈ range n, f (k * n + j) = ∑ o, f (↑o.1 * n + ↑o.2) -/ simp only [sum_range, Fintype.sum_prod_type]

theorem iter_eq {J sub me c r a b z} (E : runE J sub me c r a b z) (d) : me c r a b z d = iter E.once (part d) 1000000 := by
  have (n : _) : E.loop n d = iter E.once (part d) n := by
    obtain ⟨R, e, h⟩ := E.loop_ n d
    --> R : ℕ → ℕ;  e : E.loop n d = R n
    --> h : ∀ (i : ℕ), R i = if i = 0 then 2 else if R (i - 1) = 2 then E.once (i - 1) (part d (i - 1)) else R (i - 1)
    rw [e]; clear e; /-> ⊢ R n = iter E.once (part d) n -/ induction n <;> rw [h] <;> clear h <;> simp [iter, *]
  have (m n : _) (l : m ≤ n) : E.more (E.loop m d) n d = E.loop n d := by
    rw [E.more_, this, this, ite_eq_left_iff]; /-> ⊢ ¬iter E.once (part d) m = 2 → iter E.once (part d) m = iter E.once (part d) n -/ exact fun h => (iter_stop h l).symm
  simp only [E.ret, this, Nat.reduceLeDiff]; /-> ⊢ E.loop 1000000 d = iter E.once (part d) 1000000 -/ apply_assumption
def Gate (g x : ℕ) (p : ℝ) := g = 0 ∨ g = 2 ∧ x + 1 ≤ 2^^52 * p ∨ g = 1 ∧ 2^^52 * p ≤ x
theorem Gate.ite {e x p} {P Q : Prop} [Decidable P] [Decidable Q] (h : Gate e x p) (a : P → x + 1 ≤ 2^^52 * p) (b : Q → 2^^52 * p ≤ x) :
    Gate (if P then 2 else if Q then 1 else e) x p := by split_ifs <;> simp_all [Gate]
theorem lgr_le {v y : ℝ} (h : 0 < v) : (lgr v ≤ 2^^20 * (y + 8) ↔ v ≤ 2^^52 * exp y) ∧ (2^^20 * (y + 8) ≤ lgr v ↔ 2^^52 * exp y ≤ v) := by
  simp [lgr, log_le_iff_le_exp, le_log_iff_exp_le, h, div_le_iff₀', le_div_iff₀']
theorem retry_ok {x a U t : ℕ} : Gate (retry x (a * 2^^48 / (U * t))) x (1 - a / U / t) := by
  have := And.intro (fl (a * 2^^48) (U * t)) (@Nat.cast_div_le ℝ _ _ _ (a * 2^^48) (U * t)); rw [retry]; generalize a * _ / _ = q at *
  --> q : ℕ;  this : |↑q - ↑(a * 281474976710656) / ↑(U * t)| ≤ 1 ∧ ↑q ≤ ↑(a * 281474976710656) / ↑(U * t)
  --> ⊢ Gate (if x + 16 * q + 17 ≤ 4503599627370496 then 2 else if 4503599627370496 ≤ x + 16 * q then 1 else 0) x (1 - ↑a / ↑U / ↑t)
  push_cast at this; rw [mul_div_right_comm, ← div_div] at this
  --> this : |↑q - ↑a / ↑U / ↑t * 281474976710656| ≤ 1 ∧ ↑q ≤ ↑a / ↑U / ↑t * 281474976710656
  refine .ite (.inl rfl) ?_ ?_ <;> intro h <;> abl [cl h, this]

variable (hF : Facts) {l : ℕ} {s : St} {z : ℕ → ℝ}
include hF
theorem tilt {v} (hl : l < NL) (h : ∀ ω, MD.F l (MD.nx l s ω) ≤ ls (uu l) (LN l) (nz l v ω)) (r f) :
    let φ ω := ra (uu l) l (MD.nx l s ω) (nz l v ω) * MD.Q' r l (MD.nx l s ω) f
    (∀ c x, Integrable (fun g => φ (c, g + x)) (γ _)) ∧ ∑ o : Fin (LM l) × Fin (LN l), exp (uu l * ww l v (o.1 * LN l + o.2)) *
      ∫ g, φ (o.1, g + uu l • cc (rw' l o.1 o.2)) ∂γ _ = exp (uu l * MD.F (l + 1) s) * MD.Q r (l + 1) s f := by
  intro φ
  --> φ : Fin (MD.m l) × (Fin 256 → ℝ) → ℝ
  --> ⊢ (∀ (c : Fin (MD.m l)) (x : Fin 256 → ℝ), Integrable (fun g => φ (c, g + x)) (γ (Fin 256))) ∧ ∑ o, rexp (uu l * ww l v (↑o.1 * LN l + ↑o.2)) * ∫ (g : Fin 256 → ℝ), φ (o.1, g + uu l • cc (rw' l ↑o.1 ↑o.2)) ∂γ (Fin 256) = rexp (uu l * MD.F (l + 1) s) * MD.Q r (l + 1) s f
  have u := uu_pos hF l; have n := (LN_ok hF l).1
  --> u : 0 < uu l;  n : 0 < LN l
  have q := (MD.fam_Q r l).2
  --> q : Fam (MD.blk2 r l) (MD.Q' r l)
  have m (c : _) : Measurable fun g => φ (c, g) := .mul (((((MD.meas_F l).comp (by fun_prop)).sub (.div_const (.log (Finset.measurable_sum _ fun i _ => by unfold nz; fun_prop)) _)).const_mul _).exp) ((q.2 f).comp (by fun_prop))
  obtain ⟨B, b⟩ := MD.fam_bd l s q f
  --> B : ℝ;  b : ∀ (ω : Fin (MD.m l) × (Fin 256 → ℝ)), |MD.Q' r l (MD.nx l s ω) f| ≤ B
  replace b (ω : _) : |φ ω| ≤ 1 * B := am (by simp [ra, mul_nonpos_iff, u.le, h]) (b ω)
  refine ⟨fun c x => bdd_int _ (fun _ => b _) ((m c).comp (measurable_add_const x)).aestronglyMeasurable, ?_⟩
  --> ⊢ ∑ o, rexp (uu l * ww l v (↑o.1 * LN l + ↑o.2)) * ∫ (g : Fin 256 → ℝ), φ (o.1, g + uu l • cc (rw' l ↑o.1 ↑o.2)) ∂γ (Fin 256) = rexp (uu l * MD.F (l + 1) s) * MD.Q r (l + 1) s f
  have i := MD.int_exp l s
  --> i : Integrable (fun ω => rexp (MD.u l * MD.F l (MD.nx l s ω))) (bm (Fin (MD.m l)) (Fin 256))
  trans ∑ c, ∫ g, exp (uu l * MD.F l (MD.nx l s (c, g))) * MD.Q' r l (MD.nx l s (c, g)) f ∂γ _
  --> ⊢ … = ∑ c, ∫ (g : Fin 256 → ℝ), rexp (uu l * MD.F l (MD.nx l s (c, g))) * MD.Q' r l (MD.nx l s (c, g)) f ∂γ (Fin 256)
  · rw [Fintype.sum_prod_type]; scongr c hc
    --> c : Fin (LM l);  hc : c ∈ univ
    --> ⊢ ∑ y, rexp (uu l * ww l v (↑(c, y).1 * LN l + ↑(c, y).2)) * ∫ (g : Fin 256 → ℝ), φ ((c, y).1, g + uu l • cc (rw' l ↑(c, y).1 ↑(c, y).2)) ∂γ (Fin 256) = …
    simp only [fun v => shiftγ v fun g => φ (c, g), ← integral_const_mul, exp_sub]
    --> ⊢ ∑ x, ∫ (a : Fin 256 → ℝ), rexp (uu l * ww l v (↑c * LN l + ↑x)) * (rexp (uu l • cc (rw' l ↑c ↑x) ⬝ᵥ a) / rexp (uu l • cc (rw' l ↑c ↑x) ⬝ᵥ uu l • cc (rw' l ↑c ↑x) / 2) * φ (c, a)) ∂γ (Fin 256) = …
    rw [← integral_sum' fun i => (((int_exp_dot _ _).div_const _).mul_bdd (m c).aestronglyMeasurable (.of_forall fun _ => b _)).const_mul _]
    --> ⊢ ∫ (x : Fin 256 → ℝ), ∑ i, rexp (uu l * ww l v (↑c * LN l + ↑i)) * (rexp (uu l • cc (rw' l ↑c ↑i) ⬝ᵥ x) / rexp (uu l • cc (rw' l ↑c ↑i) ⬝ᵥ uu l • cc (rw' l ↑c ↑i) / 2) * φ (c, x)) ∂γ (Fin 256) = …
    icongr g
    --> g : Fin 256 → ℝ  ⊢ ∑ i, … * (rexp (uu l • cc (rw' l ↑c ↑i) ⬝ᵥ g) / … * φ (c, g)) = …
    trans SE (uu l) (LN l) (nz l v (c, g)) * φ (c, g)
    --> ⊢ … = SE (uu l) (LN l) (nz l v (c, g)) * φ (c, g)
    · rw [SE, sum_range, sum_mul]; scongr i hi
      --> i : Fin (LN l);  hi : i ∈ univ  ⊢ … = rexp (uu l * nz l v (c, g) ↑i) * φ (c, g)
      simp only [← mul_assoc, ← exp_sub, ← exp_add]; congr 2; simp [nz, ww, DR, GA_eq, rw', uu]; ring
    --> ⊢ SE (uu l) (LN l) (nz l v (c, g)) * φ (c, g) = …
    have := SE_pos n (uu l) (nz l v (c, g))
    --> this : 0 < SE (uu l) (LN l) (nz l v (c, g))
    simp only [φ, ra, mul_sub, exp_sub, exp_ls n u]; /-> ⊢ SE (uu l) (LN l) (nz l v (c, g)) * (… / SE (uu l) (LN l) (nz l v (c, g)) * MD.Q' r l (MD.nx l s (c, g)) f) = rexp (uu l * MD.F l (MD.nx l s (c, g))) * MD.Q' r l (MD.nx l s (c, g)) f -/ field_simp
  --> ⊢ ∑ c, ∫ (g : Fin 256 → ℝ), rexp (uu l * MD.F l (MD.nx l s (c, g))) * MD.Q' r l (MD.nx l s (c, g)) f ∂γ (Fin 256) = …
  have := integral_exp_pos i; have := NeZero.pos (LM l)
  --> this✝ : 0 < ∫ (x : Fin (MD.m l) × (Fin 256 → ℝ)), rexp (MD.u l * MD.F l (MD.nx l s x)) ∂bm (Fin (MD.m l)) (Fin 256)
  --> this : 0 < LM l
  rw [Mdl.Q_succ, int_tl, Mdl.F, ce, if_neg u.ne', mul_div_cancel₀ _ u.ne', exp_log (by positivity),
    sum_bm (f := fun _ => _ * _) ((integrable_tilted_iff i _).1 (MD.fam_int l s q f))]
  --> ⊢ … = (↑(Fintype.card (Fin (MD.m l))) * ∫ (ω : Fin (MD.m l) × (Fin 256 → ℝ)), rexp (MD.u l * MD.F l (MD.nx l s ω)) ∂bm (Fin (MD.m l)) (Fin 256)) * ((∑ z, ∫ (g : Fin 256 → ℝ), rexp (MD.u l * MD.F l (MD.nx l s (z, g))) * MD.Q' r l (MD.nx l s (z, g)) f ∂γ (Fin 256)) / ↑(Fintype.card (Fin (MD.m l))) / ∫ (ω : Fin (MD.m l) × (Fin 256 → ℝ)), rexp (MD.u l * MD.F l (MD.nx l s ω)) ∂bm (Fin (MD.m l)) (Fin 256))
  field_simp

theorem F_le (hl : l ≤ NL) (h : Rep l s (Sp l · z)) : Lg l s z ≤ 0 ∧ (l < NL → MD.F l s ≤ ls (uu l) (LN l) z) := by
  induction l generalizing s z with
  --> hl : 0 ≤ NL;  h : Rep 0 s fun x => Sp 0 x z
  --> ⊢ Lg 0 s z ≤ 0 ∧ (0 < NL → MD.F 0 s ≤ ls (uu 0) (LN 0) z)
  | zero => simp [Lg, Mdl.F, h s.1 (by simp [Mdl.blk]), lam, Sp, ls, SE, hF.2.1, (uu_pos hF 0 hF.2.1.1).ne', BW, sum_range_succ]
  | succ l ih =>
  --> ih : ∀ {s : St} {z : ℕ → ℝ}, l ≤ NL → (Rep l s fun x => Sp l x z) → Lg l s z ≤ 0 ∧ (l < NL → MD.F l s ≤ ls (uu l) (LN l) z)
  --> hl : l + 1 ≤ NL;  h : Rep (l + 1) s fun x => Sp (l + 1) x z
  --> ⊢ Lg (l + 1) s z ≤ 0 ∧ (l + 1 < NL → MD.F (l + 1) s ≤ ls (uu (l + 1)) (LN (l + 1)) z)
  simp only [Sp_succ hF hl] at h
  --> h : Rep (l + 1) s fun x => Ex l x fun a => TR z (PO a)
  have u := uu_pos hF l
  --> u : 0 < uu l
  have t := (tilt hF hl (fun ω => (ih (by omega) (h.step ω)).2 hl) 0 fun _ => 1).2
  --> t : ∑ o, rexp (uu l * ww l (fun a => TR z (PO a)) (↑o.1 * LN l + ↑o.2)) * ∫ (g : Fin 256 → ℝ), (fun ω => ra (uu l) l (MD.nx l s ω) (nz l (fun a => TR z (PO a)) ω) * MD.Q' 0 l (MD.nx l s ω) fun x => 1) (o.1, g + uu l • cc (rw' l ↑o.1 ↑o.2)) ∂γ (Fin 256) = rexp (uu l * MD.F (l + 1) s) * MD.Q 0 (l + 1) s fun x => 1
  simp only [((MD.fam_Q ..).1.1 _).const, ((MD.fam_Q ..).2.1 _).const, mul_one] at t
  --> t : ∑ x, rexp (uu l * ww l (fun a => TR z (PO a)) (↑x.1 * LN l + ↑x.2)) * ∫ (g : Fin 256 → ℝ), ra (uu l) l (MD.nx l s (x.1, g + uu l • cc (rw' l ↑x.1 ↑x.2))) (nz l (fun a => TR z (PO a)) (x.1, g + uu l • cc (rw' l ↑x.1 ↑x.2))) ∂γ (Fin 256) = rexp (uu l * MD.F (l + 1) s)
  suffices _ from ⟨mul_nonpos_of_nonneg_of_nonpos u.le (sub_nonpos.2 this), fun x => this.trans (anneal hF x z)⟩
  --> ⊢ MD.F (l + 1) s ≤ ls (uu l) (LM l * LN l) (ww l fun a => TR z (PO a))
  rw [← mul_le_mul_iff_right₀ u, ← exp_le_exp, exp_ls (LN_ok hF l).2.2.1 u, ← t, SE, sum_fin2]
  --> ⊢ ∑ x, rexp (uu l * ww l (fun a => TR z (PO a)) (↑x.1 * LN l + ↑x.2)) * ∫ (g : Fin 256 → ℝ), ra (uu l) l (MD.nx l s (x.1, g + uu l • cc (rw' l ↑x.1 ↑x.2))) (nz l (fun a => TR z (PO a)) (x.1, g + uu l • cc (rw' l ↑x.1 ↑x.2))) ∂γ (Fin 256) ≤ ∑ o, rexp (uu l * ww l (fun a => TR z (PO a)) (↑o.1 * LN l + ↑o.2))
  exact sum_le_sum fun o _ => mul_le_of_le_one_right (exp_nonneg _) (le_of_abs_le (abs_int_le_const fun _ => by
    --> o : Fin (LM l) × Fin (LN l);  x✝¹ : o ∈ univ;  x✝ : Fin 256 → ℝ
    --> ⊢ |ra (uu l) l (MD.nx l s (o.1, x✝ + uu l • cc (rw' l ↑o.1 ↑o.2))) (nz l (fun a => TR z (PO a)) (o.1, x✝ + uu l • cc (rw' l ↑o.1 ↑o.2)))| ≤ 1
    simp [ra, mul_nonpos_iff, u.le, (ih (by omega) (h.step _)).2 hl]))

theorem Exact.both {R} (hl : l ≤ NL) (h : Exact l R MD.Q) : Exact l (both l R) MD.Q' := by
  intro r c a s z x G f w Z p n g e
  --> r c a : ℕ;  s : St;  z : ℕ → ℝ;  x : ℝ;  G : ℕ → ℝ;  f : ℕ × ℕ → ℝ;  w : ℝ;  Z : ℕ → ℕ
  --> p : Rep l s fun x => Sp l x z;  n : ∀ i < LN l, |↑(Z i) - 17592186044416 * z i - x| ≤ ↑(ER l)
  --> g : Gain G c f w;  e : a = 0 ∨ a = LU l ∧ w = 0
  --> ⊢ Bd (T.both l R c r a s.1 Z) G (G 1 + ra (↑a / 16) l s z * (MD.Q' r l s f - G 1) - w * Lg l s z)
  have Q := (MD.fam_Q r l).1.1 s; have m := (MD.fam_μ l).1 s
  --> Q : Law (MD.blk2 r l s.1) (MD.Q r l s);  m : Law (MD.blk l s.1) (MD.μ l s)
  have L := mul_nonpos_of_nonneg_of_nonpos g.w0 (F_le hF hl p).1
  --> L : w * Lg l s z ≤ 0
  let K e d := if 2 < e ∧ r = l then R e r 0 s.1 Z d else e
  have k := h r (G := fun e => ∫ d, G (K e d) ∂law) (c := c) (f := fun a => if r = l then MD.μ l s (fun y => f (a.1, y)) - w * Lg l s z else f a)
    (w := if r = l then 0 else w) (a := a) p n ⟨fun _ => integral_nonneg fun _ => g.1 _, by simp [K, g.z],
    fun _ => ite_nonneg (sub_nonneg.2 (m.ge fun _ _ => L.trans (g.f0 _))) (g.f0 _), ite_nonneg le_rfl g.w0, fun t x y => by
      --> n : ∀ i < LN l, |↑(Z i) - 17592186044416 * z i - x✝| ≤ ↑(ER l);  t x y : ℕ
      --> ⊢ ∫ (d : Draw), G (K (enc t (fx c x) y) d) ∂law ≤ (if r = l then (MD.μ l s fun y_1 => f ((x, y).1, y_1)) - w * Lg l s z else f (x, y)) + (if r = l then 0 else w) * Hn t
      split <;> rename_i e <;> simp only [K, e, enc_ok]; swap; /-> e : ¬r = l  ⊢ ∫ (d : Draw), G (if True ∧ False then R (enc t (fx c x) y) r 0 s.1 Z d else enc t (fx c x) y) ∂law ≤ f (x, y) + w * Hn t -/ simpa using g.le ..
      --> e : r = l
      --> ⊢ ∫ (d : Draw), G (if True ∧ True then R (enc t (fx c x) y) l 0 s.1 Z d else enc t (fx c x) y) ∂law ≤ (MD.μ l s fun y => f (x, y)) - w * Lg l s z + 0 * Hn t
      simpa [ra, MD.marg _ _ _ fun y => f (x, y)] using (h l (c := enc t (fx c x) y) (f := fun a => f (x, a.2)) p n
        ⟨g.1, g.z, fun a => g.f0 (x, a.2), g.w0, by simp [enc_ok, g.le]⟩ (.inl rfl)).2⟩ (e.imp_right (by simp +contextual))
  --> k : Bd (R c r a s.1 Z) (fun e => ∫ (d : Draw), G (K e d) ∂law) (∫ (d : Draw), G (K 1 d) ∂law + ra (↑a / 16) l s z * ((MD.Q r l s fun a => if r = l then (MD.μ l s fun y => f (a.1, y)) - w * Lg l s z else f a) - ∫ (d : Draw), G (K 1 d) ∂law) - (if r = l then 0 else w) * Lg l s z)
  refine .bind (k.1.map K) (fun d => ⟨?_, le_rfl⟩) (k.1.map fun e => ∫ d, G (K e d) ∂law).int (k.2.trans ?_)
  --> d : Draw  ⊢ Dis (K (R c r a s.1 Z d))
  · unfold K; split; swap; /-> h✝ : ¬(2 < R c r a s.1 Z d ∧ r = l)  ⊢ Dis fun d_1 => R c r a s.1 Z d -/ exact dis_const _
    --> h✝ : 2 < R c r a s.1 Z d ∧ r = l  ⊢ Dis fun d_1 => R (R c r a s.1 Z d) r 0 s.1 Z d_1
    exact (h r (G := 0) (f := 0) (w := 0) p n (by constructor <;> simp) (.inl rfl)).1
  --> ⊢ ∫ (d : Draw), G (K 1 d) ∂law + ra (↑a / 16) l s z * ((MD.Q r l s fun a => if r = l then (MD.μ l s fun y => f (a.1, y)) - w * Lg l s z else f a) - ∫ (d : Draw), G (K 1 d) ∂law) - (if r = l then 0 else w) * Lg l s z ≤ … - w * Lg l s z
  rw [show ∫ d, G (K 1 d) ∂law = G 1 by simp [K], Mdl.Q']; split; swap; /-> h✝ : ¬r = l  ⊢ G 1 + ra (↑a / 16) l s z * ((MD.Q r l s fun a => f a) - G 1) - w * Lg l s z ≤ G 1 + ra (↑a / 16) l s z * (MD.Q r l s f - G 1) - w * Lg l s z -/ rfl
  --> h✝ : r = l
  --> ⊢ G 1 + ra (↑a / 16) l s z * ((MD.Q r l s fun a => …) - G 1) - 0 * Lg l s z ≤ G 1 + ra (↑a / 16) l s z * ((MD.μ l s fun x => MD.μ l s fun y => f (x, y)) - G 1) - w * Lg l s z
  simp only [Q.sub, Q.const, MD.marg _ _ _ fun x => MD.μ l s fun y => f (x, y)]
  --> ⊢ G 1 + ra (↑a / 16) l s z * (… - w * Lg l s z - G 1) - 0 * Lg l s z ≤ G 1 + ra (↑a / 16) l s z * ((MD.μ l s fun x => MD.μ l s fun y => f (x, y)) - G 1) - w * Lg l s z
  rcases e with e | e <;> simp [e, ra]

theorem runE.near {sub me c r a b Z x} (E : runE l sub me c r a b Z) (hl : l < NL) (n : ∀ i < LN (l + 1), |Z i - 2^^44 * z i - x| ≤ ER (l + 1)) :
    (∀ i < LN (l + 1), E.Z i ≤ E.mz ∧ |E.Z i - 2^^44 * z i - x| ≤ ER (l + 1)) ∧
      ∀ o < LM l * LN l, (E.W o : ℝ) ≤ E.mw ∧ |E.W o - 2^^44 * ww l (fun a => TR z (PO a)) o - (x + 2^^49)| ≤ ER (l + 1) + 1 := by
  refine (and_iff_left_of_imp fun n o h => ?_).2 fun i h => List.map_inj_left.1 E.Z_ i (by simpa) ▸ ⟨E.mz_ ▸ List.le_max_of_le (List.mem_map_of_mem (by simpa)) le_rfl, n i h⟩
  --> n : ∀ i < LN (l + 1), E.Z i ≤ E.mz ∧ |↑(E.Z i) - 17592186044416 * z i - x| ≤ ↑(ER (l + 1));  o : ℕ
  --> h : o < LM l * LN l
  obtain ⟨_, k⟩ := (hF.2.2.1 l hl).2.2.1 o h
  --> left✝ : PO (LO l + o) + 4 ≤ 4 * LN (l + 1)
  --> k : HW (LO l + o) ≤ 562949953421312 + 281474976710656 / LU l
  simp only [E.W_, ← PO.eq_1, ← HW.eq_1, E.mw_, E.U_, E.s_, E.k_, ww, TR, HR]
  generalize PO _ = p at *
  --> p : ℕ;  left✝ : p + 4 ≤ 4 * LN (l + 1)
  --> ⊢ ↑((E.Z (p / 4) * (4 - p % 4) + E.Z ((p + 3) / 4) * (p % 4)) / 4 + HW (LO l + o)) ≤ ↑(E.mz + (562949953421312 + 281474976710656 / LU l)) ∧ |↑((E.Z (p / 4) * (4 - p % 4) + E.Z ((p + 3) / 4) * (p % 4)) / 4 + HW (LO l + o)) - 17592186044416 * (z (p / 4) * (1 - ↑(p % 4) / 4) + z ((p + 3) / 4) * (↑(p % 4) / 4) + (↑(HW (LO l + o)) / 17592186044416 - 32)) - (x + 562949953421312)| ≤ ↑(ER (l + 1)) + 1
  have m := om p % 4 ≤ 4
  --> m : p % 4 ≤ 4
  refine ⟨cl (add_le_add (Nat.div_le_of_le_mul (by grw [(n (p / 4) (by omega)).1, (n ((p + 3) / 4) (by omega)).1, ← mul_add, Nat.sub_add_cancel m, mul_comm])) k), ?_⟩
  --> ⊢ |↑((E.Z (p / 4) * (4 - p % 4) + E.Z ((p + 3) / 4) * (p % 4)) / 4 + HW (LO l + o)) - 17592186044416 * (z (p / 4) * (1 - ↑(p % 4) / 4) + z ((p + 3) / 4) * (↑(p % 4) / 4) + (↑(HW (LO l + o)) / 17592186044416 - 32)) - (x + 562949953421312)| ≤ ↑(ER (l + 1)) + 1
  have f := fl (E.Z (p / 4) * (4 - p % 4) + E.Z ((p + 3) / 4) * (p % 4)) 4
  --> f : |↑((E.Z (p / 4) * (4 - p % 4) + E.Z ((p + 3) / 4) * (p % 4)) / 4) - ↑(E.Z (p / 4) * (4 - p % 4) + E.Z ((p + 3) / 4) * (p % 4)) / ↑4| ≤ 1
  push_cast [m] at f
  --> f : |… - (↑(E.Z (p / 4)) * (4 - ↑(p % 4)) + ↑(E.Z ((p + 3) / 4)) * ↑(p % 4)) / 4| ≤ 1
  abl [f, am (n (p / 4) (by omega)).2 (abs_of_nonneg (sub_nonneg.2 (cl m))).le, am (n ((p + 3) / 4) (by omega)).2 (an (p % 4) le_rfl)]

theorem runE.sums {sub me c r a b Z x} (E : runE l sub me c r a b Z) (hl : l < NL) (n : ∀ i < LN (l + 1), |Z i - 2^^44 * z i - x| ≤ ER (l + 1)) : ∃ m,
    (∀ o < LM l * LN l, |E.ew o - 2^^52 * exp (uu l * ww l (fun a => TR z (PO a)) o - (uu l * m + 1))| ≤ (E.ew o / E.E : ℕ) + 2 * 2048) ∧
    Iv (E.CW E.M) E.E (uu l * ls (uu l) (LM l * LN l) (ww l fun a => TR z (PO a)) - (uu l * m + 1)) ∧
    (0 < a → a ≤ LU l → Iv E.cz E.E (a / 16 * ls (a / 16) (LN (l + 1)) z - a / 16 * m)) := by
  obtain ⟨n, m⟩ := E.near hF hl n
  --> n : ∀ i < LN (l + 1), E.Z i ≤ E.mz ∧ |↑(E.Z i) - 17592186044416 * z i - x| ≤ ↑(ER (l + 1))
  --> m : ∀ o < LM l * LN l, ↑(E.W o) ≤ ↑E.mw ∧ |↑(E.W o) - 17592186044416 * ww l (fun a => TR z (PO a)) o - (x + 562949953421312)| ≤ ↑(ER (l + 1)) + 1
  obtain ⟨u, -, -, -, e, k⟩ := hF.2.2.1 l hl
  --> u : 0 < LU l;  e : 8 ≤ Numerics.LE l
  --> k : (LU l * (ER (l + 1) + 2) + 131072) * (Numerics.LE l + 3) ≤ 281474976710656
  have X {m W U y} (l h) := @ex_near hF m W U _ y _ l h (by simpa using cl k)
  --> X : ∀ {m W U : ℕ} {y : ℝ}, W ≤ m → |↑U * (↑m - ↑W) + 281474976710656 * y| ≤ ↑(LU l) * (↑(ER (l + 1)) + 2) → |↑(ex ((m - W) * U / 256)) - 4503599627370496 * rexp y| ≤ 4503599627370496 * rexp y / (↑(Numerics.LE l) + 2) + 2048
  have C (i : _) : E.CW i = ∑ i ∈ range i, E.ew i := by induction i with rw [E.CW_] | zero => rfl | succ i ih => simp [ih, sum_range_succ]
  simp only [C, E.ew_, ← fun o => (show _ = _ + _ from E.W_ o)]; simp only [E.cz_, E.ez_, E.E_, E.M_, E.N_, E.N1_, E.U_, E.k_, ← fun z => (show _ = _ - _ from ex_ z)]
  --> ⊢ ∃ m, (∀ o < LM l * LN l, |↑(ex ((E.mw - E.W o) * LU l / 256)) - …| ≤ ↑(ex ((E.mw - E.W o) * LU l / 256) / Numerics.LE l) + 2 * 2048) ∧ Iv (∑ x ∈ range (LM l * LN l), ex ((E.mw - E.W x) * LU l / 256)) (Numerics.LE l) … ∧ (0 < a → a ≤ LU l → Iv (∑ x ∈ range (LN (l + 1)), ex ((E.mz - E.Z x) * a / 256)) (Numerics.LE l) …)
  suffices h : ∀ o < LM l * LN l, _ from ⟨(E.mz - x) / 2^^44, fun o x => rel_err e (by norm_num) (h o x), lse_ok hF (LN_ok hF l).2.2 e (uu_pos hF l) h, fun p q =>
    lse_ok hF (by have := LN_ok hF (l + 1); omega) e (by simpa) fun i h => X (n i h).1 (by abl [am (an _ q) (n i h).2, cn (LU l)])⟩
  --> ⊢ ∀ o < LM l * LN l, |↑(ex ((E.mw - E.W o) * LU l / 256)) - 4503599627370496 * rexp (… - (uu l * ((↑E.mz - x) / 17592186044416) + 1))| ≤ 4503599627370496 * rexp (uu l * ww l (fun a => TR z (PO a)) o - (uu l * ((↑E.mz - x) / 17592186044416) + 1)) / (↑(Numerics.LE l) + 2) + 2048
  refine fun o h => X (Nat.cast_le.1 (m o h).1) ?_
  --> o : ℕ;  h : o < LM l * LN l
  --> ⊢ |↑(LU l) * (↑E.mw - ↑(E.W o)) + 281474976710656 * …| ≤ ↑(LU l) * (↑(ER (l + 1)) + 2)
  simp only [E.mw_, E.U_, E.k_, uu]
  --> ⊢ |↑(LU l) * (↑(E.mz + (562949953421312 + 281474976710656 / LU l)) - ↑(E.W o)) + 281474976710656 * (↑(LU l) / 16 * ww l (fun a => TR z (PO a)) o - (↑(LU l) / 16 * ((↑E.mz - x) / 17592186044416) + 1))| ≤ ↑(LU l) * (↑(ER (l + 1)) + 2)
  abl [am (an (LU l) le_rfl) (m o h).2, am (an (LU l) le_rfl) (fl 2^^48 (LU l)), mul_div_cancel₀ (G₀ := ℝ) 2^^48 (b := (LU l : ℝ)) (by positivity)]

theorem runE.pick_ok {sub me c r a Z x G f} (E : runE l sub me c r a s.1 Z) (hl : l < NL) (h : Exact l sub MD.Q) (p : Rep (l + 1) s (Sp (l + 1) · z))
    (n : ∀ i < LN (l + 1), |Z i - 2^^44 * z i - x| ≤ ER (l + 1)) (g : Gain G c f 0) :
    Bd (fun d => E.pick (randint (part d 0) 0 (E.tot + 1)) (part d 1)) G (G 1 + exp (Lg (l + 1) s z) * (MD.Q r (l + 1) s f - G 1)) := by
  simp only [Sp_succ hF hl] at p
  --> p : Rep (l + 1) s fun x => Ex l x fun a => TR z (PO a)
  obtain ⟨κ, L, ⟨-, T⟩, -⟩ := E.sums hF hl n
  --> κ : ℝ
  --> L : ∀ o < LM l * LN l, |↑(E.ew o) - 4503599627370496 * rexp (uu l * ww l (fun a => TR z (PO a)) o - (uu l * κ + 1))| ≤ ↑(E.ew o / E.E) + 2 * 2048
  --> T : 4503599627370496 * rexp (uu l * ls (uu l) (LM l * LN l) (ww l fun a => TR z (PO a)) - (uu l * κ + 1)) ≤ ↑(hi (E.CW E.M) E.E)
  replace n := (E.near hF hl n).2
  --> n : ∀ o < LM l * LN l, ↑(E.W o) ≤ ↑E.mw ∧ |↑(E.W o) - 17592186044416 * ww l (fun a => TR z (PO a)) o - (x + 562949953421312)| ≤ ↑(ER (l + 1)) + 1
  obtain ⟨N, -, M⟩ := LN_ok hF l
  --> N : 0 < LN l;  M : 0 < LM l * LN l ∧ LM l * LN l ≤ 512
  obtain ⟨ξ, m, hξ⟩ := exists_noise hF
  --> ξ : Draw → Fin 256 → ℝ;  m : MeasurePreserving ξ law (γ (Fin 256))
  --> hξ : ∀ l < NL + 1, ∀ (e : Draw), ∑ i ∈ range (NG l), (1 - gau e i) = 0 → ∀ (c : Fin (LM l)), ∀ o < LN l, ∀ i < LN l, ∀ (v : ℕ → ℝ) (W : ℕ) (x : ℝ), |↑W - 17592186044416 * ww l v (↑c * LN l + i) - x| ≤ ↑(ER (l + 1)) + 1 → |↑(W + DT (rw' l (↑c) o * 256 + i) + MV e (rw' l (↑c) i) / 1024) - 17592186044416 * nz l v (c, ξ e + uu l • cc (rw' l (↑c) o)) i - (x + 3 * 562949953421312)| ≤ ↑(ER l)
  obtain ⟨i, t⟩ := tilt hF hl (fun ω => (F_le hF hl.le (p.step ω)).2 hl) r fun a => f a - G 1
  --> i : ∀ (c : Fin (MD.m l)) (x : Fin 256 → ℝ), Integrable (fun g => (fun ω => ra (uu l) l (MD.nx l s ω) (nz l (fun a => TR z (PO a)) ω) * MD.Q' r l (MD.nx l s ω) fun a => f a - G 1) (c, g + x)) (γ (Fin 256))
  --> t : ∑ o, rexp (uu l * ww l (fun a => TR z (PO a)) (↑o.1 * LN l + ↑o.2)) * ∫ (g : Fin 256 → ℝ), (fun ω => ra (uu l) l (MD.nx l s ω) (nz l (fun a => TR z (PO a)) ω) * MD.Q' r l (MD.nx l s ω) fun a => f a - G 1) (o.1, g + uu l • cc (rw' l ↑o.1 ↑o.2)) ∂γ (Fin 256) = rexp (uu l * MD.F (l + 1) s) * MD.Q r (l + 1) s fun a => f a - G 1
  have j := fun c x => m.integrable_comp_of_integrable (i c x)
  --> j : ∀ (c : Fin (MD.m l)) (x : Fin 256 → ℝ), Integrable ((fun g => (fun ω => ra (uu l) l (MD.nx l s ω) (nz l (fun a => TR z (PO a)) ω) * MD.Q' r l (MD.nx l s ω) fun a => f a - G 1) (c, g + x)) ∘ ξ) law
  have S := SE_pos M.1 (uu l) (ww l fun a => TR z (PO a))
  --> S : 0 < SE (uu l) (LM l * LN l) (ww l fun a => TR z (PO a))
  rw [Lg]; generalize (fun a => TR z (PO a)) = v at *
  --> v : ℕ → ℝ;  p : Rep (l + 1) s fun x => Ex l x v
  --> L : ∀ o < LM l * LN l, |↑(E.ew o) - 4503599627370496 * rexp (uu l * ww l v o - (uu l * κ + 1))| ≤ ↑(E.ew o / E.E) + 2 * 2048
  --> T : 4503599627370496 * rexp (uu l * ls (uu l) (LM l * LN l) (ww l v) - (uu l * κ + 1)) ≤ ↑(hi (E.CW E.M) E.E)
  --> n : ∀ o < LM l * LN l, ↑(E.W o) ≤ ↑E.mw ∧ |↑(E.W o) - 17592186044416 * ww l v o - (x + 562949953421312)| ≤ ↑(ER (l + 1)) + 1
  --> i : ∀ (c : Fin (MD.m l)) (x : Fin 256 → ℝ), Integrable (fun g => (fun ω => ra (uu l) l (MD.nx l s ω) (nz l v ω) * …) (c, g + x)) (γ (Fin 256))
  --> t : ∑ o, rexp (uu l * ww l v (↑o.1 * LN l + ↑o.2)) * ∫ (g : Fin 256 → ℝ), (fun ω => ra (uu l) l (MD.nx l s ω) (nz l v ω) * …) … ∂γ (Fin 256) = …
  --> j : ∀ (c : Fin (MD.m l)) (x : Fin 256 → ℝ), Integrable ((fun g => (fun ω => ra (uu l) l (MD.nx l s ω) (nz l v ω) * …) (c, g + x)) ∘ ξ) law
  --> S : 0 < SE (uu l) (LM l * LN l) (ww l v)
  --> ⊢ Bd … G (G 1 + rexp (uu l * (MD.F (l + 1) s - ls (uu l) (LM l * LN l) (ww l v))) * (MD.Q r (l + 1) s f - G 1))
  refine .choice E.pick (X := fun (o : Fin (LM l) × Fin (LN l)) d => E.trial (o.1 * LN l + o.2) (part d 0) (part d 1))
    (fun o => .bind ?_ (fun e => ?_) (int_add (integrable_const (G 1)) (j o.1 (uu l • cc (rw' l o.1 o.2)))) le_rfl) g.1 g.z.1 (by simp)
    (fun o => E.CW (o.1 * LN l + o.2)) (fun o => exp (uu l * ww l v (o.1 * LN l + o.2)) / _) (fun _ => div_nonneg (exp_nonneg _) S.le) (fun y _ => ?_) ?_
  --> o : Fin (LM l) × Fin (LN l)  ⊢ Dis (E.trial (↑o.1 * LN l + ↑o.2))
  · exact dis_gau.of fun d e h => by ext; /-> d e : Draw;  h : gau d = gau e;  x✝ : Draw  ⊢ E.trial (↑o.1 * LN l + ↑o.2) d x✝ = E.trial (↑o.1 * LN l + ↑o.2) e x✝ -/ simp only [E.trial_, h]
  --> o : Fin (LM l) × Fin (LN l);  e : Draw
  --> ⊢ Bd (E.trial (↑o.1 * LN l + ↑o.2) e) G (G 1 + ((fun g => (fun ω => ra (uu l) l (MD.nx l s ω) (nz l v ω) * MD.Q' r l (MD.nx l s ω) fun a => f a - G 1) (o.1, g + uu l • cc (rw' l ↑o.1 ↑o.2))) ∘ ξ) e)
  · rw [funext (E.trial_ _ e)]; simp only [E.N_, E.U_, E.s_, E.k_, div_lo o.2.2, comp, ((MD.fam_Q r l).2.1 _).sub, ((MD.fam_Q r l).2.1 _).const]
    have q := p.step (o.1, ξ e + uu l • cc (rw' l o.1 o.2))
    --> q : Rep l (MD.nx l s (o.1, ξ e + uu l • cc (rw' l ↑o.1 ↑o.2))) fun x => Sp l x (nz l v (o.1, ξ e + uu l • cc (rw' l ↑o.1 ↑o.2)))
    --> ⊢ (long)
    split
    --> h✝ : ∑ x ∈ range (NG l), (1 - gau e x) = 0  ⊢ (long)
    · refine (h.both hF hl.le r (x := x + 2^^49 + 3 * 2^^49) q (fun i k => ?_) g (.inr ⟨rfl, rfl⟩)).mono le_rfl (by simp [uu])
      --> i : ℕ;  k : i < LN l  ⊢ (long)
      rw [add_assoc (LO l)]
      exact hξ l (by omega) e ‹_› o.1 _ o.2.2 i k v _ _ (n _ (lt_mul_lo o.1.2 k)).2
    --> h✝ : ¬∑ x ∈ range (NG l), (1 - gau e x) = 0  ⊢ (long)
    have {x q : ℝ} (h : x ≤ 0) (k : 0 ≤ q) : G 0 ≤ G 1 + exp x * (q - G 1) := by nlinarith only [g.z, k, exp_pos x, exp_le_one_iff.2 h, show 0 ≤ G 1 from g.1 1]
    exact bd_const (this (mul_nonpos_of_nonneg_of_nonpos (uu_pos hF l).le (sub_nonpos.2 ((F_le hF hl.le q).2 hl))) (((MD.fam_Q r l).2.1 _).ge fun _ _ => g.f0 _))
  --> y : ℕ;  x✝ : y < E.tot + 1
  --> ⊢ E.pick y = 0 ∨ ∃ i, (E.pick y = fun d => E.trial (↑i.1 * LN l + ↑i.2) (part d 0) (part d 1)) ∧ ↑(E.CW (↑i.1 * LN l + ↑i.2)) ≤ ↑y ∧ ↑y + 1 ≤ ↑(E.CW (↑i.1 * LN l + ↑i.2)) + ↑(E.tot + 1) * (rexp (uu l * ww l v (↑i.1 * LN l + ↑i.2)) / SE (uu l) (LM l * LN l) (ww l v))
  · rw [funext (E.pick_ y)]; simp only [E.M_, E.N_, E.k_]
    --> ⊢ (fun x => if E.find y < LM l * LN l ∧ E.CW (E.find y) ≤ y ∧ y + E.ew (E.find y) / E.E + 4096 < E.CW (E.find y) + E.ew (E.find y) then E.trial (E.find y) (part x 0) (part x 1) else 0) = 0 ∨ ∃ i, ((fun x => if E.find y < LM l * LN l ∧ E.CW (E.find y) ≤ y ∧ y + E.ew (E.find y) / E.E + 4096 < E.CW (E.find y) + E.ew (E.find y) then E.trial (E.find y) (part x 0) (part x 1) else 0) = …) ∧ …
    generalize E.find y = o
    --> o : ℕ
    --> ⊢ (fun x => if o < LM l * LN l ∧ E.CW o ≤ y ∧ y + E.ew o / E.E + 4096 < E.CW o + E.ew o then E.trial o (part x 0) (part x 1) else 0) = 0 ∨ ∃ i, ((fun x => if o < LM l * LN l ∧ E.CW o ≤ y ∧ y + E.ew o / E.E + 4096 < E.CW o + E.ew o then E.trial o (part x 0) (part x 1) else 0) = …) ∧ …
    split_ifs with k; swap; /-> k : ¬(o < LM l * LN l ∧ E.CW o ≤ y ∧ y + E.ew o / E.E + 4096 < E.CW o + E.ew o)  ⊢ (fun x => 0) = 0 ∨ ∃ i, ((fun x => 0) = …) ∧ … -/ exact .inl rfl
    --> k : o < LM l * LN l ∧ E.CW o ≤ y ∧ y + E.ew o / E.E + 4096 < E.CW o + E.ew o
    --> ⊢ (fun x => E.trial o (part x 0) (part x 1)) = 0 ∨ ∃ i, ((fun x => E.trial o (part x 0) (part x 1)) = …) ∧ …
    refine .inr ⟨finProdFinEquiv.symm ⟨o, k.1⟩, ?_⟩
    simp [Nat.div_add_mod', uu]
    --> ⊢ E.CW o ≤ y ∧ ↑y + 1 ≤ ↑(E.CW o) + (↑E.tot + 1) * (rexp (↑(LU l) / 16 * ww l v o) / SE (↑(LU l) / 16) (LM l * LN l) (ww l v))
    rw [← uu, ← E.tot_, exp_sub, exp_ls M.1 (uu_pos hF l)] at *
    --> T : 4503599627370496 * (SE (uu l) (LM l * LN l) (ww l v) / rexp (uu l * κ + 1)) ≤ ↑E.tot
    --> ⊢ E.CW o ≤ y ∧ ↑y + 1 ≤ ↑(E.CW o) + (↑E.tot + 1) * (rexp (uu l * ww l v o) / SE (uu l) (LM l * LN l) (ww l v))
    grw [← le_add_of_nonneg_right (a := (E.tot : ℝ)) zero_le_one, ← T, mul_assoc, div_mul_div_cancel₀' S.ne', ← exp_sub]
    --> ⊢ E.CW o ≤ y ∧ ↑y + 1 ≤ ↑(E.CW o) + 4503599627370496 * rexp (uu l * ww l v o - (uu l * κ + 1))
    exact ⟨k.2.1, by abl [L o k.1, cl k.2.2]⟩
  --> ⊢ ∑ i, rexp (uu l * ww l v (↑i.1 * LN l + ↑i.2)) / SE (uu l) (LM l * LN l) (ww l v) * ∫ (e : Draw), G 1 + ((fun g => (fun ω => ra (uu l) l (MD.nx l s ω) (nz l v ω) * MD.Q' r l (MD.nx l s ω) fun a => f a - G 1) (i.1, g + uu l • cc (rw' l ↑i.1 ↑i.2))) ∘ ξ) e ∂law ≤ G 1 + …
  simp only [integral_add (integrable_const _) (j ..)]
  --> ⊢ ∑ x, rexp (uu l * ww l v (↑x.1 * LN l + ↑x.2)) / SE (uu l) (LM l * LN l) (ww l v) * (∫ (a : Draw), G 1 ∂law + ∫ (a : Draw), ((fun g => ra (uu l) l (MD.nx l s (x.1, g + uu l • cc (rw' l ↑x.1 ↑x.2))) (nz l v (x.1, g + uu l • cc (rw' l ↑x.1 ↑x.2))) * MD.Q' r l (MD.nx l s (x.1, g + uu l • cc (rw' l ↑x.1 ↑x.2))) fun a => f a - G 1) ∘ ξ) a ∂law) ≤ …
  simp only [comp, fun c x => m.int _ (i c x).1, div_mul_eq_mul_div, ← sum_div, mul_add, sum_add_distrib, t, ← sum_mul, ← sum_fin2 _ _ fun o => exp (uu l * ww l v o)]
  --> ⊢ ((∑ i ∈ range (LM l * LN l), rexp (uu l * ww l v i)) * ∫ (a : Draw), G 1 ∂law) / SE (uu l) (LM l * LN l) (ww l v) + (rexp (uu l * MD.F (l + 1) s) * MD.Q r (l + 1) s fun a => f a - G 1) / SE (uu l) (LM l * LN l) (ww l v) ≤ …
  simp [← SE.eq_1, ((MD.fam_Q r _).1.1 _).sub, ((MD.fam_Q r _).1.1 _).const, mul_sub (uu l), exp_sub, exp_ls M.1 (uu_pos hF l)]; field_simp; /-> ⊢ SE (uu l) (LM l * LN l) (ww l v) * G 1 + rexp (uu l * MD.F (l + 1) s) * (MD.Q r (l + 1) s f - G 1) ≤ SE (uu l) (LM l * LN l) (ww l v) * G 1 + rexp (uu l * MD.F (l + 1) s) * (MD.Q r (l + 1) s f - G 1) -/ rfl

theorem accept_ok {x a U w z E : ℕ} {A B m : ℝ} (u : 0 < U) (h : Iv w E (U / 16 * A - (U / 16 * m + 1))) (k : Iv z E (a / 16 * B - a / 16 * m)) :
    Gate (accept x a U (lo w E) (hi w E) (lo z E) (hi z E)) x (exp (a / 16 * (A - B))) := by
  rw [accept, Iv] at *; generalize lo w E = w0, hi w E = w1, lo z E = z0, hi z E = z1 at *
  --> w0 w1 z0 z1 : ℕ
  --> h : ↑w0 ≤ 4503599627370496 * rexp (↑U / 16 * A - (↑U / 16 * m + 1)) ∧ 4503599627370496 * rexp (↑U / 16 * A - (↑U / 16 * m + 1)) ≤ ↑w1
  --> k : ↑z0 ≤ 4503599627370496 * rexp (↑a / 16 * B - ↑a / 16 * m) ∧ 4503599627370496 * rexp (↑a / 16 * B - ↑a / 16 * m) ≤ ↑z1
  --> ⊢ (long)
  split; swap; /-> h✝ : ¬x + w1 + z1 < 1152921504606846976  ⊢ Gate 0 x (rexp (↑a / 16 * (A - B))) -/ exact .inl rfl
  --> h✝ : x + w1 + z1 < 1152921504606846976  ⊢ (long)
  have p {v : ℕ} {y} (h : 2^^52 * exp y ≤ v) := (lgr_le (lt_of_lt_of_le (by positivity) h)).2.2 h
  --> p : ∀ {v : ℕ} {y : ℝ}, 4503599627370496 * rexp y ≤ ↑v → 1048576 * (y + 8) ≤ lgr ↑v  ⊢ (long)
  have q {v : ℕ} {y} (h : 0 < v) := (@lgr_le v y (by simpa)).1.2
  --> q : ∀ {v : ℕ} {y : ℝ}, 0 < v → ↑v ≤ 4503599627370496 * rexp y → lgr ↑v ≤ 1048576 * (y + 8)  ⊢ (long)
  have t := hF.2.2.2.2.2.1.2.2
  --> t : ∀ i < 1048576, i = 0 ∨ ↑(lgt i) ≤ lgr ↑(i * 4398046511104) ∧ lgr ↑(i * 4398046511104) ≤ ↑(lgt i + 1)
  --> ⊢ (long)
  have up (v : ℕ) (h : (0 : ℝ) < v) (l : v ≤ 2^^60) : lgr v ≤ lgt (v / 2^^42 + 1) + 1 := le_trans (by unfold lgr; gcongr; omega) (((t _ (by omega)).resolve_left (Nat.succ_ne_zero (v / 2^^42))).2.trans (by simp))
  have dn (v : ℕ) (h : 2^^42 ≤ v) (l : v ≤ 2^^60) : lgt (v / 2^^42) ≤ lgr v := ((t _ (by omega)).resolve_left (by omega)).1.trans (by unfold lgr; gcongr; simpa; /-> v : ℕ;  h : 4398046511104 ≤ v;  l : v ≤ 1152921504606846976  ⊢ v / 4398046511104 * 4398046511104 ≤ v -/ omega)
  have := Nat.cast_le.1 (h.1.trans h.2); have := Nat.cast_le.1 (k.1.trans k.2)
  --> this✝ : w0 ≤ w1;  this : z0 ≤ z1  ⊢ (long)
  have M (a : ℕ) {x y : ℝ} (h : x ≤ y) := mul_le_mul_of_nonneg_left h (cn a)
  --> M : ∀ (a : ℕ) {x y : ℝ}, x ≤ y → ↑a * x ≤ ↑a * y  ⊢ (long)
  have D {x y : ℝ} (h : U * x ≤ U * y) := le_of_mul_le_mul_left h (by simpa)
  --> D : ∀ {x y : ℝ}, ↑U * x ≤ ↑U * y → x ≤ y  ⊢ (long)
  have Y {y} (h) := (@lgr_le (x + 1) y (by positivity)).1.1 (D h)
  --> Y : ∀ {y : ℝ}, ↑U * lgr (↑x + 1) ≤ ↑U * (1048576 * (y + 8)) → ↑x + 1 ≤ 4503599627370496 * rexp y
  --> ⊢ (long)
  have N {y} (p : 0 < x) (h) := (@lgr_le x y (by simpa)).2.1 (D h)
  --> N : ∀ {y : ℝ}, 0 < x → ↑U * (1048576 * (y + 8)) ≤ ↑U * lgr ↑x → 4503599627370496 * rexp y ≤ ↑x
  --> ⊢ (long)
  clear t; refine .ite (.ite (.inl rfl) ?_ ?_) ?_ ?_ <;> rintro ⟨b, c⟩
  --> b : 1 ≤ w0;  c : ↑U * (lgr ↑(x + 1) + lgr ↑z1) + ↑(a * 7 * 1048576) ≤ ↑a * lgr ↑w0 + ↑(U * 16777216)
  --> ⊢ ↑x + 1 ≤ 4503599627370496 * rexp (↑a / 16 * (A - B))
  · exact Y (by abl [c, M U (p k.2), M a (q b h.1)])
  --> b : 1 ≤ x;  c : 1 ≤ z0 ∧ ↑a * lgr ↑w1 + ↑(U * 16777216) ≤ ↑U * (lgr ↑x + lgr ↑z0) + ↑(a * 7 * 1048576)
  --> ⊢ 4503599627370496 * rexp (↑a / 16 * (A - B)) ≤ ↑x
  · exact N b (by abl [c.2, M a (p h.2), M U (q c.1 k.1)])
  --> b : 4398046511104 ≤ w0
  --> c : U * (lgt ((x + 1) / 4398046511104 + 1) + 1 + (lgt (z1 / 4398046511104 + 1) + 1)) + a * 7 * 1048576 ≤ a * lgt (w0 / 4398046511104) + U * 16777216
  --> ⊢ ↑x + 1 ≤ 4503599627370496 * rexp (↑a / 16 * (A - B))
  · replace c := cl c
    --> c : ↑(… + a * 7 * 1048576) ≤ ↑(a * lgt (w0 / 4398046511104) + U * 16777216)
    exact Y (by abl [c, M U ((p k.2).trans (up _ (lt_of_lt_of_le (by positivity) k.2) (by omega))), M U (up (x + 1) (by positivity) (by omega)), M a ((dn _ b (by omega)).trans (q (by omega) h.1))])
  --> b : 4398046511104 ≤ x
  --> c : 4398046511104 ≤ z0 ∧ a * (lgt (w1 / 4398046511104 + 1) + 1) + U * 16777216 ≤ U * (lgt (x / 4398046511104) + lgt (z0 / 4398046511104)) + a * 7 * 1048576
  --> ⊢ 4503599627370496 * rexp (↑a / 16 * (A - B)) ≤ ↑x
  · have e := cl c.2; replace c := c.1
    --> e : ↑(a * (lgt (w1 / 4398046511104 + 1) + 1) + U * 16777216) ≤ ↑(U * (lgt (x / 4398046511104) + lgt (z0 / 4398046511104)) + a * 7 * 1048576)
    --> c : 4398046511104 ≤ z0
    exact N (by omega) (by abl [e, M a ((p h.2).trans (up _ (lt_of_lt_of_le (by positivity) h.2) (by omega))), M U (dn x b (by omega)), M U ((dn _ c (by omega)).trans (q (by omega) k.1))])

theorem Chain.exact {R} (h : Chain l R) (hl : l ≤ NL) : Exact l R MD.Q := by
  induction h with intro r c a s z x G f w Z p n g e
  | zero =>
    --> hl : 0 ≤ NL;  r c a : ℕ;  s : St;  z : ℕ → ℝ;  x : ℝ;  G : ℕ → ℝ;  f : ℕ × ℕ → ℝ;  w : ℝ;  Z : ℕ → ℕ
    --> p : Rep 0 s fun x => Sp 0 x z;  n : ∀ i < LN 0, |↑(Z i) - 17592186044416 * z i - x| ≤ ↑(ER 0)
    --> g : Gain G c f w;  e : a = 0 ∨ a = LU 0 ∧ w = 0
    --> ⊢ Bd (Run0 c r a s.1 Z) G (G 1 + ra (↑a / 16) 0 s z * (MD.Q r 0 s f - G 1) - w * Lg 0 s z)
    refine bd_const ((g.le ..).trans ?_)
    --> ⊢ f (s.1, s.1) + w * Hn 0 ≤ G 1 + ra (↑a / 16) 0 s z * (MD.Q r 0 s f - G 1) - w * Lg 0 s z
    rcases e with e | e <;>
      simp [e, ra, Lg, Hn, Mdl.Q, Mdl.F, p s.1 (by simp [Mdl.blk]), lam, Sp, ls, SE, hF.2.1, (hF.2.2.1 0 hF.2.1.1).1.ne', BW, sum_range_succ]
  | succ _ E ih =>
  --> a✝ : Chain J✝ sub✝;  E : ∀ (c r a b : ℕ) (z : ℕ → ℕ), Nonempty (runE J✝ sub✝ me✝ c r a b z)
  --> ih : J✝ ≤ NL → Exact J✝ sub✝ MD.Q;  hl : J✝ + 1 ≤ NL;  r c a : ℕ;  s : St;  z : ℕ → ℝ;  x : ℝ
  --> G : ℕ → ℝ;  f : ℕ × ℕ → ℝ;  w : ℝ;  Z : ℕ → ℕ;  p : Rep (J✝ + 1) s fun x => Sp (J✝ + 1) x z
  --> n : ∀ i < LN (J✝ + 1), |↑(Z i) - 17592186044416 * z i - x| ≤ ↑(ER (J✝ + 1));  g : Gain G c f w
  --> e : a = 0 ∨ a = LU (J✝ + 1) ∧ w = 0
  --> ⊢ Bd (me✝ c r a s.1 Z) G (G 1 + ra (↑a / 16) (J✝ + 1) s z * (MD.Q r (J✝ + 1) s f - G 1) - w * Lg (J✝ + 1) s z)
  rename_i l _ _ _
  --> a✝ : Chain l sub✝;  E : ∀ (c r a b : ℕ) (z : ℕ → ℕ), Nonempty (runE l sub✝ me✝ c r a b z)
  --> ih : l ≤ NL → Exact l sub✝ MD.Q;  hl : l + 1 ≤ NL;  p : Rep (l + 1) s fun x => Sp (l + 1) x z
  --> n : ∀ i < LN (l + 1), |↑(Z i) - 17592186044416 * z i - x| ≤ ↑(ER (l + 1))
  --> e : a = 0 ∨ a = LU (l + 1) ∧ w = 0
  --> ⊢ Bd (me✝ c r a s.1 Z) G (G 1 + ra (↑a / 16) (l + 1) s z * (MD.Q r (l + 1) s f - G 1) - w * Lg (l + 1) s z)
  obtain ⟨E⟩ := E c r a s.1 Z
  --> E : runE l sub✝ me✝ c r a s.1 Z
  obtain ⟨u, v, -⟩ := hF.2.2.1 l hl
  --> u : 0 < LU l;  v : LU (l + 1) ≤ LU l
  obtain ⟨L, -⟩ := F_le hF hl p
  --> L : Lg (l + 1) s z ≤ 0
  have Q := (MD.fam_Q r (l + 1)).1.1 s
  --> Q : Law (MD.blk2 r (l + 1) s.1) (MD.Q r (l + 1) s)
  replace v := om a ≤ LU l
  --> v : a ≤ LU l
  rw [funext (iter_eq E)]
  --> ⊢ Bd (fun x => iter E.once (part x) 1000000) G …
  refine (Bd.loop (a := a / LU l) (A := exp (a / 16 * (ls (uu l) (LM l * LN l) (ww l fun a => TR z (PO a)) - ls (a / 16) (LN (l + 1)) z)))
    (by positivity) (div_le_one_of_le₀ (cl v) (cn _)) (exp_nonneg _) ?_ L (Q.ge fun a _ => g.f0 a) g.w0 (g.1 1) g.z.2 (e.imp (by simp [·]) (·.2))
    (fun t q q0 q1 e y y0 => ?_) _).mono le_rfl (le_of_eq ?_)
  --> ⊢ rexp (↑a / 16 * (ls (uu l) (LM l * LN l) (ww l fun a => TR z (PO a)) - ls (↑a / 16) (LN (l + 1)) z)) ≤ 1
  · rcases e with e | e; /-> e : a = 0 -/ simp [e]
    --> e : a = LU (l + 1) ∧ w = 0
    rcases hl.eq_or_lt with k | k; /-> k : l + 1 = NL -/ simp [e, k, hF.2.1]
    --> k : l + 1 < NL
    grw [anneal hF k]; /-> ⊢ rexp (↑a / 16 * (ls (uu (l + 1)) (LN (l + 1)) z - ls (↑a / 16) (LN (l + 1)) z)) ≤ 1 -/ simp [e, uu]
  swap; rw [← exp_add, ra]; congr 4; rw [Lg, uu]; field_simp; /-> ⊢ ↑a * (ls (↑(LU l) / 16) (LM l * LN l) (ww l fun a => TR z (PO a)) - ls (↑a / 16) (LN (l + 1)) z + (MD.F (l + 1) s - ls (↑(LU l) / 16) (LM l * LN l) (ww l fun a => TR z (PO a)))) = ↑a * (MD.F (l + 1) s - ls (↑a / 16) (LN (l + 1)) z) -/ ring
  --> t : ℕ;  q : ℝ;  q0 : q ≥ 0;  q1 : q ≤ 1
  --> e : q = if t = 0 then rexp (↑a / 16 * (ls (uu l) (LM l * LN l) (ww l fun a => TR z (PO a)) - ls (↑a / 16) (LN (l + 1)) z)) else 1 - ↑a / ↑(LU l) / ↑t
  --> y : ℝ;  y0 : y ≥ 0
  --> ⊢ Bd (E.once t) (update G 2 y) (G 1 + q * (y + rexp (Lg (l + 1) s z) * (MD.Q r (l + 1) s f + w * Hn t - y) - G 1))
  have n0 : 0 ≤ update G 2 y := le_update_iff.2 ⟨y0, fun _ _ => g.1 _⟩
  have b := E.pick_ok hF (G := fun e => update G 2 y (mark t e)) (f := fun a => f a + w * Hn t) hl (ih (by omega)) p n
    ⟨fun e => n0 (mark t e), by simp [mark, g.z], fun _ => add_nonneg (g.f0 _) (mul_nonneg g.w0 (Hn_nn t)), le_rfl, by simp [enc_ok, (enc_ok ..).1.ne', g.le]⟩
  --> b : Bd (fun d => E.pick (randint (part d 0) 0 (E.tot + 1)) (part d 1)) (fun e => update G 2 y (mark t e)) (update G 2 y (mark t 1) + rexp (Lg (l + 1) s z) * ((MD.Q r (l + 1) s fun a => f a + w * Hn t) - update G 2 y (mark t 1)))
  obtain ⟨_, -, A, B⟩ := E.sums hF hl n
  --> A : Iv (E.CW E.M) E.E (uu l * ls (uu l) (LM l * LN l) (ww l fun a => TR z (PO a)) - (uu l * w✝ + 1))
  --> B : 0 < a → a ≤ LU l → Iv E.cz E.E (↑a / 16 * ls (↑a / 16) (LN (l + 1)) z - ↑a / 16 * w✝)
  let K x := if t = 0 ∧ 0 < a then accept x a E.U (lo (E.CW E.M) E.E) E.tot (lo E.cz E.E) (hi E.cz E.E) else retry x (a * 2^^48 / (E.U * t))
  have k (x : _) : Gate (K x) x q := by
    simp only [K, E.U_, E.k_, E.tot_, e]; split_ifs with i j j
    --> i : t = 0 ∧ 0 < a;  j : t = 0
    --> ⊢ Gate (accept x a (LU l) (lo (E.CW E.M) E.E) (hi (E.CW E.M) E.E) (lo E.cz E.E) (hi E.cz E.E)) x (rexp (↑a / 16 * (ls (uu l) (LM l * LN l) (ww l fun a => TR z (PO a)) - ls (↑a / 16) (LN (l + 1)) z)))
    exacts [accept_ok hF u A (B i.2 v), (j i.1).elim, by simpa [om a = 0] using @retry_ok x 0 0 0, retry_ok]
  rw [funext (E.once_ t)]; simp only [Q.add, Q.const] at b ⊢
  --> b : Bd … (fun e => update G 2 y (mark t e)) (update G 2 y (mark t 1) + rexp (Lg (l + 1) s z) * (MD.Q r (l + 1) s f + w * Hn t - update G 2 y (mark t 1)))
  --> ⊢ (long)
  refine .choice (fun x d => if K x = 2 then mark t (E.pick (randint (part d 0) 0 (E.tot + 1)) (part d 1)) else K x)
    (X := ![_, _]) (v := ![_, G 1]) (Fin.forall_fin_two.2 ⟨⟨b.1.map (mark t), b.2⟩, bd_const (n := 1) le_rfl⟩) n0 g.z.1 (by simp) ![0, 2^^52 * q] ![q, 1 - q]
    (by simp [Pi.le_def, q0, q1]) (fun x hx => ?_) (by simp [mark]; /-> ⊢ q * (y + …) + (1 - q) * G 1 ≤ G 1 + q * (y + rexp (Lg (l + 1) s z) * (MD.Q r (l + 1) s f + w * Hn t - y) - G 1) -/ linarith)
  --> n : ∀ i < LN (l + 1), |↑(Z i) - 17592186044416 * z i - x✝| ≤ ↑(ER (l + 1));  x : ℕ
  --> hx : x < 4503599627370496  ⊢ (long)
  obtain e | ⟨e, k⟩ | ⟨e, k⟩ := k x <;> rw [e]
  --> e : K x = 0  ⊢ (long)
  exacts [.inl rfl, .inr ⟨0, rfl, by simpa⟩, .inr ⟨1, rfl, by simp; /-> e : K x = 1;  k : 4503599627370496 * q ≤ ↑x  ⊢ 4503599627370496 * q ≤ ↑x ∧ ↑x + 1 ≤ 4503599627370496 * q + 4503599627370496 * (1 - q) -/ abl [k, cl hx]⟩]

-- Left out here: 21 repetitive declarations (sg, sg_swap, abs_sg, …, coef_le).
end
section
variable {ι κ Z : Type} [Fintype ι] [DecidableEq ι] [Fintype κ] [DecidableEq κ] [Fintype Z] [MeasurableSpace Z] [MeasurableSingletonClass Z] [Nonempty Z]
  {m k K B : ℕ} [NeZero B]

abbrev Cf (ι : Type) (a b : ℕ) := (ι → Fin a) × (ι → Fin b)
def emb (h : K = k * m) (c : ι → Fin m) (σ : ι → Fin k) (i : ι) : Fin K := ⟨c i * k + σ i, h ▸ mul_comm m k ▸ lt_mul_lo (c i).2 (σ i).2⟩
theorem emb_inj (h : K = k * m) (c d) (σ τ : ι → _) : emb h c σ = emb h d τ ↔ c = d ∧ σ = τ := by
  refine ⟨fun e => ⟨?_, ?_⟩, by simp +contextual⟩ <;> ext i
  --> e : emb h c σ = emb h d τ;  i : ι  ⊢ ↑(c i) = ↑(d i)
  · simpa [emb, div_lo] using congrArg (fun x => (x i).1 / k) e
  --> e : emb h c σ = emb h d τ;  i : ι  ⊢ ↑(σ i) = ↑(τ i)
  · simpa only [emb, mod_lo, Fin.is_lt] using congrArg (fun x => (x i).1 % k) e
theorem sg_emb {a b : ℕ} (c d : ℕ) (x : a < k) (y : b < k) : sg (c * k + a) (d * k + b) = sg c d + ind (c = d) * sg a b := by
  have := @lt_mul_lo c d k a; have := @lt_mul_lo d c k b
  --> this✝ : c < d → a < k → c * k + a < d * k;  this : d < c → b < k → d * k + b < c * k
  unfold sg ind; /-> ⊢ (if c * k + a < d * k + b then 1 else if d * k + b < c * k + a then -1 else 0) = (if c < d then 1 else if d < c then -1 else 0) + (if c = d then 1 else 0) * if a < b then 1 else if b < a then -1 else 0 -/ grind
theorem pair_unif {i j : ι} (h : i ≠ j) (f : ℕ → ℕ → ℝ) : ∫ s, f (s i) (s j) ∂unif (ι → Fin B) = (∑ a : Fin B, ∑ b : Fin B, f a b) / B / B := by
  rw [← iid_unif, (iid_pair (unif (Fin B)) h).int (fun p => f p.1 p.2) .of_discrete, integral_prod _ .of_finite]; /-> ⊢ ∫ (x : Fin B), ∫ (y : Fin B), f ↑(x, y).1 ↑(x, y).2 ∂unif (Fin B) ∂unif (Fin B) = (∑ a, ∑ b, f ↑a ↑b) / ↑B / ↑B -/ simp [int_unif, sum_div]
theorem tie_unif {i j : ι} (h : i ≠ j) : ∫ s, ind ((s i).1 = s j) ∂unif (ι → Fin B) = 1 / B := by
  rw [pair_unif h fun a b => ind (a = b)]; /-> ⊢ (∑ a, ∑ b, ind (↑a = ↑b)) / ↑B / ↑B = 1 / ↑B -/ simp [ind, Fin.val_inj, NeZero.ne]
theorem sg_unif {i j : ι} (h : i ≠ j) : ∫ s, sg (s i).1 (s j) ∂unif (ι → Fin B) = 0 := by
  rw [pair_unif h sg, CharZero.eq_neg_self_iff.1 (sum_comm.trans _)] <;> simp [← sum_neg_distrib, ← sg_swap]

structure Tail (F : Fn (Cf ι 1 B)) (h J c : ℝ) : Prop where
  val : ev (0, fun _ => c) F = c + Fintype.card ι * h
  dt : ev (0, fun _ => c) (Dt F) = 0
  d1 : ∀ v, ev (0, fun _ => c) (D v F) = ∫ s, v (0, s) ∂unif _
  d2 : ∀ i j, i ≠ j → ev (0, fun _ => c) (D (fun σ => sg (σ.2 i).1 (σ.2 j)) (D (fun σ => sg (σ.2 i).1 (σ.2 j)) F)) = J

theorem exists_tail (M : ℕ) : ∀ v > 0, ∃ F : Fn (Cf ι 1 (2 ^ M)), Good F v ∧ ∃ h ≤ 2.43 / v, ∃ J ≤ 5 / 3 * v, ∀ c, Tail F h J c := by
  induction M with intro v z
  | zero =>
    --> v : ℝ;  z : v > 0
    have : Unique (Cf ι 1 (2 ^ 0)) := @uniqueOfSubsingleton (Cf ι 1 1) _ 0
    obtain ⟨F, g, h⟩ := good_base (X := Cf ι 1 (2 ^ 0)) z
    --> F : Fn (Cf ι 1 (2 ^ 0));  g : Good F v
    --> h : (∀ (p : Pt (Cf ι 1 (2 ^ 0))), (ev p) F = p.2 default) ∧ Dt F = 0 ∧ ∀ (v : Cf ι 1 (2 ^ 0) → ℝ), (D v) F = (algebraMap ℝ (Fn (Cf ι 1 (2 ^ 0)))) (v default)
    exact ⟨F, g, 0, by positivity, 0, by positivity, fun _ => by constructor <;> simp only [h] <;> simp [this.2 (_, _), default]⟩
  | succ M ih =>
  --> ih : ∀ v > 0, ∃ F, Good F v ∧ ∃ h ≤ 2.43 / v, ∃ J ≤ 5 / 3 * v, ∀ (c : ℝ), Tail F h J c;  v : ℝ
  --> z : v > 0
  obtain ⟨F, g, h, a, J, b, t⟩ := ih (1.4 * v) (by positivity)
  --> F : Fn (Cf ι 1 (2 ^ M));  g : Good F (1.4 * v);  h : ℝ;  a : h ≤ 2.43 / (1.4 * v);  J : ℝ
  --> b : J ≤ 5 / 3 * (1.4 * v);  t : ∀ (c : ℝ), Tail F h J c
  have e : Bijective (uncurry (emb (ι := ι) (pow_succ 2 M))) :=
    (Fintype.bijective_iff_injective_and_card _).2 ⟨by simp [Injective, emb_inj], by simp; /-> ⊢ 2 ^ Fintype.card ι * (2 ^ M) ^ Fintype.card ι = (2 ^ (M + 1)) ^ Fintype.card ι -/ ring⟩
  obtain ⟨G, o, h0, h1, h2, h3⟩ := step (Y := Cf ι 1 _) (ι := fun c σ => (σ.1, emb (pow_succ 2 M) c σ.2)) (κ := Unit) (F := fun _ => F) 0
    ((Fintype.bijective_iff_injective_and_card _).2 ⟨by simp +contextual [Injective, emb_inj], by simp; ring⟩)
    (fun _ => ⟨g.1, fun _ _ x _ => g.2 _ _ x (by linarith)⟩) (.inl z)
  --> G : Fn (Cf ι 1 (2 ^ (M + 1)));  o : Good G v
  --> h0 : ∀ (p : Pt (Cf ι 1 (2 ^ (M + 1)))), (ev p) G = ce v (lift (fun c σ => (σ.1, emb ⋯ c σ.2)) 0 (fun x => F) p)
  --> h1 : ∀ (v_1 : Cf ι 1 (2 ^ (M + 1)) → ℝ), IsAv v (fun c σ => (σ.1, emb ⋯ c σ.2)) 0 (fun x => F) (fun z => (D (v_1 ∘ fun σ => (σ.1, emb ⋯ z σ.2))) F) ((D v_1) G)
  --> h2 : ∀ (v_1 w : Cf ι 1 (2 ^ (M + 1)) → ℝ), IsAv v (fun c σ => (σ.1, emb ⋯ c σ.2)) 0 (fun x => F) (fun z => H2 v (v_1 ∘ fun σ => (σ.1, emb ⋯ z σ.2)) (w ∘ fun σ => (σ.1, emb ⋯ z σ.2)) F) (H2 v v_1 w G)
  --> h3 : IsAv v (fun c σ => (σ.1, emb ⋯ c σ.2)) 0 (fun x => F) (fun z => Dt F + sCos.ε • ∑ k, H2 v ((0 z)ᵀ k) ((0 z)ᵀ k) F) (Dt G)
  refine ⟨G, o, h + log 2 / v, by grw [a, log_two_lt_d9]; field_simp; norm_num, (v + J) / 2, by linarith, fun c => ?_⟩
  --> c : ℝ  ⊢ Tail G (h + log 2 / v) ((v + J) / 2) c
  have l (e : (ι → Fin 2) → Cf ι 1 (2 ^ M) → Cf ι 1 (2 ^ (M + 1))) (f) : lift (κ := Unit) e 0 f (0, fun _ => c) = fun ω => ev (0, fun _ => c) (f ω.1) := by
    ext; /-> x✝ : (ι → Fin 2) × (Unit → ℝ)  ⊢ lift e 0 f (0, fun x => c) x✝ = (ev (0, fun x => c)) (f x✝.1) -/ simp [lift, sh]
  have av {e f g} (h : IsAv (κ := Unit) v e 0 (fun _ => F) f g) : _ = ∫ z, ev (0, fun _ => c) (f z) ∂unif (ι → Fin 2) :=
    (h (0, fun _ : Cf ι 1 (2 ^ (M + 1)) => c)).trans (by simp [l, tl, integral_fun_fst fun z => ev (0, fun _ => c) (f z)])
  --> av : ∀ {e : (ι → Fin 2) → Cf ι 1 (2 ^ M) → Cf ι 1 (2 ^ (M + 1))} {f : (ι → Fin 2) → Fn (Cf ι 1 (2 ^ M))} {g : Fn (Cf ι 1 (2 ^ (M + 1)))}, IsAv v e 0 (fun x => F) f g → (ev (0, fun x => c)) g = ∫ (z : ι → Fin 2), (ev (0, fun x => c)) (f z) ∂unif (ι → Fin 2)
  have d (v : _) : ev (0, fun _ => c) (D v G) = ∫ s, v (0, s) ∂unif _ := by
    simp [av (h1 v), (t c).d1, int_unif, ← e.sum_comp, Fintype.sum_prod_type, ← sum_div]; /-> ⊢ (∑ i, ∑ s, v (0, emb ⋯ i s)) / (2 ^ M) ^ Fintype.card ι / 2 ^ Fintype.card ι = (∑ i, ∑ s, v (0, emb ⋯ i s)) / (2 ^ (M + 1)) ^ Fintype.card ι -/ ring
  --> d : ∀ (v : Cf ι 1 (2 ^ (M + 1)) → ℝ), (ev (0, fun x => c)) ((D v) G) = ∫ (s : ι → Fin (2 ^ (M + 1))), v (0, s) ∂unif (ι → Fin (2 ^ (M + 1)))
  refine ⟨?_, by simp [av h3, (t c).dt, H2, show (0 : Mat Unit (Cf ι 1 (2 ^ M))) () = 0 from rfl], d, fun i j n => ?_⟩
  --> ⊢ (ev (0, fun x => c)) G = c + ↑(Fintype.card ι) * (h + log 2 / v)
  · simp [h0, ce, z.ne', l, log_mul, (t c).val]; field_simp; /-> ⊢ ↑(Fintype.card ι) * log 2 + v * (c + ↑(Fintype.card ι) * h) = v * c + ↑(Fintype.card ι) * (v * h + log 2) -/ ring
  --> i j : ι;  n : i ≠ j
  --> ⊢ (ev (0, fun x => c)) ((D fun σ => sg ↑(σ.2 i) ↑(σ.2 j)) ((D fun σ => sg ↑(σ.2 i) ↑(σ.2 j)) G)) = (v + J) / 2
  refine Eq.trans (by simp [H2, d, sg_unif n]) ((av (h2 (fun σ => sg (σ.2 i).1 (σ.2 j)) fun σ => sg (σ.2 i).1 (σ.2 j))).trans ?_)
  --> ⊢ ∫ (z : ι → Fin 2), (ev (0, fun x => c)) (H2 v ((fun σ => sg ↑(σ.2 i) ↑(σ.2 j)) ∘ fun σ => (σ.1, emb ⋯ z σ.2)) ((fun σ => sg ↑(σ.2 i) ↑(σ.2 j)) ∘ fun σ => (σ.1, emb ⋯ z σ.2)) F) ∂unif (ι → Fin 2) = (v + J) / 2
  trans ∫ s, v + (J - v) * ind ((s i).1 = s j) ∂unif (ι → Fin 2)
  --> ⊢ … = ∫ (s : ι → Fin 2), v + (J - v) * ind (↑(s i) = ↑(s j)) ∂unif (ι → Fin 2)
  · icongr s
    --> s : ι → Fin 2
    --> ⊢ (ev (0, fun x => c)) (H2 v ((fun σ => sg ↑(σ.2 i) ↑(σ.2 j)) ∘ fun σ => (σ.1, emb ⋯ s σ.2)) ((fun σ => sg ↑(σ.2 i) ↑(σ.2 j)) ∘ fun σ => (σ.1, emb ⋯ s σ.2)) F) = v + (J - v) * ind (↑(s i) = ↑(s j))
    rw [show _ ∘ _ = sg (s i).1 (s j) • 1 + ind ((s i).1 = s j) • fun σ : Cf ι 1 (2 ^ M) => sg (σ.2 i).1 (σ.2 j) by ext; /-> x✝ : Cf ι 1 (2 ^ M)  ⊢ … x✝ = (sg ↑(s i) ↑(s j) • 1 + …) x✝ -/ simp [emb, sg_emb]]
    --> ⊢ (ev (0, fun x => c)) (H2 v (sg ↑(s i) ↑(s j) • 1 + ind (↑(s i) = ↑(s j)) • fun σ => sg ↑(σ.2 i) ↑(σ.2 j)) (sg ↑(s i) ↑(s j) • 1 + ind (↑(s i) = ↑(s j)) • fun σ => sg ↑(σ.2 i) ↑(σ.2 j)) F) = v + (J - v) * ind (↑(s i) = ↑(s j))
    have := (t c).d1 fun σ => sg (σ.2 i).1 (σ.2 j)
    --> this : (ev (0, fun x => c)) ((D fun σ => sg ↑(σ.2 i) ↑(σ.2 j)) F) = ∫ (s : ι → Fin (2 ^ M)), sg ↑((0, s).2 i) ↑((0, s).2 j) ∂unif (ι → Fin (2 ^ M))
    simp [H2, g.1.one, D_one, (t c).d2 i j n, this, sg_unif n]; clear * -; unfold sg ind; /-> ⊢ (if ↑(s i) = ↑(s j) then 1 else 0) * ((if ↑(s i) = ↑(s j) then 1 else 0) * J) + v * ((if ↑(s i) < ↑(s j) then 1 else if ↑(s j) < ↑(s i) then -1 else 0) * if ↑(s i) < ↑(s j) then 1 else if ↑(s j) < ↑(s i) then -1 else 0) = v + (J - v) * if ↑(s i) = ↑(s j) then 1 else 0 -/ grind
  --> ⊢ ∫ (s : ι → Fin 2), v + (J - v) * ind (↑(s i) = ↑(s j)) ∂unif (ι → Fin 2) = (v + J) / 2
  rw [integral_add .of_finite .of_finite, integral_const_mul, tie_unif n]; simp; /-> ⊢ v + (J - v) * 2⁻¹ = (v + J) / 2 -/ ring

def unz : (ι → Z) × (ι × κ → ℝ) ≃ᵐ (ι → Z × (κ → ℝ)) := (MeasurableEquiv.prodCongr (.refl _) (.curry ..)).trans (MeasurableEquiv.arrowProdEquivProdArrow ..).symm
theorem int_unz (f : _ → ℝ) : ∫ ω, f (unz ω) ∂bm _ _ = ∫ ω, f ω ∂.pi fun _ : ι => bm Z κ := by
  refine ((measurePreserving_arrowProdEquivProdArrow ..).symm.comp (MeasurePreserving.prod (f := id) (g := curry) ?_ ?_)).integral_comp' (f := unz) f <;>
    rw [← Measure.infinitePi_eq_pi]
  --> ⊢ MeasurePreserving id (unif (ι → Z)) (Measure.infinitePi fun i => unif Z)
  exacts [iid_unif (ι := Z) (κ := ι) ▸ .id _, iid_curry _]
theorem pi_tl (u c) (f : ι → Z × (κ → ℝ) → ℝ) (g : _ → ℝ) : ∫ ω, g (unz ω) ∂tl u (fun ω => ∑ i, f i (unz ω i) + c) = ∫ ω, g ω ∂.pi fun i => tl u (f i) := by
  rw [Measure.pi_eq (μ' := (Measure.pi fun _ => bm Z κ).tilted fun ω => u * (∑ i, f i (ω i) + c))]
  --> ⊢ … = ∫ (ω : ι → Z × (κ → ℝ)), g ω ∂(Measure.pi fun x => bm Z κ).tilted fun ω => u * (∑ i, f i (ω i) + c)
  · simp only [tl, integral_tilted, ← int_unz]
  --> ⊢ ∀ (s : ι → Set (Z × (κ → ℝ))), (∀ (i : ι), MeasurableSet (s i)) → ((Measure.pi fun x => bm Z κ).tilted fun ω => u * (∑ i, f i (ω i) + c)) (Set.univ.pi s) = ∏ i, (tl u (f i)) (s i)
  intro s _
  --> s : ι → Set (Z × (κ → ℝ));  a✝ : ∀ (i : ι), MeasurableSet (s i)
  simp only [tl, tilted_apply_eq_ofReal_integral]
  --> ⊢ ENNReal.ofReal (∫ (a : ι → Z × (κ → ℝ)) in Set.univ.pi s, rexp (u * (∑ i, f i (a i) + c)) / ∫ (x : ι → Z × (κ → ℝ)), rexp (u * (∑ i, f i (x i) + c)) ∂Measure.pi fun x => bm Z κ ∂Measure.pi fun x => bm Z κ) = ∏ x, ENNReal.ofReal (∫ (a : Z × (κ → ℝ)) in s x, rexp (u * f x a) / ∫ (x_1 : Z × (κ → ℝ)), rexp (u * f x x_1) ∂bm Z κ ∂bm Z κ)
  rw [← ENNReal.ofReal_prod_of_nonneg fun _ _ => by positivity]
  --> ⊢ … = ENNReal.ofReal (∏ i, ∫ (a : Z × (κ → ℝ)) in s i, rexp (u * f i a) / ∫ (x : Z × (κ → ℝ)), rexp (u * f i x) ∂bm Z κ ∂bm Z κ)
  simp [integral_div, ← integral_fintype_prod_eq_prod, mul_add, exp_add, mul_sum, exp_sum, integral_mul_const, Measure.restrict_pi_pi, mul_div_mul_right]

namespace Mdl
variable (M : Mdl κ)
def tf (l) (b : ι → ℕ) (a : ι → ℕ → ℝ) (α : (ι → Fin B) → ℝ) (σ : Cf ι (M.sz l) B) := (∏ i, a i (b i * M.sz l + σ.1 i)) * α σ.2
def pt (l) (s : ι → St) : Pt (Cf ι (M.sz l) B) := (0, fun σ => ∑ i, (s i).2 ((s i).1 * M.sz l + σ.1 i))
variable (F0 : Fn (Cf ι 1 B)) (h : ℝ)
def TH (α β : (ι → Fin B) → ℝ) (τ : ℝ) := ∀ c, ev (0, fun _ => c) (D (α ·.2) (D (β ·.2) F0)) = τ
structure Inv (l) (b : ι → ℕ) (G : Fn (Cf ι (M.sz l) B)) (s : ι → St) : Prop where
  val : ev (M.pt l s) G = ∑ i, M.F l (s i) + Fintype.card ι * h
  d1 : ∀ a α, ev (M.pt l s) (D (M.tf l b a α) G) = (∏ i, M.μ l (s i) (a i)) * ∫ x, α x ∂unif _
  d2 : ∀ {α β τ}, TH F0 α β τ → ∀ a c, ev (M.pt l s) (H2 (∑ r ∈ range l, M.w r) (M.tf l b a α) (M.tf l b c β) G) = (∏ i, M.μ l (s i) (a i * c i)) * τ +
    (∫ x, α x ∂unif _) * (∫ x, β x ∂unif _) * ∑ r ∈ range l, M.w r * ∏ i, M.Q r l (s i) fun x => a i x.1 * c i x.2
  dt : ev (M.pt l s) (Dt G) = sCos.ε * ∑ j ∈ range l, ∑ k : ι × κ, ∑ r ∈ range (j + 1), M.w r * M.Q r l (s k.1) fun x => M.C j x.1 k.2 * M.C j x.2 k.2

structure OK (L : ℕ) : Prop where
  mono : ∀ l < L, 0 < M.u l ∧ M.u (l + 1) ≤ M.u l
  u : M.u L = 0
  m : M.m L = 1

variable {M F0 h}
theorem exists_body {L J v} (o : M.OK L) (t : ∀ c, Tail F0 h J c) (g : Good F0 v) (hv : M.u 0 ≤ v) (l) (hl : l ≤ L + 1) (b : ι → ℕ) :
    ∃ G, Good G (M.u (min l L)) ∧ ∀ s, (∀ i, (s i).1 = b i) → M.Inv F0 h l b G s := by
  induction l generalizing b with
  | zero =>
    --> hl : 0 ≤ L + 1
    --> ⊢ ∃ G, Good G (M.u (min 0 L)) ∧ ∀ (s : ι → St), (∀ (i : ι), (s i).1 = b i) → M.Inv F0 h 0 b G s
    refine ⟨F0, ⟨g.1, fun _ _ x y => g.2 _ _ x (y.trans (by simpa))⟩, fun s e => ?_⟩
    --> s : ι → St;  e : ∀ (i : ι), (s i).1 = b i  ⊢ M.Inv F0 h 0 b F0 s
    have p : (M.pt 0 s : Pt (Cf ι 1 B)) = (0, fun _ => ∑ i, M.F 0 (s i)) := by simp [pt, F]
    --> p : M.pt 0 s = (0, fun x => ∑ i, M.F 0 (s i))
    have f (a α : _) : M.tf 0 b a α = (∏ i, a i (b i)) • fun σ : Cf ι 1 B => α σ.2 := by ext; /-> x✝ : Cf ι (M.sz 0) B  ⊢ M.tf 0 b a α x✝ = ((∏ i, a i (b i)) • fun σ => α σ.2) x✝ -/ simp [tf]
    refine ⟨p ▸ (t _).val, ?_, fun x => ?_, by simp [p, (t _).dt]⟩
    --> ⊢ ∀ (a : ι → ℕ → ℝ) (α : (ι → Fin B) → ℝ), (ev (M.pt 0 s)) ((D (M.tf 0 b a α)) F0) = (∏ i, M.μ 0 (s i) (a i)) * ∫ (x : ι → Fin B), α x ∂unif (ι → Fin B)
    · simp [p, f, (t _).d1, μ, e]
    --> α✝ β✝ : (ι → Fin B) → ℝ;  x : TH F0 α✝ β✝ τ✝
    --> ⊢ ∀ (a c : ι → ℕ → ℝ), (ev (M.pt 0 s)) (H2 (∑ r ∈ range 0, M.w r) (M.tf 0 b a α✝) (M.tf 0 b c β✝) F0) = (∏ i, M.μ 0 (s i) (a i * c i)) * τ✝ + ((∫ (x : ι → Fin B), α✝ x ∂unif (ι → Fin B)) * ∫ (x : ι → Fin B), β✝ x ∂unif (ι → Fin B)) * ∑ r ∈ range 0, M.w r * ∏ i, M.Q r 0 (s i) fun x => a i x.1 * c i x.2
    · simp [p, f, H2, x _, μ, e, prod_mul_distrib]; intros; /-> a✝ c✝ : ι → ℕ → ℝ  ⊢ (∏ i, c✝ i (b i)) * ((∏ i, a✝ i (b i)) * τ✝) = ((∏ i, a✝ i (b i)) * ∏ i, c✝ i (b i)) * τ✝ -/ ring
  | succ l ih =>
  --> ih : l ≤ L + 1 → ∀ (b : ι → ℕ), ∃ G, Good G (M.u (min l L)) ∧ ∀ (s : ι → St), (∀ (i : ι), (s i).1 = b i) → M.Inv F0 h l b G s
  --> hl : l + 1 ≤ L + 1
  --> ⊢ ∃ G, Good G (M.u (min (l + 1) L)) ∧ ∀ (s : ι → St), (∀ (i : ι), (s i).1 = b i) → M.Inv F0 h (l + 1) b G s
  rw [min_eq_left (by omega)] at ih
  --> ih : l ≤ L + 1 → ∀ (b : ι → ℕ), ∃ G, Good G (M.u l) ∧ …
  choose G g ih using ih (by omega)
  --> G : (ι → ℕ) → Fn (Cf ι (M.sz l) B);  g : ∀ (b : ι → ℕ), Good (G b) (M.u l)
  --> ih : ∀ (b : ι → ℕ) (s : ι → St), (∀ (i : ι), (s i).1 = b i) → M.Inv F0 h l b (G b) s
  let b' (c : ι → Fin (M.m l)) i := b i * M.m l + c i
  have z : 0 < M.u l ∨ M.u l = 0 ∧ Subsingleton (ι → Fin (M.m l)) := (om l < L ∨ l = L).imp (o.1 l · |>.1) fun (e : l = L) => e ▸ ⟨o.u, o.m ▸ inferInstance⟩
  let C c : Mat _ (ι × κ) := (of fun k => M.tf (B := B) l (b' c) (fun i x => if i = k.1 then M.C l x k.2 else 1) 1)ᵀ
  let E c (σ : Cf ι _ B) := (emb (M.sz_succ l) c σ.1, σ.2)
  obtain ⟨K, k, h0, h1, h2, h3⟩ := step (ι := E) C
    ((Fintype.bijective_iff_injective_and_card _).2 ⟨by simp +contextual [E, Injective, emb_inj], by simp [sz_succ]; ring⟩) (fun c => g (b' c)) z
  --> K : Fn ((ι → Fin (M.sz (l + 1))) × (ι → Fin B));  k : Good K (M.u l)
  --> h0 : ∀ (p : Pt ((ι → Fin (M.sz (l + 1))) × (ι → Fin B))), (ev p) K = ce (M.u l) (lift E C (fun c => G (b' c)) p)
  --> h1 : ∀ (v : (ι → Fin (M.sz (l + 1))) × (ι → Fin B) → ℝ), IsAv (M.u l) E C (fun c => G (b' c)) (fun z => (D (v ∘ E z)) (G (b' z))) ((D v) K)
  --> h2 : ∀ (v w : (ι → Fin (M.sz (l + 1))) × (ι → Fin B) → ℝ), IsAv (M.u l) E C (fun c => G (b' c)) (fun z => H2 (M.u l) (v ∘ E z) (w ∘ E z) (G (b' z))) (H2 (M.u l) v w K)
  --> h3 : IsAv (M.u l) E C (fun c => G (b' c)) (fun z => Dt (G (b' z)) + sCos.ε • ∑ k, H2 (M.u l) ((C z)ᵀ k) ((C z)ᵀ k) (G (b' z))) (Dt K)
  refine ⟨K, ⟨k.1, fun _ _ x y => k.2 _ _ x (by have := o.1 l; clear * - this y hl; grind)⟩, fun s e => ?_⟩
  --> s : ι → St;  e : ∀ (i : ι), (s i).1 = b i  ⊢ M.Inv F0 h (l + 1) b K s
  let n (ω : ι → _) i := M.nx l (s i) (ω i)
  replace ih := fun ω => ih (b' fun i => (ω i).1) (n ω) (by simp [n, nx, e, b'])
  --> ih : ∀ (ω : ι → Fin (M.m l) × (κ → ℝ)), M.Inv F0 h l (b' fun i => (ω i).1) (G (b' fun i => (ω i).1)) (n ω)
  have x (c σ i : _) : b i * M.sz (l + 1) + (E c σ).1 i = b' c i * M.sz l + σ.1 i := by simp only [E, emb, b', sz_succ]; /-> ⊢ b i * (M.sz l * M.m l) + (↑(c i) * M.sz l + ↑(σ.1 i)) = (b i * M.m l + ↑(c i)) * M.sz l + ↑(σ.1 i) -/ ring
  have f (a α c : _) : M.tf _ b a α ∘ E c = M.tf l (b' c) a α := by ext; simp only [comp, tf, x]; /-> x✝ : Cf ι (M.sz l) B  ⊢ (∏ x, a x (b' c x * M.sz l + ↑(x✝.1 x))) * α (E c x✝).2 = (∏ x, a x (b' c x * M.sz l + ↑(x✝.1 x))) * α x✝.2 -/ rfl
  --> f : ∀ (a : ι → ℕ → ℝ) (α : (ι → Fin B) → ℝ) (c : ι → Fin (M.m l)), M.tf (l + 1) b a α ∘ E c = M.tf l (b' c) a α
  have p (f : _) : lift E C f (M.pt _ s) = fun ω => ev (M.pt l (n (unz ω))) (f ω.1) := by
    ext ω; rw [lift]; congr 2; refine Prod.ext rfl (funext fun σ => ?_)
    --> ω : (ι → Fin (M.m l)) × (ι × κ → ℝ);  σ : Cf ι (M.sz l) B
    --> ⊢ (sh sCos (E ω.1) (C ω.1) (M.pt (l + 1) s) ω.2).2 σ = (M.pt l (n (unz ω))).2 σ
    simp only [sh, pt, e, x]
    --> ⊢ ((fun x => ∑ x_1, (s x_1).2 (b' ω.1 x_1 * M.sz l + ↑(x.1 x_1))) + sCos.σ 0 • C ω.1 *ᵥ ω.2) σ = ∑ i, (n (unz ω) i).2 ((n (unz ω) i).1 * M.sz l + ↑(σ.1 i))
    simp [n, nx, e, sum_add_distrib, sCos, C, mulVec, dotProduct, Fintype.sum_prod_type, tf]; /-> ⊢ ∑ x, (s x).2 (b' ω.1 x * M.sz l + ↑(σ.1 x)) + ∑ x, ∑ x_1, M.C l (b' ω.1 x * M.sz l + ↑(σ.1 x)) x_1 * ω.2 (x, x_1) = ∑ x, (s x).2 ((b x * M.m l + ↑(unz ω x).1) * M.sz l + ↑(σ.1 x)) + ∑ x, ∑ i, M.C l ((b x * M.m l + ↑(unz ω x).1) * M.sz l + ↑(σ.1 x)) i * (unz ω x).2 i -/ rfl
  --> p : ∀ (f : (ι → Fin (M.m l)) → Fn (Cf ι (M.sz l) B)), lift E C f (M.pt (l + 1) s) = fun ω => (ev (M.pt l (n (unz ω)))) (f ω.1)
  have av {f g} (x : IsAv (M.u l) E C (fun c => G (b' c)) f g) : ev (M.pt _ s) g = ∫ ω, ev (M.pt l (n ω)) (f fun i => (ω i).1) ∂.pi fun i => M.ν l (s i) := by
    simp only [x _, p, ← pi_tl _ (Fintype.card ι * h)]; congr! with ω; /-> ω : (ι → Fin (M.m l)) × (ι × κ → ℝ)  ⊢ (ev (M.pt l (n (unz ω)))) (G (b' ω.1)) = ∑ i, M.F l (M.nx l (s i) (unz ω i)) + ↑(Fintype.card ι) * h -/ exact (ih (unz ω)).val
  --> av : ∀ {f : (ι → Fin (M.m l)) → Fn (Cf ι (M.sz l) B)} {g : Fn ((ι → Fin (M.sz (l + 1))) × (ι → Fin B))}, IsAv (M.u l) E C (fun c => G (b' c)) f g → (ev (M.pt (l + 1) s)) g = ∫ (ω : ι → Fin (M.m l) × (κ → ℝ)), (ev (M.pt l (n ω))) (f fun i => (ω i).1) ∂Measure.pi fun i => M.ν l (s i)
  have i1 (a : ι → _) : Integrable (fun ω => ∏ i, M.μ l (n ω i) (a i)) _ := .fintype_prod fun i => M.fam_int l (s i) (M.fam_μ l) (a i)
  --> i1 : ∀ (a : ι → ℕ → ℝ), Integrable (fun ω => ∏ i, M.μ l (n ω i) (a i)) (Measure.pi fun i => M.ν l (s i))
  have i2 (r) (a : ι → _) : Integrable (fun ω => ∏ i, M.Q' r l (n ω i) (a i)) (.pi fun i => M.ν l (s i)) := .fintype_prod fun i => M.fam_int l (s i) (M.fam_Q r l).2 (a i)
  have i3 (r a i : _) : Integrable (fun ω => M.Q' r l (n ω i) a) (.pi fun i => M.ν l (s i)) := integrable_comp_eval (μ := fun i => M.ν l (s i)) (M.fam_int l (s i) (M.fam_Q r l).2 a)
  have d {α β τ} (x : TH F0 α β τ) (a c ω) : ev (M.pt l (n ω)) (H2 (M.u l) (M.tf l (b' (ω · |>.1)) a α) (M.tf l (b' (ω · |>.1)) c β) (G (b' (ω · |>.1)))) =
      (∏ i, M.μ l (n ω i) (a i * c i)) * τ + (∫ x, α x ∂unif _) * (∫ x, β x ∂unif _) * ∑ r ∈ range (l + 1), M.w r * ∏ i, M.Q' r l (n ω i) fun x => a i x.1 * c i x.2 := by
    have := (ih ω).d2 x a c
    --> this : (ev (M.pt l (n ω))) (H2 (∑ r ∈ range l, M.w r) (M.tf l (b' fun i => (ω i).1) a α) (M.tf l (b' fun i => (ω i).1) c β) (G (b' fun i => (ω i).1))) = (∏ i, M.μ l (n ω i) (a i * c i)) * τ + ((∫ (x : ι → Fin B), α x ∂unif (ι → Fin B)) * ∫ (x : ι → Fin B), β x ∂unif (ι → Fin B)) * ∑ r ∈ range l, M.w r * ∏ i, M.Q r l (n ω i) fun x => a i x.1 * c i x.2
    simp only [← sum_w, sum_range_succ]
    --> ⊢ (ev (M.pt l (n ω))) (H2 (∑ r ∈ range l, M.w r + M.w l) (M.tf l (b' fun x => (ω x).1) a α) (M.tf l (b' fun x => (ω x).1) c β) (G (b' fun x => (ω x).1))) = … + … * ((∑ r ∈ range l, …) + M.w l * ∏ i, M.Q' l l (n ω i) fun x => a i x.1 * c i x.2)
    simp [H2, (ih ω).d1, sum_range, Q', (Fin.is_lt _).ne, ((M.fam_μ l).1 _).mul, mul_comm (a _ _) (μ ..), prod_mul_distrib] at this ⊢
    linear_combination this
  refine ⟨?_, fun a α => ?_, fun x a c => ?_, ?_⟩
  --> ⊢ (ev (M.pt (l + 1) s)) K = ∑ i, M.F (l + 1) (s i) + ↑(Fintype.card ι) * h
  · rw [h0, p]; erw [funext fun ω => (ih (unz ω)).val]
    --> ⊢ (ce (M.u l) fun ω => ∑ i, M.F l (n (unz ω) i) + ↑(Fintype.card ι) * h) = …
    simp only [F, ce]; split
    --> h✝ : M.u l = 0
    --> ⊢ ∫ (ω : (ι → Fin (M.m l)) × (ι × κ → ℝ)), … ∂bm (ι → Fin (M.m l)) (ι × κ) = ∑ x, ∫ (ω : Fin (M.m l) × (κ → ℝ)), M.F l (M.nx l (s x) ω) ∂bm (Fin (M.m l)) κ + ↑(Fintype.card ι) * h
    · have i (i : _) := int_bm (f := fun ω => M.F l (M.nx l (s i) ω)) (by fun_prop) fun _ => (M.lg_nx ..).eb.int (by fun_prop)
      --> i : ∀ (i : ι), Integrable (fun ω => M.F l (M.nx l (s i) ω)) (bm (Fin (M.m l)) κ)
      have (j : _) : Integrable (fun ω => M.F l (n ω j)) (.pi fun _ => bm _ _) := integrable_comp_eval (μ := fun _ : ι => bm (Fin (M.m l)) κ) (i j)
      --> this : ∀ (j : ι), Integrable (fun ω => M.F l (n ω j)) (Measure.pi fun x => bm (Fin (M.m l)) κ)
      rw [int_unz fun ω => ∑ i, M.F l (n ω i) + _]; ilin; congr! 2 with j; /-> j : ι;  a✝ : j ∈ univ  ⊢ (∫ (x : ι → Fin (M.m l) × (κ → ℝ)), M.F l (n x j) ∂Measure.pi fun x => bm (Fin (M.m l)) κ) = ∫ (ω : Fin (M.m l) × (κ → ℝ)), M.F l (M.nx l (s j) ω) ∂bm (Fin (M.m l)) κ -/ exact integral_comp_eval (μ := fun _ : ι => bm (Fin (M.m l)) κ) (i j).1
    --> h✝ : ¬M.u l = 0
    --> ⊢ log (↑(Fintype.card (ι → Fin (M.m l))) * ∫ (ω : (ι → Fin (M.m l)) × (ι × κ → ℝ)), rexp (M.u l * (∑ i, M.F l (n (unz ω) i) + ↑(Fintype.card ι) * h)) ∂bm (ι → Fin (M.m l)) (ι × κ)) / M.u l = ∑ x, log (↑(Fintype.card (Fin (M.m l))) * ∫ (ω : Fin (M.m l) × (κ → ℝ)), rexp (M.u l * M.F l (M.nx l (s x) ω)) ∂bm (Fin (M.m l)) κ) / M.u l + ↑(Fintype.card ι) * h
    have (i : _) := integral_exp_pos (M.int_exp l (s i))
    --> this : ∀ (i : ι), 0 < ∫ (x : Fin (M.m l) × (κ → ℝ)), rexp (M.u l * M.F l (M.nx l (s i) x)) ∂bm (Fin (M.m l)) κ
    rw [int_unz fun ω => exp (_ * (∑ i, M.F l (n ω i) + _))]
    --> ⊢ log (↑(Fintype.card (ι → Fin (M.m l))) * ∫ (ω : ι → Fin (M.m l) × (κ → ℝ)), rexp (M.u l * (∑ i, M.F l (n ω i) + ↑(Fintype.card ι) * h)) ∂Measure.pi fun x => bm (Fin (M.m l)) κ) / M.u l = …
    simp only [mul_add, mul_sum, exp_add, exp_sum, integral_mul_const]
    --> ⊢ log (↑(Fintype.card (ι → Fin (M.m l))) * ((∫ (a : ι → Fin (M.m l) × (κ → ℝ)), ∏ x, rexp (M.u l * M.F l (n a x)) ∂…) * rexp (M.u l * (↑(Fintype.card ι) * h)))) / M.u l = …
    rw [integral_fintype_prod_eq_prod fun i ω => exp (_ * M.F l (M.nx l (s i) ω))]
    --> ⊢ log (↑(Fintype.card (ι → Fin (M.m l))) * ((∏ i, ∫ (x : Fin (M.m l) × (κ → ℝ)), rexp (M.u l * M.F l (M.nx l (s i) x)) ∂bm (Fin (M.m l)) κ) * …)) / M.u l = …
    simp [log_mul, log_prod, prod_eq_zero_iff, (this _).ne', NeZero.ne, ← sum_div, sum_add_distrib]; field_simp; /-> ⊢ ↑(Fintype.card ι) * log ↑(M.m l) + (∑ x, log (∫ (x_1 : Fin (M.m l) × (κ → ℝ)), rexp (M.u l * M.F l (M.nx l (s x) x_1)) ∂bm (Fin (M.m l)) κ) + ↑(Fintype.card ι) * M.u l * h) = ↑(Fintype.card ι) * log ↑(M.m l) + ∑ x, log (∫ (x_1 : Fin (M.m l) × (κ → ℝ)), rexp (M.u l * M.F l (M.nx l (s x) x_1)) ∂bm (Fin (M.m l)) κ) + ↑(Fintype.card ι) * M.u l * h -/ ring
  --> a : ι → ℕ → ℝ;  α : (ι → Fin B) → ℝ
  --> ⊢ (ev (M.pt (l + 1) s)) ((D (M.tf (l + 1) b a α)) K) = (∏ i, M.μ (l + 1) (s i) (a i)) * ∫ (x : ι → Fin B), α x ∂unif (ι → Fin B)
  · simp only [av (h1 _), f, (ih _).d1, integral_mul_const, μ, ← integral_fintype_prod_eq_prod]; /-> ⊢ (∫ (a_1 : ι → Fin (M.m l) × (κ → ℝ)), ∏ i, M.μ l (n a_1 i) (a i) ∂Measure.pi fun i => M.ν l (s i)) * … = (∫ (x : ι → Fin (M.m l) × (κ → ℝ)), ∏ i, M.μ l (M.nx l (s i) (x i)) (a i) ∂Measure.pi fun i => M.ν l (s i)) * ∫ (x : ι → Fin B), α x ∂unif (ι → Fin B) -/ rfl
  --> α✝ β✝ : (ι → Fin B) → ℝ;  x : TH F0 α✝ β✝ τ✝;  a c : ι → ℕ → ℝ
  --> ⊢ (ev (M.pt (l + 1) s)) (H2 (∑ r ∈ range (l + 1), M.w r) (M.tf (l + 1) b a α✝) (M.tf (l + 1) b c β✝) K) = (∏ i, M.μ (l + 1) (s i) (a i * c i)) * τ✝ + ((∫ (x : ι → Fin B), α✝ x ∂unif (ι → Fin B)) * ∫ (x : ι → Fin B), β✝ x ∂unif (ι → Fin B)) * ∑ r ∈ range (l + 1), M.w r * ∏ i, M.Q r (l + 1) (s i) fun x => a i x.1 * c i x.2
  · simp only [sum_w, av (h2 _ _), f, d x]; ilin; simp only [μ, Q_succ, ← integral_fintype_prod_eq_prod]; rfl
  --> ⊢ (ev (M.pt (l + 1) s)) (Dt K) = sCos.ε * ∑ j ∈ range (l + 1), ∑ k, ∑ r ∈ range (j + 1), M.w r * M.Q r (l + 1) (s k.1) fun x => M.C j x.1 k.2 * M.C j x.2 k.2
  have q (r ω j) (f : ℕ → ℝ) : ∏ i, M.Q' r l (n ω i) (fun x => (if i = j then f x.1 else 1) * if i = j then f x.2 else 1) = M.Q' r l (n ω j) fun x => f x.1 * f x.2 := by
    rw [prod_eq_single j] <;> simp +contextual [((M.fam_Q r l).2.1 _).const]
  trans ∫ ω, sCos.ε * ∑ j ∈ range (l + 1), ∑ k : ι × κ, ∑ r ∈ range (j + 1), M.w r * M.Q' r l (n ω k.1) (fun x => M.C j x.1 k.2 * M.C j x.2 k.2) ∂.pi fun i => M.ν l (s i)
  --> ⊢ (ev (M.pt (l + 1) s)) (Dt K) = ∫ (ω : ι → Fin (M.m l) × (κ → ℝ)), sCos.ε * ∑ j ∈ range (l + 1), ∑ k, ∑ r ∈ range (j + 1), M.w r * M.Q' r l (n ω k.1) … ∂Measure.pi fun i => M.ν l (s i)
  · rw [av h3]; icongr ω
    --> ω : ι → Fin (M.m l) × (κ → ℝ)
    --> ⊢ (ev (M.pt l (n ω))) (Dt (G (b' fun i => (ω i).1)) + sCos.ε • ∑ k, H2 (M.u l) ((C fun i => (ω i).1)ᵀ k) ((C fun i => (ω i).1)ᵀ k) (G (b' fun i => (ω i).1))) = …
    rw [sum_range_succ, map_add, (ih ω).dt, mul_add, map_smul, map_sum]; congr 2
    --> ⊢ (∑ j ∈ range l, ∑ k, ∑ r ∈ range (j + 1), M.w r * M.Q r l (n ω k.1) …) = ∑ x ∈ range l, ∑ k, ∑ r ∈ range (x + 1), M.w r * M.Q' r l (n ω k.1) fun x_1 => M.C x x_1.1 k.2 * M.C x x_1.2 k.2
    · congr! 4 with j hj _ _ r hr; /-> j : ℕ;  hj : j ∈ range l;  x✝ : ι × κ;  a✝ : x✝ ∈ univ;  r : ℕ;  hr : r ∈ range (j + 1)  ⊢ (M.Q r l (n ω x✝.1) fun x => M.C j x.1 x✝.2 * M.C j x.2 x✝.2) = M.Q' r l (n ω x✝.1) fun x => M.C j x.1 x✝.2 * M.C j x.2 x✝.2 -/ exact (if_neg (by clear * - hj hr; grind)).symm
    --> ⊢ ∑ x, (ev (M.pt l (n ω))) (H2 (M.u l) ((C fun i => (ω i).1)ᵀ x) ((C fun i => (ω i).1)ᵀ x) (G (b' fun i => (ω i).1))) = ∑ k, ∑ r ∈ range (l + 1), M.w r * M.Q' r l (n ω k.1) fun x => M.C l x.1 k.2 * M.C l x.2 k.2
    scongr k hk
    --> k : ι × κ;  hk : k ∈ univ
    --> ⊢ (ev (M.pt l (n ω))) (H2 (M.u l) ((C fun i => (ω i).1)ᵀ k) ((C fun i => (ω i).1)ᵀ k) (G (b' fun i => (ω i).1))) = …
    refine (d (τ := 0) (α := 1) (β := 1) (fun _ => by simp [← Pi.one_def, ‹Good F0 v›.1.one]) (fun i x => if i = k.1 then M.C l x k.2 else 1) (fun i x => if i = k.1 then M.C l x k.2 else 1) ω).trans ?_
    --> ⊢ ((∏ i, M.μ l (n ω i) ((fun x => if i = k.1 then M.C l x k.2 else 1) * fun x => if i = k.1 then M.C l x k.2 else 1)) * 0 + ((∫ (x : ι → Fin B), 1 x ∂unif (ι → Fin B)) * ∫ (x : ι → Fin B), 1 x ∂unif (ι → Fin B)) * ∑ r ∈ range (l + 1), M.w r * ∏ i, M.Q' r l (n ω i) fun x => (if i = k.1 then M.C l x.1 k.2 else 1) * if i = k.1 then M.C l x.2 k.2 else 1) = …
    simp only [q _ _ _ (M.C l · k.2)]; /-> ⊢ (… + … * ∑ x ∈ range (l + 1), M.w x * M.Q' x l (n ω k.1) …) = ∑ x ∈ range (l + 1), M.w x * M.Q' x l (n ω k.1) fun x => M.C l x.1 k.2 * M.C l x.2 k.2 -/ simp
  --> ⊢ (∫ (ω : ι → Fin (M.m l) × (κ → ℝ)), sCos.ε * ∑ j ∈ range (l + 1), ∑ k, ∑ r ∈ range (j + 1), M.w r * M.Q' r l (n ω k.1) … ∂Measure.pi fun i => M.ν l (s i)) = sCos.ε * ∑ j ∈ range (l + 1), ∑ k, ∑ r ∈ range (j + 1), M.w r * M.Q r (l + 1) (s k.1) fun x => M.C j x.1 k.2 * M.C j x.2 k.2
  ilin; congr! 5; /-> a✝² : x✝² ∈ range (l + 1);  x✝¹ : ι × κ;  a✝¹ : x✝¹ ∈ univ;  a✝ : x✝ ∈ range (x✝² + 1)  ⊢ (∫ (a : ι → Fin (M.m l) × (κ → ℝ)), M.Q' x✝ l (n a x✝¹.1) fun x => M.C x✝² x.1 x✝¹.2 * M.C x✝² x.2 x✝¹.2 ∂Measure.pi fun i => M.ν l (s i)) = M.Q x✝ (l + 1) (s x✝¹.1) fun x => M.C x✝² x.1 x✝¹.2 * M.C x✝² x.2 x✝¹.2 -/ exact integral_comp_eval (μ := fun i => M.ν l (s i)) (M.fam_int l _ (M.fam_Q _ l).2 _).1
end Mdl

end T
end
end

section -- U.Bound

/-! The analytic upper bound. -/
hdr
variable {κ Y : Type} [Fintype κ] [DecidableEq κ] [Fintype Y] [Nonempty Y] {n : ℕ}

theorem couple (z : Y → Fin n → ℕ) (y : Y → ℝ) {c} (p : 0 ≤ c) (x : Fin n → ℕ) (a : Equiv.Perm (Fin n) → Y) (h : ∀ r, z (a r) = x ∘ r) :
    ∑ r, (y (a r) + c * gBest n * ind (Injective x)) ≤ ∑ _ : Equiv.Perm (Fin n), ∫ g, mx (y + (of fun σ => c • coef (z σ)) *ᵥ g) ∂γ _ := by
  let B := of fun r => c • coef (z (a r))
  have i {Y} [Fintype Y] [Nonempty Y] (y : Y → ℝ) (B) := int_mx ((integrable_const y).fun_add (int_mv B (Mom.l1 (γ (Fin n × Fin n)))))
  --> i : ∀ {Y : Type} [inst : Fintype Y] [Nonempty Y] (y : Y → ℝ) (B : Mat Y (Fin n × Fin n)), Integrable (fun ω => mx (y + B *ᵥ ω)) (γ (Fin n × Fin n))
  have j (B : Mat (Equiv.Perm (Fin n)) _) := int_mx (int_mv B (Mom.l1 (γ (Fin n × Fin n))))
  --> j : ∀ (B : Mat (Equiv.Perm (Fin n)) (Fin n × Fin n)), Integrable (fun ω => mx (B *ᵥ ω)) (γ (Fin n × Fin n))
  have l : c * gBest n * ind (Injective x) ≤ ∫ g, mx (B *ᵥ g) ∂γ _ := by
    unfold ind; split; swap
    --> h✝ : ¬Injective x  ⊢ c * gBest n * 0 ≤ ∫ (g : Fin n × Fin n → ℝ), mx (B *ᵥ g) ∂γ (Fin n × Fin n)
    · simpa [(isG_mv B).mean] using integral_mono ((int_mv B (Mom.l1 _)).eval 1) (j B) fun _ => le_mx _ _
    --> h✝ : Injective x  ⊢ c * gBest n * 1 ≤ ∫ (g : Fin n × Fin n → ℝ), mx (B *ᵥ g) ∂γ (Fin n × Fin n)
    obtain ⟨r, e⟩ := exists_rank x ‹_›
    --> r : Equiv.Perm (Fin n);  e : ∀ (i j : Fin n), sg ↑(r i) ↑(r j) = sg (x i) (x j)
    rw [mul_one, gBest, ← integral_const_mul]
    --> ⊢ ∫ (a : Fin n × Fin n → ℝ), c * mx (ranks n *ᵥ a) ∂γ (Fin n × Fin n) ≤ …
    refine integral_mono (by intg) (j B) fun g => (mx_smul p _).ge.trans (mx_le fun s => Eq.trans_le ?_ (le_mx _ (r⁻¹ * s)))
    --> g : Fin n × Fin n → ℝ;  s : Equiv.Perm (Fin n)  ⊢ (c • ranks n *ᵥ g) s = (B *ᵥ g) (r⁻¹ * s)
    simp [B, mulVec, dotProduct, ranks, coef, h, ← e, mul_sum, mul_assoc]
  --> l : c * gBest n * ind (Injective x) ≤ ∫ (g : Fin n × Fin n → ℝ), mx (B *ᵥ g) ∂γ (Fin n × Fin n)
  grw [l]
  --> ⊢ ∑ r, (y (a r) + ∫ (g : Fin n × Fin n → ℝ), mx (B *ᵥ g) ∂γ (Fin n × Fin n)) ≤ …
  trans ∑ r, ∫ g, mx ((fun s => y (a (s * r))) + B *ᵥ g) ∂γ _
  --> ⊢ … ≤ ∑ r, ∫ (g : Fin n × Fin n → ℝ), mx ((fun s => y (a (s * r))) + B *ᵥ g) ∂γ (Fin n × Fin n)
  · have := integral_mono (μ := γ _) (f := fun g => ∑ r, (y (a r) + mx (B *ᵥ g))) (g := fun g => ∑ r, mx ((fun s => y (a (s * r))) + B *ᵥ g)) (by intg) (by intg) fun g => by
      --> g : Fin n × Fin n → ℝ
      --> ⊢ (fun g => ∑ r, (y (a r) + mx (B *ᵥ g))) g ≤ (fun g => ∑ r, mx ((fun s => y (a (s * r))) + B *ᵥ g)) g
      obtain ⟨s, e⟩ := mx_eq (B *ᵥ g)
      --> s : Equiv.Perm (Fin n);  e : (B *ᵥ g) s = mx (B *ᵥ g)
      exact (Equiv.sum_comp (.mulLeft s) _).ge.trans (sum_le_sum fun r _ => Eq.trans_le (by simp [e]) (le_mx _ s))
    --> this : ∫ (x : Fin n × Fin n → ℝ), ∑ r, (y (a r) + mx (B *ᵥ x)) ∂γ (Fin n × Fin n) ≤ ∫ (x : Fin n × Fin n → ℝ), ∑ r, mx ((fun s => y (a (s * r))) + B *ᵥ x) ∂γ (Fin n × Fin n)
    rw [integral_sum' (by intg), integral_sum' fun _ => i ..] at this
    --> this : ∑ i, ∫ (x : Fin n × Fin n → ℝ), y (a i) + mx (B *ᵥ x) ∂γ (Fin n × Fin n) ≤ ∑ i, ∫ (x : Fin n × Fin n → ℝ), mx ((fun s => y (a (s * i))) + B *ᵥ x) ∂γ (Fin n × Fin n)
    simpa only [integral_add (integrable_const _) (j B), integral_const, probReal_univ, one_smul]
  --> ⊢ ∑ r, ∫ (g : Fin n × Fin n → ℝ), mx ((fun s => y (a (s * r))) + B *ᵥ g) ∂γ (Fin n × Fin n) ≤ …
  refine sum_le_sum fun r _ => ?_
  --> r : Equiv.Perm (Fin n);  x✝ : r ∈ univ
  --> ⊢ ∫ (g : Fin n × Fin n → ℝ), mx ((fun s => y (a (s * r))) + B *ᵥ g) ∂γ (Fin n × Fin n) ≤ ∫ (g : Fin n × Fin n → ℝ), mx (y + (of fun σ => c • coef (z σ)) *ᵥ g) ∂γ (Fin n × Fin n)
  have := (isG_mv B).sub (· * r)
  --> this : IsG (γ (Fin n × Fin n)) (fun ω k => (B *ᵥ ω) (k * r)) ((B * Bᵀ).submatrix (fun x => x * r) fun x => x * r)
  rw [show submatrix _ _ _ = B * Bᵀ by
    ext; change (c • _ : _ → ℝ) ⬝ᵥ c • _ = (c • _ : _ → ℝ) ⬝ᵥ c • _
    --> ⊢ c • coef (z (a ((fun x => x * r) i✝))) ⬝ᵥ c • coef (z (a ((fun x => x * r) j✝))) = c • coef (z (a i✝)) ⬝ᵥ c • coef (z (a j✝))
    simp only [smul_dotProduct, dotProduct_smul, coef_dot, h]; congr 3
    --> ⊢ ∑ i, ∑ j, sg ((x ∘ ⇑(i✝ * r)) i) ((x ∘ ⇑(i✝ * r)) j) * sg ((x ∘ ⇑(j✝ * r)) i) ((x ∘ ⇑(j✝ * r)) j) = ∑ i, ∑ j, sg ((x ∘ ⇑i✝) i) ((x ∘ ⇑i✝) j) * sg ((x ∘ ⇑j✝) i) ((x ∘ ⇑j✝) j)
    exact Fintype.sum_equiv r _ _ fun _ => Fintype.sum_equiv r _ _ fun _ => rfl] at this
  --> this : IsG (γ (Fin n × Fin n)) (fun ω k => (B *ᵥ ω) (k * r)) (B * Bᵀ)
  rw [(isG_mv B).mp.int fun g => mx (_ + g), ← this.mp.int _]
  --> ⊢ ∫ (x : Fin n × Fin n → ℝ), mx ((fun s => y (a (s * r))) + fun k => (B *ᵥ x) (k * r)) ∂γ (Fin n × Fin n) ≤ …
  exact integral_mono (i _ (B.submatrix (· * r) id)) (i ..) fun g => mx_le fun s => Eq.trans_le (by rfl) (le_mx _ (a (s * r)))

def SS (a b : ℕ × ℕ) := sg a.1 b.1 * sg a.2 b.2
namespace Mdl
variable (M : Mdl κ) (L : ℕ) (y : ℕ → ℝ) (v : ℝ)
def P (r) := M.Q r (L + 1) (0, y)
theorem law (r) : Law (M.blk2 r (L + 1) 0) (M.P L y r) := (M.fam_Q ..).1.1 (0, y)
theorem mem_blk2 {r l a} : a ∈ M.blk2 r l 0 ↔ a.1 < M.sz l ∧ a.2 < M.sz l ∧ a.1 / M.sz r = a.2 / M.sz r := by simp [blk2, blk, NeZero.ne, and_assoc]
def q (r a) := M.P L y r fun x => ind (x = a)
theorem P_eq (r f) : M.P L y r f = ∑ a : Fin (M.sz (L + 1)), ∑ b : Fin (M.sz (L + 1)), f (a, b) * M.q L y r (a, b) := by
  rw [(M.law ..).rep (s := range (M.sz (L + 1)) ×ˢ range (M.sz (L + 1))) fun _ => by simp +contextual [mem_blk2]]
  --> ⊢ (∑ a ∈ range (M.sz (L + 1)) ×ˢ range (M.sz (L + 1)), f a * M.P L y r fun x => ind (x = a)) = …
  simp only [sum_product, sum_range, q]
def PP (r) (f : _ → _ → ℝ) := M.P L y r fun a => M.P L y r (f a)
def KK (J : ℝ) := J * M.PP L y 0 (fun a b => ind (a = b)) + ∑ r ∈ range (L + 1), M.w r * M.PP L y r SS
def U0 := M.F (L + 1) (0, y) + 2.43 / v - M.μ (L + 1) (0, y) y + M.KK L y (5 / 3 * v) / 4 -
  (∑ j ∈ range (L + 1), ∑ k, ∑ r ∈ range (j + 1), M.w r * M.P L y r fun x => M.C j x.1 k * M.C j x.2 k) / 2
def place {K B} (σ : Cf (Fin n) K B) (i) := σ.1 i * B + σ.2 i

variable {M L y v} (o : M.OK L)
include o
theorem pair_hess {B h J G} [NeZero B] {F : Fn (Cf (Fin n) 1 B)} (t : ∀ c, Tail F h J c) (g : D 1 F = 1) (I : M.Inv F h (L + 1) 0 G fun _ => (0, y)) {i j} (n : i ≠ j) :
    ev (M.pt _ fun _ => (0, y)) (D (fun σ => sg (place σ i) (place σ j)) (D (fun σ => sg (place σ i) (place σ j)) G)) = M.KK L y J := by
  let f (a b : Fin (M.sz (L + 1))) := M.tf (B := B) (L + 1) 0 (fun k x => if k = i then ind (x = a) else if k = j then ind (x = b) else 1)
    fun s => sg a.1 b + ind (a.1 = b) * sg (s i).1 (s j)
  rw [show (fun σ => sg (place σ i) _) = ∑ a, ∑ b, f a b by
    ext σ; simp (disch := simp +contextual) only [Finset.sum_apply, f, tf, Fintype.prod_eq_mul i j n]
    --> σ : Cf (Fin n✝) (M.sz (L + 1)) B
    --> ⊢ sg (place σ i) (place σ j) = ∑ x, ∑ x_1, ((if True then ind (0 i * M.sz (L + 1) + ↑(σ.1 i) = ↑x) else if i = j then ind (0 i * M.sz (L + 1) + ↑(σ.1 i) = ↑x_1) else 1) * if j = i then ind (0 j * M.sz (L + 1) + ↑(σ.1 j) = ↑x) else if True then ind (0 j * M.sz (L + 1) + ↑(σ.1 j) = ↑x_1) else 1) * (sg ↑x ↑x_1 + ind (↑x = ↑x_1) * sg ↑(σ.2 i) ↑(σ.2 j))
    simp [n.symm, ind, Fin.val_inj, place, sg_emb]]
  --> ⊢ (ev (M.pt (L + 1) fun x => (0, y))) ((D (∑ a, ∑ b, f a b)) ((D (∑ a, ∑ b, f a b)) G)) = M.KK L y J
  simp only [map_sum, der_sum, KK, PP, P_eq, mul_sum, sum_mul, sum_comm (s := range _) (t := univ), ← sum_add_distrib]
  --> ⊢ ∑ x, ∑ x_1, ∑ x_2, ∑ x_3, (ev (M.pt (L + 1) fun x => (0, y))) ((D (f x_2 x_3)) ((D (f x x_1)) G)) = ∑ x, ∑ x_1, ∑ x_2, ∑ x_3, (J * (ind ((↑x, ↑x_1) = (↑x_2, ↑x_3)) * M.q L y 0 (↑x_2, ↑x_3) * M.q L y 0 (↑x, ↑x_1)) + ∑ x_4 ∈ range (L + 1), M.w x_4 * (SS (↑x, ↑x_1) (↑x_2, ↑x_3) * M.q L y x_4 (↑x_2, ↑x_3) * M.q L y x_4 (↑x, ↑x_1)))
  scongr a ha; rw [sum_comm]; scongr c hc; scongr b hb; scongr d hd
  --> a : Fin (M.sz (L + 1));  ha : a ∈ univ;  c : Fin (M.sz (L + 1));  hc : c ∈ univ
  --> b : Fin (M.sz (L + 1));  hb : b ∈ univ;  d : Fin (M.sz (L + 1));  hd : d ∈ univ
  --> ⊢ (ev (M.pt (L + 1) fun x => (0, y))) ((D (f c d)) ((D (f a b)) G)) = J * (ind ((↑a, ↑c) = (↑b, ↑d)) * M.q L y 0 (↑b, ↑d) * M.q L y 0 (↑a, ↑c)) + ∑ x ∈ range (L + 1), M.w x * (SS (↑a, ↑c) (↑b, ↑d) * M.q L y x (↑b, ↑d) * M.q L y x (↑a, ↑c))
  refine Eq.trans (by rw [D_comm, H2, sum_w, o.u, zero_smul, add_zero]) ((I.d2 (τ := ind (a.1 = b) * ind (c.1 = d) * J) (fun x => ?_) _ _).trans ?_)
  --> x : ℝ
  --> ⊢ (ev (0, fun x_1 => x)) ((D fun x => sg ↑a ↑b + ind (↑a = ↑b) * sg ↑(x.2 i) ↑(x.2 j)) ((D fun x => sg ↑c ↑d + ind (↑c = ↑d) * sg ↑(x.2 i) ↑(x.2 j)) F)) = ind (↑a = ↑b) * ind (↑c = ↑d) * J
  · have (a b : ℝ) : (fun σ : Cf _ 1 B => a + b * sg (σ.2 i).1 (σ.2 j)) = a • 1 + b • fun σ => sg (σ.2 i).1 (σ.2 j) := by ext; /-> x✝ : Cf (Fin n✝) 1 B  ⊢ a + b * sg ↑(x✝.2 i) ↑(x✝.2 j) = (a • 1 + b • fun σ => sg ↑(σ.2 i) ↑(σ.2 j)) x✝ -/ simp
    --> this : ∀ (a b : ℝ), (fun σ => a + b * sg ↑(σ.2 i) ↑(σ.2 j)) = a • 1 + b • fun σ => sg ↑(σ.2 i) ↑(σ.2 j)
    simp [this, g, D_one, (t x).d2 i j n]; /-> ⊢ ind (↑a = ↑b) * (ind (↑c = ↑d) * J) = ind (↑a = ↑b) * ind (↑c = ↑d) * J -/ ring
  have e (a b : ℝ) : ∫ s, a + b * sg (s i).1 (s j) ∂unif (_ → Fin B) = a := by simp [integral_add, integral_const_mul, sg_unif n]
  --> e : ∀ (a b : ℝ), ∫ (s : Fin n✝ → Fin B), a + b * sg ↑(s i) ↑(s j) ∂unif (Fin n✝ → Fin B) = a
  --> ⊢ (long)
  have k (x : ℕ × ℕ) (a b) : ind (x.1 = a) * ind (x.2 = b) = ind (x = (a, b)) := by simp [ind, Prod.ext_iff, ← ite_and, and_comm]
  simp only [fun a b : ℕ → ℝ => show M.μ _ _ (a * b) = _ from (M.diag (L + 1) (0, y) fun x => a x.1 * b x.2).symm, ← P.eq_1]
  simp (disch := simp +contextual [(M.law ..).const]) only [Fintype.prod_eq_mul i j n]
  simp only [e, n.symm, if_true, if_false, k, k (a, c), q, SS, mul_sum]
  congrm ?_ + ∑ r ∈ _, ?_ <;> ring

set_option hygiene false in
local notation "CF" => Cf (Fin n) (M.sz (L + 1)) (2 ^ m)
theorem finite_n (z : 0 < v) (hv : M.u 0 ≤ v) (hn : 2 ≤ n) (m : ℕ) : (√n)⁻¹ * gBest n * (1 - n ^ 2 / 2 ^ m) ≤ n * M.U0 L y v := by
  obtain ⟨F, g, h, a, J, b, t⟩ := exists_tail (ι := Fin n) m v z
  --> F : Fn (Cf (Fin n) 1 (2 ^ m));  g : Good F v;  h : ℝ;  a : h ≤ 2.43 / v;  J : ℝ;  b : J ≤ 5 / 3 * v
  --> t : ∀ (c : ℝ), Tail F h J c
  obtain ⟨G, ⟨k, -⟩, I⟩ := exists_body o t g hv _ le_rfl 0
  --> G : Fn (Cf (Fin n) (M.sz (L + 1)) (2 ^ m))
  --> I : ∀ (s : Fin n → St), (∀ (i : Fin n), (s i).1 = 0 i) → M.Inv F h (L + 1) 0 G s;  k : Bas G
  specialize I (fun _ => (0, y)) (by simp)
  --> I : M.Inv F h (L + 1) 0 G fun x => (0, y)
  have e := @pair_hess _ _ _ _ _ _ _ o _ _ _ _ _ _ t g.1.one I
  --> e : ∀ {i j : Fin n}, i ≠ j → (ev (M.pt (L + 1) fun x => (0, y))) ((D fun σ => sg (place σ i) (place σ j)) ((D fun σ => sg (place σ i) (place σ j)) G)) = M.KK L y J
  obtain ⟨I0, I1, -, I3⟩ := I
  --> I0 : (ev (M.pt (L + 1) fun x => (0, y))) G = ∑ i, M.F (L + 1) (0, y) + ↑(Fintype.card (Fin n)) * h
  --> I1 : ∀ (a : Fin n → ℕ → ℝ) (α : (Fin n → Fin (2 ^ m)) → ℝ), (ev (M.pt (L + 1) fun x => (0, y))) ((D (M.tf (L + 1) 0 a α)) G) = (∏ i, M.μ (L + 1) (0, y) (a i)) * ∫ (x : Fin n → Fin (2 ^ m)), α x ∂unif (Fin n → Fin (2 ^ m))
  --> I3 : (ev (M.pt (L + 1) fun x => (0, y))) (Dt G) = sCos.ε * ∑ j ∈ range (L + 1), ∑ k, ∑ r ∈ range (j + 1), M.w r * M.Q r (L + 1) (0, y) fun x => M.C j x.1 k.2 * M.C j x.2 k.2
  set p : Pt CF := M.pt _ fun _ => (0, y)
  let H := of fun σ : CF => (√n)⁻¹ • coef (place σ)
  have c (f : _) : ev (0, p.2) (cv sSin id H f) = ev p f := by simp [ev_cv, sh, sSin]; /-> ⊢ (ev (0, fun x => p.2 x)) f = (ev p) f -/ rfl
  have := @gBest_nonneg n
  --> this : 0 ≤ gBest n
  refine ((k.cv (S := sSin) (C := H) bijective_id).concave p.2 fun w => ?_).trans ?_
  --> w : Cf (Fin n) (M.sz (L + 1)) (2 ^ m) → ℝ
  --> ⊢ … + (ev (0, p.2)) ((D w) ((cv sSin id H) G)) ≤ (ev (π / 2, w)) ((cv sSin id H) G)
  · let A (r : Equiv.Perm (Fin n)) : CF ≃ CF := (r.symm.arrowCongr (.refl _)).prodCongr (r.symm.arrowCongr (.refl _))
    have i (σ : CF) : Pi.single σ 1 = M.tf _ 0 (fun i x => ind (x = σ.1 i)) (Pi.single σ.2 1) := by
      ext; /-> ⊢ Pi.single σ 1 x✝ = M.tf (L + 1) 0 (fun i x => ind (x = ↑(σ.1 i))) (Pi.single σ.2 1) x✝ -/ simp [tf, ind, prod_boole, Pi.single_apply, Fin.val_inj, ← funext_iff, Prod.ext_iff, ← ite_and, and_comm]
    --> i : ∀ (σ : Cf (Fin n) (M.sz (L + 1)) (2 ^ m)), Pi.single σ 1 = M.tf (L + 1) 0 (fun i x => ind (x = ↑(σ.1 i))) (Pi.single σ.2 1)
    have i (r : _) : ev p (D (w ∘ A r) G) = ev p (D w G) := by
      rw [D_sum, D_sum _ w, map_sum, map_sum]; refine Fintype.sum_equiv (A r) _ _ fun σ => ?_
      --> σ : Cf (Fin n) (M.sz (L + 1)) (2 ^ m)
      --> ⊢ (ev p) ((w ∘ ⇑(A r)) σ • (D (Pi.single σ 1)) G) = (ev p) (w ((A r) σ) • (D (Pi.single ((A r) σ) 1)) G)
      simp only [map_smul, i, I1]; rw [← Equiv.prod_comp r]; /-> ⊢ (w ∘ ⇑(A r)) σ • ((∏ i, M.μ (L + 1) (0, y) fun x => ind (x = ↑(σ.1 (r i)))) * ∫ (x : Fin n → Fin (2 ^ m)), Pi.single σ.2 1 x ∂unif (Fin n → Fin (2 ^ m))) = w ((A r) σ) • ((∏ i, M.μ (L + 1) (0, y) fun x => ind (x = ↑(((A r) σ).1 i))) * ∫ (x : Fin n → Fin (2 ^ m)), Pi.single ((A r) σ).2 1 x ∂unif (Fin n → Fin (2 ^ m))) -/ simp [int_unif, A]
    have j (x : univ.offDiag) := (I1 1 _).trans (congrArg _ (tie_unif (mem_offDiag.1 x.2).2.2))
    --> j : ∀ (x : ↥univ.offDiag), (ev p) ((D (M.tf (L + 1) 0 1 fun x_1 => ind (↑(x_1 (↑x).1) = ↑(x_1 (↑x).2)))) G) = (∏ i, M.μ (L + 1) (0, y) (1 i)) * (1 / ↑(2 ^ m))
    have l := k.mono p (v := ∑ r, (w ∘ A r + ((√n)⁻¹ * gBest n) • (1 - ∑ x : univ.offDiag, M.tf _ 0 1 fun s => ind ((s x.1.1).1 = s x.1.2))))
      (w := ∑ r : Equiv.Perm (Fin n), ev (π / 2, w) (cv sSin id H G) • 1) fun σ => by
      --> σ : Cf (Fin n) (M.sz (L + 1)) (2 ^ m)
      --> ⊢ (∑ r, (w ∘ ⇑(A r) + ((√↑n)⁻¹ * gBest n) • (1 - ∑ x, M.tf (L + 1) 0 1 fun s => ind (↑(s (↑x).1) = ↑(s (↑x).2))))) σ ≤ (∑ r, (ev (π / 2, w)) ((cv sSin id H) G) • 1) σ
      simp only [Finset.sum_apply]
      --> ⊢ ∑ c, (w ∘ ⇑(A c) + …) σ ≤ ∑ c, ((ev (π / 2, w)) ((cv sSin id H) G) • 1) σ
      refine (sum_le_sum fun r _ => ?_).trans ((couple place w (c := (√n)⁻¹) (by simp) (place σ) (A · σ) fun _ => rfl).trans (sum_le_sum fun r _ => ?_))
      --> r : Equiv.Perm (Fin n);  x✝ : r ∈ univ
      --> ⊢ (w ∘ ⇑(A r) + …) σ ≤ w ((A r) σ) + (√↑n)⁻¹ * gBest n * ind (Injective (place σ))
      · refine add_le_add le_rfl (mul_le_mul_of_nonneg_left ?_ (by positivity))
        --> ⊢ (1 - ∑ x, M.tf (L + 1) 0 1 fun s => ind (↑(s (↑x).1) = ↑(s (↑x).2))) σ ≤ ind (Injective (place σ))
        simp [tf, ind]; split_ifs with x; /-> x : Injective (place σ)  ⊢ 1 ≤ 1 + ↑(#({x ∈ univ.offDiag.attach | ↑(σ.2 (↑x).1) = ↑(σ.2 (↑x).2)})) -/ simp
        --> x : ¬Injective (place σ)  ⊢ 1 ≤ 0 + ↑(#({x ∈ univ.offDiag.attach | ↑(σ.2 (↑x).1) = ↑(σ.2 (↑x).2)}))
        obtain ⟨i, j, e, x⟩ := not_injective_iff.1 x
        --> i j : Fin n;  e : place σ i = place σ j;  x : i ≠ j
        simpa [Finset.Nonempty] using ⟨i, j, x, (mod_lo (σ.2 i).2).symm.trans ((congrArg (· % _) e).trans (mod_lo (σ.2 j).2))⟩
      --> r : Equiv.Perm (Fin n);  x✝ : r ∈ univ
      --> ⊢ ∫ (g : Fin n × Fin n → ℝ), mx (w + (of fun σ => (√↑n)⁻¹ • coef (place σ)) *ᵥ g) ∂γ (Fin n × Fin n) ≤ …
      simpa [ev_cv] using integral_mono (int_mx ((integrable_const w).fun_add (int_mv H (Mom.l1 _)))) (int_sh G sSin id H (π / 2, w))
        fun g => mx_le fun i => Eq.trans_le (by simp [sh, sSin]) (k.ge _ i)
    --> l : (ev p) ((D (∑ r, (w ∘ ⇑(A r) + ((√↑n)⁻¹ * gBest n) • (1 - ∑ x, M.tf (L + 1) 0 1 fun s => ind (↑(s (↑x).1) = ↑(s (↑x).2)))))) G) ≤ (ev p) ((D (∑ r, (ev (π / 2, w)) ((cv sSin id H) G) • 1)) G)
    simp only [map_sum, der_sum, map_add, map_sub, map_smul, Derivation.add_apply, Derivation.sub_apply, Derivation.smul_apply, i, j, k.one] at l
    --> l : ∑ x, ((ev p) ((D w) G) + ((√↑n)⁻¹ * gBest n) • ((ev p) 1 - ∑ x, (∏ i, M.μ (L + 1) (0, y) (1 i)) * (1 / ↑(2 ^ m)))) ≤ ∑ x, (ev (π / 2, w)) ((cv sSin id H) G) • (ev p) 1
    obtain ⟨_, -, l⟩ := exists_le_of_sum_le univ_nonempty l
    --> w✝ : Equiv.Perm (Fin n);  l : (ev p) ((D w) G) + … ≤ …
    refine le_trans ?_ (l.trans (by simp)); rw [add_comm _ (ev _ _)]; simp [c, Pi.one_def, ((M.fam_μ _).1 _).const, div_eq_mul_inv, sq]
    --> ⊢ (√↑n)⁻¹ * gBest n * (1 - ↑n * ↑n * (2 ^ m)⁻¹) ≤ (√↑n)⁻¹ * gBest n * (1 - ↑(n * n - n) * (2 ^ m)⁻¹)
    gcongr; norm_cast; /-> ⊢ n * n - n ≤ n * n -/ omega
  --> ⊢ (ev (0, p.2)) ((cv sSin id H) G - (D p.2) ((cv sSin id H) G) + Dt ((cv sSin id H) G)) ≤ ↑n * M.U0 L y v
  have K : M.KK L y J ≤ M.KK L y (5 / 3 * v) := by unfold KK; gcongr; /-> ⊢ 0 ≤ M.PP L y 0 fun a b => ind (a = b) -/ exact (M.law ..).ge fun _ _ => (M.law ..).ge fun _ _ => ind_nn _
  have z := (cvx_nn k.one (k.cvx p) _).trans_eq (@e ⟨0, by omega⟩ ⟨1, hn⟩ (by simp))
  --> z : 0 ≤ M.KK L y J
  have s (x : _) : ev p (D (Hᵀ x) (D (Hᵀ x) G)) = coef (n := n) Fin.val x * coef Fin.val x * (M.KK L y J / n) := by
    rw [show Hᵀ x = (√n)⁻¹ • fun σ => coef (place σ) x from rfl]
    --> ⊢ (ev p) ((D ((√↑n)⁻¹ • fun σ => coef (place σ) x)) ((D ((√↑n)⁻¹ • fun σ => coef (place σ) x)) G)) = …
    unfold coef; split_ifs with l; swap; /-> l : ¬x.1 < x.2  ⊢ (ev p) ((D ((√↑n)⁻¹ • fun σ => 0)) ((D ((√↑n)⁻¹ • fun σ => 0)) G)) = 0 * 0 * (M.KK L y J / ↑n) -/ simp [← Pi.zero_def]
    --> l : x.1 < x.2
    --> ⊢ (ev p) ((D ((√↑n)⁻¹ • fun σ => sg (place σ x.1) (place σ x.2))) ((D ((√↑n)⁻¹ • fun σ => sg (place σ x.1) (place σ x.2))) G)) = sg ↑x.1 ↑x.2 * sg ↑x.1 ↑x.2 * (M.KK L y J / ↑n)
    simp [e l.ne]; simp [sg, l]; field_simp; /-> ⊢ M.KK L y J * ↑n = √↑n ^ 2 * M.KK L y J -/ simp [mul_comm]
  have s : ∑ x, ev p (D (Hᵀ x) (D (Hᵀ x) G)) ≤ n * M.KK L y (5 / 3 * v) / 2 := by
    simp only [s, ← sum_mul]
    --> ⊢ (∑ i, coef Fin.val i * coef Fin.val i) * (M.KK L y J / ↑n) ≤ ↑n * M.KK L y (5 / 3 * v) / 2
    grw [← dotProduct, coef_dot, ← K, sum_le_sum fun _ _ => sum_le_sum fun _ _ => le_of_abs_le (am (abs_sg ..) (abs_sg ..))]
    --> ⊢ (∑ i, ∑ i, 1 * 1) / 2 * (M.KK L y J / ↑n) ≤ ↑n * M.KK L y J / 2
    simp; field_simp; /-> ⊢ M.KK L y J ≤ M.KK L y J -/ rfl
  have d : ev p (D p.2 G) = n * M.μ (L + 1) (0, y) y := by
    rw [show p.2 = ∑ i, M.tf _ 0 (fun j x => if j = i then y x else 1) 1 by ext; /-> x✝ : Cf (Fin n) (M.sz (L + 1)) (2 ^ m)  ⊢ p.2 x✝ = (∑ i, M.tf (L + 1) 0 (fun j x => if j = i then y x else 1) 1) x✝ -/ simp [p, pt, tf]]
    --> ⊢ (ev p) ((D (∑ i, M.tf (L + 1) 0 (fun j x => if j = i then y x else 1) 1)) G) = ↑n * M.μ (L + 1) (0, y) y
    simp only [map_sum, der_sum, I1]; rw [sum_congr rfl fun i _ => by rw [Fintype.prod_eq_single i (by simp +contextual [((M.fam_μ _).1 _).const])]]; /-> ⊢ ∑ i, (M.μ (L + 1) (0, y) fun x => if i = i then y x else 1) * ∫ (x : Fin n → Fin (2 ^ m)), 1 x ∂unif (Fin n → Fin (2 ^ m)) = ↑n * M.μ (L + 1) (0, y) y -/ simp
  simp only [D_cv, Dt_cv, map_add, map_sub, map_smul, map_sum, c, I0, I3, id, d, U0, P, Fintype.sum_prod_type (α₂ := κ), sum_const, ← smul_sum]
  simp [show sSin.ε = 2⁻¹ from rfl, sCos]; nlinarith only [s, a, cn n]

theorem upper0 (z : 0 < v) (hv : M.u 0 ≤ v) : Upper (M.U0 L y v) := upper_of fun b h => by
  --> ⊢ ∀ᶠ (n : ℕ) in atTop, gBest n / (↑n * √↑n) < b
  filter_upwards [Filter.eventually_ge_atTop 2] with n hn
  --> n : ℕ;  hn : 2 ≤ n
  have := le_of_tendsto' (((tendsto_const_nhds.div_atTop (tendsto_pow_atTop_atTop_of_one_lt one_lt_two)).const_sub _).const_mul _) (finite_n (y := y) o z hv hn)
  --> this : (√↑n)⁻¹ * gBest n * (1 - 0) ≤ ↑n * M.U0 L y v
  refine h.trans_le' ?_
  --> ⊢ gBest n / (↑n * √↑n) ≤ M.U0 L y v
  field_simp at this ⊢; /-> this : gBest n * (1 - 0) ≤ √↑n * ↑n * M.U0 L y v  ⊢ gBest n ≤ √↑n * ↑n * M.U0 L y v -/ linarith

variable (M L y v)
def W (r : ℕ) := ((if r = 0 then 5 / 3 * v else 0) - M.w r) / 4
def vg (r) (a : ℕ × ℕ) := ∑ j ∈ range (L + 1), if r ≤ j then (M.C j a.1 - M.C j a.2) ⬝ᵥ (M.C j a.1 - M.C j a.2) else 0
def U1 := M.F (L + 1) (0, y) + 2.43 / v - M.μ (L + 1) (0, y) (fun x => y x + ∑ j ∈ range (L + 1), M.u j / 2 * M.C j x ⬝ᵥ M.C j x) +
  ∑ r ∈ range (L + 1), M.W v r * (M.PP L y r (1 - SS · ·) - M.P L y r (M.vg L r))
theorem upper (z : 0 < v) (hv : M.u 0 ≤ v) : value ≤ M.U1 L y v := (upper0 (y := y) o z hv).trans_eq <| by
  --> ⊢ M.U0 L y v = M.U1 L y v
  have l := M.law L y; have m := (M.fam_μ (L + 1)).1 (0, y)
  --> l : ∀ (r : ℕ), Law (M.blk2 r (L + 1) 0) (M.P L y r)
  --> m : Law (M.blk (L + 1) (0, y).1) (M.μ (L + 1) (0, y))
  have a : M.PP L y 0 (1 - SS · ·) - M.P L y 0 (M.vg L 0) = M.PP L y 0 fun a b => ind (a = b) := by
    simp [PP, P, diag, vg, m.const]; congr! 4; clear * -; unfold SS sg ind; /-> ⊢ (1 - (if (x✝¹, x✝¹).1 < (x✝, x✝).1 then 1 else if (x✝, x✝).1 < (x✝¹, x✝¹).1 then -1 else 0) * if (x✝¹, x✝¹).2 < (x✝, x✝).2 then 1 else if (x✝, x✝).2 < (x✝¹, x✝¹).2 then -1 else 0) = if x✝¹ = x✝ then 1 else 0 -/ grind
  have b (r : _) : M.PP L y r (1 - SS · ·) = 1 - M.PP L y r SS := by simp [PP, (l r).sub, (l r).const]
  have c : ∑ r ∈ range (L + 1), M.w r * M.P L y r (M.vg L r) = ∑ j ∈ range (L + 1), (4 * (M.u j / 2 * M.μ (L + 1) (0, y) fun x => M.C j x ⬝ᵥ M.C j x) -
      2 * ∑ k, ∑ r ∈ range (j + 1), M.w r * M.P L y r fun x => M.C j x.1 k * M.C j x.2 k) := by
    unfold vg; simp only [← sum_filter, (l _).sum, mul_sum _ _ (M.w _)]
    --> ⊢ (∑ x ∈ range (L + 1), ∑ i ∈ range (L + 1) with x ≤ i, M.w x * M.P L y x fun a => (M.C i a.1 - M.C i a.2) ⬝ᵥ (M.C i a.1 - M.C i a.2)) = …
    rw [sum_comm' (s' := fun j => range (j + 1)) (t' := range (L + 1)) (by simp; omega)]; scongr j hj
    --> j : ℕ;  hj : j ∈ range (L + 1)
    --> ⊢ (∑ x ∈ range (j + 1), M.w x * M.P L y x fun a => (M.C j a.1 - M.C j a.2) ⬝ᵥ (M.C j a.1 - M.C j a.2)) = … - …
    rw [← sum_w, sum_comm, sum_div, sum_mul, mul_sum, mul_sum, ← sum_sub_distrib]; scongr r hr
    --> r : ℕ;  hr : r ∈ range (j + 1)
    --> ⊢ (M.w r * M.P L y r …) = 4 * (M.w r / 2 * …) - 2 * ∑ x, M.w r * M.P L y r fun x_1 => M.C j x_1.1 x * M.C j x_1.2 x
    simp only [← mul_sum, ← (l r).sum, sub_dotProduct, dotProduct_sub, (l r).sub, ← dotProduct.eq_1, fun a : ℕ × ℕ => dotProduct_comm (M.C j a.2) (M.C j a.1)]
    --> ⊢ M.w r * (((M.P L y r fun a => M.C j a.1 ⬝ᵥ M.C j a.1) - M.P L y r fun a => M.C j a.1 ⬝ᵥ M.C j a.2) - ((M.P L y r fun a => M.C j a.1 ⬝ᵥ M.C j a.2) - M.P L y r fun a => M.C j a.2 ⬝ᵥ M.C j a.2)) = … - 2 * (M.w r * M.P L y r fun a => M.C j a.1 ⬝ᵥ M.C j a.2)
    simp only [P, M.marg r _ _ fun x => M.C j x ⬝ᵥ M.C j x]; /-> ⊢ M.w r * (((M.μ (L + 1) (0, y) fun x => M.C j x ⬝ᵥ M.C j x) - M.Q r (L + 1) (0, y) fun a => M.C j a.1 ⬝ᵥ M.C j a.2) - ((M.Q r (L + 1) (0, y) fun a => M.C j a.1 ⬝ᵥ M.C j a.2) - …)) = 4 * (M.w r / 2 * M.μ (L + 1) (0, y) fun x => M.C j x ⬝ᵥ M.C j x) - 2 * (M.w r * M.Q r (L + 1) (0, y) fun a => M.C j a.1 ⬝ᵥ M.C j a.2) -/ ring
  simp only [U1, W, div_mul_eq_mul_div _ (4 : ℝ), ← sum_div, sub_mul, sum_sub_distrib, ite_mul, zero_mul, sum_ite_eq', a]
  --> ⊢ M.U0 L y v = (M.F (L + 1) (0, y) + 2.43 / v - M.μ (L + 1) (0, y) fun x => y x + ∑ j ∈ range (L + 1), M.u j / 2 * M.C j x ⬝ᵥ M.C j x) + ((if 0 ∈ range (L + 1) then 5 / 3 * v * M.PP L y 0 fun a b => ind (a = b) else 0) - ∑ x ∈ range (L + 1), M.w x * ((M.PP L y x fun x1 x2 => 1 - SS x1 x2) - M.P L y x (M.vg L x))) / 4
  simp [b, mul_sub, sum_w, o.u, c, m.add, m.sum, m.mul, U0, KK, ← mul_sum]; linarith
end Mdl

end T
end
end

section -- U.Root


/-! The law of one sample. -/
hdr
open Chance Numerics
def cd (r : ℕ) (a : ℕ × ℕ) := ((r + 1) * 2^^25 + a.1) * 2^^30 + (r + 1) * 2^^25 + a.2
def Val := {s | ∃ r < NL + 1, ∃ a ∈ MD.blk2 r (NL + 1) 0, cd r a = s}
abbrev y0 := lam (NL + 1)
def PI (f : ℕ → ℝ) := ∑ r ∈ range (NL + 1), PR r * MD.P NL y0 r fun a => f (cd r a)
def sig (d) := code (rlev d) (samp d)
def zs (f : ℕ → ℝ) := ∑ o ∈ range (LM TL * LN TL), exp (UT * (f (PO (LO TL + o)) + HR (LO TL + o) - CAP))
def C1 := UT * (CAP - MD.F (NL + 1) (0, y0)) + zs fun p => TR (fun i => DR NL (LO NL + i) + UT / 2 * TR (fun j => GA (LO NL + i) (LO NL + j)) p) p
def pay (f : ℕ → ℝ) (w r e c) := if code r c = 0 then 0 else f (code r c) + w * (room e + Hn (c / 2^^50 - 1))
theorem code_cases (r c) : code r c = 0 ∨ (c / 2^^25 % 2^^25, c % 2^^25) ∈ MD.blk2 r (NL + 1) 0 ∧ cd r (c / 2^^25 % 2^^25, c % 2^^25) = code r c := by
  simp only [code, cd]; split_ifs with h; exact .inr ⟨MD.mem_blk2.2 h.2, rfl⟩; /-> h : ¬(2 < c ∧ c / 33554432 % 33554432 < KK ∧ c % 33554432 < KK ∧ c / 33554432 % 33554432 / SZ r = c % 33554432 / SZ r)  ⊢ 0 = 0 ∨ … ∧ ((r + 1) * 33554432 + c / 33554432 % 33554432) * 1073741824 + (r + 1) * 33554432 + c % 33554432 = 0 -/ simp
theorem sig_val (hF : Facts) (d) : sig d = 0 ∨ sig d ∈ Val :=
  (code_cases ..).imp_right fun h => ⟨_, Nat.lt_succ_of_le (hF.2.2.2.2.2.1.2.1 _ (randint_lt _ _ (by simp))), _, h⟩
theorem int_lin {κ : Type} [Fintype κ] [DecidableEq κ] (v : κ → ℝ) {f : _ → ℝ} {c} (h : ∀ g, f g = v ⬝ᵥ g - v ⬝ᵥ v / 2 + c) :
    Integrable (fun g => exp (f g)) (γ κ) ∧ ∫ g, exp (f g) ∂γ κ = exp c :=
  (and_iff_right_of_imp fun h => .of_integral_ne_zero (by simp [h])).2 (by simp [h, exp_add, ← shiftγ])

theorem room_nn (e) : 0 ≤ room e := by rw [room_]; exact le_max_left ..
theorem NL_eq : NL = TL + 1 := rfl
theorem TL_lt : TL < NL := by decide
theorem Lg_top (s z) : Lg NL s z = UT * (MD.F NL s - log (SE UT (LM TL * LN TL) (ww TL fun a => TR z (PO a))) / UT) := by rw [NL_eq]; /-> ⊢ Lg (TL + 1) s z = UT * (MD.F (TL + 1) s - log (SE UT (LM TL * LN TL) (ww TL fun a => TR z (PO a))) / UT) -/ rfl
seal NL TL RunTop root room gau
variable (hF : Facts)
include hF
theorem md_ok : MD.OK NL := ⟨fun l h => ⟨uu_pos hF l, by simp only [uu]; grw [(hF.2.2.1 l h).2.1]⟩, by simp [uu, hF.2.1], hF.2.1.2.2.2.2.1⟩
theorem root_ok {r f w} (hr : r < NL + 1) (f0 : ∀ s ∈ Val, 0 ≤ f s) (w0 : 0 ≤ w) : Dis (fun d => (room (part d 0), root r (part d 0) (part d 1))) ∧
    ∫ d, pay f w r (part d 0) (root r (part d 0) (part d 1)) ∂law ≤ MD.P NL y0 r (fun a => f (cd r a)) + w * C1 := by
  obtain ⟨ξ, m, hξ⟩ := exists_noise hF
  --> ξ : Draw → Fin 256 → ℝ;  m : MeasurePreserving ξ law (γ (Fin 256))
  --> hξ : ∀ l < NL + 1, ∀ (e : Draw), ∑ i ∈ range (NG l), (1 - gau e i) = 0 → ∀ (c : Fin (LM l)), ∀ o < LN l, ∀ i < LN l, ∀ (v : ℕ → ℝ) (W : ℕ) (x : ℝ), |↑W - 17592186044416 * ww l v (↑c * LN l + i) - x| ≤ ↑(ER (l + 1)) + 1 → |↑(W + DT (rw' l (↑c) o * 256 + i) + MV e (rw' l (↑c) i) / 1024) - 17592186044416 * nz l v (c, ξ e + uu l • cc (rw' l (↑c) o)) i - (x + 3 * 562949953421312)| ≤ ↑(ER l)
  have u : uu NL = 0 := (md_ok hF).u
  have U : 0 < UT := uu_pos hF TL TL_lt
  have N := (LN_ok hF TL TL_lt.step).2.2.1
  --> N : 0 < LM TL * LN TL
  let s g := MD.nx NL (0, y0) (0, g)
  let z g := nz NL 0 (0, g)
  let φ (a : ℕ × ℕ) := max 0 (f (cd r (a.1 % 2^^25, a.2 % 2^^25)))
  have p (g : _) : Rep NL (s g) (Sp NL · (z g)) := Rep.step (by simp [Rep, Ex, Sp]) _
  have L (g : _) : Lg NL (s g) (z g) = UT * (MD.F NL (s g) - CAP) - log (zs (TR (z g))) := by
    simp only [Lg_top, zs, mul_sub, exp_sub, ← sum_div]; erw [log_div (SE_pos N UT (ww TL fun a => TR _ (PO a))).ne' (by simp)]
    --> ⊢ UT * MD.F NL (s g) - UT * (log (SE UT (LM TL * LN TL) (ww TL fun a => TR (z g) (PO a))) / UT) = UT * MD.F NL (s g) - UT * CAP - (log (SE UT (LM TL * LN TL) (ww TL fun a => TR (z g) (PO a))) - log (rexp (UT * CAP)))
    simp [field]
  have Q := fun g => (MD.fam_Q r NL).2.1 (s g)
  --> Q : ∀ (g : Fin 256 → ℝ), Law (MD.blk2 r NL (s g).1) (MD.Q' r NL (s g))
  have R (e : _) : 0 ≤ w * room e := mul_nonneg w0 (room_nn e)
  have b (e : _) : Bd (root r e) (pay f w r e) (MD.Q' r NL (s (ξ e)) φ + w * (UT * (CAP - MD.F NL (s (ξ e))) + zs (TR (z (ξ e))))) := by
    have Z : 0 < zs (TR (z (ξ e))) := SE_pos N ..
    have l := log_le_self Z.le
    --> l : log (zs (TR (z (ξ e)))) ≤ zs (TR (z (ξ e)))
    rw [funext (root_ r e)]; dsimp only
    split; swap
    --> h✝ : ¬∑ i_67 ∈ range (NG NL), (1 - gau e i_67) = 0  ⊢ (long)
    · exact bd_const (Eq.trans_le (by simp [pay, code]) (add_nonneg ((Q _).ge (by simp [φ])) (mul_nonneg w0 (by abl [L (ξ e), (F_le hF le_rfl (p (ξ e))).1, l]))))
    --> h✝ : ∑ i_67 ∈ range (NG NL), (1 - gau e i_67) = 0  ⊢ (long)
    have n (i) (h : i < LN NL) := hξ NL (by simp) e ‹_› 0 0 (by omega) i h 0 (HW (LO NL + i)) 2^^49 (by simp [ww, HR]; /-> i : ℕ;  h : i < LN NL  ⊢ |↑(HW (LO NL + i)) - 17592186044416 * (↑(HW (LO NL + i)) / 17592186044416 - 32) - 562949953421312| ≤ ↑(ER (NL + 1)) + 1 -/ abl [cn (ER (NL + 1))])
    --> n : ∀ i < LN NL, |↑(HW (LO NL + i) + DT (rw' NL (↑0) 0 * 256 + i) + MV e (rw' NL (↑0) i) / 1024) - 17592186044416 * nz NL 0 (0, ξ e + uu NL • cc (rw' NL (↑0) 0)) i - (562949953421312 + 3 * 562949953421312)| ≤ ↑(ER NL)
    --> ⊢ (long)
    simp only [u, zero_smul, add_zero, rw', Fin.val_zero, zero_mul, zero_add] at n
    --> n : ∀ i < LN NL, |↑(HW (LO NL + i) + DT (LO NL * 256 + i) + MV e (LO NL + i) / 1024) - 17592186044416 * nz NL 0 (0, ξ e) i - …| ≤ ↑(ER NL)
    --> ⊢ (long)
    have B := fun g Z x => (chain.exact hF le_rfl).both hF le_rfl r (c := 0) (a := 0) (G := pay f w r e) (f := g) (w := w) (Z := Z) (x := x) (p (ξ e))
    --> B : ∀ (g : ℕ × ℕ → ℝ) (Z : ℕ → ℕ) (x : ℝ), (∀ i < LN NL, |↑(Z i) - 17592186044416 * z (ξ e) i - x| ≤ ↑(ER NL)) → Gain (pay f w r e) 0 g w → 0 = 0 ∨ 0 = LU NL ∧ w = 0 → Bd (both NL RunTop 0 r 0 (s (ξ e)).1 Z) (pay f w r e) (pay f w r e 1 + ra (↑0 / 16) NL (s (ξ e)) (z (ξ e)) * (MD.Q' r NL (s (ξ e)) g - pay f w r e 1) - w * Lg NL (s (ξ e)) (z (ξ e)))
    --> ⊢ (long)
    rw [show (s (ξ e)).1 = 0 by simp [s, Mdl.nx]] at B
    --> B : ∀ (g : ℕ × ℕ → ℝ) (Z : ℕ → ℕ) (x : ℝ), … → Gain (pay f w r e) 0 g w → 0 = 0 ∨ 0 = LU NL ∧ w = 0 → Bd (both NL RunTop 0 r 0 0 Z) (pay f w r e) …
    --> ⊢ (long)
    refine (B (fun a => φ a + w * room e) _ _ n
      ⟨fun c => ?_, by simp [pay, code], fun _ => add_nonneg le_sup_left (R e), w0, fun t x y => ?_⟩ (.inl rfl)).mono le_rfl ?_
    --> c : ℕ  ⊢ 0 c ≤ pay f w r e c
    · rw [pay]; split_ifs with h; /-> h : code r c = 0  ⊢ 0 c ≤ 0 -/ rfl
      --> h : ¬code r c = 0  ⊢ 0 c ≤ f (code r c) + w * (room e + Hn (c / 1125899906842624 - 1))
      simp only [Pi.zero_apply]; /-> ⊢ 0 ≤ f (code r c) + w * (room e + Hn (c / 1125899906842624 - 1)) -/ abl [f0 _ ⟨r, hr, _, (code_cases ..).resolve_left h⟩, R e, mul_nonneg w0 (Hn_nn (c / 2^^50 - 1))]
    --> t x y : ℕ  ⊢ pay f w r e (enc t (fx 0 x) y) ≤ φ (x, y) + w * room e + w * Hn t
    · rw [pay]; split_ifs with h; /-> h : code r (enc t (fx 0 x) y) = 0  ⊢ 0 ≤ φ (x, y) + w * room e + w * Hn t -/ exact add_nonneg (add_nonneg le_sup_left (R e)) (mul_nonneg w0 (Hn_nn _))
      --> h : ¬code r (enc t (fx 0 x) y) = 0
      --> ⊢ f (code r (enc t (fx 0 x) y)) + w * (room e + Hn (enc t (fx 0 x) y / 1125899906842624 - 1)) ≤ φ (x, y) + w * room e + w * Hn t
      have (K L) (k : 0 < K) (e : L = K * K) (c) (h : c = (t + 1) * L + (x * K + y % K) % L) : c / K % K = x % K ∧ c % K = y % K ∧ c / L - 1 = t := by
        rw [h, e, ← Nat.mod_mul_right_div_self, div_lo (Nat.mod_lt _ (mul_pos k k)), Nat.mul_add_mod_self_right, Nat.mod_mod, Nat.mod_mul_right_div_self, div_lo (y.mod_lt k)]
        --> ⊢ x % K = x % K ∧ ((t + 1) * (K * K) + (x * K + y % K) % (K * K)) % K = y % K ∧ t + 1 - 1 = t
        simp [← mul_assoc]
      rw [← ((code_cases ..).resolve_left h).2]; simp only [this 2^^25 2^^50 (by simp) (by simp) (enc t (fx 0 x) y) (by rw [enc, tag, fx, if_pos rfl]), φ]; grw [← le_sup_right]; /-> ⊢ f (cd r (x % 33554432, y % 33554432)) + w * (room e + Hn t) ≤ f (cd r (x % 33554432, y % 33554432)) + w * room e + w * Hn t -/ linarith only
    --> ⊢ pay f w r e 1 + ra (↑0 / 16) NL (s (ξ e)) (z (ξ e)) * ((MD.Q' r NL (s (ξ e)) fun a => φ a + w * room e) - pay f w r e 1) - w * Lg NL (s (ξ e)) (z (ξ e)) ≤ MD.Q' r NL (s (ξ e)) φ + …
    suffices room e ≤ zs (TR (z (ξ e))) - log (zs (TR (z (ξ e)))) by
      --> this : room e ≤ zs (TR (z (ξ e))) - log (zs (TR (z (ξ e))))
      simp [ra, (Q _).add, (Q _).const, L]; grw [this]; /-> ⊢ MD.Q' r NL (s (ξ e)) φ + w * (zs (TR (z (ξ e))) - log (zs (TR (z (ξ e))))) ≤ … + w * (UT * (MD.F NL (s (ξ e)) - CAP) - log (zs (TR (z (ξ e))))) -/ linarith only
    simp only [room_]; refine max_le (by abl [l]) ((neg_le_neg (log_le_log Z ?_)).trans (by abl [Z]))
    unfold zs TR; gcongr with o h
    --> o : ℕ;  h : o ∈ range (LM TL * LN TL)  ⊢ 0 ≤ 1 - ↑(PO (LO TL + o) % 4) / 4
    all_goals have := ((hF.2.2.1 TL TL_lt).2.2.1 o (mem_range.1 h)).1; rw [← NL_eq] at this; generalize PO _ = p at *
    --> p : ℕ;  this : p + 4 ≤ 4 * LN NL  ⊢ 0 ≤ 1 - ↑(p % 4) / 4
    · abl [cl (om p % 4 ≤ 4)]
    --> p : ℕ;  this : p + 4 ≤ 4 * LN NL  ⊢ (long)
    all_goals
      generalize e : (_ / 4 : ℕ) = i; have k := om i < LN NL; specialize n i k; simp only [MV, add_zero] at n; simp only [z, add_zero]; abl [n]
  have D : Dis fun e d => (room e, root r e d) := dis_gau.of fun d e h => by simp only [room_, root_, h]
  have M : MP (Prod.mk 0) (γ (Fin 256)) (bm (Fin (LM NL)) _) := by
    have : Subsingleton (Fin (LM NL)) := hF.2.1.2.2.2.2.1 ▸ inferInstance
    exact mp_of (by fun_prop) fun f _ _ => .symm <| .trans (by congr!) ((integral_fun_snd fun g => f (0, g)).trans (by simp))
  --> M : MeasurePreserving (Prod.mk 0) (γ (Fin 256)) (bm (Fin (LM NL)) (Fin 256))
  have ν : MD.ν NL (0, y0) = bm _ _ := by simp [tl, u]
  --> ν : MD.ν NL (0, y0) = bm (Fin (MD.m NL)) (Fin 256)
  have i := ν ▸ MD.fam_int NL (0, y0) (MD.fam_Q r NL).2 φ
  --> i : Integrable (fun ω => MD.Q' r NL (MD.nx NL (0, y0) ω) φ) (bm (Fin (MD.m NL)) (Fin 256))
  have j := int_bm (f := fun ω => MD.F NL (MD.nx NL (0, y0) ω)) (by fun_prop) fun _ => (MD.lg_nx ..).eb.int (by fun_prop)
  --> j : Integrable (fun ω => MD.F NL (MD.nx NL (0, y0) ω)) (bm (Fin (MD.m NL)) (Fin 256))
  have i1 : Integrable (fun g => MD.Q' r NL (s g) φ) _ := M.integrable_comp_of_integrable i
  --> i1 : Integrable (fun g => MD.Q' r NL (s g) φ) (γ (Fin 256))
  have j1 : Integrable (fun g => MD.F NL (s g)) _ := M.integrable_comp_of_integrable j
  --> j1 : Integrable (fun g => MD.F NL (s g)) (γ (Fin 256))
  choose k1 k using fun p h => int_lin (f := fun g => UT * (TR (z g) p + h - CAP))
    (c := UT * (TR (fun i => DR NL (LO NL + i) + UT / 2 * TR (fun j => GA (LO NL + i) (LO NL + j)) p) p + h - CAP))
    (UT • ((1 - (p % 4 : ℕ) / 4 : ℝ) • cc (LO NL + p / 4) + ((p % 4 : ℕ) / 4 : ℝ) • cc (LO NL + (p + 3) / 4))) fun g => by
      --> p : ℕ;  h : ℝ;  g : Fin 256 → ℝ  ⊢ (long)
      simp [TR, z, nz, rw', GA_eq, dotProduct_comm (cc (_ + (p + 3) / 4)) (cc (_ + p / 4))]; ring
  --> k1 : ∀ (p : ℕ) (h : ℝ), Integrable (fun g => rexp (UT * (TR (z g) p + h - CAP))) (γ (Fin 256))
  --> k : ∀ (p : ℕ) (h : ℝ), ∫ (g : Fin 256 → ℝ), rexp (UT * (TR (z g) p + h - CAP)) ∂γ (Fin 256) = rexp (UT * (TR (fun i => DR NL (LO NL + i) + UT / 2 * TR (fun j => GA (LO NL + i) (LO NL + j)) p) p + h - CAP))
  have I : Integrable (fun g => MD.Q' r NL (s g) φ + w * (UT * (CAP - MD.F NL (s g)) + zs (TR (z g)))) (γ _) := by unfold zs; clear * - i1 j1 k1; /-> ⊢ Integrable (fun g => MD.Q' r NL (s g) φ + w * (UT * (CAP - MD.F NL (s g)) + ∑ o ∈ range (LM TL * LN TL), rexp (UT * (TR (z g) (PO (LO TL + o)) + HR (LO TL + o) - CAP)))) (γ (Fin 256)) -/ intg
  --> I : Integrable (fun g => MD.Q' r NL (s g) φ + w * (UT * (CAP - MD.F NL (s g)) + zs (TR (z g)))) (γ (Fin 256))
  refine ⟨D.seq fun e => (b e).1.map _, (bind_le (D.of fun d e h => ?_) (fun e => ⟨(b e).1.map _, (b e).2⟩) (m.integrable_comp_of_integrable I)).trans_eq ((m.int _ I.1).trans ?_)⟩
  --> d e : Draw;  h : (fun d_1 => (room d, root r d d_1)) = fun d => (room e, root r e d)
  --> ⊢ (fun d_1 => pay f w r d (root r d d_1)) = fun d => pay f w r e (root r e d)
  · ext x; /-> x : Draw  ⊢ pay f w r d (root r d x) = pay f w r e (root r e x) -/ simp only [pay, Prod.mk.inj (congrFun h x)]
  --> ⊢ ∫ (y : Fin 256 → ℝ), MD.Q' r NL (s y) φ + w * (UT * (CAP - MD.F NL (s y)) + zs (TR (z y))) ∂γ (Fin 256) = …
  rw [(MD.law NL y0 r).congr (g := φ) fun a h => by
    --> a : ℕ × ℕ;  h : a ∈ MD.blk2 r (NL + 1) 0  ⊢ f (cd r a) = φ a
    have k := MD.mem_blk2.1 h; have K := hF.2.1.2.2.1
    --> k : a.1 < MD.sz (NL + 1) ∧ a.2 < MD.sz (NL + 1) ∧ a.1 / MD.sz r = a.2 / MD.sz r;  K : KK ≤ 33554432
    simp [φ, Nat.mod_eq_of_lt (k.1.trans_le K), Nat.mod_eq_of_lt (k.2.1.trans_le K), f0 _ ⟨r, hr, a, h, rfl⟩]]
  --> ⊢ … = MD.P NL y0 r φ + w * C1
  clear * - i1 j1 k1 k M i j ν u; unfold zs; ilin
  --> ⊢ ∫ (a : Fin 256 → ℝ), MD.Q' r NL (s a) φ ∂γ (Fin 256) + w * (UT * (CAP - ∫ (a : Fin 256 → ℝ), MD.F NL (s a) ∂γ (Fin 256)) + ∑ i ∈ range (LM TL * LN TL), ∫ (x : Fin 256 → ℝ), rexp (UT * (TR (z x) (PO (LO TL + i)) + HR (LO TL + i) - CAP)) ∂γ (Fin 256)) = MD.P NL y0 r φ + w * C1
  simp only [s, M.int _ i.1, M.int _ j.1, k, C1, zs, Mdl.P, Mdl.Q_succ, ν, Mdl.F, ce, u, if_true]

theorem int_lev (f : ℕ → ℝ) : ∫ d, f (lev (randint d 0 256)) ∂law = ∑ r ∈ range (NL + 1), PR r * f r := by
  simp only [int_ri (om 0 < 256) 0 fun i => f (lev i), PR, sum_mul, sum_div]; rw [sum_comm]; scongr i h
  --> i : ℕ;  h : i ∈ range 256
  --> ⊢ f (lev i) / ↑256 = ∑ x ∈ range (NL + 1), (if lev i = x then 1 / 256 else 0) * f x
  simp [hF.2.2.2.2.2.1.2.1 i (mem_range.1 h)]; /-> ⊢ f (lev i) / 256 = 256⁻¹ * f (lev i) -/ ring

theorem law_PI : Law Val PI := by
  have l := MD.law NL y0
  --> l : ∀ (r : ℕ), Law (MD.blk2 r (NL + 1) 0) (MD.P NL y0 r)
  refine ⟨((Set.finite_Iio (NL + 1)).biUnion fun r _ => (l r).1.image (cd r)).subset fun _ => by simp [Val],
    by simp [PI, (l _).add, mul_add, sum_add_distrib], by simp [PI, (l _).mul, mul_sum, mul_left_comm], fun {f c} h => ?_⟩
  --> f : ℕ → ℝ;  c : ℝ;  h : ∀ a ∈ Val, f a ≤ c  ⊢ PI f ≤ c
  refine le_trans ?_ ((int_lev hF fun _ => c).ge.trans (by simp))
  --> ⊢ PI f ≤ ∑ r ∈ range (NL + 1), PR r * c
  exact sum_le_sum fun r x => mul_le_mul_of_nonneg_left ((l r).le fun a y => h _ ⟨r, mem_range.1 x, a, y, rfl⟩) (by unfold PR; /-> r : ℕ;  x : r ∈ range (NL + 1)  ⊢ 0 ≤ ∑ i ∈ range 256, if lev i = r then 1 / 256 else 0 -/ positivity)

theorem samp_ok {f w} (f0 : ∀ s ∈ Val, 0 ≤ f s) (w0 : 0 ≤ w) : Dis (fun d => (rlev d, room (part (part d 1) 0), samp d)) ∧
    ∫ d, pay f w (rlev d) (part (part d 1) 0) (samp d) ∂law ≤ PI f + w * C1 := by
  have h (d : _) := root_ok hF (Nat.lt_succ_of_le (hF.2.2.2.2.2.1.2.1 _ (randint_lt d 0 (by simp)))) f0 w0
  --> h : ∀ (d : Draw), (Dis fun d_1 => (room (part d_1 0), root (lev (randint d 0 256)) (part d_1 0) (part d_1 1))) ∧ ∫ (d_1 : Draw), pay f w (lev (randint d 0 256)) (part d_1 0) (root (lev (randint d 0 256)) (part d_1 0) (part d_1 1)) ∂law ≤ (MD.P NL y0 (lev (randint d 0 256)) fun a => f (cd (lev (randint d 0 256)) a)) + w * C1
  have D := (dis_ri 0 256).map lev
  --> D : Dis fun d => lev (randint d 0 256)
  have i := (D.map fun r => MD.P NL y0 r fun a => f (cd r a)).int (P := law)
  --> i : Integrable (fun d => MD.P NL y0 (lev (randint d 0 256)) fun a => f (cd (lev (randint d 0 256)) a)) law
  refine ⟨(D.map fun r d => (r, room (part d 0), root r (part d 0) (part d 1))).seq fun d => (h d).1.map _,
    (bind_le (D.map fun r d => pay f w r (part d 0) (root r (part d 0) (part d 1)))
      (fun d => ⟨(h d).1.of fun _ _ e => by simp only [pay, Prod.mk.inj e], (h d).2⟩) (by intg)).trans ?_⟩
  --> ⊢ ∫ (e : Draw), (MD.P NL y0 (lev (randint e 0 256)) fun a => f (cd (lev (randint e 0 256)) a)) + w * C1 ∂law ≤ PI f + w * C1
  ilin; /-> ⊢ ∫ (a : Draw), MD.P NL y0 (lev (randint a 0 256)) fun a_1 => f (cd (lev (randint a 0 256)) a_1) ∂law + w * C1 ≤ PI f + w * C1 -/ rw [PI, ← int_lev hF]
theorem dis_sig : Dis sig := (samp_ok hF (f := 0) (by simp) le_rfl).1.map fun p => code p.1 p.2.2

theorem dom {f R} (h : ∀ s ∈ Val, f s ≤ R) (z : f 0 = 0) : PI f ≤ ∫ d, f (sig d) ∂law + R * ∫ d, ind (sig d = 0) ∂law := by
  have k := (samp_ok hF (f := fun s => R - f s) (by simpa) le_rfl).2
  --> k : ∫ (d : Draw), pay (fun s => R - f s) 0 (rlev d) (part (part d 1) 0) (samp d) ∂law ≤ (PI fun s => R - f s) + 0 * C1
  have i := ((dis_sig hF).map f).int (P := law); have j := ((dis_sig hF).map fun s => ind (s = 0)).int (P := law)
  --> i : Integrable (fun d => f (sig d)) law;  j : Integrable (fun d => ind (sig d = 0)) law
  rw [integral_congr_ae (g := fun d => R - f (sig d) - R * ind (sig d = 0)) (.of_forall fun d => by simp only [pay, sig]; /-> d : Draw  ⊢ (if code (rlev d) (samp d) = 0 then 0 else R - f (code (rlev d) (samp d)) + 0 * (room (part (part d 1) 0) + Hn (samp d / 1125899906842624 - 1))) = R - f (code (rlev d) (samp d)) - R * ind (code (rlev d) (samp d) = 0) -/ split_ifs with e <;> simp [e, z, ind]),
    (law_PI hF).sub, (law_PI hF).const] at k
  --> k : ∫ (a : Draw), R - f (sig a) - R * ind (sig a = 0) ∂law ≤ R - PI f + 0 * C1
  ilin at k; /-> k : R - ∫ (a : Draw), f (sig a) ∂law - R * ∫ (a : Draw), ind (sig a = 0) ∂law ≤ R - PI f + 0 * C1 -/ linarith

end T
end
end

section -- U.Wave

/-! The wavelet matrix counts correctly. -/
hdr
open Chance Numerics
def wk (P : ℕ → ℕ → ℕ → ℕ) (y : ℕ) : ℕ → ℕ → ℕ
  | 0, p => p
  | n + 1, p => wk P y n (P (29 - n) (y / 2 ^ n % 2) p) + 2 * (y / 2 ^ n % 2 * P (29 - n) 0 p)

theorem testE.cnt_eq {U d} (E : testE U d) (g) (o : E.ok g = 1) : Set.BijOn (E.I g 0) (range NP) (range NP) ∧
    ∀ x, ∀ y < 2^^30, E.cnt g x y = ∑ i ∈ range NP, disc x y (E.S1 (g * NP + i)) := by
  have e (y p : _) : E.walk g y p = wk (E.P g) y 30 p := by simp only [E.walk_, wk, Nat.reducePow, Nat.reduceSub]; omega
  simp only [E.cnt_, E.ok_, E.isrk_, E.chk_, is_one, e, ite_eq_right_iff] at o ⊢
  --> o : (∀ i < NP, E.I g 0 i < NP ∧ (i = 0 ∨ E.A g 0 (i - 1) / 1073741824 * NP + E.I g 0 (i - 1) < E.A g 0 i / 1073741824 * NP + E.I g 0 i)) ∧ ∀ k < 30, ∀ i < NP, E.P g k 0 (i + 1) + E.A g k i / 2 ^ (29 - k) % 2 = E.P g k 0 i + 1 ∧ E.P g k 1 (i + 1) = E.P g k 1 i + E.A g k i / 2 ^ (29 - k) % 2 ∧ E.A g (k + 1) (E.P g k (E.A g k i / 2 ^ (29 - k) % 2) i) = E.A g k i ∧ E.P g k (E.A g k i / 2 ^ (29 - k) % 2) i < NP
  --> ⊢ (long)
  have A := E.A_ g 0
  --> A : ∀ (i : ℕ), E.A g 0 i = E.S1 (g * NP + E.I g 0 i)  ⊢ (long)
  generalize NP = N at *
  --> N : ℕ
  --> o : (∀ i < N, E.I g 0 i < N ∧ (i = 0 ∨ E.A g 0 (i - 1) / 1073741824 * N + E.I g 0 (i - 1) < E.A g 0 i / 1073741824 * N + E.I g 0 i)) ∧ ∀ k < 30, ∀ i < N, … ∧ … ∧ … ∧ … < N
  --> A : ∀ (i : ℕ), E.A g 0 i = E.S1 (g * N + E.I g 0 i)  ⊢ (long)
  obtain ⟨s, c⟩ := o
  --> s : ∀ i < N, E.I g 0 i < N ∧ (i = 0 ∨ E.A g 0 (i - 1) / 1073741824 * N + E.I g 0 (i - 1) < E.A g 0 i / 1073741824 * N + E.I g 0 i)
  --> c : ∀ k < 30, ∀ i < N, E.P g k 0 (i + 1) + E.A g k i / 2 ^ (29 - k) % 2 = E.P g k 0 i + 1 ∧ E.P g k 1 (i + 1) = E.P g k 1 i + E.A g k i / 2 ^ (29 - k) % 2 ∧ E.A g (k + 1) (E.P g k (E.A g k i / 2 ^ (29 - k) % 2) i) = E.A g k i ∧ E.P g k (E.A g k i / 2 ^ (29 - k) % 2) i < N
  --> ⊢ (long)
  have m {i j} (l : i < j) : j < N → E.A g 0 i / 2^^30 * N + E.I g 0 i < E.A g 0 j / 2^^30 * N + E.I g 0 j := by
    clear * - s l; induction l <;> intro h <;> have := (s _ h).2.resolve_left (by simp) <;> simp at this h ⊢ <;> omega
  have i : Set.InjOn (E.I g 0) (range N) := fun i a j b e => by
    --> i : ℕ;  a : i ∈ ↑(range N);  j : ℕ;  b : j ∈ ↑(range N);  e : E.I g 0 i = E.I g 0 j  ⊢ i = j
    have u := @m i j; have v := @m j i; simp [A, e] at u v a b; /-> u : i < j → N ≤ j;  v : j < i → N ≤ i;  a : i < N;  b : j < N -/ omega
  have t : Set.MapsTo (E.I g 0) (range N) (range N) := fun i => by simpa using fun h => (s i h).1
  replace t := Set.BijOn.mk t i (surjOn_of_injOn_of_card_le _ t i le_rfl)
  --> t : Set.BijOn (E.I g 0) ↑(range N) ↑(range N)  ⊢ (long)
  refine ⟨t, fun x y h => ?_⟩
  --> x y : ℕ;  h : y < 1073741824  ⊢ (long)
  generalize E.rk g x = a, E.rk g (x + 1) = b
  --> a b : ℕ  ⊢ (long)
  rintro ⟨-, p, q⟩
  --> p : a ≤ N ∧ (a = 0 ∨ E.A g 0 (a - 1) / 1073741824 < x) ∧ (a = N ∨ x ≤ E.A g 0 a / 1073741824)
  --> q : b ≤ N ∧ (b = 0 ∨ E.A g 0 (b - 1) / 1073741824 < x + 1) ∧ (b = N ∨ x + 1 ≤ E.A g 0 b / 1073741824)
  --> ⊢ (wk (E.P g) y 30 0 + wk (E.P g) y 30 N + a + b - if a = b then 2 * wk (E.P g) y 30 a else wk (E.P g) y 30 a + wk (E.P g) y 30 b) = ∑ i ∈ range N, disc x y (E.S1 (g * N + i))
  have w (n : _) : n ≤ 30 → ∀ i < N, wk (E.P g) y n (i + 1) = wk (E.P g) y n i + cmp3 (E.A g (30 - n) i % 2 ^ n) (y % 2 ^ n) := by
    clear * - c
    induction n with | zero => simp [wk, cmp3, Nat.mod_one] | succ n ih =>
    --> ih : n ≤ 30 → ∀ i < N, wk (E.P g) y n (i + 1) = wk (E.P g) y n i + cmp3 (E.A g (30 - n) i % 2 ^ n) (y % 2 ^ n)
    --> ⊢ n + 1 ≤ 30 → ∀ i < N, wk (E.P g) y (n + 1) (i + 1) = wk (E.P g) y (n + 1) i + cmp3 (E.A g (30 - (n + 1)) i % 2 ^ (n + 1)) (y % 2 ^ (n + 1))
    intro l i h
    --> l : n + 1 ≤ 30;  i : ℕ;  h : i < N
    obtain ⟨a, b, c, d⟩ := c (29 - n) (by omega) i h
    --> E : testE U d✝
    --> a : E.P g (29 - n) 0 (i + 1) + E.A g (29 - n) i / 2 ^ (29 - (29 - n)) % 2 = E.P g (29 - n) 0 i + 1
    --> b : E.P g (29 - n) 1 (i + 1) = E.P g (29 - n) 1 i + E.A g (29 - n) i / 2 ^ (29 - (29 - n)) % 2
    --> c : E.A g (29 - n + 1) (E.P g (29 - n) (E.A g (29 - n) i / 2 ^ (29 - (29 - n)) % 2) i) = E.A g (29 - n) i
    --> d : E.P g (29 - n) (E.A g (29 - n) i / 2 ^ (29 - (29 - n)) % 2) i < N
    specialize ih (by omega) _ d
    --> ih : wk (E.P g) y n (E.P g (29 - n) (E.A g (29 - n) i / 2 ^ (29 - (29 - n)) % 2) i + 1) = wk (E.P g) y n (E.P g (29 - n) (E.A g (29 - n) i / 2 ^ (29 - (29 - n)) % 2) i) + cmp3 (E.A g (30 - n) (E.P g (29 - n) (E.A g (29 - n) i / 2 ^ (29 - (29 - n)) % 2) i) % 2 ^ n) (y % 2 ^ n)
    rw [om 30 - n = 29 - n + 1, c] at ih
    --> ih : … = … + cmp3 (E.A g (29 - n) i % 2 ^ n) (y % 2 ^ n)
    simp only [wk, Nat.mod_pow_succ, om 30 - (n + 1) = 29 - n, om 29 - (29 - n) = n, cmp3] at a b ih ⊢
    --> a : E.P g (29 - n) 0 (i + 1) + E.A g (29 - n) i / 2 ^ n % 2 = E.P g (29 - n) 0 i + 1
    --> b : E.P g (29 - n) 1 (i + 1) = E.P g (29 - n) 1 i + E.A g (29 - n) i / 2 ^ n % 2
    --> ih : wk (E.P g) y n (E.P g (29 - n) (E.A g (29 - n) i / 2 ^ n % 2) i + 1) = wk (E.P g) y n (E.P g (29 - n) (E.A g (29 - n) i / 2 ^ n % 2) i) + if E.A g (29 - n) i % 2 ^ n < y % 2 ^ n then 2 else if y % 2 ^ n < E.A g (29 - n) i % 2 ^ n then 0 else 1
    --> ⊢ (long)
    have u := y.mod_lt n.two_pow_pos; have v := (E.A g (29 - n) i).mod_lt n.two_pow_pos
    --> u : y % 2 ^ n < 2 ^ n;  v : E.A g (29 - n) i % 2 ^ n < 2 ^ n  ⊢ (long)
    clear * - a b ih u v
    --> d : Draw;  E : testE U d  ⊢ (long)
    rcases (y / 2 ^ n).mod_two_eq_zero_or_one with e | e <;> rcases (E.A g (29 - n) i / 2 ^ n).mod_two_eq_zero_or_one with f | f <;>
      simp only [e, f] at a b ih ⊢ <;> clear e f <;> generalize y % _ = Y, E.A .. % _ = X, 2 ^ n = K at * <;> grind
  specialize w 30 le_rfl
  --> w : ∀ i < N, wk (E.P g) y 30 (i + 1) = wk (E.P g) y 30 i + cmp3 (E.A g (30 - 30) i % 2 ^ 30) (y % 2 ^ 30)
  simp only [Nat.reducePow, Nat.reduceSub, y.mod_eq_of_lt h] at w
  --> w : ∀ i < N, wk (E.P g) y 30 (i + 1) = wk (E.P g) y 30 i + cmp3 (E.A g 0 i % 1073741824) y
  generalize wk _ _ _ = W at w ⊢
  --> W : ℕ → ℕ;  w : ∀ i < N, W (i + 1) = W i + cmp3 (E.A g 0 i % 1073741824) y
  --> ⊢ (W 0 + W N + a + b - if a = b then 2 * W a else W a + W b) = ∑ i ∈ range N, disc x y (E.S1 (g * N + i))
  have r {x a i} (p : a ≤ N ∧ (a = 0 ∨ E.A g 0 (a - 1) / 2^^30 < x) ∧ (a = N ∨ x ≤ E.A g 0 a / 2^^30)) (h : i < N) : E.A g 0 i / 2^^30 < x ↔ i < a := by
    have (i j : _) (l : i < j) (h : j < N) : E.A g 0 i / 2^^30 ≤ E.A g 0 j / 2^^30 := by nlinarith only [m l h, (s j h).1]
    have u := this i (a - 1); have v := this a i
    --> u : i < a - 1 → a - 1 < N → E.A g 0 i / 1073741824 ≤ E.A g 0 (a - 1) / 1073741824
    --> v : a < i → i < N → E.A g 0 a / 1073741824 ≤ E.A g 0 i / 1073741824
    clear * - u v p h; grind
  trans ∑ i ∈ range N, disc x y (E.A g 0 i)
  --> ⊢ (W 0 + W N + a + b - if a = b then 2 * W a else W a + W b) = ∑ i ∈ range N, disc x y (E.A g 0 i)
  · suffices ∀ n ≤ N, ∑ i ∈ range n, disc x y (E.A g 0 i) + W (min a n) + W (min b n) = W 0 + W n + min a n + min b n by
      --> this : ∀ n ≤ N, ∑ i ∈ range n, disc x y (E.A g 0 i) + W (min a n) + W (min b n) = W 0 + W n + min a n + min b n
      specialize this N le_rfl; simp only [min_eq_left, p.1, q.1] at this; clear * - this; /-> this : ∑ i ∈ range N, disc x y (E.A g 0 i) + W a + W b = W 0 + W N + a + b -/ grind
    intro n h
    --> n : ℕ;  h : n ≤ N
    induction n with | zero => simp | succ n ih =>
    --> ih : n ≤ N → ∑ i ∈ range n, disc x y (E.A g 0 i) + W (min a n) + W (min b n) = W 0 + W n + min a n + min b n
    --> h : n + 1 ≤ N
    --> ⊢ ∑ i ∈ range (n + 1), disc x y (E.A g 0 i) + W (min a (n + 1)) + W (min b (n + 1)) = W 0 + W (n + 1) + min a (n + 1) + min b (n + 1)
    have u := r p h; have v := r q h; specialize w n h; specialize ih (by omega)
    --> w : W (n + 1) = W n + cmp3 (E.A g 0 n % 1073741824) y
    --> ih : ∑ i ∈ range n, disc x y (E.A g 0 i) + W (min a n) + W (min b n) = W 0 + W n + min a n + min b n
    --> u : E.A g 0 n / 1073741824 < x ↔ n < a;  v : E.A g 0 n / 1073741824 < x + 1 ↔ n < b
    rw [sum_range_succ, disc]; simp only [cmp3, Nat.reducePow, Nat.reduceSub] at w ⊢; clear * - u v w ih; grind
  --> ⊢ ∑ i ∈ range N, disc x y (E.A g 0 i) = ∑ i ∈ range N, disc x y (E.S1 (g * N + i))
  exact sum_nbij _ t.1 i t.2.2 (by simp [A])

end T
end
end

section -- U.Stat


/-! Pilots, and tests that are valid unless every pilot is bad. -/
hdr
open Chance
variable {α : Type} {n : ℕ} {S : Set Draw}
theorem dis_fin {f : ℕ → Draw → α} (h : ∀ i, Dis (f i)) (n) : Dis fun d (i : Fin n) => f i d := dis_pi h n fun _ _ h => funext fun i => h _ i.2
theorem dis_prod {f : ℕ → Draw → ℝ} (h : ∀ i, Dis (f i)) (n) : Dis fun d => ∏ i ∈ range n, f i d := dis_pi h n fun _ _ h => prod_congr rfl (by simpa)
structure EV (f : Draw → ℝ) (c : ℝ) : Prop where
  dis : Dis f
  nn : ∀ d, 0 ≤ f d
  le : ∫ d, f d ∂law ≤ c
theorem EV.pow {f c} (h : EV f c) (n) : EV (fun d => ∏ i ∈ range n, f (part d i)) (c ^ n) := ⟨dis_prod h.1.part n, fun _ => prod_nonneg fun _ _ => h.2 _, by
  --> ⊢ ∫ (d : Draw), ∏ i ∈ range n, f (part d i) ∂law ≤ c ^ n
  have := h.1.meas
  --> this : Measurable f
  rw [mp_parts.int fun x => ∏ i ∈ range n, f (x i), iid_prod _ fun _ => this]
  --> ⊢ ∏ i ∈ range n, ∫ (x : Draw), f x ∂law ≤ c ^ n
  simpa using pow_le_pow_left₀ (integral_nonneg h.2) h.3 n⟩
theorem EV.div {f c a b} (h : EV f c) (p : 0 < a) (k : c ≤ b * a) : EV (f · / a) b :=
  ⟨h.1.map (· / a), fun _ => div_nonneg (h.2 _) p.le, by grw [integral_div, h.3, div_le_iff₀ p, k]⟩
theorem lt_of_prod {f : ℕ → ℝ} (h : ∏ i ∈ range n, f i < 1) : ∃ i < n, f i < 1 := by contrapose! h; /-> h : ∀ i < n, 1 ≤ f i  ⊢ 1 ≤ ∏ i ∈ range n, f i -/ exact one_le_prod (by simpa)

theorem groups (h : (1 : ℝ) / 10 ^ 9 < law.real S) {b} (B : EV b (1 / 15)) {f : Draw → Draw → ℝ} (D : Dis f) :
    ∃ d ∈ S, ∏ g ∈ range 8, b (part d g) < 1 ∧ ∀ g < 8, (EV (f (part d g)) 1 → ∏ i ∈ range 8, (if i = g then 1 else f (part d g) (part d i)) < 14000000000) := by
  classical
  let c f := if EV f 1 then f else 0
  have e (f : _) : EV (c f) 1 := by unfold c; split; assumption; /-> h✝ : ¬EV f 1  ⊢ EV 0 1 -/ exact ⟨dis_const _, by simp, by simp⟩
  let W g (x : ℕ → Draw) := ∏ i ∈ range 8, if i = g then 1 else c (f (x g)) (x i)
  have p := measurable_pi_apply (X := fun _ : ℕ => Draw)
  --> p : ∀ (a : ℕ), Measurable fun f => f a
  replace D (g : _) : Dis (W g) := dis_pi (fun i => ((D.map c).comp (p g)).bind (g := fun f x => f (x i)) fun _ => (e _).1.comp (p i)) 8
    fun _ _ h => prod_congr rfl (by simp +contextual [h])
  have z (g x : _) : 0 ≤ W g x := prod_nonneg fun _ _ => ite_nonneg zero_le_one ((e _).2 _)
  have i := fun g => ((D g).comp mp_parts.1).int (P := law)
  --> i : ∀ (g : ℕ), Integrable (fun d => W g (part d)) law
  have j := (B.pow 8).1.int (P := law)
  --> j : Integrable (fun d => ∏ i ∈ range 8, b (part d i)) law
  have k (g : _) : ∫ d, W g (part d) ∂law ≤ 1 := (mp_parts.int _ (D g).int.1).trans_le <| (D g).peel g (fun _ => 1) (fun a _ => by
    --> g : ℕ;  a : Draw;  x✝ : Dis fun x => W g (update x g a)
    --> ⊢ ∫ (x : ℕ → Draw), W g (update x g a) ∂iid ℕ law ≤ 1
    simp +contextual only [W, update_apply, if_true, if_false]
    --> ⊢ ∫ (x : ℕ → Draw), ∏ x_1 ∈ range 8, if x_1 = g then 1 else c (f a) (x x_1) ∂iid ℕ law ≤ 1
    rw [iid_prod _ (f := fun i x => if i = g then 1 else c (f a) x) fun _ => ((e _).1.map _).meas]
    --> ⊢ ∏ i ∈ range 8, ∫ (x : Draw), if i = g then 1 else c (f a) x ∂law ≤ 1
    exact prod_le_one (fun _ _ => integral_nonneg fun _ => ite_nonneg zero_le_one ((e _).2 _)) fun _ _ => by split <;> simp [(e _).3]) (by simp)
  obtain ⟨d, s, l⟩ := markov h (F := fun d => ∏ g ∈ range 8, b (part d g) + (∑ g ∈ range 8, W g (part d)) / 14000000000)
    (fun d => by grw [← (B.pow 8).2, ← z]; simp) (by intg) one_pos (by ilin; grw [(B.pow 8).3, k]; /-> ⊢ (1 / 15) ^ 8 + (∑ i ∈ range 8, 1) / 14000000000 ≤ 1 * (1 / 10 ^ 9) -/ norm_num)
  --> d : Draw;  s : d ∈ S
  --> l : ∏ g ∈ range 8, b (part d g) + (∑ g ∈ range 8, W g (part d)) / 14000000000 < 1
  refine ⟨d, s, lt_of_add_lt_of_nonneg_left l (by grw [← z]; simp), fun g x e => ?_⟩
  --> g : ℕ;  x : g < 8;  e : EV (f (part d g)) 1
  grw [← (B.pow 8).2, ← single_le_sum (fun _ _ => z ..) (mem_range.2 x)] at l
  --> l : 0 + W g (part d) / 14000000000 < 1
  simp only [W, c, if_pos e] at l; /-> l : 0 + (∏ x ∈ range 8, if x = g then 1 else f (part d g) (part d x)) / 14000000000 < 1 -/ linarith only [l]

variable (σ : Draw → ℕ) (n)
def cm (f : ℕ → ℝ) (d : Draw) := (∑ i ∈ range n, f (σ (part d i))) / n - ∫ d, f (σ d) ∂law
variable {σ n} (D : Dis σ)
include D
theorem dis_cm : Dis fun d f => cm n σ f d := dis_pi D.part n fun _ _ h => by simp [cm, sum_range, h]
theorem cm_var (h : 0 < n) (f) : EV (cm n σ f · ^ 2) ((∫ d, f (σ d) ^ 2 ∂law) / n) := ⟨(dis_cm D).map (· f ^ 2), fun _ => sq_nonneg _, by
  --> ⊢ ∫ (d : Draw), cm n σ f d ^ 2 ∂law ≤ (∫ (d : Draw), f (σ d) ^ 2 ∂law) / ↑n
  have d := D.map f
  --> d : Dis fun d => f (σ d)
  have l (i : _) : MemLp (fun d => f (σ (part d i))) 2 law := (memLp_two_iff_integrable_sq (d.part i).int.1).2 ((d.part i).map (· ^ 2)).int
  have v := IndepFun.variance_sum (s := range n) (fun i _ => l i) fun _ _ _ _ h => (indep_part.indepFun h).comp d.meas d.meas
  --> v : Var[∑ i ∈ range n, fun d => f (σ (part d i)); law] = ∑ i ∈ range n, Var[fun d => f (σ (part d i)); law]
  have i := fun i => (d.part i).int (P := law)
  --> i : ∀ (i : ℕ), Integrable (fun d => f (σ (part d i))) law
  rw [sum_fn, variance_eq_integral (int_sum i).aemeasurable, integral_sum' i] at v
  --> v : ∫ (ω : Draw), (∑ i ∈ range n, f (σ (part ω i)) - ∑ i ∈ range n, ∫ (x : Draw), f (σ (part x i)) ∂law) ^ 2 ∂law = …
  simp [fun i => (law_part i).variance_fun_comp d.meas.aemeasurable, fun i => (law_part i).int _ d.int.1] at v
  --> v : ∫ (ω : Draw), (∑ i ∈ range n, f (σ (part ω i)) - ↑n * ∫ (y : Draw), f (σ y) ∂law) ^ 2 ∂law = ↑n * Var[fun y => f (σ y); law]
  refine le_trans (le_of_eq ?_) (div_le_div_of_nonneg_right (variance_le_expectation_sq d.int.1) (cn n))
  --> ⊢ ∫ (d : Draw), cm n σ f d ^ 2 ∂law = Var[fun d => f (σ d); law] / ↑n
  refine .trans ?_ ((congrArg (· / (n : ℝ) ^ 2) v).trans (by field_simp))
  --> ⊢ ∫ (d : Draw), cm n σ f d ^ 2 ∂law = (∫ (ω : Draw), (∑ i ∈ range n, f (σ (part ω i)) - ↑n * ∫ (y : Draw), f (σ y) ∂law) ^ 2 ∂law) / ↑n ^ 2
  rw [← integral_div]; icongr d; rw [cm]; /-> d : Draw  ⊢ ((∑ i ∈ range n, f (σ (part d i))) / ↑n - ∫ (d : Draw), f (σ d) ∂law) ^ 2 = (∑ i ∈ range n, f (σ (part d i)) - ↑n * ∫ (y : Draw), f (σ y) ∂law) ^ 2 / ↑n ^ 2 -/ field_simp⟩
theorem ustat (H : ℕ → ℕ → ℝ) (c : ∀ t, ∫ d, H (σ d) t ∂law = 0) (s : ∀ s t, H s t = H t s) (n) :
    EV (fun d => (∑ i ∈ range n, (∑ j ∈ range n, H (σ (part d i)) (σ (part d j)) - H (σ (part d i)) (σ (part d i)))) ^ 2)
      (2 * (n * (n - 1)) * ∫ e, ∫ d, H (σ e) (σ d) ^ 2 ∂law ∂law) := by
  let S n (x : ℕ → Draw) := ∑ i : Fin n, (∑ j : Fin n, H (σ (x i)) (σ (x j)) - H (σ (x i)) (σ (x i)))
  let T n (x : ℕ → Draw) t := ∑ i : Fin n, H (σ (x i)) t
  have E (n : _) : Dis fun x => (S n x, T n x) := dis_pi (fun i => D.comp (measurable_pi_apply i)) n fun _ _ h => by simp only [S, T, h _ (Fin.is_lt _)]
  simp only [sum_range]
  --> ⊢ EV (fun d => (∑ i, (∑ i_1, H (σ (part d ↑i)) (σ (part d ↑i_1)) - H (σ (part d ↑i)) (σ (part d ↑i)))) ^ 2) …
  refine ⟨((E n).map (·.1 ^ 2)).comp mp_parts.1, fun _ => sq_nonneg _, (mp_parts.int _ ((E n).map (·.1 ^ 2)).int.1).trans_le ?_⟩
  --> ⊢ ∫ (y : ℕ → Draw), (S n y, T n y).1 ^ 2 ∂iid ℕ law ≤ 2 * (↑n * (↑n - 1)) * …
  induction n with | zero => simp [S] | succ n ih =>
  --> ih : ∫ (y : ℕ → Draw), (S n y, T n y).1 ^ 2 ∂iid ℕ law ≤ 2 * (↑n * (↑n - 1)) * ∫ (e : Draw), ∫ (d : Draw), H (σ e) (σ d) ^ 2 ∂law ∂law
  --> ⊢ ∫ (y : ℕ → Draw), (S (n + 1) y, T (n + 1) y).1 ^ 2 ∂iid ℕ law ≤ 2 * (↑(n + 1) * (↑(n + 1) - 1)) * …
  have I (f : _ → ℝ) := ((((E n).comp measurable_fst).pair (D.comp measurable_snd)).map f).int (P := (iid ℕ law).prod law)
  --> I : ∀ (f : (ℝ × (ℕ → ℝ)) × ℕ → ℝ), Integrable (fun d => f ((S n d.1, T n d.1), σ d.2)) ((iid ℕ law).prod law)
  have e (x a : _) : S (n + 1) (update x n a) ^ 2 = S n x ^ 2 + 4 * S n x * T n x (σ a) + 4 * T n x (σ a) ^ 2 := by
    simp [S, T, Fin.sum_univ_castSucc, (Fin.is_lt _).ne, sum_add_distrib, s (σ a)]; ring
  have i := fun f : _ → ℝ => (D.map f).int (P := law)
  --> i : ∀ (f : ℕ → ℝ), Integrable (fun d => f (σ d)) law
  have k (t : _) : ∫ x, T n x t ^ 2 ∂iid ℕ law ≤ n * ∫ d, H t (σ d) ^ 2 ∂law := by
    obtain rfl | p := n.eq_zero_or_pos; /-> ih : ∫ (y : ℕ → Draw), (S 0 y, T 0 y).1 ^ 2 ∂iid ℕ law ≤ 2 * (↑0 * (↑0 - 1)) * …;  I : ∀ (f : (ℝ × (ℕ → ℝ)) × ℕ → ℝ), Integrable (fun d => f ((S 0 d.1, T 0 d.1), σ d.2)) ((iid ℕ law).prod law);  e : ∀ (x : ℕ → Draw) (a : Draw), S (0 + 1) (update x 0 a) ^ 2 = S 0 x ^ 2 + 4 * S 0 x * T 0 x (σ a) + 4 * T 0 x (σ a) ^ 2  ⊢ ∫ (x : ℕ → Draw), T 0 x t ^ 2 ∂iid ℕ law ≤ ↑0 * ∫ (d : Draw), H t (σ d) ^ 2 ∂law -/ simp [T]
    --> p : n > 0
    have := (cm_var D p (H · t)).3
    --> this : ∫ (d : Draw), cm n σ (fun x => H x t) d ^ 2 ∂law ≤ (∫ (d : Draw), H (σ d) t ^ 2 ∂law) / ↑n
    simp only [cm, c, sub_zero, div_pow, integral_div, sum_range] at this; field_simp at this
    --> this : ∫ (a : Draw), (∑ i, H (σ (part a ↑i)) t) ^ 2 ∂law ≤ ↑n * ∫ (d : Draw), H (σ d) t ^ 2 ∂law
    simp only [s t]; /-> ⊢ ∫ (x : ℕ → Draw), T n x t ^ 2 ∂iid ℕ law ≤ ↑n * ∫ (d : Draw), H (σ d) t ^ 2 ∂law -/ exact (mp_parts.int _ ((E n).map (·.2 t ^ 2)).int.1).ge.trans this
  have a := I (·.1.1 ^ 2); have b := I fun p => 4 * p.1.1 * p.1.2 p.2; have q := I fun p => p.1.2 p.2 ^ 2
  --> a : Integrable (fun d => ((S n d.1, T n d.1), σ d.2).1.1 ^ 2) ((iid ℕ law).prod law)
  --> b : Integrable (fun d => 4 * ((S n d.1, T n d.1), σ d.2).1.1 * ((S n d.1, T n d.1), σ d.2).1.2 ((S n d.1, T n d.1), σ d.2).2) ((iid ℕ law).prod law)
  --> q : Integrable (fun d => ((S n d.1, T n d.1), σ d.2).1.2 ((S n d.1, T n d.1), σ d.2).2 ^ 2) ((iid ℕ law).prod law)
  rw [← (iid_update law n).int _ ((E _).map (·.1 ^ 2)).int.1]; simp only [e] at a b q ih ⊢
  --> ih : ∫ (y : ℕ → Draw), S n y ^ 2 ∂iid ℕ law ≤ …
  --> a : Integrable (fun d => S n d.1 ^ 2) ((iid ℕ law).prod law)
  --> b : Integrable (fun d => 4 * S n d.1 * T n d.1 (σ d.2)) ((iid ℕ law).prod law)
  --> q : Integrable (fun d => T n d.1 (σ d.2) ^ 2) ((iid ℕ law).prod law)
  --> ⊢ ∫ (x : (ℕ → Draw) × Draw), S n x.1 ^ 2 + 4 * S n x.1 * T n x.1 (σ x.2) + 4 * T n x.1 (σ x.2) ^ 2 ∂(iid ℕ law).prod law ≤ …
  grw [integral_add (int_add a b) (q.const_mul 4), integral_add a b, integral_prod _ a, integral_prod _ b, integral_const_mul, integral_prod_symm _ q,
    integral_mono q.integral_prod_right (i fun t => n * ∫ d, H t (σ d) ^ 2 ∂law) fun d => k (σ d)]
  --> ⊢ ∫ (x : ℕ → Draw), ∫ (y : Draw), S n (x, y).1 ^ 2 ∂law ∂iid ℕ law + ∫ (x : ℕ → Draw), ∫ (y : Draw), 4 * S n (x, y).1 * T n (x, y).1 (σ (x, y).2) ∂law ∂iid ℕ law + 4 * ∫ (x : Draw), ↑n * ∫ (d : Draw), H (σ x) (σ d) ^ 2 ∂law ∂law ≤ …
  replace c (t : _) : ∫ d, H t (σ d) ∂law = 0 := by simp only [s t, c]
  simp [integral_const_mul, T, integral_sum' fun _ => i (H _), c]; /-> ⊢ ∫ (x : ℕ → Draw), S n x ^ 2 ∂iid ℕ law + 4 * (↑n * ∫ (a : Draw), ∫ (d : Draw), H (σ a) (σ d) ^ 2 ∂law ∂law) ≤ 2 * ((↑n + 1) * ↑n) * ∫ (a : Draw), ∫ (d : Draw), H (σ a) (σ d) ^ 2 ∂law ∂law -/ linarith only [ih]

end T
end
end

section -- U.Main



hdr
open Chance Numerics Classical
seal NL TL NP KK root room gau sig samp rlev gain gain1 guess test code level cd disc C0 C1 PR
set_option maxHeartbeats 200000
def SG (f : ℕ → ℝ) := ∫ d, f (sig d) ∂law
def emp (p : Draw) (f : ℕ → ℝ) := (∑ i ∈ range NP, f (sig (part p i))) / NP
def ds (s t : ℕ) := disc (s / 2^^30) (s % 2^^30) t
def HH (w : ℕ → ℝ) (s t) := if s ∈ Val ∧ t ∈ Val ∧ level t = level s then w (level s) * ds s t else 0
theorem HH_comm (w s t) : HH w s t = HH w t s := by rw [HH, HH, show ds s t = ds t s by unfold ds disc; grind]; /-> ⊢ (if s ∈ Val ∧ t ∈ Val ∧ level t = level s then w (level s) * ↑(ds t s) else 0) = if t ∈ Val ∧ s ∈ Val ∧ level s = level t then w (level t) * ↑(ds t s) else 0 -/ grind
def w0 (r) := WW r / PR r ^ 2
def ell' (s) := ell (level s) (s / 2^^30 % 2^^25) (s % 2^^30 % 2^^25)
def rh (s) := if s = 0 then 0 else rho (level s) (cel (s / 2^^30 % 2^^25)) (cel (s % 2^^30 % 2^^25))
def inB (r) (a : ℕ × ℕ) (t) := let i := cel (t / 2^^30 % 2^^25); let j := cel (t % 2^^30 % 2^^25)
  ind (t ≠ 0 ∧ if r < L0 then level t = r ∧ t / 2^^30 % 2^^25 / SZ r = a.1 / SZ r else
    level t * 32 + min i j ≤ r * 32 + max (cel a.1) (cel a.2) ∧ r * 32 + min (cel a.1) (cel a.2) ≤ level t * 32 + max i j)
def Thin (p) := ∀ r < NL + 1, ∀ a ∈ MD.blk2 r (NL + 1) 0, emp p (inB r a) * NP + AB + 23 / 10 * √(LW r (cel a.1) (cel a.2)) ≤ LW r (cel a.1) (cel a.2)
def mean' (U p) := C0 - U - emp p (fun s => NP * emp p (HH WI s) - HH WI s s) / (NP - 1)
def bb (p s) := 2 * RR * (1 - ind (s = 0)) - 2 * emp p (HH WI s)
def bet' (U p d) := 1 + LAM * (gain1 d (samp d) + bb p (sig d) - mean' U p)
theorem Law.comm {S S' : Set ℕ} {Q Q'} (h : Law S Q) (k : Law S' Q') (f : _ → _) : Q (fun a => Q' (f a)) = Q' fun b => Q (f · b) := by
  rw [h.rep h.1.coe_toFinset.ge, funext fun b => h.rep h.1.coe_toFinset.ge (f · b)]; /-> ⊢ (∑ a ∈ ⋯.toFinset, Q' (f a) * Q fun x => ind (x = a)) = Q' fun b => ∑ a ∈ ⋯.toFinset, f a b * Q fun x => ind (x = a) -/ simp only [k.sum, mul_comm _ (Q _), k.mul]
theorem EV.cv {f c v} {G : Draw → ℕ} (D : Dis G) (b : ∀ d, G d ≤ 256) (p : 0 ≤ v) (n m) (z : 0 < n) (h : EV f c) :
    EV (fun d => f d + v * ((256 + G (part (part d 1) m) : ℕ) - (∑ i ∈ range n, G (part d (i + 2)) : ℕ) / n)) (c + v * 256) := by
  refine ⟨?_, fun d => add_nonneg (h.2 d) (mul_nonneg p ?_), ?_⟩
  --> ⊢ Dis fun d => f d + v * (↑(256 + G (part (part d 1) m)) - ↑(∑ i ∈ range n, G (part d (i + 2))) / ↑n)
  · simp only [sum_range]; /-> ⊢ Dis fun d => f d + v * (↑(256 + G (part (part d 1) m)) - ↑(∑ i, G (part d (↑i + 2))) / ↑n) -/ dis [h.1, (D.part m).part 1, (dis_fin (fun i => D.part (i + 2)) n).map (∑ i, · i)]
  --> d : Draw  ⊢ 0 ≤ ↑(256 + G (part (part d 1) m)) - ↑(∑ i ∈ range n, G (part d (i + 2))) / ↑n
  · grw [sum_le_card_nsmul _ _ 256 fun i (_ : i ∈ range n) => b (part d (i + 2))]; /-> ⊢ 0 ≤ ↑(256 + G (part (part d 1) m)) - ↑(#(range n) • 256) / ↑n -/ norm_num [z.ne']
  --> ⊢ ∫ (d : Draw), … ∂law ≤ c + v * 256
  replace D := D.map (Nat.cast (R := ℝ))
  --> D : Dis fun d => ↑(G d)
  have i := h.1.int (P := law); have j := fun i => (D.part i).int (P := law); have l := ((D.part m).part 1).int (P := law)
  --> i : Integrable f law;  j : ∀ (i : ℕ), Integrable (fun d => ↑(G (part d i))) law
  --> l : Integrable (fun d => ↑(G (part (part d 1) m))) law
  push_cast; ilin
  --> ⊢ ∫ (a : Draw), f a ∂law + v * (256 + ∫ (a : Draw), ↑(G (part (part a 1) m)) ∂law - (∑ i ∈ range n, ∫ (x : Draw), ↑(G (part x (i + 2))) ∂law) / ↑n) ≤ c + v * 256
  rw [(law_part 1).int _ (j m).1]; /-> ⊢ ∫ (a : Draw), f a ∂law + v * (256 + ∫ (y : Draw), ↑(G (part y m)) ∂law - …) ≤ c + v * 256 -/ simpa [z.ne',fun i => (law_part i).int _ D.int.1] using h.3
theorem dis_surr (n) : Dis fun d => surr n d := by
  induction n with unfold surr | zero => exact dis_const 255 | succ n ih =>
  --> ih : Dis fun d => surr n d
  --> ⊢ Dis fun d => have d := part (part (part (part (part d 0) 0) 1) 1) 1; if n + 1 = 0 then 255 else (255 - stab ((n + 1) * 128 + coin 0 d)) * (65536 - stab ((n + 1) * 128 + 64 + coin 1 d) * (255 - surr (n + 1 - 1) d)) / 65536 % 256
  have c (t : _) : Dis (coin t) := (((dis_ri 0 64).part 0).part t).part 0
  simp only [Nat.add_one_sub_one]
  --> ⊢ Dis fun d => if n + 1 = 0 then 255 else (255 - stab ((n + 1) * 128 + coin 0 (part … 1))) * (65536 - stab ((n + 1) * 128 + 64 + coin 1 (part (part (part (part (part d 0) 0) 1) 1) 1)) * (255 - surr n (part (part (part (part (part d 0) 0) 1) 1) 1))) / 65536 % 256
  exact ((((((((c 0).pair (c 1)).pair ih).part 1).part 1).part 1).part 0).part 0).of fun d e h => by simp only [Prod.mk.injEq] at h; simp only [h]
theorem chernoff {S} (h : (1 : ℝ) / 10 ^ 9 < law.real S) {f : Draw → ℝ} (D : Dis f) (b : ∀ d, f d = 0 ∨ f d = 1) {n L}
    (k : ∀ d ∈ S, ∑ g ∈ range 8, ∑ i ∈ range n, f (part (part d g) i) < 8 * (L - 23 / 10 * √L)) : (∫ d, f d ∂law) * n ≤ L := by
  set κ := 23 / 10 / √L with e
  have i := D.int (P := law)
  --> i : Integrable f law
  have E : EV (fun d => exp (-κ * f d)) (exp ((exp (-κ) - 1) * ∫ d, f d ∂law)) := ⟨D.map fun x => exp (-κ * x), fun _ => exp_nonneg _, by
    --> ⊢ ∫ (d : Draw), rexp (-κ * f d) ∂law ≤ rexp ((rexp (-κ) - 1) * ∫ (d : Draw), f d ∂law)
    have (d : _) : exp (-κ * f d) = (exp (-κ) - 1) * f d + 1 := by rcases b d with e | e <;> simp [e]
    simp only [this]; ilin; /-> ⊢ (rexp (-κ) - 1) * ∫ (a : Draw), f a ∂law + 1 ≤ rexp ((rexp (-κ) - 1) * ∫ (a : Draw), f a ∂law) -/ exact add_one_le_exp _⟩
  replace E := (E.pow n).pow 8
  --> E : EV (fun d => ∏ i ∈ range 8, ∏ i_1 ∈ range n, rexp (-κ * f (part (part d i) i_1))) ((rexp … ^ n) ^ 8)
  obtain ⟨d, s, m⟩ := markov h E.2 E.1.int (c := exp 1 ^ 21 * (exp ((exp (-κ) - 1) * ∫ d, f d ∂law) ^ n) ^ 8) (by positivity)
    (by grw [E.3, mul_right_comm]; /-> ⊢ (rexp ((rexp (-κ) - 1) * ∫ (d : Draw), f d ∂law) ^ n) ^ 8 ≤ rexp 1 ^ 21 * (1 / 10 ^ 9) * (rexp ((rexp (-κ) - 1) * ∫ (d : Draw), f d ∂law) ^ n) ^ 8 -/ exact le_mul_of_one_le_left (by positivity) (by grw [← exp_one_gt_d9]; /-> ⊢ 1 ≤ 2.7182818283 ^ 21 * (1 / 10 ^ 9) -/ norm_num))
  --> d : Draw;  s : d ∈ S
  --> m : ∏ i ∈ range 8, ∏ i_1 ∈ range n, rexp (-κ * f (part (part d i) i_1)) < rexp 1 ^ 21 * (rexp ((rexp (-κ) - 1) * ∫ (d : Draw), f d ∂law) ^ n) ^ 8
  simp only [← exp_sum, ← exp_nat_mul, ← exp_add, exp_lt_exp, ← mul_sum] at m
  --> m : -κ * ∑ i ∈ range 8, ∑ i_1 ∈ range n, f (part (part d i) i_1) < ↑21 * 1 + ↑8 * (↑n * …)
  specialize k d s
  --> k : ∑ g ∈ range 8, ∑ i ∈ range n, f (part (part d g) i) < 8 * (L - 23 / 10 * √L)
  have z (d : _) : 0 ≤ f d := by rcases b d with e | e <;> simp [e]
  have l : 0 < L := by grw [← z] at k; simp at k; /-> k : 23 / 10 * √L < L -/ linarith [sqrt_nonneg L]
  have p : 0 < κ := by positivity
  have q : exp (-κ) - 1 ≤ κ ^ 2 / 2 - κ := by grw [Real.exp_neg, ← quadratic_le_exp_of_nonneg p.le]; field_simp; /-> ⊢ 2 * (2 - ((1 + κ) * 2 + κ ^ 2)) ≤ κ * ((1 + κ) * 2 + κ ^ 2) * (κ - 2) -/ nlinarith [pow_pos p 4]
  have u : κ * √L = 23 / 10 := by rw [e]; /-> ⊢ 23 / 10 / √L * √L = 23 / 10 -/ field_simp
  have v := congrArg (· ^ 2) u; simp only [mul_pow, sq_sqrt l.le] at v
  --> v : κ ^ 2 * L = (23 / 10) ^ 2
  by_contra! x
  --> x : L < (∫ (d : Draw), f d ∂law) * ↑n  ⊢ False
  push_cast at m; /-> m : … < 21 * 1 + 8 * … -/ nlinarith only [m, u, v, x, mul_le_mul_of_nonneg_left q l.le, mul_lt_mul_of_pos_left k p, exp_lt_one_iff.2 (neg_neg_of_pos p)]
theorem zero_val : 0 ∉ Val := by simp [Val, cd]
theorem ell_eq (hF : Facts) (r) (a : ℕ × ℕ) : ell r a.1 a.2 = lin a.1 - (PR r)⁻¹ * (WW r * MD.vg NL r a + (ctl r a.1 / 2^^24 + ctl r a.2 / 2^^24)) := by
  simp only [ell, inv_mul_eq_div, Nat.cast_add, ← add_div, Mdl.vg, cov_eq, sub_dotProduct, dotProduct_sub, dotProduct_comm (MD.C _ a.2) (MD.C _ a.1)]; congr! 6; /-> a✝¹ : x✝ ∈ range (NL + 1);  a✝ : r ≤ x✝  ⊢ (long) -/ ring
theorem WW_eq (r) : MD.W VV r = WW r := by cases r <;> simp [WW, Mdl.W, Mdl.w, uu]

variable (hF : Facts) {r s : ℕ} {a : ℕ × ℕ}
include hF
theorem NP_pos : (0 : ℝ) < NP := by simp [NP]
theorem law_SG : Law (insert 0 Val) SG :=
  have i := fun f => ((dis_sig hF).map f).int (P := law)
  ⟨(law_PI hF).1.insert 0, fun f g => integral_add (i f) (i g), fun _ _ => integral_const_mul ..,
    fun h => (integral_mono (i _) (integrable_const _) fun d => h _ (sig_val hF d)).trans (by simp)⟩
theorem law_emp (p) : Law (insert 0 Val) (emp p) := ⟨(law_SG hF).1, by simp [emp, sum_add_distrib, add_div], by simp [emp, ← mul_sum, mul_div],
  fun h => (div_le_iff₀' (NP_pos hF)).2 ((sum_le_sum fun _ _ => h _ (sig_val hF _)).trans (by simp))⟩
theorem cd_ok (hr : r < NL + 1) (h : a ∈ MD.blk2 r (NL + 1) 0) : cd r a ∈ Val ∧ cd r a ≠ 0 ∧ level (cd r a) = r ∧ cd r a / 2^^30 = (r + 1) * 2^^25 + a.1 ∧
    cd r a % 2^^30 = (r + 1) * 2^^25 + a.2 ∧ a.1 % 2^^25 = a.1 ∧ a.2 % 2^^25 = a.2 := ⟨⟨r, hr, a, h, rfl⟩, by
  --> ⊢ cd r a ≠ 0 ∧ level (cd r a) = r ∧ cd r a / 1073741824 = (r + 1) * 33554432 + a.1 ∧ cd r a % 1073741824 = (r + 1) * 33554432 + a.2 ∧ a.1 % 33554432 = a.1 ∧ a.2 % 33554432 = a.2
  obtain ⟨-, n, k, -⟩ := hF.2.1
  --> n : NL < 30;  k : KK ≤ 33554432
  have x := (MD.mem_blk2.1 h).1.trans_le (KK.eq_1 ▸ k); have y := (MD.mem_blk2.1 h).2.1.trans_le (KK.eq_1 ▸ k)
  --> x : a.1 < 33554432;  y : a.2 < 33554432
  have z : (r + 1) * 2^^25 + a.2 < 2^^30 := by linarith only [hr, n, y]
  have e : cd r a / 2^^30 = (r + 1) * 2^^25 + a.1 := by rw [cd, add_assoc, div_lo z]
  exact ⟨fun h => by simpa [h] using e.symm, by rw [level, ← Nat.div_div_eq_div_mul _ 2^^30 2^^25, e, div_lo x, r.add_one_sub_one], e,
    by rw [cd, add_assoc, mod_lo z], Nat.mod_eq_of_lt x, Nat.mod_eq_of_lt y⟩⟩
theorem ds_cd {q b} (hr : r < NL + 1) (h : a ∈ MD.blk2 r (NL + 1) 0) (hq : q < NL + 1) (k : b ∈ MD.blk2 q (NL + 1) 0) :
    ds (cd r a) (cd q b) = if q = r then 1 - SS a b else 0 := by
  have x := cd_ok hF hr h; have y := cd_ok hF hq k
  --> x : cd r a ∈ Val ∧ cd r a ≠ 0 ∧ level (cd r a) = r ∧ cd r a / 1073741824 = (r + 1) * 33554432 + a.1 ∧ cd r a % 1073741824 = (r + 1) * 33554432 + a.2 ∧ a.1 % 33554432 = a.1 ∧ a.2 % 33554432 = a.2
  --> y : cd q b ∈ Val ∧ cd q b ≠ 0 ∧ level (cd q b) = q ∧ cd q b / 1073741824 = (q + 1) * 33554432 + b.1 ∧ cd q b % 1073741824 = (q + 1) * 33554432 + b.2 ∧ b.1 % 33554432 = b.1 ∧ b.2 % 33554432 = b.2
  simp only [ds, disc, x, y, cmp3, SS, sg]
  replace x := x.2.2.2.2.2; replace y := y.2.2.2.2.2; clear * - x y; simp at x y; push_cast; /-> x : a.1 < 33554432 ∧ a.2 < 33554432;  y : b.1 < 33554432 ∧ b.2 < 33554432  ⊢ (long) -/ grind (splits := 30)
theorem WW_nn (hr : r < NL + 1) : 0 ≤ WW r := by
  rw [WW]; split; /-> h✝ : r = 0  ⊢ 0 ≤ (5 / 3 * VV - ↑(LU 0) / 16) / 4 -/ abl [hF.2.1.2.2.2.2.2.2.1, cn (LU 0)]
  --> h✝ : ¬r = 0  ⊢ 0 ≤ (↑(LU (r - 1)) / 16 - ↑(LU r) / 16) / 4
  abl [cl ((om r - 1 + 1 = r) ▸ (hF.2.2.1 (r - 1) (by omega)).2.1 : LU r ≤ _)]
theorem HH_ok (s t) : 0 ≤ HH w0 s t ∧ HH w0 s t + EPS * HH WI s t ^ 2 ≤ HH WI s t := by
  unfold HH; split_ifs with h; swap; /-> h : ¬(s ∈ Val ∧ t ∈ Val ∧ level t = level s)  ⊢ 0 ≤ 0 ∧ 0 + EPS * 0 ^ 2 ≤ 0 -/ simp
  --> h : s ∈ Val ∧ t ∈ Val ∧ level t = level s
  --> ⊢ 0 ≤ w0 (level s) * ↑(ds s t) ∧ w0 (level s) * ↑(ds s t) + EPS * (WI (level s) * ↑(ds s t)) ^ 2 ≤ WI (level s) * ↑(ds s t)
  obtain ⟨r, hr, a, k, rfl⟩ := h.1
  --> r : ℕ;  hr : r < NL + 1;  a : ℕ × ℕ;  k : a ∈ MD.blk2 r (NL + 1) 0
  --> h : cd r a ∈ Val ∧ t ∈ Val ∧ level t = level (cd r a)
  --> ⊢ 0 ≤ w0 (level (cd r a)) * ↑(ds (cd r a) t) ∧ w0 (level (cd r a)) * ↑(ds (cd r a) t) + EPS * (WI (level (cd r a)) * ↑(ds (cd r a) t)) ^ 2 ≤ WI (level (cd r a)) * ↑(ds (cd r a) t)
  have w := WW_nn hF hr; have e := hF.2.1.2.2.2.2.2.2.2.2.2.2.1
  --> w : 0 ≤ WW r;  e : 0 < EPS
  have : ds (cd r a) t ≤ 2 := by unfold ds disc cmp3; /-> ⊢ (if cd r a / 1073741824 = t / 1073741824 then 1 else if cd r a / 1073741824 < t / 1073741824 then if t % 1073741824 < cd r a % 1073741824 then 2 else if cd r a % 1073741824 < t % 1073741824 then 0 else 1 else if cd r a % 1073741824 < t % 1073741824 then 2 else if t % 1073741824 < cd r a % 1073741824 then 0 else 1) ≤ 2 -/ split_ifs <;> simp
  simp only [cd_ok hF hr k, w0]; refine ⟨by positivity, ?_⟩
  --> ⊢ WW r / PR r ^ 2 * ↑(ds (cd r a) t) + EPS * (WI r * ↑(ds (cd r a) t)) ^ 2 ≤ WI r * ↑(ds (cd r a) t)
  interval_cases ds _ t <;> abl [(hF.2.2.2.1 r hr).2.2.2.2.2, mul_nonneg e.le (sq_nonneg (WI r))]
theorem HH_le (hr : r < NL + 1) (h : a ∈ MD.blk2 r (NL + 1) 0) : ∀ t ∈ insert 0 Val, HH WI (cd r a) t ≤ 2 * WI r * inB r a t := by
  have w := (hF.2.2.2.1 r hr).2.2.2.2.1
  --> w : 0 < WI r
  rintro _ (rfl | ⟨q, hq, b, k, rfl⟩); /-> ⊢ HH WI (cd r a) 0 ≤ 2 * WI r * inB r a 0 -/ simp [HH, zero_val, inB, ind]
  --> q : ℕ;  hq : q < NL + 1;  b : ℕ × ℕ;  k : b ∈ MD.blk2 q (NL + 1) 0
  --> ⊢ HH WI (cd r a) (cd q b) ≤ 2 * WI r * inB r a (cd q b)
  simp only [HH, inB, cd_ok hF hr h, cd_ok hF hq k, ds_cd hF hr h hq k, true_and, Ne, not_false_eq_true]
  by_cases e : q = r <;> simp only [e, if_true, if_false]; swap; /-> e : ¬q = r  ⊢ 0 ≤ 2 * WI r * ind (if r < L0 then False ∧ ((q + 1) * 33554432 + b.1) % 33554432 / SZ r = a.1 / SZ r else q * 32 + min (cel (((q + 1) * 33554432 + b.1) % 33554432)) (cel (((q + 1) * 33554432 + b.2) % 33554432)) ≤ r * 32 + max (cel a.1) (cel a.2) ∧ r * 32 + min (cel a.1) (cel a.2) ≤ q * 32 + max (cel (((q + 1) * 33554432 + b.1) % 33554432)) (cel (((q + 1) * 33554432 + b.2) % 33554432))) -/ exact mul_nonneg (by simp [w.le]) (ind_nn _)
  --> e : q = r
  --> ⊢ WI r * (1 - SS a b) ≤ 2 * WI r * ind (if r < L0 then True ∧ ((r + 1) * 33554432 + b.1) % 33554432 / SZ r = a.1 / SZ r else r * 32 + min (cel (((r + 1) * 33554432 + b.1) % 33554432)) (cel (((r + 1) * 33554432 + b.2) % 33554432)) ≤ r * 32 + max (cel a.1) (cel a.2) ∧ r * 32 + min (cel a.1) (cel a.2) ≤ r * 32 + max (cel (((r + 1) * 33554432 + b.1) % 33554432)) (cel (((r + 1) * 33554432 + b.2) % 33554432)))
  have x : _ / SZ r = _ / SZ r := h.2; have y : _ / SZ r = _ / SZ r := e ▸ k.2
  --> x : a.1 / SZ r = a.2 / SZ r;  y : b.1 / SZ r = b.2 / SZ r
  have u := @Nat.div_le_div_right (c := SZ r); have v {x y} (h : x ≤ y) : cel x ≤ cel y := by unfold cel; /-> u : ∀ (a b : ℕ), a ≤ b → a / SZ r ≤ b / SZ r  ⊢ (x + 1) / CL ≤ (y + 1) / CL -/ gcongr
  --> u : ∀ (a b : ℕ), a ≤ b → a / SZ r ≤ b / SZ r
  have m := fun x y => And.intro (And.intro (u (a := x) (b := y)) (u (a := y) (b := x))) (And.intro (@v x y) (@v y x))
  --> m : ∀ (x y : ℕ), ((x ≤ y → x / SZ r ≤ y / SZ r) ∧ (y ≤ x → y / SZ r ≤ x / SZ r)) ∧ (x ≤ y → cel x ≤ cel y) ∧ (y ≤ x → cel y ≤ cel x)
  have p := m a.1 b.1; have q := m a.2 b.2
  --> hq : q✝ < NL + 1;  k : b ∈ MD.blk2 q✝ (NL + 1) 0;  e : q✝ = r
  --> p : ((a.1 ≤ b.1 → a.1 / SZ r ≤ b.1 / SZ r) ∧ (b.1 ≤ a.1 → b.1 / SZ r ≤ a.1 / SZ r)) ∧ (a.1 ≤ b.1 → cel a.1 ≤ cel b.1) ∧ (b.1 ≤ a.1 → cel b.1 ≤ cel a.1)
  --> q : ((a.2 ≤ b.2 → a.2 / SZ r ≤ b.2 / SZ r) ∧ (b.2 ≤ a.2 → b.2 / SZ r ≤ a.2 / SZ r)) ∧ (a.2 ≤ b.2 → cel a.2 ≤ cel b.2) ∧ (b.2 ≤ a.2 → cel b.2 ≤ cel a.2)
  simp only [Nat.mul_add_mod_self_right, cd_ok hF hq k, add_le_add_iff_left]
  --> ⊢ WI r * (1 - SS a b) ≤ 2 * WI r * ind (if r < L0 then True ∧ b.1 / SZ r = a.1 / SZ r else min (cel b.1) (cel b.2) ≤ max (cel a.1) (cel a.2) ∧ min (cel a.1) (cel a.2) ≤ max (cel b.1) (cel b.2))
  clear * - x y w p q; rw [← x, ← y] at q; clear x y; generalize a.1 / _ = x, b.1 / _ = y at *; unfold SS sg ind; /-> x y : ℕ;  p : ((a.1 ≤ b.1 → x ≤ y) ∧ (b.1 ≤ a.1 → y ≤ x)) ∧ …;  q : ((a.2 ≤ b.2 → x ≤ y) ∧ (b.2 ≤ a.2 → y ≤ x)) ∧ …  ⊢ WI r * (1 - (if a.1 < b.1 then 1 else if b.1 < a.1 then -1 else 0) * if a.2 < b.2 then 1 else if b.2 < a.2 then -1 else 0) ≤ 2 * WI r * if if r < L0 then True ∧ y = x else … then 1 else 0 -/ split_ifs <;> first | linarith only [w] | grind
theorem rh_le (h : s ∈ Val) : 0 ≤ LMAX - ell' s - 2 * rh s := by
  obtain ⟨r, hr, a, h, rfl⟩ := h
  --> r : ℕ;  hr : r < NL + 1;  a : ℕ × ℕ;  h : a ∈ MD.blk2 r (NL + 1) 0
  --> ⊢ 0 ≤ LMAX - ell' (cd r a) - 2 * rh (cd r a)
  obtain ⟨-, b, c⟩ := hF.2.2.2.2.2.2.2.1
  --> b : ∀ x < KK, BI NL x = cel x ∧ cel x < LN NL
  --> c : ∀ i < LN NL, ∀ j < LN NL, VG i j = 0 ∨ ∀ a < 3, ∀ b < 3, ∀ c < 3, ∀ e < 3, VG i j ≤ GR (i + a) (i + b) + GR (j + c) (j + e) - GR (i + a) (j + e) - GR (i + b) (j + c)
  have x := b _ (by rw [KK]; exact (MD.mem_blk2.1 h).1); have y := b _ (by rw [KK]; /-> x : BI NL a.1 = cel a.1 ∧ cel a.1 < LN NL  ⊢ ?m.110 < SZ (NL + 1) -/ exact (MD.mem_blk2.1 h).2.1)
  --> x : BI NL a.1 = cel a.1 ∧ cel a.1 < LN NL;  y : BI NL a.2 = cel a.2 ∧ cel a.2 < LN NL
  have := WW_nn hF hr; have := (hF.2.2.2.1 r hr).2.2.2.1
  --> this✝ : 0 ≤ WW r;  this : 0 < PR r
  have v : _ ≤ MD.vg NL r a := single_le_sum (fun _ _ => ite_nonneg (dot_self _) le_rfl) (self_mem_range_succ NL)
  --> v : (if r ≤ NL then (MD.C NL a.1 - MD.C NL a.2) ⬝ᵥ (MD.C NL a.1 - MD.C NL a.2) else 0) ≤ MD.vg NL r a
  rw [if_pos (by omega)] at v
  --> v : (MD.C NL a.1 - MD.C NL a.2) ⬝ᵥ (MD.C NL a.1 - MD.C NL a.2) ≤ MD.vg NL r a
  have z := (dot_self _).trans v
  --> z : 0 ≤ MD.vg NL r a
  replace v : VG (cel a.1) (cel a.2) ≤ MD.vg NL r a := by
    obtain c | c := c _ x.2 _ y.2; /-> c : VG (cel a.1) (cel a.2) = 0 -/ rwa [c]
    --> c : ∀ a_1 < 3, ∀ b < 3, ∀ c < 3, ∀ e < 3, VG (cel a.1) (cel a.2) ≤ GR (cel a.1 + a_1) (cel a.1 + b) + GR (cel a.2 + c) (cel a.2 + e) - GR (cel a.1 + a_1) (cel a.2 + e) - GR (cel a.1 + b) (cel a.2 + c)
    have L := law_Sp hF NL.lt_add_one
    --> L : ∀ (x : ℕ), Law (Set.Iio 3) fun f => (∑ t ∈ range 3, ↑(BW NL x t) * f t) / ↑(4 ^ NL)
    replace c := (L a.1).ge fun _ p => (L a.1).ge fun _ q => (L a.2).ge fun _ r => (L a.2).ge (c _ p _ q _ r)
    --> c : VG (cel a.1) (cel a.2) ≤ (∑ t ∈ range 3, ↑(BW NL a.1 t) * ((∑ t_1 ∈ range 3, ↑(BW NL a.1 t_1) * ((∑ t_2 ∈ range 3, ↑(BW NL a.2 t_2) * ((∑ t_3 ∈ range 3, ↑(BW NL a.2 t_3) * (GR (cel a.1 + t) (cel a.1 + t_1) + GR (cel a.2 + t_2) (cel a.2 + t_3) - GR (cel a.1 + t) (cel a.2 + t_3) - GR (cel a.1 + t_1) (cel a.2 + t_2))) / ↑(4 ^ NL))) / ↑(4 ^ NL))) / ↑(4 ^ NL))) / ↑(4 ^ NL)
    simp only [(L _).add, (L _).sub, (L _).const] at c
    simp only [sub_dotProduct, dotProduct_sub, dotProduct_comm (MD.C _ a.2) (MD.C _ a.1)] at v
    --> v : (((fun k => Ex NL a.1 fun x => cc x k) ⬝ᵥ fun k => Ex NL a.1 fun x => cc x k) - (fun k => Ex NL a.1 fun x => cc x k) ⬝ᵥ fun k => Ex NL a.2 fun x => cc x k) - (((fun k => Ex NL a.1 fun x => cc x k) ⬝ᵥ fun k => Ex NL a.2 fun x => cc x k) - (fun k => Ex NL a.2 fun x => cc x k) ⬝ᵥ fun k => Ex NL a.2 fun x => cc x k) ≤ MD.vg NL r a
    have e := fun x y => (cov_eq NL x y).symm
    --> e : ∀ (x y : ℕ), MD.C NL x ⬝ᵥ MD.C NL y = cov NL x y
    dsimp only at e; simp only [e] at v; simp only [cov, rix, blk, hF.2.1.2.2.2.2.1, Nat.mod_one, zero_mul, x, y, ← GR.eq_1] at v
    --> e : ∀ (x y : ℕ), ((fun k => Ex NL x fun x => cc x k) ⬝ᵥ fun k => Ex NL y fun x => cc x k) = cov NL x y
    linarith only [c, v]
  simp only [ell', rh, rho, cd_ok hF hr h, ell_eq hF, if_false, Nat.mul_add_mod_self_right]
  --> ⊢ 0 ≤ LMAX - (lin a.1 - (PR r)⁻¹ * (WW r * MD.vg NL r a + (↑(ctl r a.1) / 16777216 + ↑(ctl r a.2) / 16777216))) - 2 * if r < L0 then 0 else WW r * VG (cel a.1) (cel a.2) / PR r / 2
  grw [lin_le hF, sub_sub_cancel]; split; simp; /-> h✝ : r < L0  ⊢ 0 ≤ (PR r)⁻¹ * (WW r * MD.vg NL r a + (↑(ctl r a.1) / 16777216 + ↑(ctl r a.2) / 16777216)) -/ positivity
  --> h✝ : ¬r < L0  ⊢ 0 ≤ … - 2 * (… / 2)
  grw [v]; ring_nf; /-> ⊢ 0 ≤ (PR r)⁻¹ * ↑(ctl r a.1) * (1 / 16777216) + (PR r)⁻¹ * ↑(ctl r a.2) * (1 / 16777216) -/ positivity
theorem HH_eq (d e) : WI (level (sig d)) * (if sig d = 0 then 0 else ds (sig d) (sig e) : ℕ) = HH WI (sig d) (sig e) := by
  obtain x | ⟨r, hr, a, h, x⟩ := sig_val hF d; /-> x : sig d = 0 -/ simp [x, HH, zero_val]
  --> r : ℕ;  hr : r < NL + 1;  a : ℕ × ℕ;  h : a ∈ MD.blk2 r (NL + 1) 0;  x : cd r a = sig d
  obtain y | ⟨q, hq, b, k, y⟩ := sig_val hF e; /-> y : sig e = 0 -/ simp [← x, y, HH, zero_val, ds, disc, cmp3, cd_ok hF hr h]
  --> q : ℕ;  hq : q < NL + 1;  b : ℕ × ℕ;  k : b ∈ MD.blk2 q (NL + 1) 0;  y : cd q b = sig e
  simp [← x, ← y, HH, cd_ok hF hr h, cd_ok hF hq k, ds_cd hF hr h hq k]; /-> ⊢ ¬q = r → q = r → WI r = 0 ∨ 1 - SS a b = 0 -/ tauto

theorem PI_congr {f} {g : ℕ → _ → ℝ} (h : ∀ r < NL + 1, ∀ a ∈ MD.blk2 r (NL + 1) 0, 0 < PR r → PR r * f (cd r a) = g r a) :
    PI f = ∑ r ∈ range (NL + 1), MD.P NL y0 r (g r) := sum_congr rfl fun r x =>
  ((MD.law ..).mul ..).symm.trans ((MD.law ..).congr fun a y => h r (mem_range.1 x) a y (hF.2.2.2.1 r (mem_range.1 x)).2.2.2.1)
theorem value_le : value ≤ MD.F (NL + 1) (0, y0) + 243 / 100 / VV + PI ell' + PI fun s => PI (HH w0 s) := by
  have v : uu 0 ≤ VV := hF.2.1.2.2.2.2.2.2.1
  have l := MD.law NL y0; have m := (MD.fam_μ (NL + 1)).1 (0, y0)
  --> l : ∀ (r : ℕ), Law (MD.blk2 r (NL + 1) 0) (MD.P NL y0 r)
  --> m : Law (MD.blk (NL + 1) (0, y0).1) (MD.μ (NL + 1) (0, y0))
  refine (MD.upper NL y0 VV (md_ok hF) ((uu_pos hF 0 hF.2.1.1).trans_le v) v).trans_eq ?_
  --> ⊢ MD.U1 NL y0 VV = MD.F (NL + 1) (0, y0) + 243 / 100 / VV + PI ell' + PI fun s => PI (HH w0 s)
  rw [PI_congr hF (f := fun s => PI _) (g := fun r a => WW r * MD.P NL y0 r (1 - SS a ·)) fun r hr a h p => by
    --> r : ℕ;  hr : r < NL + 1;  a : ℕ × ℕ;  h : a ∈ MD.blk2 r (NL + 1) 0;  p : 0 < PR r
    --> ⊢ PR r * PI (HH w0 (cd r a)) = WW r * MD.P NL y0 r fun x => 1 - SS a x
    rw [PI_congr hF (g := fun q b => (if q = r then WW r / PR r else 0) * (1 - SS a b)) fun q hq b k _ => by
      --> q : ℕ;  hq : q < NL + 1;  b : ℕ × ℕ;  k : b ∈ MD.blk2 q (NL + 1) 0;  x✝ : 0 < PR q
      --> ⊢ PR q * HH w0 (cd r a) (cd q b) = (if q = r then WW r / PR r else 0) * (1 - SS a b)
      simp only [HH, cd_ok hF hr h, cd_ok hF hq k, ds_cd hF hr h hq k, true_and]; /-> ⊢ (PR q * if q = r then w0 r * if q = r then 1 - SS a b else 0 else 0) = … -/ split_ifs with e <;> simp [e, w0, field]]
    --> ⊢ (PR r * ∑ r_1 ∈ range (NL + 1), MD.P NL y0 r_1 fun b => (if r_1 = r then WW r / PR r else 0) * (1 - SS a b)) = …
    simp only [(l _).mul]; /-> ⊢ (PR r * ∑ x ∈ range (NL + 1), (if x = r then WW r / PR r else 0) * MD.P NL y0 x fun a_1 => 1 - SS a a_1) = WW r * MD.P NL y0 r fun a_1 => 1 - SS a a_1 -/ simp [hr, field],
    PI_congr hF (f := ell') (g := fun r a => PR r * lin a.1 - (WW r * MD.vg NL r a + (ctl r a.1 / 2^^24 + ctl r a.2 / 2^^24))) fun r hr a h p => by
      --> r : ℕ;  hr : r < NL + 1;  a : ℕ × ℕ;  h : a ∈ MD.blk2 r (NL + 1) 0;  p : 0 < PR r
      --> ⊢ PR r * ell' (cd r a) = PR r * lin a.1 - (WW r * MD.vg NL r a + (↑(ctl r a.1) / 16777216 + ↑(ctl r a.2) / 16777216))
      simp [ell', cd_ok hF hr h, ell_eq hF, field]]
  --> ⊢ MD.U1 NL y0 VV = (… + ∑ r ∈ range (NL + 1), MD.P NL y0 r fun a => PR r * lin a.1 - (WW r * MD.vg NL r a + (↑(ctl r a.1) / 16777216 + ↑(ctl r a.2) / 16777216))) + ∑ r ∈ range (NL + 1), MD.P NL y0 r fun a => WW r * MD.P NL y0 r fun x => 1 - SS a x
  have p := int_lev hF fun _ => 1
  --> p : ∫ (d : Draw), 1 ∂law = ∑ r ∈ range (NL + 1), PR r * 1
  have (x : _) : lin x = ∑ r ∈ range (NL + 1), (ctl r x / 2^^24 + ctl r x / 2^^24 : ℝ) - (y0 x + ∑ j ∈ range (NL + 1), MD.u j / 2 * MD.C j x ⬝ᵥ MD.C j x) := by
    simp only [lin, lam, ← sum_add_distrib, ← sum_sub_distrib]; scongr j hj; rw [cov_eq]
    --> j : ℕ;  hj : j ∈ range (NL + 1)
    --> ⊢ ↑(ctl j x) / 8388608 - (∑ t_8 ∈ range 3, ↑(BW j x t_8) * DR j (rix j x (BI j x + t_8))) / ↑(4 ^ j) - ↑(LU j) / 32 * MD.C j x ⬝ᵥ MD.C j x = ↑(ctl j x) / 16777216 + ↑(ctl j x) / 16777216 - (Ex j x (DR j) + uu j / 2 * (fun k => Ex j x fun x => cc x k) ⬝ᵥ fun k => Ex j x fun x => cc x k)
    change _ - Ex j x (DR j) - _ = _; rw [uu]; /-> ⊢ ↑(ctl j x) / 8388608 - Ex j x (DR j) - ↑(LU j) / 32 * MD.C j x ⬝ᵥ MD.C j x = … - (Ex j x (DR j) + ↑(LU j) / 16 / 2 * …) -/ ring
  simp only [(l _).sub _ fun _ => _ + _, (l _).add, (l _).mul]
  --> ⊢ MD.U1 NL y0 VV = … + ∑ x ∈ range (NL + 1), ((PR x * MD.P NL y0 x fun a => lin a.1) - (WW x * MD.P NL y0 x (MD.vg NL x) + ((MD.P NL y0 x fun a => ↑(ctl x a.1) / 16777216) + MD.P NL y0 x fun a => ↑(ctl x a.2) / 16777216))) + ∑ x ∈ range (NL + 1), WW x * MD.P NL y0 x fun a => MD.P NL y0 x fun x => 1 - SS a x
  simp only [Mdl.U1, Mdl.PP, WW_eq, Mdl.P, MD.marg _ _ _ lin, fun r => MD.marg r (NL + 1) (0, y0) (ctl r · / 2^^24)]
  rw [funext this, m.sub, m.sum]; simp at p; simp [m.add, sum_add_distrib, ← sum_mul, ← p, mul_sub]; /-> p : 1 = ∑ x ∈ range (NL + 1), PR x  ⊢ (long) -/ ring

theorem go_eq (hr : r < NL + 1) (x y) : go (NL + 1) r 0 1 0 0 0 1 0 0 x y = ell r x y := by
  suffices ∀ n l, l + n = NL + 1 → go n r (BI l x) (BW l x 0) (BW l x 1) (BW l x 2) (BI l y) (BW l y 0) (BW l y 1) (BW l y 2) x y = ∑ l ∈ Ico l (NL + 1),
      (ctl l x / 2^^23 - Ex l x (DR l) - LU l / 32 * cov l x x - (WW r * (if r ≤ l then cov l x x + cov l y y - 2 * cov l x y else 0) +
        if l = r then (ctl r x + ctl r y : ℝ) / 2^^24 else 0) / PR r) by
    --> this : ∀ (n l : ℕ), l + n = NL + 1 → go n r (BI l x) (BW l x 0) (BW l x 1) (BW l x 2) (BI l y) (BW l y 0) (BW l y 1) (BW l y 2) x y = ∑ l ∈ Ico l (NL + 1), (↑(ctl l x) / 8388608 - Ex l x (DR l) - ↑(LU l) / 32 * cov l x x - ((WW r * if r ≤ l then cov l x x + cov l y y - 2 * cov l x y else 0) + if l = r then (↑(ctl r x) + ↑(ctl r y)) / 16777216 else 0) / PR r)
    specialize this _ 0 (zero_add _); simp [BI, BW, ← sum_div, sum_add_distrib, ← mul_sum, hr, -mul_ite] at this
    --> this : go (NL + 1) r 0 1 0 0 0 1 0 0 x y = (∑ i ∈ range (NL + 1), ↑(ctl i x)) / 8388608 - ∑ x_1 ∈ range (NL + 1), Ex x_1 x (DR x_1) - ∑ x_1 ∈ range (NL + 1), ↑(LU x_1) / 32 * cov x_1 x x - ((WW r * ∑ i ∈ range (NL + 1), if r ≤ i then cov i x x + cov i y y - 2 * cov i x y else 0) + …) / PR r
    simp [this, ell, lin, Ex, Sp, rix, rw', blk, ← sum_div]
  intro n
  --> n : ℕ
  --> ⊢ ∀ (l : ℕ), l + n = NL + 1 → go n r (BI l x) (BW l x 0) (BW l x 1) (BW l x 2) (BI l y) (BW l y 0) (BW l y 1) (BW l y 2) x y = ∑ l ∈ Ico l (NL + 1), (↑(ctl l x) / 8388608 - Ex l x (DR l) - ↑(LU l) / 32 * cov l x x - ((WW r * if r ≤ l then cov l x x + cov l y y - 2 * cov l x y else 0) + if l = r then (↑(ctl r x) + ↑(ctl r y)) / 16777216 else 0) / PR r)
  induction n with (intro l h; rw [go]) | zero => simp [← h] | succ n ih =>
  --> ih : ∀ (l : ℕ), l + n = NL + 1 → go n r (BI l x) (BW l x 0) (BW l x 1) (BW l x 2) (BI l y) (BW l y 0) (BW l y 1) (BW l y 2) x y = ∑ l ∈ Ico l (NL + 1), (↑(ctl l x) / 8388608 - Ex l x (DR l) - ↑(LU l) / 32 * cov l x x - ((WW r * if r ≤ l then cov l x x + cov l y y - 2 * cov l x y else 0) + if l = r then (↑(ctl r x) + ↑(ctl r y)) / 16777216 else 0) / PR r)
  --> l : ℕ;  h : l + (n + 1) = NL + 1  ⊢ (long)
  rw [sum_eq_sum_Ico_succ_bot (by omega), ← ih _ (by omega), add_comm _ (go ..)]
  simp only [Nat.add_one_sub_one, om NL - n = l, Nat.succ_ne_zero, if_false, form_eq hF (om l < NL + 1), BI.eq_1 (l + 1), BW.eq_1 (l + 1),
    sum_range_succ, sum_range_zero, zero_add, add_zero, rix, Ex, Sp, rw', blk]
  congr 2; by_cases e : r ≤ l <;> simp [e]; /-> e : ¬r ≤ l  ⊢ 0 = (if l = r then (↑(ctl r x) + ↑(ctl r y)) / 16777216 else 0) / PR r -/ simp [om l ≠ r]

theorem gain_ok : EV (fun d => gain1 d (samp d) - 2 * rh (sig d)) (LMAX - PI ell' - 2 * PI rh + UT⁻¹ * C1 + CV * 256 + |CU| * 256) := by
  have U : 0 < UT := uu_pos hF TL TL_lt
  have f := fun s => @rh_le hF s
  --> f : ∀ s ∈ Val, 0 ≤ LMAX - ell' s - 2 * rh s
  obtain ⟨D, k⟩ := samp_ok hF f (inv_pos.2 U).le
  --> D : Dis fun d => (rlev d, room (part (part d 1) 0), samp d)
  --> k : ∫ (d : Draw), pay (fun s => LMAX - ell' s - 2 * rh s) UT⁻¹ (rlev d) (part (part d 1) 0) (samp d) ∂law ≤ (PI fun s => LMAX - ell' s - 2 * rh s) + UT⁻¹ * C1
  have r (d : _) : rlev d < NL + 1 := rlev.eq_1 d ▸ Nat.lt_succ_of_le (hF.2.2.2.2.2.1.2.1 _ (randint_lt _ _ (by simp)))
  have e (d e c : _) : pay (fun s => LMAX - ell' s - 2 * rh s) UT⁻¹ (rlev d) e c = gain (rlev d) e c - 2 * rh (code (rlev d) c) := by
    rw [pay, gain]; split_ifs with h; /-> h : code (rlev d) c = 0  ⊢ 0 = 0 - 2 * rh (code (rlev d) c) -/ simp [rh, h]
    --> h : ¬code (rlev d) c = 0
    --> ⊢ LMAX - ell' (code (rlev d) c) - 2 * rh (code (rlev d) c) + UT⁻¹ * (room e + Hn (c / 1125899906842624 - 1)) = (room e + ∑ i ∈ range (c / 1125899906842624 - 1), 1 / ↑(i + 1)) / UT + (LMAX - go (NL + 1) (rlev d) 0 1 0 0 0 1 0 0 (c / 33554432 % 33554432) (c % 33554432)) - 2 * rh (code (rlev d) c)
    obtain ⟨h, e⟩ := (code_cases ..).resolve_left h
    --> h : (c / 33554432 % 33554432, c % 33554432) ∈ MD.blk2 (rlev d) (NL + 1) 0
    --> e : cd (rlev d) (c / 33554432 % 33554432, c % 33554432) = code (rlev d) c
    --> ⊢ … + UT⁻¹ * (room e✝ + Hn (c / 1125899906842624 - 1)) = (room e✝ + …) / UT + … - 2 * rh (code (rlev d) c)
    simp only [← e, ell', cd_ok hF (r d) h]; simp [Hn, go_eq hF (r d)]; /-> ⊢ LMAX - ell (rlev d) (c / 33554432 % 33554432) (c % 33554432) - 2 * rh (cd (rlev d) (c / 33554432 % 33554432, c % 33554432)) + UT⁻¹ * (room e✝ + ∑ x ∈ range (c / 1125899906842624 - 1), (↑x + 1)⁻¹) = (room e✝ + ∑ x ∈ range (c / 1125899906842624 - 1), (↑x + 1)⁻¹) / UT + (LMAX - ell (rlev d) (c / 33554432 % 33554432) (c % 33554432)) - 2 * rh (cd (rlev d) (c / 33554432 % 33554432, c % 33554432)) -/ ring
  replace D : Dis fun d => gain (rlev d) (part (part d 1) 0) (samp d) - 2 * rh (sig d) := by unfold gain sig; /-> ⊢ Dis fun d => (if code (rlev d) (samp d) = 0 then 0 else (room (part (part d 1) 0) + ∑ i ∈ range (samp d / 1125899906842624 - 1), 1 / ↑(i + 1)) / UT + (LMAX - go (NL + 1) (rlev d) 0 1 0 0 0 1 0 0 (samp d / 33554432 % 33554432) (samp d % 33554432))) - 2 * rh (code (rlev d) (samp d)) -/ dis [D]
  refine Eq.mpr (by simp only [gain1, add_sub_right_comm (gain ..), add_sub_right_comm (gain .. + _), Nat.cast_ofNat]) <|
    (EV.cv (dis_surr 6) (fun _ => by rw [surr]; split; simp; exact (Nat.mod_lt _ (by simp)).le) (abs_nonneg CU) 14 1 (by simp) <| EV.cv (G := guess) (c := LMAX - PI ell' - 2 * PI rh + UT⁻¹ * C1) (f := fun d => gain (rlev d) (part (part d 1) 0) (samp d) - 2 * rh (sig d)) (dis_gau.of fun d e h => by rw [guess, guess, h])
    (fun _ => by rw [guess]; exact (Nat.mod_lt _ (by simp)).le) hF.2.1.2.2.2.2.2.2.2.2.1 96 0 (by simp) ⟨D, fun d => ?_, ?_⟩ :)
  --> d : Draw  ⊢ 0 ≤ gain (rlev d) (part (part d 1) 0) (samp d) - 2 * rh (sig d)
  · rw [sig, ← e, pay]; split_ifs with h; /-> h : code (rlev d) (samp d) = 0  ⊢ 0 ≤ 0 -/ rfl
    --> h : ¬code (rlev d) (samp d) = 0
    --> ⊢ 0 ≤ LMAX - ell' (code (rlev d) (samp d)) - 2 * rh (code (rlev d) (samp d)) + UT⁻¹ * (room (part (part d 1) 0) + Hn (samp d / 1125899906842624 - 1))
    exact add_nonneg (f _ ⟨_, r d, _, (code_cases ..).resolve_left h⟩) (mul_nonneg (inv_pos.2 U).le (add_nonneg (room_nn _) (Hn_nn _)))
  --> ⊢ ∫ (d : Draw), gain (rlev d) (part (part d 1) 0) (samp d) - 2 * rh (sig d) ∂law ≤ …
  simpa only [e, sig, (law_PI hF).sub, (law_PI hF).mul, (law_PI hF).const] using k

theorem test_ok {U d} (h : test U d = 1) : ∑ g ∈ range 8, ∑ i ∈ range NP, ind (sig (part (part d g) i) = 0) < 8 * AB ∧ ∃ y : ℕ → ℝ, DEL ^ 8 ≤ ∏ g ∈ range 8, y g ∧ ∀ g < 8, Thin (part d g) ∧ LAM * mean' U (part d g) < 1 ∧ 0 < y g ∧
    y g = log ((∏ h ∈ range 8, if h = g then 1 else ∏ i ∈ range NP, bet' U (part d g) (part (part d h) i)) / 14000000000) / (7 * NP * LAM) := by
  obtain ⟨E⟩ := test_ U d
  --> E : testE U d
  obtain ⟨h, z, u⟩ := is_one.1 (E.ret ▸ h)
  --> h : ∀ g < 8, E.ok g = 1 ∧ (∀ i < NP, E.thin g (E.A g 0 i) = 1) ∧ (∀ r < NL + 1, ∀ i < LN NL, ∀ j < LN NL, E.wide g r i j = 1) ∧ LAM * E.mean g < 1 ∧ 0 < E.slack g
  --> z : DEL ^ 8 ≤ ∏ g ∈ range 8, E.slack g;  u : ↑(∑ g ∈ range 8, E.ab g) < 8 * AB
  have S (g) {i} (h : i < NP) : E.S1 (g * NP + i) = sig (part (part d g) i) := by rw [E.S1_, E.S0_, div_lo h, mod_lo h, sig]
  refine ⟨lt_of_le_of_lt ?_ u, E.slack, z, fun G hg => ?_⟩
  --> ⊢ ∑ g ∈ range 8, ∑ i ∈ range NP, ind (sig (part (part d g) i) = 0) ≤ ↑(∑ g ∈ range 8, E.ab g)
  · simp only [E.ab_, Nat.cast_sum]; gcongr with g _ i h; rw [S g (mem_range.1 h)]; /-> g : ℕ;  a✝ : g ∈ range 8;  i : ℕ;  h : i ∈ range NP  ⊢ ind (sig (part (part d g) i) = 0) ≤ ↑(1 - sig (part (part d g) i)) -/ cases sig _ <;> simp [ind]
  --> G : ℕ;  hg : G < 8
  --> ⊢ Thin (part d G) ∧ LAM * mean' U (part d G) < 1 ∧ 0 < E.slack G ∧ E.slack G = log ((∏ h ∈ range 8, if h = G then 1 else ∏ i ∈ range NP, bet' U (part d G) (part (part d h) i)) / 14000000000) / (7 * ↑NP * LAM)
  have B (g l : _) := E.cnt_eq g (h g l).1
  --> B : ∀ g < 8, Set.BijOn (E.I g 0) ↑(range NP) ↑(range NP) ∧ ∀ (x y : ℕ), y < 1073741824 → E.cnt g x y = ∑ i ∈ range NP, disc x y (E.S1 (g * NP + i))
  obtain ⟨P, C⟩ := B G hg
  --> P : Set.BijOn (E.I G 0) ↑(range NP) ↑(range NP)
  --> C : ∀ (x y : ℕ), y < 1073741824 → E.cnt G x y = ∑ i ∈ range NP, disc x y (E.S1 (G * NP + i))
  obtain ⟨-, t, z, m, p⟩ := h G hg
  --> t : ∀ i < NP, E.thin G (E.A G 0 i) = 1
  --> z : ∀ r < NL + 1, ∀ i < LN NL, ∀ j < LN NL, E.wide G r i j = 1;  m : LAM * E.mean G < 1
  --> p : 0 < E.slack G
  have φ (s : _) : E.psi G s = if s = 0 then 0 else ∑ i ∈ range NP, ds s (sig (part (part d G) i)) := by simp [E.psi_, C _ _ (Nat.mod_lt _ (by simp)), sum_range, S, ds]
  have ψ (e : _) : WI (level (sig e)) * E.psi G (sig e) = NP * emp (part d G) (HH WI (sig e)) := by
    simp [emp, ← HH_eq hF, φ, mul_sum, mul_div_cancel₀ _ (NP_pos hF).ne']
  refine ⟨fun r hr b hb => ?_, ?_⟩; swap
  --> ⊢ LAM * mean' U (part d G) < 1 ∧ 0 < E.slack G ∧ E.slack G = log ((∏ h ∈ range 8, if h = G then 1 else ∏ i ∈ range NP, bet' U (part d G) (part (part d h) i)) / 14000000000) / (7 * ↑NP * LAM)
  · have n := NP_pos hF
    --> n : 0 < ↑NP
    have e : E.mean G = mean' U (part d G) := by
      rw [E.mean_, mean', emp, div_div, Nat.cast_mul, Nat.cast_pred (by simpa using n)]; congr 2
      --> ⊢ ∑ i ∈ range NP, WI (level (E.A G 0 i)) * ↑(E.psi G (E.A G 0 i) - 1) = ∑ i ∈ range NP, (↑NP * emp (part d G) (HH WI (sig (part (part d G) i))) - HH WI (sig (part (part d G) i)) (sig (part (part d G) i)))
      refine sum_nbij _ P.1 P.2.1 P.2.2 fun i h => ?_
      --> i : ℕ;  h : i ∈ range NP
      --> ⊢ … = ↑NP * emp (part d G) (HH WI (sig (part (part d G) (E.I G 0 i)))) - HH WI (sig (part (part d G) (E.I G 0 i))) (sig (part (part d G) (E.I G 0 i)))
      rw [E.A_, S _ (mem_range.1 (P.1 h)), ← ψ, ← HH_eq hF, φ]; split; /-> h✝ : sig (part (part d G) (E.I G 0 i)) = 0  ⊢ WI (level (sig (part (part d G) (E.I G 0 i)))) * ↑(0 - 1) = WI (level (sig (part (part d G) (E.I G 0 i)))) * ↑0 - WI (level (sig (part (part d G) (E.I G 0 i)))) * ↑0 -/ simp
      --> h✝ : ¬sig (part (part d G) (E.I G 0 i)) = 0
      --> ⊢ WI (level (sig (part (part d G) (E.I G 0 i)))) * ↑(∑ i_1 ∈ range NP, ds (sig (part (part d G) (E.I G 0 i))) (sig (part (part d G) i_1)) - 1) = WI (level (sig (part (part d G) (E.I G 0 i)))) * ↑(∑ i_1 ∈ range NP, ds (sig (part (part d G) (E.I G 0 i))) (sig (part (part d G) i_1))) - WI (level (sig (part (part d G) (E.I G 0 i)))) * ↑(ds (sig (part (part d G) (E.I G 0 i))) (sig (part (part d G) (E.I G 0 i))))
      have (s : _) : ds s s = 1 := by simp [ds, disc]
      rw [Nat.cast_sub ((this _).ge.trans (single_le_sum (f := fun i => ds _ (sig (part _ i))) (by simp) (P.1 h))), this, mul_sub]
    refine ⟨by simpa [e] using m, p, ?_⟩
    --> ⊢ E.slack G = log ((∏ h ∈ range 8, if h = G then 1 else ∏ i ∈ range NP, bet' U (part d G) (part (part d h) i)) / 14000000000) / (7 * ↑NP * LAM)
    rw [E.slack_]; push_cast; congr 3
    --> ⊢ (∏ h ∈ range 8, if h = G then 1 else ∏ i ∈ range NP, E.bet G (h * NP + E.I h 0 i)) = ∏ h ∈ range 8, …
    refine prod_congr rfl fun g l => congrArg _ ?_
    --> g : ℕ;  l : g ∈ range 8
    --> ⊢ ∏ i ∈ range NP, E.bet G (g * NP + E.I g 0 i) = ∏ i ∈ range NP, bet' U (part d G) (part (part d g) i)
    have P := (B g (mem_range.1 l)).1
    --> P : Set.BijOn (E.I g 0) ↑(range NP) ↑(range NP)
    refine prod_nbij _ P.1 P.2.1 P.2.2 fun i h => ?_
    --> i : ℕ;  h : i ∈ range NP
    --> ⊢ E.bet G (g * NP + E.I g 0 i) = bet' U (part d G) (part (part d g) (E.I g 0 i))
    have hi := mem_range.1 (P.1 h)
    --> hi : E.I g 0 i < NP
    simp only [E.bet_, S _ hi, E.G1_, E.S0_, div_lo hi, mod_lo hi, e, Nat.cast_mul, mul_left_comm (WI _), ψ, bet', bb, ind]
    split <;> push_cast <;> field_simp <;> ring
  --> r : ℕ;  hr : r < NL + 1;  b : ℕ × ℕ;  hb : b ∈ MD.blk2 r (NL + 1) 0
  --> ⊢ emp (part d G) (inB r b) * ↑NP + AB + 23 / 10 * √(LW r (cel b.1) (cel b.2)) ≤ LW r (cel b.1) (cel b.2)
  replace z := z r hr _ (hF.2.2.2.2.2.2.2.1.2.1 b.1 (KK.eq_1 ▸ (MD.mem_blk2.1 hb).1)).2 _ (hF.2.2.2.2.2.2.2.1.2.1 b.2 (KK.eq_1 ▸ (MD.mem_blk2.1 hb).2.1)).2
  --> z : E.wide G r (cel b.1) (cel b.2) = 1
  replace S := @S G
  --> S : ∀ {i : ℕ}, i < NP → E.S1 (G * NP + i) = sig (part (part d G) i)
  rw [emp, div_mul_cancel₀ _ (NP_pos hF).ne']
  --> ⊢ ∑ i ∈ range NP, inB r b (sig (part (part d G) i)) + AB + … ≤ LW r (cel b.1) (cel b.2)
  by_cases L : r < L0 <;> simp only [E.wide_, is_one, E.K0_, E.K1_, inB, L, if_true, if_false] at z ⊢; swap
  --> L : ¬r < L0
  --> z : ↑((∑ i ∈ range NP, if E.MN (G * NP + i) ≤ r * 32 + max (cel b.1) (cel b.2) then 1 else 0) - ∑ i ∈ range NP, if E.MX (G * NP + i) < r * 32 + min (cel b.1) (cel b.2) then 1 else 0) + AB + 23 / 10 * √(LW r (cel b.1) (cel b.2)) ≤ LW r (cel b.1) (cel b.2)
  --> ⊢ (long)
  · rw [← sum_tsub_distrib _ fun _ _ => by rw [E.MN_, E.MX_]; clear * -; generalize cel (_ % _) = x, cel (_ % _ % _) = y; grind, Nat.cast_sum] at z
    --> z : ∑ x ∈ range NP, ↑((if E.MN (G * NP + x) ≤ r * 32 + max (cel b.1) (cel b.2) then 1 else 0) - if E.MX (G * NP + x) < r * 32 + min (cel b.1) (cel b.2) then 1 else 0) + AB + … ≤ LW r (cel b.1) (cel b.2)
    --> ⊢ (long)
    refine le_trans ?_ z; gcongr with i h
    --> i : ℕ;  h : i ∈ range NP  ⊢ (long)
    rw [E.MN_, E.MX_, S (mem_range.1 h), ind]; split; swap; positivity
    --> h✝ : sig (part (part d G) i) ≠ 0 ∧ level (sig (part (part d G) i)) * 32 + min (cel (sig (part (part d G) i) / 1073741824 % 33554432)) (cel (sig (part (part d G) i) % 1073741824 % 33554432)) ≤ r * 32 + max (cel b.1) (cel b.2) ∧ r * 32 + min (cel b.1) (cel b.2) ≤ level (sig (part (part d G) i)) * 32 + max (cel (sig (part (part d G) i) / 1073741824 % 33554432)) (cel (sig (part (part d G) i) % 1073741824 % 33554432))
    --> ⊢ (long)
    rename_i h; rw [if_pos h.2.1, if_neg h.2.2.not_gt]; simp
  --> L : r < L0;  z : ↑(0 - 0) + AB + 23 / 10 * √(LW r (cel b.1) (cel b.2)) ≤ LW r (cel b.1) (cel b.2)
  --> ⊢ ∑ x ∈ range NP, ind (sig (part (part d G) x) ≠ 0 ∧ level (sig (part (part d G) x)) = r ∧ sig (part (part d G) x) / 1073741824 % 33554432 / SZ r = b.1 / SZ r) + AB + … ≤ LW r (cel b.1) (cel b.2)
  rw [LW, rho, if_pos L, add_zero] at z ⊢
  --> z : ↑(0 - 0) + AB + 23 / 10 * √(RR * ↑NP / (2 * WI r)) ≤ RR * ↑NP / (2 * WI r)
  --> ⊢ … + 23 / 10 * √(RR * ↑NP / (2 * WI r)) ≤ RR * ↑NP / (2 * WI r)
  generalize b.1 / _ = b
  --> hb : b✝ ∈ MD.blk2 r (NL + 1) 0;  b : ℕ
  --> ⊢ ∑ x ∈ range NP, ind (sig (part (part d G) x) ≠ 0 ∧ level (sig (part (part d G) x)) = r ∧ … = b) + AB + 23 / 10 * √(RR * ↑NP / (2 * WI r)) ≤ RR * ↑NP / (2 * WI r)
  by_cases! e : ∃ i < NP, E.S1 (G * NP + i) ≠ 0 ∧ level (E.S1 (G * NP + i)) = r ∧ E.S1 (G * NP + i) / 2^^30 % 2^^25 / SZ r = b; swap
  --> e : ∀ i < NP, E.S1 (G * NP + i) ≠ 0 → level (E.S1 (G * NP + i)) = r → E.S1 (G * NP + i) / 1073741824 % 33554432 / SZ r ≠ b
  · rw [sum_eq_zero fun i h => ?_]; /-> ⊢ 0 + AB + 23 / 10 * √(RR * ↑NP / (2 * WI r)) ≤ RR * ↑NP / (2 * WI r) -/ simpa using z
    --> i : ℕ;  h : i ∈ range NP
    --> ⊢ ind (sig (part (part d G) i) ≠ 0 ∧ level (sig (part (part d G) i)) = r ∧ sig (part (part d G) i) / 1073741824 % 33554432 / SZ r = b) = 0
    rw [mem_range] at h; /-> h : i < NP -/ simpa [← S h, ind] using e i h
  --> e : ∃ i < NP, E.S1 (G * NP + i) ≠ 0 ∧ level (E.S1 (G * NP + i)) = r ∧ E.S1 (G * NP + i) / 1073741824 % 33554432 / SZ r = b
  obtain ⟨i, hi, n, e⟩ := e
  --> i : ℕ;  hi : i < NP;  n : E.S1 (G * NP + i) ≠ 0
  --> e : level (E.S1 (G * NP + i)) = r ∧ E.S1 (G * NP + i) / 1073741824 % 33554432 / SZ r = b
  obtain ⟨j, l, x⟩ := P.2.2 (mem_range.2 hi)
  --> j : ℕ;  l : j ∈ ↑(range NP);  x : E.I G 0 j = i
  specialize t j (mem_range.1 l); rw [E.A_, x] at t
  --> t : E.thin G (E.S1 (G * NP + i)) = 1
  rw [S hi] at t n e
  --> n : sig (part (part d G) i) ≠ 0
  --> e : level (sig (part (part d G) i)) = r ∧ sig (part (part d G) i) / 1073741824 % 33554432 / SZ r = b
  --> t : E.thin G (sig (part (part d G) i)) = 1
  obtain ⟨q, hq, a, k, x⟩ := (sig_val hF _).resolve_left n
  --> q : ℕ;  hq : q < NL + 1;  a : ℕ × ℕ;  k : a ∈ MD.blk2 q (NL + 1) 0
  --> x : cd q a = sig (part (part d G) i)
  have c := cd_ok hF hq k
  --> c : cd q a ∈ Val ∧ cd q a ≠ 0 ∧ level (cd q a) = q ∧ cd q a / 1073741824 = (q + 1) * 33554432 + a.1 ∧ cd q a % 1073741824 = (q + 1) * 33554432 + a.2 ∧ a.1 % 33554432 = a.1 ∧ a.2 % 33554432 = a.2
  simp only [← x, c, E.thin_, is_one, false_or, Nat.mul_add_mod_self_right, LR] at t e
  --> t : L0 ≤ q ∨ ↑(E.cnt G ((q + 1) * 33554432 + a.1 - a.1 % SZ q - 1) ((q + 1) * 33554432 + a.1 - a.1 % SZ q + SZ q)) / 2 + AB + 23 / 10 * √(RR * ↑NP / (2 * WI q)) ≤ RR * ↑NP / (2 * WI q)
  --> e : q = r ∧ a.1 / SZ r = b
  obtain ⟨rfl, rfl⟩ := e
  --> b : ℕ × ℕ;  hr : q < NL + 1;  hb : b ∈ MD.blk2 q (NL + 1) 0;  L : q < L0
  --> z : ↑(0 - 0) + AB + 23 / 10 * √(RR * ↑NP / (2 * WI q)) ≤ RR * ↑NP / (2 * WI q)
  --> ⊢ ∑ x ∈ range NP, ind (sig (part (part d G) x) ≠ 0 ∧ level (sig (part (part d G) x)) = q ∧ … / SZ q = a.1 / SZ q) + AB + 23 / 10 * √(RR * ↑NP / (2 * WI q)) ≤ RR * ↑NP / (2 * WI q)
  have K : SZ q ≤ 2^^25 := le_trans (KK.eq_1 ▸ prod_le_prod_of_subset_of_one_le' (range_mono hq.le) fun i _ _ => NeZero.pos (LM i)) hF.2.1.2.2.1
  refine le_trans ?_ (t.resolve_left L.not_ge)
  --> ⊢ … ≤ ↑(E.cnt G ((q + 1) * 33554432 + a.1 - a.1 % SZ q - 1) ((q + 1) * 33554432 + a.1 - a.1 % SZ q + SZ q)) / 2 + AB + 23 / 10 * √(RR * ↑NP / (2 * WI q))
  rw [C _ _ (by grw [Nat.sub_le]; linarith only [hF.2.1.2.1, c.2.2.2.2.2.1, K, hq, a.1.mod_lt (om 0 < 2^^25)]), Nat.cast_sum, sum_div]
  --> ⊢ … ≤ ∑ i ∈ range NP, ↑(disc … … (E.S1 (G * NP + i))) / 2 + AB + 23 / 10 * √(RR * ↑NP / (2 * WI q))
  gcongr with i hi
  --> hi✝ : i✝ < NP;  n : sig (part (part d G) i✝) ≠ 0;  x✝ : E.I G 0 j = i✝
  --> x : cd q a = sig (part (part d G) i✝);  hi : i ∈ range NP
  --> ⊢ ind (sig (part (part d G) i) ≠ 0 ∧ level (sig (part (part d G) i)) = q ∧ sig (part (part d G) i) / 1073741824 % 33554432 / SZ q = a.1 / SZ q) ≤ …
  rw [S (mem_range.1 hi), ind]; split_ifs with x; swap; /-> x : ¬(sig (part (part d G) i) ≠ 0 ∧ level (sig (part (part d G) i)) = q ∧ sig (part (part d G) i) / 1073741824 % 33554432 / SZ q = a.1 / SZ q)  ⊢ 0 ≤ ↑(disc … … (sig (part (part d G) i))) / 2 -/ positivity
  --> x : sig (part (part d G) i) ≠ 0 ∧ level (sig (part (part d G) i)) = q ∧ sig (part (part d G) i) / 1073741824 % 33554432 / SZ q = a.1 / SZ q
  --> ⊢ 1 ≤ ↑(disc … … (sig (part (part d G) i))) / 2
  obtain y | ⟨r, hr, b, l, y⟩ := sig_val hF (part (part d G) i); /-> y : sig (part (part d G) i) = 0 -/ exact (x.1 y).elim
  --> hb : b✝ ∈ MD.blk2 q (NL + 1) 0;  hr : r < NL + 1;  l : b ∈ MD.blk2 r (NL + 1) 0
  --> y : cd r b = sig (part (part d G) i)
  have o := cd_ok hF hr l
  --> o : cd r b ∈ Val ∧ cd r b ≠ 0 ∧ level (cd r b) = r ∧ cd r b / 1073741824 = (r + 1) * 33554432 + b.1 ∧ cd r b % 1073741824 = (r + 1) * 33554432 + b.2 ∧ b.1 % 33554432 = b.1 ∧ b.2 % 33554432 = b.2
  simp [← y, o] at x; obtain ⟨rfl, x⟩ := x
  --> hq : r < NL + 1;  k : a ∈ MD.blk2 r (NL + 1) 0;  x✝ : cd r a = sig (part (part d G) i✝)
  --> c : cd r a ∈ Val ∧ cd r a ≠ 0 ∧ level (cd r a) = r ∧ cd r a / 1073741824 = (r + 1) * 33554432 + a.1 ∧ cd r a % 1073741824 = (r + 1) * 33554432 + a.2 ∧ …
  --> t : L0 ≤ r ∨ ↑(E.cnt G ((r + 1) * 33554432 + a.1 - a.1 % SZ r - 1) ((r + 1) * 33554432 + a.1 - a.1 % SZ r + SZ r)) / 2 + AB + 23 / 10 * √(RR * ↑NP / (2 * WI r)) ≤ RR * ↑NP / (2 * WI r)
  --> hb : b✝ ∈ MD.blk2 r (NL + 1) 0;  L : r < L0
  --> z : ↑(0 - 0) + AB + 23 / 10 * √(RR * ↑NP / (2 * WI r)) ≤ RR * ↑NP / (2 * WI r);  K : SZ r ≤ 33554432
  --> x : b.1 / SZ r = a.1 / SZ r
  --> ⊢ 1 ≤ ↑(disc ((r + 1) * 33554432 + a.1 - a.1 % SZ r - 1) ((r + 1) * 33554432 + a.1 - a.1 % SZ r + SZ r) (sig (part (part d G) i))) / 2
  rw [show disc .. = 2 from ?_]; /-> ⊢ 1 ≤ ↑2 / 2 -/ simp
  --> ⊢ disc … … (sig (part (part d G) i)) = 2
  have p := a.1.div_add_mod (SZ r); have q := x ▸ b.1.div_add_mod (SZ r); have s := (l.2.symm.trans x : _ / SZ r = _) ▸ b.2.div_add_mod (SZ r)
  --> p : SZ r * (a.1 / SZ r) + a.1 % SZ r = a.1;  q : SZ r * (a.1 / SZ r) + b.1 % SZ r = b.1
  --> s : SZ r * (a.1 / SZ r) + b.2 % SZ r = b.2
  have t := b.2.mod_lt (show 0 < SZ r from MD.sz_pos r)
  --> t : b.2 % SZ r < SZ r
  simp only [← y, disc, cmp3, o]; clear * - p q s t; have : 0 < (r + 1) * 2^^25 := by positivity
  generalize (r + 1) * _ = B at *; /-> B : ℕ;  this : 0 < B  ⊢ (if B + a.1 - a.1 % SZ r - 1 = B + b.1 then 1 else if B + a.1 - a.1 % SZ r - 1 < B + b.1 then if B + b.2 < B + a.1 - a.1 % SZ r + SZ r then 2 else if B + a.1 - a.1 % SZ r + SZ r < B + b.2 then 0 else 1 else if B + a.1 - a.1 % SZ r + SZ r < B + b.2 then 2 else if B + b.2 < B + a.1 - a.1 % SZ r + SZ r then 0 else 1) = 2 -/ grind

theorem thin_le {Q z} (l : Law (insert 0 Val) Q) (p : 0 ≤ z) (h : ∀ r < NL + 1, ∀ a ∈ MD.blk2 r (NL + 1) 0, (Q (inB r a) + z) * NP ≤ LW r (cel a.1) (cel a.2)) (k : s ∈ Val) :
    Q (HH WI s) ≤ RR + rh s ∧ ∃ R, (∀ t ∈ Val, HH WI s t ≤ R) ∧ Q (HH WI s) + R * z ≤ RR + rh s := by
  obtain ⟨r, hr, a, b, rfl⟩ := k
  --> r : ℕ;  hr : r < NL + 1;  a : ℕ × ℕ;  b : a ∈ MD.blk2 r (NL + 1) 0
  --> ⊢ Q (HH WI (cd r a)) ≤ RR + rh (cd r a) ∧ ∃ R, (∀ t ∈ Val, HH WI (cd r a) t ≤ R) ∧ Q (HH WI (cd r a)) + R * z ≤ RR + rh (cd r a)
  have k := HH_le hF hr b
  --> k : ∀ t ∈ insert 0 Val, HH WI (cd r a) t ≤ 2 * WI r * inB r a t
  have w := mul_pos two_pos (hF.2.2.2.1 r hr).2.2.2.2.1
  --> w : 0 < 2 * WI r
  specialize h r hr a b
  --> h : (Q (inB r a) + z) * ↑NP ≤ LW r (cel a.1) (cel a.2)
  rw [LW, mul_div_right_comm, mul_le_mul_iff_left₀ (NP_pos hF), le_div_iff₀' w, mul_add, ← l.mul] at h
  --> h : (Q fun a_1 => 2 * WI r * inB r a a_1) + 2 * WI r * z ≤ RR + rho r (cel a.1) (cel a.2)
  grw [← l.mono k] at h
  --> h : Q (HH WI (cd r a)) + 2 * WI r * z ≤ RR + rho r (cel a.1) (cel a.2)
  simp only [rh, cd_ok hF hr b, if_false, Nat.mul_add_mod_self_right]
  --> ⊢ Q (HH WI (cd r a)) ≤ RR + rho r (cel a.1) (cel a.2) ∧ ∃ R, (∀ t ∈ Val, HH WI (cd r a) t ≤ R) ∧ Q (HH WI (cd r a)) + R * z ≤ RR + rho r (cel a.1) (cel a.2)
  refine ⟨le_of_add_le_of_nonneg_left h (mul_nonneg w.le p), _, fun t h => (k t (.inr h)).trans (mul_le_of_le_one_right w.le ?_), h⟩
  --> t : ℕ;  h : t ∈ Val  ⊢ inB r a t ≤ 1
  simp only [inB, ind]; /-> ⊢ (if t ≠ 0 ∧ if r < L0 then level t = r ∧ t / 1073741824 % 33554432 / SZ r = a.1 / SZ r else level t * 32 + min (cel (t / 1073741824 % 33554432)) (cel (t % 1073741824 % 33554432)) ≤ r * 32 + max (cel a.1) (cel a.2) ∧ r * 32 + min (cel a.1) (cel a.2) ≤ level t * 32 + max (cel (t / 1073741824 % 33554432)) (cel (t % 1073741824 % 33554432)) then 1 else 0) ≤ 1 -/ split_ifs <;> simp

variable {U : ℝ} (hU : (1 : ℝ) / 10 ^ 9 < law.real {d | test U d = 1})
include hU
theorem thin_SG (r) (hr : r < NL + 1) (a) (b : a ∈ MD.blk2 r (NL + 1) 0) : (SG (inB r a) + SG fun t => ind (t = 0)) * NP ≤ LW r (cel a.1) (cel a.2) := by
  rw [← (law_SG hF).add]
  --> ⊢ (SG fun a_1 => inB r a a_1 + ind (a_1 = 0)) * ↑NP ≤ LW r (cel a.1) (cel a.2)
  refine chernoff hU ((dis_sig hF).map fun t => inB r a t + ind (t = 0)) (fun d => by generalize sig d = t; by_cases e : t = 0; simp [inB, ind, e]; simp only [inB, ind, if_neg e]; split_ifs <;> simp) fun d h => ?_
  --> d : Draw;  h : d ∈ {d | test U d = 1}
  --> ⊢ ∑ g ∈ range 8, ∑ i ∈ range NP, (inB r a (sig (part (part d g) i)) + ind (sig (part (part d g) i) = 0)) < 8 * (LW r (cel a.1) (cel a.2) - 23 / 10 * √(LW r (cel a.1) (cel a.2)))
  obtain ⟨z, _, -, h⟩ := test_ok hF h
  --> z : ∑ g ∈ range 8, ∑ i ∈ range NP, ind (sig (part (part d g) i) = 0) < 8 * AB;  w✝ : ℕ → ℝ
  --> h : ∀ g < 8, Thin (part d g) ∧ LAM * mean' U (part d g) < 1 ∧ 0 < w✝ g ∧ w✝ g = log ((∏ h ∈ range 8, if h = g then 1 else ∏ i ∈ range NP, bet' U (part d g) (part (part d h) i)) / 14000000000) / (7 * ↑NP * LAM)
  replace h := sum_le_sum fun g x => (h g (mem_range.1 x)).1 r hr a b
  --> h : ∑ i ∈ range 8, (emp (part d i) (inB r a) * ↑NP + AB + 23 / 10 * √(LW r (cel a.1) (cel a.2))) ≤ ∑ i ∈ range 8, LW r (cel a.1) (cel a.2)
  simp [sum_add_distrib, emp, div_mul_cancel₀ _ (NP_pos hF).ne'] at h ⊢; /-> h : ∑ x ∈ range 8, ∑ i ∈ range NP, inB r a (sig (part (part d x) i)) + 8 * AB + 8 * (23 / 10 * √(LW r (cel a.1) (cel a.2))) ≤ 8 * LW r (cel a.1) (cel a.2)  ⊢ ∑ x ∈ range 8, ∑ x_1 ∈ range NP, inB r a (sig (part (part d x) x_1)) + ∑ x ∈ range 8, ∑ x_1 ∈ range NP, ind (sig (part (part d x) x_1) = 0) < … -/ linarith only [z, h]

theorem final : Upper U := by
  by_contra x
  --> x : ¬Upper U  ⊢ False
  have L := law_SG hF; have P := law_PI hF; have A := law_emp hF; have n := NP_pos hF; have G := gain_ok hF; have D := dis_sig hF
  --> L : Law (insert 0 Val) SG;  P : Law Val PI;  A : ∀ (p : Draw), Law (insert 0 Val) (emp p)
  --> n : 0 < ↑NP
  --> G : EV (fun d => gain1 d (samp d) - 2 * rh (sig d)) (LMAX - PI ell' - 2 * PI rh + UT⁻¹ * C1 + CV * 256 + |CU| * 256)
  --> D : Dis sig
  obtain ⟨l, e, δ⟩ := hF.2.1.2.2.2.2.2.2.2.2.2
  --> l : 0 < LAM;  e : 0 < EPS;  δ : 30 ≤ 4 * DEL * EPS * ↑(NP * (NP - 1))
  have o (s t : _) := le_of_add_le_of_nonneg_left (HH_ok hF s t).2 (by positivity)
  --> o : ∀ (s t : ℕ), HH w0 s t ≤ HH WI s t
  have t := fun s => thin_le hF (s := s) L (L.ge fun _ _ => ind_nn _) (thin_SG hF hU)
  --> t : ∀ s ∈ Val, SG (HH WI s) ≤ RR + rh s ∧ ∃ R, (∀ t ∈ Val, HH WI s t ≤ R) ∧ (SG (HH WI s) + R * SG fun x => ind (x = 0)) ≤ RR + rh s
  have d1 := dom hF (f := fun s => PI (HH w0 s) - rh s) (fun s h => (t s h).2.elim fun R h => sub_le_iff_le_add.2 <| (P.mono fun _ _ => o ..).trans
    ((dom hF h.1 (by simp [HH, zero_val])).trans h.2)) (by unfold HH; /-> ⊢ (PI fun t => if 0 ∈ Val ∧ t ∈ Val ∧ level t = level 0 then w0 (level 0) * ↑(ds 0 t) else 0) - rh 0 = 0 -/ simp [zero_val, P.const, rh])
  --> d1 : (PI fun s => PI (HH w0 s) - rh s) ≤ ∫ (d : Draw), PI (HH w0 (sig d)) - rh (sig d) ∂law + RR * ∫ (d : Draw), ind (sig d = 0) ∂law
  have d2 := dom hF (f := fun s => SG (HH w0 s) - rh s) (fun s h => sub_le_iff_le_add.2 <| (L.mono fun _ _ => o ..).trans (t s h).1) (by simp [SG, HH, zero_val, rh])
  --> d2 : (PI fun s => SG (HH w0 s) - rh s) ≤ ∫ (d : Draw), SG (HH w0 (sig d)) - rh (sig d) ∂law + RR * ∫ (d : Draw), ind (sig d = 0) ∂law
  have d3 := L.mono fun s _ => L.mono fun t _ => (HH_ok hF s t).2
  --> d3 : (SG fun s => SG fun t => HH w0 s t + EPS * HH WI s t ^ 2) ≤ SG fun s => SG (HH WI s)
  have c {S S' Q Q'} (h : Law S Q) (k : Law S' Q') (w) : Q (fun s => Q' (HH w s)) = Q' fun s => Q (HH w s) := by rw [h.comm k]; congr! 4; /-> x✝¹ x✝ : ℕ  ⊢ HH w x✝ x✝¹ = HH w x✝¹ x✝ -/ apply HH_comm
  let ψ s := SG (HH WI s)
  let σ := SG fun s => SG (HH WI s · ^ 2)
  let H s t := HH WI s t - ψ s - ψ t + SG ψ
  let R p := C0 - U - mean' U p - 2 * emp p ψ + SG ψ
  have n1 : (0 : ℝ) < NP - 1 := by simp [NP]
  have y : 0 < EPS * σ + (value - U) := add_pos_of_nonneg_of_pos (mul_nonneg e.le (L.ge fun _ _ => L.ge fun _ _ => sq_nonneg _)) (by simpa [Upper] using x)
  set ε := EPS * σ + (value - U) with hε
  simp only [L.add, L.mul] at d3
  --> d3 : ((SG fun a => SG (HH w0 a)) + EPS * SG fun a => SG fun a_1 => HH WI a a_1 ^ 2) ≤ SG fun s => SG (HH WI s)
  suffices B : ∀ p, Thin p → LAM * mean' U p < 1 → EV (bet' U p) (LAM * (R p - ε) + 1) by
    --> B : ∀ (p : Draw), Thin p → LAM * mean' U p < 1 → EV (bet' U p) (LAM * (R p - ε) + 1)
    push_cast [show 1 ≤ NP by simp [NP]] at δ
    --> δ : 30 ≤ 4 * DEL * EPS * (↑NP * (↑NP - 1))
    have p : 0 < DEL := by contrapose! δ; grw [δ]; /-> δ : DEL ≤ 0  ⊢ 4 * 0 * EPS * (↑NP * (↑NP - 1)) < 30 -/ simp
    have v : SG (fun s => SG (H s · ^ 2)) ≤ σ := by
      have a := L.ge fun s _ => sq_nonneg (ψ s - SG ψ)
      --> a : 0 ≤ SG fun s => (ψ s - SG ψ) ^ 2
      have b : SG (fun s => SG fun t => ψ t * HH WI s t) = SG (ψ · ^ 2) := by rw [L.comm L]; congr! 2 with t; /-> t : ℕ  ⊢ (SG fun x => ψ t * HH WI x t) = ψ t ^ 2 -/ simp only [L.mul, HH_comm WI _ t, sq, ψ]
      have (s t : _) : H s t ^ 2 = HH WI s t ^ 2 - 2 * (ψ t * HH WI s t) + 2 * (SG ψ - ψ s) * (HH WI s t - ψ t) + ψ t ^ 2 + (ψ s - SG ψ) ^ 2 := by ring
      simp only [this, L.add, L.sub, L.mul, L.const, b, show ∀ s, SG (HH WI s) = ψ s from fun _ => rfl,
        show ∀ a b : ℝ, 2 * (a - b) * (b - a) = -2 * (b - a) ^ 2 by grind, show ∀ a b : ℝ, (a - b) ^ 2 = a ^ 2 - 2 * b * a + b ^ 2 by grind] at a ⊢
      --> a : 0 ≤ (SG fun a => ψ a ^ 2) - 2 * SG ψ * SG ψ + SG ψ ^ 2
      --> ⊢ (((SG fun a => SG fun a_1 => HH WI a a_1 ^ 2) - 2 * SG fun a => ψ a ^ 2) + -2 * ((SG fun a => ψ a ^ 2) - 2 * SG ψ * SG ψ + SG ψ ^ 2) + SG fun a => ψ a ^ 2) + ((SG fun a => ψ a ^ 2) - 2 * SG ψ * SG ψ + SG ψ ^ 2) ≤ σ
      linarith only [a, sq_nonneg (SG ψ)]
    have E : Dis emp := dis_pi D.part NP fun _ _ h => by ext; /-> x✝² x✝¹ : Draw;  h : ∀ i < NP, sig (part x✝² i) = sig (part x✝¹ i)  ⊢ emp x✝² x✝ = emp x✝¹ x✝ -/ simp [emp, sum_range, h]
    obtain ⟨d, h, b, k⟩ := groups hU (b := fun p => R p ^ 2 / (4 * DEL * ε)) (by
      --> ⊢ EV (fun p => R p ^ 2 / (4 * DEL * ε)) (1 / 15)
      convert (ustat D H (fun t => show SG (H · t) = 0 by simp [H, L.add, L.sub, L.const, HH_comm WI _ t, ψ]) (fun s t => by simp only [H, HH_comm WI s t]; ring) NP).div
        (a := 4 * DEL * ε * (NP * (NP - 1)) ^ 2) (by positivity) (by
          --> ⊢ 2 * (↑NP * (↑NP - 1)) * ∫ (e : Draw), ∫ (d : Draw), H (sig e) (sig d) ^ 2 ∂law ∂law ≤ 1 / 15 * (4 * DEL * ε * (↑NP * (↑NP - 1)) ^ 2)
          refine (mul_le_mul_of_nonneg_left v (by positivity)).trans ?_
          --> ⊢ 2 * (↑NP * (↑NP - 1)) * σ ≤ 1 / 15 * (4 * DEL * ε * (↑NP * (↑NP - 1)) ^ 2)
          grw [show σ ≤ ε / EPS by field_simp; abl [hε, not_le.1 x]]; field_simp; abl [δ]) (b := 1 / 15) using 2
      --> x✝ : Draw
      --> ⊢ R x✝ ^ 2 / (4 * DEL * ε) = (∑ i ∈ range NP, (∑ j ∈ range NP, H (sig (part x✝ i)) (sig (part x✝ j)) - H (sig (part x✝ i)) (sig (part x✝ i)))) ^ 2 / (4 * DEL * ε * (↑NP * (↑NP - 1)) ^ 2)
      simp [R, mean', emp, H, sum_add_distrib, ← mul_sum, ← sum_div]; field_simp; ring)
      (f := fun p d => ∏ i ∈ range NP, bet' U p (part d i) / exp (LAM * (R p - ε))) (by unfold R bet' mean' bb; /-> ⊢ Dis fun p d => ∏ i ∈ range NP, (1 + LAM * (gain1 (part d i) (samp (part d i)) + (2 * RR * (1 - ind (sig (part d i) = 0)) - 2 * emp p (HH WI (sig (part d i)))) - (C0 - U - (emp p fun s => ↑NP * emp p (HH WI s) - HH WI s s) / (↑NP - 1)))) / rexp (LAM * (C0 - U - (C0 - U - (emp p fun s => ↑NP * emp p (HH WI s) - HH WI s s) / (↑NP - 1)) - 2 * emp p ψ + SG ψ - ε)) -/ dis [E])
    --> d : Draw;  h : d ∈ {d | test U d = 1};  b : ∏ g ∈ range 8, R (part d g) ^ 2 / (4 * DEL * ε) < 1
    --> k : ∀ g < 8, EV (fun d_1 => ∏ i ∈ range NP, bet' U (part d g) (part d_1 i) / rexp (LAM * (R (part d g) - ε))) 1 → (∏ i ∈ range 8, if i = g then 1 else ∏ i_1 ∈ range NP, bet' U (part d g) (part (part d i) i_1) / rexp (LAM * (R (part d g) - ε))) < 14000000000
    obtain ⟨-, s, a, h⟩ := test_ok hF h
    --> s : ℕ → ℝ;  a : DEL ^ 8 ≤ ∏ g ∈ range 8, s g
    --> h : ∀ g < 8, Thin (part d g) ∧ LAM * mean' U (part d g) < 1 ∧ 0 < s g ∧ s g = log ((∏ h ∈ range 8, if h = g then 1 else ∏ i ∈ range NP, bet' U (part d g) (part (part d h) i)) / 14000000000) / (7 * ↑NP * LAM)
    refine b.not_ge (le_trans (by rwa [prod_div_distrib, prod_const, one_le_div (by positivity)]) (prod_le_prod (f := (s · / DEL))
      (fun g l => (div_pos (h g (mem_range.1 l)).2.2.1 p).le) fun g hg => ?_))
    --> g : ℕ;  hg : g ∈ range 8  ⊢ s g / DEL ≤ R (part d g) ^ 2 / (4 * DEL * ε)
    obtain ⟨t, m, z, w⟩ := h g (mem_range.1 hg)
    --> t : Thin (part d g);  m : LAM * mean' U (part d g) < 1;  z : 0 < s g
    --> w : s g = log ((∏ h ∈ range 8, if h = g then 1 else ∏ i ∈ range NP, bet' U (part d g) (part (part d h) i)) / 14000000000) / (7 * ↑NP * LAM)
    specialize B _ t m
    --> B : EV (bet' U (part d g)) (LAM * (R (part d g) - ε) + 1)
    specialize k g (mem_range.1 hg) (one_pow (M := ℝ) NP ▸ (B.div (exp_pos _) (by simp [add_one_le_exp])).pow NP)
    --> k : (∏ i ∈ range 8, if i = g then 1 else ∏ i_1 ∈ range NP, bet' U (part d g) (part (part d i) i_1) / rexp (LAM * (R (part d g) - ε))) < 14000000000
    generalize R _ = r at k ⊢
    --> r : ℝ
    --> k : (∏ i ∈ range 8, if i = g then 1 else ∏ i_1 ∈ range NP, … / rexp (LAM * (r - ε))) < 14000000000
    --> ⊢ s g / DEL ≤ r ^ 2 / (4 * DEL * ε)
    suffices s g + ε ≤ r by grw [← this]; field_simp; /-> this : s g + ε ≤ r  ⊢ s g * ε * 4 ≤ (s g + ε) ^ 2 -/ abl [sq_nonneg (s g - ε)]
    simp only [prod_ite, filter_ne', prod_div_distrib, prod_const, one_pow, one_mul, card_erase_of_mem hg, card_range, ← exp_nat_mul] at k w
    --> k : (∏ x ∈ (range 8).erase g, ∏ x_1 ∈ range NP, bet' U (part d g) (part (part d x) x_1)) / rexp (↑(8 - 1) * (↑NP * (LAM * (r - ε)))) < 14000000000
    --> w : s g = log ((∏ x ∈ (range 8).erase g, ∏ i ∈ range NP, bet' U (part d g) (part (part d x) i)) / 14000000000) / (7 * ↑NP * LAM)
    have q := prod_nonneg (s := (range 8).erase g) fun h _ => (B.pow NP).2 (part d h)
    --> q : 0 ≤ ∏ i ∈ (range 8).erase g, ∏ i_1 ∈ range NP, bet' U (part d g) (part (part d i) i_1)
    obtain q | q := q.eq_or_lt'; /-> q : ∏ i ∈ (range 8).erase g, ∏ i_1 ∈ range NP, bet' U (part d g) (part (part d i) i_1) = 0 -/ simp [w, q] at z
    --> q : 0 < ∏ i ∈ (range 8).erase g, ∏ i_1 ∈ range NP, bet' U (part d g) (part (part d i) i_1)
    grw [w, ((div_lt_comm₀ (exp_pos _) (by simp)).1 k).le]; /-> ⊢ log (rexp (↑(8 - 1) * (↑NP * (LAM * (r - ε))))) / (7 * ↑NP * LAM) + ε ≤ r -/ simp [field]
  intro p t m
  --> p : Draw;  t : Thin p;  m : LAM * mean' U p < 1
  have g : Dis fun d => gain1 d (samp d) := by simpa using (G.1.pair D).map fun x => x.1 + 2 * rh x.2
  refine ⟨by unfold bet'; dis [g, D], fun d => ?_, ?_⟩
  --> d : Draw  ⊢ 0 ≤ bet' U p d
  · suffices 0 ≤ bb p (sig d) + 2 * rh (sig d) by rw [bet']; /-> this : 0 ≤ bb p (sig d) + 2 * rh (sig d)  ⊢ 0 ≤ 1 + LAM * (gain1 d (samp d) + bb p (sig d) - mean' U p) -/ abl [m, mul_nonneg l.le this, mul_nonneg l.le (G.2 d)]
    obtain h | h := sig_val hF d; unfold bb HH; /-> h : sig d = 0  ⊢ 0 ≤ (2 * RR * (1 - ind (sig d = 0)) - 2 * emp p fun t => if sig d ∈ Val ∧ t ∈ Val ∧ level t = level (sig d) then WI (level (sig d)) * ↑(ds (sig d) t) else 0) + 2 * rh (sig d) -/ simp [h, ind, zero_val, emp, rh]
    --> h : sig d ∈ Val
    rw [bb, ind, if_neg (ne_of_mem_of_not_mem h zero_val)]; /-> ⊢ 0 ≤ 2 * RR * (1 - 0) - 2 * emp p (HH WI (sig d)) + 2 * rh (sig d) -/ abl [(thin_le hF (A p) le_rfl (fun r x a b => by abl [t r x a b, hF.2.2.2.2.2.2.2.1.1, sqrt_nonneg (LW r (cel a.1) (cel a.2))]) h).1]
  --> ⊢ ∫ (d : Draw), bet' U p d ∂law ≤ LAM * (R p - ε) + 1
  have i := g.int (P := law); replace G := (integral_sub i (D.map (2 * rh ·)).int).ge.trans G.3; have j := (D.map (bb p)).int (P := law)
  --> i : Integrable (fun d => gain1 d (samp d)) law
  --> G : ∫ (a : Draw), gain1 a (samp a) ∂law - ∫ (a : Draw), 2 * rh (sig a) ∂law ≤ … + |CU| * 256
  --> j : Integrable (fun d => bb p (sig d)) law
  unfold bet'; ilin
  --> ⊢ 1 + LAM * (∫ (a : Draw), gain1 a (samp a) ∂law + ∫ (a : Draw), bb p (sig a) ∂law - mean' U p) ≤ LAM * (R p - ε) + 1
  rw [add_comm]; gcongr _ * ?_ + 1
  --> ⊢ ∫ (a : Draw), gain1 a (samp a) ∂law + ∫ (a : Draw), bb p (sig a) ∂law - mean' U p ≤ R p - ε
  have q : UT⁻¹ * C1 = C0 - MD.F (NL + 1) (0, y0) - LMAX - 2 * RR - 256 * CV - 256 * |CU| - 243 / 100 / VV := by
    have : 0 < UT := uu_pos hF TL TL_lt
    simp only [C0, C1, zs, TR]; generalize Finset.sum _ (_ : ℕ → ℝ) = y; field_simp; /-> y : ℝ  ⊢ (UT * (CAP - MD.F (NL + 1) (0, y0)) + y) * 100 = (UT * CAP + y + UT * LMAX + UT * 2 * RR + UT * 256 * CV + UT * 256 * |CU|) * 100 + UT * 243 / VV - UT * MD.F (NL + 1) (0, y0) * 100 - UT * LMAX * 100 - UT * 2 * RR * 100 - UT * 256 * CV * 100 - UT * 256 * |CU| * 100 - UT * 243 / VV -/ ring
  change _ ≤ SG (fun s => PI _ - rh s) + _ * SG fun s => ind (s = 0) at d1; change _ ≤ SG (fun s => SG _ - rh s) + _ * SG fun s => ind (s = 0) at d2
  --> d1 : (PI fun s => PI (HH w0 s) - rh s) ≤ (SG fun s => PI (HH w0 s) - rh s) + RR * SG fun s => ind (s = 0)
  --> d2 : (PI fun s => SG (HH w0 s) - rh s) ≤ (SG fun s => SG (HH w0 s) - rh s) + RR * SG fun s => ind (s = 0)
  rw [L.sub, P.sub] at d1 d2; rw [integral_const_mul, ← SG] at G
  --> G : ∫ (a : Draw), gain1 a (samp a) ∂law - 2 * SG rh ≤ …
  --> d1 : (PI fun s => PI (HH w0 s)) - PI rh ≤ (SG fun s => PI (HH w0 s)) - SG rh + RR * SG fun s => ind (s = 0)
  --> d2 : (PI fun s => SG (HH w0 s)) - PI rh ≤ (SG fun s => SG (HH w0 s)) - SG rh + RR * SG fun s => ind (s = 0)
  rw [← SG]; unfold bb R ε σ ψ; simp only [L.sub, L.add, L.mul, L.const]
  --> ⊢ ∫ (a : Draw), gain1 a (samp a) ∂law + (2 * RR * (1 - SG fun a => ind (a = 0)) - 2 * SG fun a => emp p (HH WI a)) - mean' U p ≤ ((C0 - U - mean' U p - 2 * emp p fun s => SG (HH WI s)) + SG fun s => SG (HH WI s)) - ((EPS * SG fun s => SG fun x => HH WI s x ^ 2) + (value - U))
  linarith only [q, G, d1, d2, d3, value_le hF, c L P w0, c L (A p) WI]
end T

theorem main : Facts → Upper (1.4597) :=
  fun h => (T.final h (by simpa only [Passes, and_true] using h.2.2.2.2.2.2.2.2.1)).trans (by norm_num)
```
